# Ground-state energy of the Fröhlich polaron: bounds proved in Lean

## Problem

An electron in a polar crystal, at total momentum 0, has the following Hamiltonian on the bosonic Fock space of phonons with momenta k in R³:

H = |∫ k a†(k) a(k) dk|² + ∫ a†(k) a(k) dk − (1/3) ∫ (a(k) + a†(k)) / |k| dk.

The usual coupling constant is α = 2π²/9. The number is the infimum of its spectrum.

## Result

The exact value is between -2.2797970404057 and -2.2797969613916. The gap is 3.5e-8 of its size.

## The claim in Lean 4

```lean
import Mathlib

namespace Problem

noncomputable section

abbrev Momentum := EuclideanSpace ℝ (Fin 3)

/-- A state has, for each `n`, a wave function of the momenta of `n` phonons. The Hamiltonian is
real, so real amplitudes suffice. -/
abbrev State := (n : ℕ) → (Fin n → Momentum) → ℝ

/-- A normalised state with fewer than `N` phonons. For `n = 0`, the integral is over one point, of
measure 1. -/
structure Admissible (N : ℕ) (ψ : State) : Prop where
  continuous : ∀ n, Continuous (ψ n)
  compact : ∀ n, HasCompactSupport (ψ n)
  symmetric : ∀ n (σ : Equiv.Perm (Fin n)) k, ψ n (k ∘ σ) = ψ n k
  few : ∀ n, N ≤ n → ψ n = 0
  normalised : (∑ n ∈ Finset.range N, ∫ k, ψ n k ^ 2) = 1

def free (ψ : State) (n : ℕ) : ℝ := ∫ k : Fin n → Momentum, (‖∑ i, k i‖ ^ 2 + n) * ψ n k ^ 2

def emission (ψ : State) (n : ℕ) : ℝ :=
  √(n + 1) * ∫ k : Fin (n + 1) → Momentum, ψ (n + 1) k * ψ n (Fin.tail k) / ‖k 0‖

def energy (N : ℕ) (ψ : State) : ℝ := ∑ n ∈ Finset.range N, (free ψ n - 2 / 3 * emission ψ n)

end

end Problem

noncomputable def value : ℝ :=
  sInf {e : ℝ | ∃ N ψ, Problem.Admissible N ψ ∧ e = Problem.energy N ψ}

def Lower (b : ℝ) : Prop := b ≤ value

def Upper (b : ℝ) : Prop := value ≤ b
```

## Numerical facts for the lower bound

The proof assumes some finite numerical facts, as the proposition `Facts`, with their definitions in the namespace `Numerics`. They were checked in ball arithmetic by a generated program, which isn't shown.

## Proof for the lower bound

Comments that start with `-->` or `/->` are Lean's own output: what is new in the first goal and its hypotheses before the next tactic, apart from very long entries. In them, … is a subterm that hasn't changed since that goal or hypothesis was last shown.

```lean
-- For speed, the elaborator forgets the simp lemmas and the generic instances that the proof does not use.
open Lean Meta in
def pruneSearch (used : String) (env : Environment) : Environment :=
  let keep : Std.HashSet String := .ofList (used.splitOn " ")
  let mods := env.header.moduleNames.map (·.getRoot == `Mathlib)
  let dead (e : Expr) := e.constName?.any fun n => (env.getModuleIdxFor? n).any (mods[·.toNat]!) && !keep.contains (toString n)
  let env := simpExtension.modifyState env fun s => { s with post := s.post.mapArrays (·.filter fun t => t.rfl || t.backwardRfl || !dead t.proof) }
  instanceExtension.modifyState env fun s => { s with discrTree := s.discrTree.mapArrays (·.filter fun i =>
    match i.keys.toList with
    | .const c _ :: .star :: _ => ["Coe", "CanLift", "Decidable", "Trans", "Lean"].any (fun p : String => (toString c).startsWith p) || !dead i.val ||
      [`Subalgebra, `Submodule, `Pi, `TensorProduct].contains i.val.constName.getRoot
    | _ => true) }
run_cmd Lean.MonadEnv.modifyEnv (pruneSearch "… (160387 characters of data)")
section -- P.Bdd

/-! Bounded measurable functions, and integration over finite configurations. -/
open MeasureTheory ComplexConjugate Finset
open scoped RealInnerProductSpace
noncomputable section
set_option maxHeartbeats 400000
set_option autoImplicit false
namespace P
variable {X Y E E' E'' : Type} [MeasurableSpace X] [MeasurableSpace Y]
  [NormedAddCommGroup E] [NormedAddCommGroup E'] [NormedAddCommGroup E'']

structure BM (f : X → E) : Prop where
  meas : StronglyMeasurable f
  bdd : ∃ C, ∀ x, ‖f x‖ ≤ C

namespace BM
variable {f g : X → E}
theorem const (c : E) : BM fun _ : X => c := ⟨stronglyMeasurable_const, ‖c‖, fun _ => le_rfl⟩
theorem comp (h : BM f) {u : Y → X} (hu : Measurable u) : BM fun y => f (u y) :=
  ⟨h.1.comp_measurable hu, h.2.imp fun _ h _ => h _⟩
theorem map [ProperSpace E] (h : BM f) {u : E → E'} (hu : Continuous u) : BM fun x => u (f x) := by
  obtain ⟨C, hC⟩ := h.2
  --> C : ℝ;  hC : ∀ (x : X), ‖f x‖ ≤ C
  obtain ⟨D, hD⟩ := (isCompact_closedBall (0 : E) C).exists_bound_of_continuousOn hu.continuousOn
  --> D : ℝ;  hD : ∀ x ∈ Metric.closedBall 0 C, ‖u x‖ ≤ D
  exact ⟨hu.comp_stronglyMeasurable h.1, D, fun x => hD _ (by simpa using hC x)⟩
theorem pair {g : X → E'} (h : BM f) (k : BM g) : BM fun x => (f x, g x) := by
  obtain ⟨C, hC⟩ := h.2
  --> C : ℝ;  hC : ∀ (x : X), ‖f x‖ ≤ C
  obtain ⟨D, hD⟩ := k.2
  --> D : ℝ;  hD : ∀ (x : X), ‖g x‖ ≤ D
  exact ⟨h.1.prodMk k.1, max C D, fun x => max_le_max (hC x) (hD x)⟩
theorem ite {p : X → Prop} [DecidablePred p] (hp : MeasurableSet {x | p x}) (h : BM f) (k : BM g) :
    BM fun x => if p x then f x else g x := by
  obtain ⟨C, hC⟩ := h.2
  --> C : ℝ;  hC : ∀ (x : X), ‖f x‖ ≤ C
  obtain ⟨D, hD⟩ := k.2
  --> D : ℝ;  hD : ∀ (x : X), ‖g x‖ ≤ D
  exact ⟨h.1.ite hp k.1, max C D, fun x => by split_ifs <;> simp [hC, hD]⟩
theorem int (h : BM f) {μ : Measure X} [IsFiniteMeasure μ] : Integrable f μ :=
  h.2.elim fun C hC => .of_bound h.1.aestronglyMeasurable C (.of_forall hC)
theorem integral [NormedSpace ℝ E] {f : X → Y → E} (h : BM fun p : X × Y => f p.1 p.2)
    (μ : Measure X) [IsFiniteMeasure μ] : BM fun y => ∫ x, f x y ∂μ :=
  h.2.elim fun _ hC => ⟨h.1.integral_prod_left', _, fun y =>
    norm_integral_le_of_norm_le_const (.of_forall fun x => hC (x, y))⟩
variable [ProperSpace E]
theorem add (h : BM f) (k : BM g) : BM fun x => f x + g x := (h.pair k).map continuous_add
theorem sub (h : BM f) (k : BM g) : BM fun x => f x - g x := (h.pair k).map continuous_sub
theorem neg (h : BM f) : BM fun x => -f x := h.map continuous_neg
theorem norm (h : BM f) : BM fun x => ‖f x‖ := h.map continuous_norm
theorem inner [InnerProductSpace ℝ E] (h : BM f) (k : BM g) : BM fun x => ⟪f x, g x⟫ :=
  (h.pair k).map (continuous_inner (𝕜 := ℝ))
theorem smul [NormedSpace ℝ E] {f : X → ℝ} (h : BM f) (k : BM g) : BM fun x => f x • g x :=
  (h.pair k).map continuous_smul
theorem sum {ι : Type} (s : Finset ι) {f : ι → X → E} (h : ∀ i, BM fun x => f i x) :
    BM fun x => ∑ i ∈ s, f i x := by
  induction s using Finset.cons_induction with
  --> ⊢ BM fun x => ∑ i ∈ ∅, f i x
  | empty => exact const _
  --> a : ι;  ha : a ∉ s;  ih : BM fun x => ∑ i ∈ s, f i x  ⊢ BM fun x => ∑ i ∈ cons a s ha, f i x
  | cons a s ha ih => simpa only [sum_cons] using (h a).add ih
variable {K : Type} [NormedField K] [ProperSpace K]
theorem mul {f g : X → K} (h : BM f) (k : BM g) : BM fun x => f x * g x :=
  (h.pair k).map continuous_mul
theorem div {f : X → K} (h : BM f) (c : K) : BM fun x => f x / c :=
  h.map (continuous_id.div_const c)
theorem pow {f : X → K} (h : BM f) (n : ℕ) : BM fun x => f x ^ n := h.map (continuous_pow n)
theorem sqrt {f : X → ℝ} (h : BM f) : BM fun x => √(f x) := h.map Real.continuous_sqrt
theorem ofReal {f : X → ℝ} (h : BM f) : BM fun x => (f x : ℂ) := h.map Complex.continuous_ofReal
end BM

syntax "bm_step" : tactic
macro_rules | `(tactic| bm_step) => `(tactic| with_reducible_and_instances first
  | intro _ | apply BM.add | apply BM.sub | apply BM.neg | apply BM.mul | apply BM.norm
  | apply BM.inner | apply BM.smul | apply BM.sum | apply BM.div | apply BM.pow | apply BM.sqrt
  | apply BM.ofReal | assumption)
macro_rules | `(tactic| bm_step) => `(tactic| with_reducible_and_instances exact BM.const _)
macro "bm" : tactic => `(tactic| repeat' bm_step)

variable (X) in
def fnAlg : Subalgebra ℝ (X → ℂ) where
  carrier := {f | BM f}
  mul_mem' := BM.mul
  add_mem' := BM.add
  algebraMap_mem' r := BM.const (r : ℂ)

variable (X) in
def Fn : Type := fnAlg X

namespace Fn
instance : CommRing (Fn X) := inferInstanceAs (CommRing (fnAlg X))
instance : Algebra ℝ (Fn X) := inferInstanceAs (Algebra ℝ (fnAlg X))
instance : FunLike (Fn X) X ℂ := ⟨Subtype.val, Subtype.val_injective⟩
def mk (f : X → ℂ) (h : BM f) : Fn X := ⟨f, h⟩
variable (f g : Fn X) (x : X)
theorem bm : BM f := f.2
theorem bm' {u : Y → X} (hu : Measurable u) : BM fun y => f (u y) := f.bm.comp hu
macro_rules | `(tactic| bm_step) => `(tactic| ((with_reducible apply Fn.bm'); fun_prop))
@[ext] theorem ext (h : ∀ x, f x = g x) : f = g := DFunLike.ext _ _ h
@[simp] theorem mk_apply (f : X → ℂ) (h) : mk f h x = f x := rfl
@[simp] theorem add_apply : (f + g) x = f x + g x := rfl
@[simp] theorem sub_apply : (f - g) x = f x - g x := rfl
@[simp] theorem mul_apply : (f * g) x = f x * g x := rfl
@[simp] theorem neg_apply : (-f) x = -f x := rfl
@[simp] theorem pow_apply (n : ℕ) : (f ^ n) x = f x ^ n := rfl
@[simp] theorem zero_apply : (0 : Fn X) x = 0 := rfl
@[simp] theorem one_apply : (1 : Fn X) x = 1 := rfl
@[simp] theorem smul_apply (c : ℝ) : (c • f) x = c * f x := Complex.real_smul
def ev : Fn X →ₐ[ℝ] ℂ := .ofLinearMap ⟨⟨fun f => f x, fun _ _ => rfl⟩, fun _ _ => rfl⟩ rfl fun _ _ => rfl
@[simp] theorem ev_apply : ev x f = f x := rfl
@[simp] theorem sum_apply {ι : Type} (s : Finset ι) (f : ι → Fn X) : (∑ i ∈ s, f i) x = ∑ i ∈ s, f i x :=
  map_sum (ev x) f s
end Fn

def cj : Fn X →ₐ[ℝ] Fn X := .ofLinearMap
  { toFun f := .mk (fun x => conj (f x)) (f.bm.map Complex.continuous_conj)
    map_add' _ _ := by ext; /-> x✝ : X  ⊢ (Fn.mk (fun x => (starRingEnd ℂ) ((x✝² + x✝¹) x)) ⋯) x✝ = (Fn.mk (fun x => (starRingEnd ℂ) (x✝² x)) ⋯ + Fn.mk (fun x => (starRingEnd ℂ) (x✝¹ x)) ⋯) x✝ -/ simp
    map_smul' _ _ := by ext; simp } (by ext; simp) fun _ _ => by ext; /-> x✝ : X  ⊢ ({ toFun := fun f => Fn.mk (fun x => (starRingEnd ℂ) (f x)) ⋯, map_add' := ⋯, map_smul' := ⋯ } (x✝² * x✝¹)) x✝ = ({ toFun := fun f => Fn.mk (fun x => (starRingEnd ℂ) (f x)) ⋯, map_add' := ⋯, map_smul' := ⋯ } x✝² * { toFun := fun f => Fn.mk (fun x => (starRingEnd ℂ) (f x)) ⋯, map_add' := ⋯, map_smul' := ⋯ } x✝¹) x✝ -/ simp
@[simp] theorem cj_apply (f : Fn X) (x : X) : cj f x = conj (f x) := rfl
@[simp] theorem cj_cj (f : Fn X) : cj (cj f) = f := by ext; /-> x✝ : X  ⊢ (cj (cj f)) x✝ = f x✝ -/ simp
def Fn.pull {u : Y → X} (hu : Measurable u) : Fn X →ₐ[ℝ] Fn Y :=
  .ofLinearMap ⟨⟨fun f => .mk _ (f.bm' hu), fun _ _ => rfl⟩, fun _ _ => rfl⟩ rfl fun _ _ => rfl
@[simp] theorem Fn.pull_apply {u : Y → X} (hu : Measurable u) (f : Fn X) (x : Y) :
    Fn.pull hu f x = f (u x) := rfl

variable (μ : Measure X) [IsFiniteMeasure μ] {n : ℕ}
def av : Fn X →ₗ[ℝ] ℂ where
  toFun f := ∫ x, f x ∂μ
  map_add' f g := integral_add f.bm.int g.bm.int
  map_smul' c f := integral_smul c _
theorem av_apply (f : Fn X) : av μ f = ∫ x, f x ∂μ := rfl

def cfg {X : Type} (k : Fin n → X) : Multiset X := univ.val.map k
theorem cfg_sum {X M : Type} [AddCommMonoid M] (k : Fin n → X) (f : X → M) :
    ((cfg k).map f).sum = ∑ i, f (k i) := by rw [cfg, Multiset.map_map]; /-> ⊢ (Multiset.map (f ∘ k) univ.val).sum = ∑ i, f (k i) -/ rfl
@[simp] theorem cfg_card {X : Type} (k : Fin n → X) : (cfg k).card = n := by simp [cfg]
theorem cfg_map {X Y : Type} (k : Fin n → X) (f : X → Y) : (cfg k).map f = cfg fun i => f (k i) :=
  Multiset.map_map ..
theorem cfg_eq {X : Type} (k : Fin n → X) : cfg k = ∑ i, {k i} := by
  rw [← cfg_sum k ({·}), Multiset.sum_map_singleton]
theorem cfg_remove {X : Type} (k : Fin (n + 1) → X) (i) : cfg k = k i ::ₘ cfg (i.removeNth k) := by
  rw [cfg_eq, cfg_eq, Fin.sum_univ_succAbove _ i]; /-> ⊢ {k i} + ∑ i_1, {k (i.succAbove i_1)} = k i ::ₘ ∑ i_1, {i.removeNth k i_1} -/ rfl
theorem cfg_cons {X : Type} (k : Fin n → X) (x) : cfg (Fin.cons x k) = x ::ₘ cfg k := by
  simp [cfg_remove _ 0]
theorem cfg_perm {X : Type} (k : Fin n → X) (σ : Equiv.Perm (Fin n)) : cfg (k ∘ σ) = cfg k := by
  rw [cfg_eq, cfg_eq]; /-> ⊢ ∑ i, {(k ∘ ⇑σ) i} = ∑ i, {k i} -/ exact Equiv.sum_comp σ fun i => ({k i} : Multiset X)

abbrev Reg (F : Multiset X → E) : Prop := ∀ n, BM fun k : Fin n → X => F (cfg k)

theorem Reg.cons {F : Multiset X → E} (h : Reg F) (n) : BM fun p : X × (Fin n → X) => F (p.1 ::ₘ cfg p.2) := by
  simpa [Fin.consEquiv, cfg_cons] using (h (n + 1)).comp (MeasurableEquiv.piFinSuccAbove _ 0).symm.measurable
theorem Reg.slice {F : Multiset X → E} (h : Reg F) (σ) : BM fun x => F (x ::ₘ σ) := by
  obtain ⟨n, k, rfl⟩ : ∃ n, ∃ k : Fin n → X, cfg k = σ := ⟨_, σ.toList.get, by simp [cfg, -Multiset.length_toList]⟩
  --> ⊢ BM fun x => F (x ::ₘ cfg k)
  exact (h.cons n).comp (u := (·, k)) (by fun_prop)
theorem BM.total [ProperSpace E] {f : X → E} (h : BM f) : Reg fun σ => (σ.map f).sum := fun n => by
  --> ⊢ BM fun k => (fun σ => (Multiset.map f σ).sum) (cfg k)
  simp only [cfg_sum]; /-> ⊢ BM fun k => ∑ i, f (k i) -/ exact .sum _ fun i => h.comp (by fun_prop)

open Classical in
/-- The sum over the ways to take a point out of a configuration. -/
def pick {X M : Type} [AddCommMonoid M] (F : X → Multiset X → M) (σ : Multiset X) : M :=
  (σ.map fun x => F x (σ.erase x)).sum

section
variable {X M : Type} [AddCommMonoid M] (F : X → Multiset X → M)
@[simp] theorem pick_zero : pick F 0 = 0 := rfl
theorem pick_cons (x σ) : pick F (x ::ₘ σ) = F x σ + pick (fun y τ => F y (x ::ₘ τ)) σ := by
  classical
  simp only [pick, Multiset.map_cons, Multiset.sum_cons, Multiset.erase_cons_head]
  --> ⊢ F x σ + (Multiset.map (fun x_1 => F x_1 ((x ::ₘ σ).erase x_1)) σ).sum = F x σ + (Multiset.map (fun x_1 => F x_1 (x ::ₘ σ.erase x_1)) σ).sum
  congr 2
  --> ⊢ Multiset.map … σ = Multiset.map … σ
  exact Multiset.map_congr rfl fun y hy => by rw [Multiset.erase_cons_tail_of_mem hy]
theorem pick_cfg (k : Fin (n + 1) → X) : pick F (cfg k) = ∑ i, F (k i) (cfg (i.removeNth k)) := by
  rw [pick, cfg_sum]
  --> ⊢ ∑ i, F (k i) ((cfg k).erase (k i)) = ∑ i, F (k i) (cfg (i.removeNth k))
  exact sum_congr rfl fun i _ => by simp [cfg_remove k i]
end

abbrev mpow (n : ℕ) : Measure (Fin n → X) := Measure.pi fun _ => μ

theorem mpow_split [NormedSpace ℝ E] (F : X × (Fin n → X) → E) (i : Fin (n + 1)) :
    ∫ k, F (k i, i.removeNth k) ∂mpow μ (n + 1) = ∫ p, F p ∂μ.prod (mpow μ n) :=
  (measurePreserving_piFinSuccAbove (fun _ => μ) i).integral_comp' F

theorem BM.split {F : X × (Fin n → X) → E} (h : BM F) (i : Fin (n + 1)) :
    BM fun k : Fin (n + 1) → X => F (k i, i.removeNth k) :=
  h.comp (MeasurableEquiv.piFinSuccAbove (fun _ => X) i).measurable

theorem reg_pick [ProperSpace E] {F : X → Multiset X → E}
    (h : ∀ n, BM fun p : X × (Fin n → X) => F p.1 (cfg p.2)) : Reg (pick F)
  | 0 => BM.const 0
  | n + 1 => by simp only [pick_cfg]; /-> ⊢ BM fun k => ∑ i, F (k i) (cfg (i.removeNth k)) -/ exact .sum _ (h n).split

def lev (F : Multiset X → ℝ) (n : ℕ) : ℝ := (∫ k, F (cfg k) ∂mpow μ n) / n.factorial
def pint (N : ℕ) (F : Multiset X → ℝ) : ℝ := ∑ n ∈ range N, lev μ F n

theorem lev_pick {F : X → Multiset X → ℝ} (h : BM fun p : X × (Fin n → X) => F p.1 (cfg p.2)) :
    lev μ (pick F) (n + 1) = lev μ (fun σ => ∫ x, F x σ ∂μ) n := by
  simp only [lev, pick_cfg]
  --> ⊢ (∫ (k : Fin (n + 1) → X), ∑ i, F (k i) (cfg (i.removeNth k)) ∂mpow μ (n + 1)) / ↑(n + 1).factorial = (∫ (k : Fin n → X), ∫ (x : X), F x (cfg k) ∂μ ∂mpow μ n) / ↑n.factorial
  rw [integral_finsetSum _ fun i _ => (h.split i).int]
  --> ⊢ (∑ i, ∫ (a : Fin (n + 1) → X), F (a i, i.removeNth a).1 (cfg (a i, i.removeNth a).2) ∂mpow μ (n + 1)) / ↑(n + 1).factorial = …
  simp only [mpow_split μ fun p => F p.1 (cfg p.2), integral_prod_symm _ h.int]
  --> ⊢ (∑ x, ∫ (y : Fin n → X), ∫ (x : X), F x (cfg y) ∂μ ∂mpow μ n) / ↑(n + 1).factorial = (∫ (y : Fin n → X), ∫ (x : X), F x (cfg y) ∂μ ∂mpow μ n) / ↑n.factorial
  simp [Nat.factorial_succ]; /-> ⊢ ((↑n + 1) * …) / ((↑n + 1) * ↑n.factorial) = … -/ field_simp

theorem mecke (N) {F : X → Multiset X → ℝ} (h : ∀ n, BM fun p : X × (Fin n → X) => F p.1 (cfg p.2)) :
    pint μ (N + 1) (pick F) = pint μ N fun σ => ∫ x, F x σ ∂μ := by
  simp only [pint, sum_range_succ', lev_pick μ (h _)]
  --> ⊢ ∑ x ∈ range N, lev μ (fun σ => ∫ (x : X), F x σ ∂μ) x + lev μ (pick F) 0 = ∑ x ∈ range N, lev μ (fun σ => ∫ (x : X), F x σ ∂μ) x
  simp [lev, cfg]

variable {μ} {N : ℕ} {F G : Multiset X → ℝ}
theorem pint_add (h : Reg F) (k : Reg G) : pint μ N (fun σ => F σ + G σ) = pint μ N F + pint μ N G := by
  simp only [pint, lev, integral_add (h _).int (k _).int, add_div, sum_add_distrib]
theorem pint_sum {ι : Type} (s : Finset ι) {F : ι → Multiset X → ℝ} (h : ∀ i, Reg (F i)) :
    pint μ N (fun σ => ∑ i ∈ s, F i σ) = ∑ i ∈ s, pint μ N (F i) := by
  simp only [pint, lev, integral_finsetSum s fun i _ => (h i _).int, sum_div]; /-> ⊢ ∑ n ∈ range N, ∑ i ∈ s, (∫ (a : Fin n → X), F i (cfg a) ∂mpow μ n) / ↑n.factorial = ∑ i ∈ s, ∑ n ∈ range N, (∫ (k : Fin n → X), F i (cfg k) ∂mpow μ n) / ↑n.factorial -/ exact sum_comm
theorem pint_mul (c : ℝ) : pint μ N (fun σ => c * F σ) = c * pint μ N F := by
  simp only [pint, lev, integral_const_mul, mul_sum, mul_div_assoc]
theorem pint_mono (h : Reg F) (k : Reg G) (l : ∀ σ, F σ ≤ G σ) : pint μ N F ≤ pint μ N G :=
  sum_le_sum fun n _ => div_le_div_of_nonneg_right (integral_mono (h n).int (k n).int fun _ => l _) (by simp)
theorem pint_tsum (h : ∀ σ, N ≤ σ.card → F σ = 0) : ∑' n, lev μ F n = pint μ N F :=
  tsum_eq_sum fun n hn => by simp at hn; /-> hn : N ≤ n  ⊢ lev μ F n = 0 -/ simp [lev, h, hn]

end P
end
end

section -- P.Fock

/-! The bosonic Fock space over a finite measure space. -/
open MeasureTheory ComplexConjugate Finset Filter
open scoped RealInnerProductSpace
noncomputable section
namespace P
variable {X : Type} [MeasurableSpace X]

def Few (N : ℕ) (φ : Multiset X → ℂ) : Prop := ∀ σ, N ≤ σ.card → φ σ = 0
theorem Few.mono {N M} {φ : Multiset X → ℂ} (h : Few N φ) (l : N ≤ M) : Few M φ := fun σ k => h σ (l.trans k)

variable (X) in
def nice : Submodule ℂ (Multiset X → ℂ) where
  carrier := {φ | Reg φ ∧ ∃ N, Few N φ}
  add_mem' := fun ⟨a, N, b⟩ ⟨c, M, d⟩ => ⟨fun n => (a n).add (c n), N + M, fun σ h => by
    --> ⊢ (a✝ + b✝) σ = 0
    simp [b σ (by omega), d σ (by omega)]⟩
  zero_mem' := ⟨fun _ => .const 0, 0, fun _ _ => rfl⟩
  smul_mem' := fun c _ ⟨a, N, b⟩ => ⟨fun n => (BM.const c).mul (a n), N, fun σ h => by simp [b σ h]⟩

def Fock (_ : Measure X) : Type := nice X
variable {μ : Measure X}

namespace Fock
instance : AddCommGroup (Fock μ) := inferInstanceAs (AddCommGroup (nice X))
instance : Module ℂ (Fock μ) := inferInstanceAs (Module ℂ (nice X))
instance : Module ℝ (Fock μ) := Module.complexToReal _
instance : FunLike (Fock μ) (Multiset X) ℂ := ⟨Subtype.val, Subtype.val_injective⟩
def mk (f : Multiset X → ℂ) (h : Reg f) (k : ∃ N, Few N f) : Fock μ := ⟨f, h, k⟩
variable (φ χ : Fock μ) (σ : Multiset X)
theorem reg : Reg φ := φ.2.1
theorem few : ∃ N, Few N φ := φ.2.2
theorem few' : ∀ᶠ N in atTop, Few N φ := eventually_atTop.2 (φ.few.imp fun _ h _ => h.mono)
theorem bm (n) : BM fun k : Fin n → X => φ (cfg k) := φ.reg n
theorem bm_snd (n) : BM fun k : X × (Fin n → X) => φ (cfg k.2) := (φ.reg n).comp measurable_snd
theorem bm_cons (n) : BM fun k : X × (Fin n → X) => φ (k.1 ::ₘ cfg k.2) := φ.reg.cons n
theorem slice : BM fun x => φ (x ::ₘ σ) := φ.reg.slice σ
macro_rules | `(tactic| bm_step) => `(tactic| with_reducible first
  | apply Fock.bm | apply Fock.bm_snd | apply Fock.bm_cons | apply Fock.slice)
@[ext] theorem ext (h : ∀ σ, φ σ = χ σ) : φ = χ := DFunLike.ext _ _ h
@[simp] theorem mk_apply (f h k) : mk (μ := μ) f h k σ = f σ := rfl
@[simp] theorem add_apply : (φ + χ) σ = φ σ + χ σ := rfl
@[simp] theorem sub_apply : (φ - χ) σ = φ σ - χ σ := rfl
@[simp] theorem neg_apply : (-φ) σ = -φ σ := rfl
@[simp] theorem zero_apply : (0 : Fock μ) σ = 0 := rfl
@[simp] theorem smul_apply (c : ℂ) : (c • φ) σ = c * φ σ := rfl
@[simp] theorem rsmul_apply (c : ℝ) : (c • φ) σ = c * φ σ := rfl
@[simp] theorem coe_smul (c : ℝ) : (c : ℂ) • φ = c • φ := rfl
@[simp] theorem sum_apply {ι : Type} (s : Finset ι) (f : ι → Fock μ) : (∑ i ∈ s, f i) σ = ∑ i ∈ s, f i σ :=
  map_sum (⟨⟨(· σ), rfl⟩, fun _ _ => rfl⟩ : Fock μ →+ ℂ) f s

variable [IsFiniteMeasure μ]
def dot : ℝ := ∑' n, lev μ (fun σ => ⟪φ σ, χ σ⟫) n
theorem dot_eq {N} (h : Few N χ) : dot φ χ = pint μ N fun σ => ⟪φ σ, χ σ⟫ :=
  pint_tsum fun σ k => by simp [h σ k]

@[reducible] def core : PreInnerProductSpace.Core ℝ (Fock μ) where
  inner := dot
  conj_inner_symm φ χ := by simp only [dot, real_inner_comm (φ _)]; /-> ⊢ (starRingEnd ℝ) (∑' (n : ℕ), lev μ (fun σ => ⟪φ σ, χ σ⟫) n) = ∑' (n : ℕ), lev μ (fun σ => ⟪φ σ, χ σ⟫) n -/ rfl
  re_inner_nonneg φ := tsum_nonneg fun n =>
    div_nonneg (integral_nonneg fun _ => real_inner_self_nonneg) (by simp)
  add_left φ ψ χ := χ.few.elim fun N h => by
    --> ⊢ (φ + ψ).dot χ = φ.dot χ + ψ.dot χ
    simp only [dot_eq _ χ h, add_apply, inner_add_left]
    --> ⊢ (pint μ N fun σ => ⟪φ σ, χ σ⟫ + ⟪ψ σ, χ σ⟫) = (pint μ N fun σ => ⟪φ σ, χ σ⟫) + pint μ N fun σ => ⟪ψ σ, χ σ⟫
    exact pint_add (fun n => by bm) fun n => by bm
  smul_left φ χ c := χ.few.elim fun N h => by
    --> ⊢ (c • φ).dot χ = (starRingEnd ℝ) c * φ.dot χ
    simp only [dot_eq _ χ h, rsmul_apply, ← Complex.real_smul, real_inner_smul_left]
    --> ⊢ (pint μ N fun σ => c * ⟪φ σ, χ σ⟫) = (starRingEnd ℝ) c * pint μ N fun σ => ⟪φ σ, χ σ⟫
    exact pint_mul c
instance : SeminormedAddCommGroup (Fock μ) := InnerProductSpace.Core.toSeminormedAddCommGroup (c := core)
instance : InnerProductSpace ℝ (Fock μ) := .ofCore core
theorem inner_eq {N} {χ : Fock μ} (h : Few N χ) : ⟪φ, χ⟫ = pint μ N fun σ => ⟪φ σ, χ σ⟫ := dot_eq φ χ h
theorem norm_eq {N} {χ : Fock μ} (h : Few N χ) : ‖χ‖ ^ 2 = pint μ N fun σ => ‖χ σ‖ ^ 2 := by
  simp only [← real_inner_self_eq_norm_sq, inner_eq _ h]
theorem inner_csmul (c : ℂ) : ⟪c • φ, c • χ⟫ = ‖c‖ ^ 2 * ⟪φ, χ⟫ := by
  obtain ⟨N, h, k⟩ := (χ.few'.and (c • χ).few').exists
  --> N : ℕ;  h : Few N ⇑χ;  k : Few N ⇑(c • χ)
  rw [inner_eq _ h, inner_eq _ k, ← pint_mul]
  --> ⊢ (pint μ N fun σ => ⟪(c • φ) σ, (c • χ) σ⟫) = pint μ N fun σ => ‖c‖ ^ 2 * ⟪φ σ, χ σ⟫
  congr; ext σ
  --> σ : Multiset X  ⊢ ⟪(c • φ) σ, (c • χ) σ⟫ = ‖c‖ ^ 2 * ⟪φ σ, χ σ⟫
  simp [Complex.sq_norm, Complex.normSq_apply]; /-> ⊢ (c.re * (χ σ).re - c.im * (χ σ).im) * (c.re * (φ σ).re - c.im * (φ σ).im) - (c.re * (χ σ).im + c.im * (χ σ).re) * (-(c.re * (φ σ).im) + -(c.im * (φ σ).re)) = (c.re * c.re + c.im * c.im) * ((χ σ).re * (φ σ).re + (χ σ).im * (φ σ).im) -/ ring
end Fock

variable [IsFiniteMeasure μ]

def vac : Fock μ := .mk (fun σ => if σ.card = 0 then 1 else 0) (fun n => by simp only [cfg_card]; /-> ⊢ BM fun k => if n = 0 then 1 else 0 -/ bm)
  ⟨1, fun σ h => if_neg (by omega)⟩
@[simp] theorem vac_cons (x σ) : (vac : Fock μ) (x ::ₘ σ) = 0 := if_neg (by simp)
@[simp] theorem vac_zero : (vac : Fock μ) 0 = 1 := rfl

theorem pick_add {X M : Type} [AddCommMonoid M] (F G : X → Multiset X → M) (σ) :
    pick (fun x τ => F x τ + G x τ) σ = pick F σ + pick G σ := Multiset.sum_map_add
theorem pick_mul {X : Type} (F : X → Multiset X → ℂ) (c σ) :
    pick (fun x τ => c * F x τ) σ = c * pick F σ := Multiset.sum_map_mul_left
theorem pick_congr {X M : Type} [AddCommMonoid M] {F G : X → Multiset X → M} {σ}
    (h : ∀ x τ, σ = x ::ₘ τ → F x τ = G x τ) : pick F σ = pick G σ := by
  classical
  exact congrArg _ (Multiset.map_congr rfl fun x hx => h _ _ (Multiset.cons_erase hx).symm)
theorem pick_eq_zero {X : Type} {F : X → Multiset X → ℂ} {σ} (h : ∀ x τ, σ = x ::ₘ τ → F x τ = 0) :
    pick F σ = 0 := by rw [pick_congr h]; /-> ⊢ pick (fun x τ => 0) σ = 0 -/ simp [pick]
theorem inner_pick {X : Type} (F : X → Multiset X → ℂ) (c σ) : ⟪c, pick F σ⟫ = pick (fun x τ => ⟪c, F x τ⟫) σ :=
  (map_multiset_sum (innerₗ ℂ c) _).trans (by rw [Multiset.map_map]; /-> ⊢ (Multiset.map (⇑((innerₗ ℂ) c) ∘ fun x => F x (σ.erase x)) σ).sum = pick (fun x τ => ⟪c, F x τ⟫) σ -/ rfl)

def cre : Fn X →ₗ[ℝ] Fock μ →ₗ[ℝ] Fock μ := .mk₂ ℝ
  (fun f φ => .mk (pick fun x τ => f x * φ τ) (reg_pick fun n => by bm) (φ.few.elim fun N h =>
    ⟨N + 1, fun σ k => pick_eq_zero (by rintro x τ rfl; /-> x : X;  τ : Multiset X;  k : N + 1 ≤ (x ::ₘ τ).card  ⊢ f x * φ τ = 0 -/ simp [h τ (by simpa using k)])⟩))
  (fun _ _ _ => by ext; simp [add_mul, pick_add]) (fun _ _ _ => by ext; /-> σ✝ : Multiset X  ⊢ (Fock.mk (pick fun x τ => (x✝² • x✝¹) x * x✝ τ) ⋯ ⋯) σ✝ = (x✝² • Fock.mk (pick fun x τ => x✝¹ x * x✝ τ) ⋯ ⋯) σ✝ -/ simp [mul_assoc, pick_mul])
  (fun _ _ _ => by ext; simp [mul_add, pick_add]) (fun c _ _ => by ext; /-> σ✝ : Multiset X  ⊢ (Fock.mk (pick fun x τ => x✝¹ x * (c • x✝) τ) ⋯ ⋯) σ✝ = (c • Fock.mk (pick fun x τ => x✝¹ x * x✝ τ) ⋯ ⋯) σ✝ -/ simp [mul_left_comm _ (c : ℂ), pick_mul])

theorem int_slice (f : Fn X) (φ : Fock μ) (σ) : Integrable (fun x => f x * φ (x ::ₘ σ)) μ :=
  (f.bm.mul (φ.slice σ)).int

def ann : Fn X →ₗ[ℝ] Fock μ →ₗ[ℝ] Fock μ := .mk₂ ℝ
  (fun f φ => .mk (fun σ => ∫ x, f x * φ (x ::ₘ σ) ∂μ) (fun n => .integral (by bm) μ)
    (φ.few.imp fun N h σ k => by simp [fun x => h (x ::ₘ σ) (by simp; /-> x : X  ⊢ N ≤ σ.card + 1 -/ omega)]))
  (fun _ _ _ => by ext; /-> σ✝ : Multiset X  ⊢ (Fock.mk (fun σ => ∫ (x : X), (x✝² + x✝¹) x * x✝ (x ::ₘ σ) ∂μ) ⋯ ⋯) σ✝ = (Fock.mk (fun σ => ∫ (x : X), x✝² x * x✝ (x ::ₘ σ) ∂μ) ⋯ ⋯ + Fock.mk (fun σ => ∫ (x : X), x✝¹ x * x✝ (x ::ₘ σ) ∂μ) ⋯ ⋯) σ✝ -/ simp [add_mul, integral_add, int_slice])
  (fun _ _ _ => by ext; /-> σ✝ : Multiset X  ⊢ (Fock.mk (fun σ => ∫ (x : X), (x✝² • x✝¹) x * x✝ (x ::ₘ σ) ∂μ) ⋯ ⋯) σ✝ = (x✝² • Fock.mk (fun σ => ∫ (x : X), x✝¹ x * x✝ (x ::ₘ σ) ∂μ) ⋯ ⋯) σ✝ -/ simp [mul_assoc, integral_const_mul])
  (fun _ _ _ => by ext; /-> σ✝ : Multiset X  ⊢ (Fock.mk (fun σ => ∫ (x : X), x✝² x * (x✝¹ + x✝) (x ::ₘ σ) ∂μ) ⋯ ⋯) σ✝ = (Fock.mk (fun σ => ∫ (x : X), x✝² x * x✝¹ (x ::ₘ σ) ∂μ) ⋯ ⋯ + Fock.mk (fun σ => ∫ (x : X), x✝² x * x✝ (x ::ₘ σ) ∂μ) ⋯ ⋯) σ✝ -/ simp [mul_add, integral_add, int_slice])
  (fun c _ _ => by ext; /-> σ✝ : Multiset X  ⊢ (Fock.mk (fun σ => ∫ (x : X), x✝¹ x * (c • x✝) (x ::ₘ σ) ∂μ) ⋯ ⋯) σ✝ = (c • Fock.mk (fun σ => ∫ (x : X), x✝¹ x * x✝ (x ::ₘ σ) ∂μ) ⋯ ⋯) σ✝ -/ simp [mul_left_comm _ (c : ℂ), integral_const_mul])

def tot (f : Fn X) (σ : Multiset X) : ℂ := (σ.map f).sum
section
variable (f g : Fn X) (σ : Multiset X)
@[simp] theorem tot_zero : tot f 0 = 0 := rfl
@[simp] theorem tot_cons (x) : tot f (x ::ₘ σ) = f x + tot f σ := by simp [tot]
@[simp] theorem tot_add : tot (f + g) σ = tot f σ + tot g σ := Multiset.sum_map_add
@[simp] theorem tot_smul (c : ℝ) : tot (c • f) σ = c * tot f σ := by
  induction σ using Multiset.induction <;> simp [*, mul_add]
@[simp] theorem tot_one : tot 1 σ = σ.card := by induction σ using Multiset.induction <;> simp [*, add_comm]
@[simp] theorem tot_cj : tot (cj f) σ = conj (tot f σ) := by induction σ using Multiset.induction <;> simp [*]
@[simp] theorem tot_pull {u} (h : Measurable u) : tot (Fn.pull h f) σ = tot f (σ.map u) := by
  induction σ using Multiset.induction <;> simp [*]
end

theorem bm_tot (f : Fn X) (n) : BM fun k : Fin n → X => tot f (cfg k) := f.bm.total n
macro_rules | `(tactic| bm_step) => `(tactic| with_reducible apply bm_tot)

def dG : Fn X →ₗ[ℝ] Fock μ →ₗ[ℝ] Fock μ := .mk₂ ℝ
  (fun f φ => .mk (fun σ => tot f σ * φ σ) (fun n => by bm)
    (φ.few.imp fun N h σ k => by simp [h σ k]))
  (fun _ _ _ => by ext; simp [add_mul]) (fun _ _ _ => by ext; /-> σ✝ : Multiset X  ⊢ (Fock.mk (fun σ => tot (x✝² • x✝¹) σ * x✝ σ) ⋯ ⋯) σ✝ = (x✝² • Fock.mk (fun σ => tot x✝¹ σ * x✝ σ) ⋯ ⋯) σ✝ -/ simp [mul_assoc, Multiset.sum_map_mul_left])
  (fun _ _ _ => by ext; simp [mul_add]) (fun c _ _ => by ext; simp; /-> σ✝ : Multiset X  ⊢ tot x✝¹ σ✝ * (↑c * x✝ σ✝) = ↑c * (tot x✝¹ σ✝ * x✝ σ✝) -/ ring)

def Fock.pull {u : X → X} (hu : Measurable u) : Fock μ →ₗ[ℝ] Fock μ where
  toFun φ := .mk (fun σ => φ (σ.map u)) (fun n => by simp only [cfg_map]; /-> ⊢ BM fun k => φ (cfg fun i => u (k i)) -/ exact (φ.bm n).comp (by fun_prop))
    (φ.few.imp fun N h σ k => h _ (by simpa))
  map_add' _ _ := rfl
  map_smul' _ _ := rfl

variable (f g : Fn X) (φ χ : Fock μ) (σ : Multiset X)
theorem cre_apply : cre f φ σ = pick (fun x τ => f x * φ τ) σ := rfl
theorem ann_apply : ann f φ σ = ∫ x, f x * φ (x ::ₘ σ) ∂μ := rfl
theorem dG_apply : dG f φ σ = tot f σ * φ σ := rfl
theorem Fock.pull_apply {u : X → X} (hu : Measurable u) : pull hu φ σ = φ (σ.map u) := rfl

theorem integral_pick {F : X → X → Multiset X → ℂ} (h : ∀ y τ, BM (F · y τ)) :
    BM (fun x => pick (F x) σ) ∧ ∫ x, pick (F x) σ ∂μ = pick (fun y τ => ∫ x, F x y τ ∂μ) σ := by
  induction σ using Multiset.induction generalizing F with
  --> ⊢ (BM fun x => pick (F x) 0) ∧ ∫ (x : X), pick (F x) 0 ∂μ = pick (fun y τ => ∫ (x : X), F x y τ ∂μ) 0
  | empty => exact ⟨.const 0, by simp⟩
  | cons a σ ih =>
    --> a : X
    --> ih : ∀ {F : X → X → Multiset X → ℂ}, (∀ (y : X) (τ : Multiset X), BM fun x => F x y τ) → (BM fun x => pick (F x) σ) ∧ ∫ (x : X), pick (F x) σ ∂μ = pick (fun y τ => ∫ (x : X), F x y τ ∂μ) σ
    --> ⊢ (BM fun x => pick (F x) (a ::ₘ σ)) ∧ ∫ (x : X), pick (F x) (a ::ₘ σ) ∂μ = pick (fun y τ => ∫ (x : X), F x y τ ∂μ) (a ::ₘ σ)
    obtain ⟨b, c⟩ := ih fun y τ => h y (a ::ₘ τ)
    --> b : BM fun x => pick (fun y τ => F x y (a ::ₘ τ)) σ
    --> c : ∫ (x : X), pick (fun y τ => F x y (a ::ₘ τ)) σ ∂μ = pick (fun y τ => ∫ (x : X), F x y (a ::ₘ τ) ∂μ) σ
    simp only [pick_cons]
    --> ⊢ (BM fun x => F x a σ + pick (fun y τ => F x y (a ::ₘ τ)) σ) ∧ ∫ (x : X), F x a σ + pick (fun y τ => F x y (a ::ₘ τ)) σ ∂μ = ∫ (x : X), F x a σ ∂μ + pick (fun y τ => ∫ (x : X), F x y (a ::ₘ τ) ∂μ) σ
    exact ⟨(h _ _).add b, by rw [integral_add (h _ _).int b.int, c]⟩

theorem ann_cre : ann f (cre g φ) = av μ (f * g) • φ + cre g (ann f φ) := by
  ext σ
  --> σ : Multiset X  ⊢ ((ann f) ((cre g) φ)) σ = ((av μ) (f * g) • φ + (cre g) ((ann f) φ)) σ
  obtain ⟨a, b⟩ := integral_pick (μ := μ) σ (F := fun x y τ => g y * (f x * φ (x ::ₘ τ))) (by bm)
  --> a : BM fun x => pick (fun y τ => g y * (f x * φ (x ::ₘ τ))) σ
  --> b : ∫ (x : X), pick (fun y τ => g y * (f x * φ (x ::ₘ τ))) σ ∂μ = pick (fun y τ => ∫ (x : X), g y * (f x * φ (x ::ₘ τ)) ∂μ) σ
  simp only [integral_const_mul] at b
  --> b : … = pick (fun y τ => g y * ∫ (a : X), f a * φ (a ::ₘ τ) ∂μ) σ
  simp only [mul_left_comm (g _) (f _), pick_mul] at a b
  --> a : BM fun x => f x * pick (fun x_1 τ => g x_1 * φ (x ::ₘ τ)) σ
  --> b : ∫ (x : X), f x * pick (fun x_1 τ => g x_1 * φ (x ::ₘ τ)) σ ∂μ = …
  simp only [ann_apply, cre_apply, pick_cons, mul_add, Fock.add_apply, ← b]
  --> ⊢ ∫ (x : X), f x * (g x * φ σ) + f x * pick (fun y τ => g y * φ (x ::ₘ τ)) σ ∂μ = ((av μ) (f * g) • φ) σ + ∫ (x : X), f x * pick (fun x_1 τ => g x_1 * φ (x ::ₘ τ)) σ ∂μ
  rw [integral_add (BM.int (by bm)) a.int]
  --> ⊢ ∫ (a : X), f a * (g a * φ σ) ∂μ + ∫ (a : X), f a * pick (fun x τ => g x * φ (a ::ₘ τ)) σ ∂μ = …
  simp [← mul_assoc, integral_mul_const, av_apply]

theorem pick_comm {X : Type} (F : X → X → Multiset X → ℂ) (σ) :
    pick (fun x => pick (F x)) σ = pick (fun y => pick (F · y)) σ := by
  induction σ using Multiset.induction generalizing F with
  --> ⊢ pick (fun x => pick (F x)) 0 = pick (fun y => pick fun x => F x y) 0
  | empty => rfl
  --> a : X
  --> ih : ∀ (F : X → X → Multiset X → ℂ), pick (fun x => pick (F x)) σ = pick (fun y => pick fun x => F x y) σ
  --> ⊢ pick (fun x => pick (F x)) (a ::ₘ σ) = pick (fun y => pick fun x => F x y) (a ::ₘ σ)
  | cons a σ ih => simp only [pick_cons, pick_add]; rw [ih fun x y τ => F x y (a ::ₘ τ)]; /-> ⊢ pick (F a) σ + (pick (fun x => F x a) σ + pick (fun y => pick fun x τ => F x y (a ::ₘ τ)) σ) = pick (fun x => F x a) σ + (pick (F a) σ + pick (fun x => pick fun y τ => F y x (a ::ₘ τ)) σ) -/ ring

theorem cre_cre : cre f (cre g φ) = cre g (cre f φ) := by
  ext σ
  --> σ : Multiset X  ⊢ ((cre f) ((cre g) φ)) σ = ((cre g) ((cre f) φ)) σ
  simp only [cre_apply, ← pick_mul]
  --> ⊢ pick (fun x τ => pick (fun x_1 τ => f x * (g x_1 * φ τ)) τ) σ = pick (fun x τ => pick (fun x_1 τ => g x * (f x_1 * φ τ)) τ) σ
  rw [pick_comm]; /-> ⊢ pick (fun y => pick fun x τ => f x * (g y * φ τ)) σ = … -/ simp only [mul_left_comm]

theorem ann_ann : ann f (ann g φ) = ann g (ann f φ) := by
  ext σ
  --> σ : Multiset X  ⊢ ((ann f) ((ann g) φ)) σ = ((ann g) ((ann f) φ)) σ
  obtain ⟨n, k, rfl⟩ : ∃ n, ∃ k : Fin n → X, cfg k = σ := ⟨_, σ.toList.get, by simp [cfg, -Multiset.length_toList]⟩
  --> ⊢ ((ann f) ((ann g) φ)) (cfg k) = ((ann g) ((ann f) φ)) (cfg k)
  have : BM fun p : X × X => φ (p.2 ::ₘ p.1 ::ₘ cfg k) := by
    simpa [cfg_cons] using (φ.bm_cons _).comp (u := fun p : X × X => (p.2, Fin.cons p.1 k))
      (measurable_snd.prodMk (measurable_pi_iff.2 (Fin.cases measurable_fst fun _ => by simp)))
  simp only [ann_apply, ← integral_const_mul]
  --> ⊢ ∫ (x : X), ∫ (a : X), f x * (g a * φ (a ::ₘ x ::ₘ cfg k)) ∂μ ∂μ = ∫ (x : X), ∫ (a : X), g x * (f a * φ (a ::ₘ x ::ₘ cfg k)) ∂μ ∂μ
  rw [integral_integral_swap ((f.bm' measurable_fst).mul ((g.bm' measurable_snd).mul this)).int]
  --> ⊢ ∫ (y : X), ∫ (x : X), f x * (g y * φ (y ::ₘ x ::ₘ cfg k)) ∂μ ∂μ = …
  congr! 4 with x y
  --> x x✝ : X  ⊢ f x✝ * (g x * φ (x ::ₘ x✝ ::ₘ cfg k)) = g x * (f x✝ * φ (x✝ ::ₘ x ::ₘ cfg k))
  rw [Multiset.cons_swap]; /-> ⊢ f x✝ * (g x * φ (x✝ ::ₘ x ::ₘ cfg k)) = g x * (f x✝ * φ (x✝ ::ₘ x ::ₘ cfg k)) -/ ring

theorem dG_cre : dG f (cre g φ) = cre (f * g) φ + cre g (dG f φ) := by
  ext σ
  --> σ : Multiset X  ⊢ ((dG f) ((cre g) φ)) σ = ((cre (f * g)) φ + (cre g) ((dG f) φ)) σ
  simp only [cre_apply, dG_apply, Fock.add_apply, ← pick_mul, ← pick_add]
  --> ⊢ pick (fun x τ => tot f σ * (g x * φ τ)) σ = pick (fun x τ => (f * g) x * φ τ + g x * (tot f τ * φ τ)) σ
  exact pick_congr (by rintro x τ rfl; simp; /-> x : X;  τ : Multiset X  ⊢ (f x + tot f τ) * (g x * φ τ) = f x * g x * φ τ + g x * (tot f τ * φ τ) -/ ring)

theorem ann_dG : ann f (dG g φ) = ann (g * f) φ + dG g (ann f φ) := by
  ext σ
  --> σ : Multiset X  ⊢ ((ann f) ((dG g) φ)) σ = ((ann (g * f)) φ + (dG g) ((ann f) φ)) σ
  simp only [ann_apply, dG_apply, Fock.add_apply, ← integral_const_mul]
  --> ⊢ ∫ (x : X), f x * (tot g (x ::ₘ σ) * φ (x ::ₘ σ)) ∂μ = ∫ (x : X), (g * f) x * φ (x ::ₘ σ) ∂μ + ∫ (a : X), tot g σ * (f a * φ (a ::ₘ σ)) ∂μ
  rw [← integral_add (int_slice ..) (BM.int (by bm))]
  --> ⊢ … = ∫ (a : X), (g * f) a * φ (a ::ₘ σ) + tot g σ * (f a * φ (a ::ₘ σ)) ∂μ
  congr! 2; simp; /-> x✝ : X  ⊢ f x✝ * ((g x✝ + tot g σ) * φ (x✝ ::ₘ σ)) = g x✝ * f x✝ * φ (x✝ ::ₘ σ) + tot g σ * (f x✝ * φ (x✝ ::ₘ σ)) -/ ring

theorem dG_dG : dG f (dG g φ) = dG g (dG f φ) := by ext; simp only [dG_apply]; /-> σ✝ : Multiset X  ⊢ tot f σ✝ * (tot g σ✝ * φ σ✝) = tot g σ✝ * (tot f σ✝ * φ σ✝) -/ ring
@[simp] theorem ann_vac : ann f (vac : Fock μ) = 0 := by ext; /-> σ✝ : Multiset X  ⊢ ((ann f) vac) σ✝ = 0 σ✝ -/ simp [ann_apply]
@[simp] theorem dG_vac : dG f (vac : Fock μ) = 0 := by
  ext σ; /-> σ : Multiset X  ⊢ ((dG f) vac) σ = 0 σ -/ induction σ using Multiset.induction <;> simp [dG_apply]
theorem inner_vac : ⟪(vac : Fock μ), vac⟫ = 1 := by
  rw [Fock.inner_eq (N := 1) _ fun σ h => if_neg (by omega)]
  --> ⊢ (pint μ 1 fun σ => ⟪vac σ, vac σ⟫) = 1
  simp [pint, lev, cfg, Measure.real]

theorem inner_cre : ⟪χ, cre f φ⟫ = ⟪ann (cj f) χ, φ⟫ := by
  obtain ⟨N, h, k⟩ := ((cre f φ).few'.and (ann (cj f) χ).few').exists
  --> N : ℕ;  h : Few N ⇑((cre f) φ);  k : Few N ⇑((ann (cj f)) χ)
  rw [Fock.inner_eq _ (h.mono N.le_succ), real_inner_comm, Fock.inner_eq _ k]
  --> ⊢ (pint μ N.succ fun σ => ⟪χ σ, ((cre f) φ) σ⟫) = pint μ N fun σ => ⟪φ σ, ((ann (cj f)) χ) σ⟫
  convert mecke μ N (F := fun x τ => ⟪φ τ, cj f x * χ (x ::ₘ τ)⟫) (by bm) using 3 with σ σ
  --> σ : Multiset X  ⊢ ⟪χ σ, ((cre f) φ) σ⟫ = pick (fun x τ => ⟪φ τ, (cj f) x * χ (x ::ₘ τ)⟫) σ
  · rw [cre_apply, inner_pick]
    --> ⊢ pick (fun x τ => ⟪χ σ, f x * φ τ⟫) σ = pick (fun x τ => ⟪φ τ, (cj f) x * χ (x ::ₘ τ)⟫) σ
    exact pick_congr (by rintro x τ rfl; simp; /-> x : X;  τ : Multiset X  ⊢ ((f x).re * (φ τ).re - (f x).im * (φ τ).im) * (χ (x ::ₘ τ)).re + ((f x).re * (φ τ).im + (f x).im * (φ τ).re) * (χ (x ::ₘ τ)).im = ((f x).re * (χ (x ::ₘ τ)).re + (f x).im * (χ (x ::ₘ τ)).im) * (φ τ).re + ((f x).re * (χ (x ::ₘ τ)).im + -((f x).im * (χ (x ::ₘ τ)).re)) * (φ τ).im -/ ring)
  --> σ : Multiset X  ⊢ ⟪φ σ, ((ann (cj f)) χ) σ⟫ = ∫ (x : X), ⟪φ σ, (cj f) x * χ (x ::ₘ σ)⟫ ∂μ
  · rw [integral_inner (int_slice ..)]; /-> ⊢ ⟪φ σ, ((ann (cj f)) χ) σ⟫ = ⟪φ σ, ∫ (x : X), (cj f) x * χ (x ::ₘ σ) ∂μ⟫ -/ rfl

theorem cre_inner : ⟪cre f φ, χ⟫ = ⟪φ, ann (cj f) χ⟫ := by rw [real_inner_comm, inner_cre, real_inner_comm]

theorem inner_dG : ⟪χ, dG f φ⟫ = ⟪dG (cj f) χ, φ⟫ := by
  refine tsum_congr fun n => ?_
  --> n : ℕ  ⊢ lev μ (fun σ => ⟪χ σ, ((dG f) φ) σ⟫) n = lev μ (fun σ => ⟪((dG (cj f)) χ) σ, φ σ⟫) n
  congr 1; ext σ
  --> σ : Multiset X  ⊢ ⟪χ σ, ((dG f) φ) σ⟫ = ⟪((dG (cj f)) χ) σ, φ σ⟫
  simp [dG_apply]; /-> ⊢ ((tot f σ).re * (φ σ).re - (tot f σ).im * (φ σ).im) * (χ σ).re + ((tot f σ).re * (φ σ).im + (tot f σ).im * (φ σ).re) * (χ σ).im = (φ σ).re * ((tot f σ).re * (χ σ).re + (tot f σ).im * (χ σ).im) - (φ σ).im * (-((tot f σ).re * (χ σ).im) + (tot f σ).im * (χ σ).re) -/ ring

section
variable {u : X → X} (hu : MeasurePreserving u μ μ)
theorem integral_pull {Y E : Type} [MeasurableSpace Y] [NormedAddCommGroup E] [NormedSpace ℝ E] {μ : Measure X}
    {ν : Measure Y} {u} (hu : MeasurePreserving u μ ν) {f : Y → E} (h : BM f) : ∫ x, f (u x) ∂μ = ∫ y, f y ∂ν := by
  rw [← hu.map_eq, integral_map_of_stronglyMeasurable hu.1 h.1]
theorem pick_map {X : Type} (u : X → X) (F : X → Multiset X → ℂ) (σ : Multiset X) :
    pick F (σ.map u) = pick (fun x τ => F (u x) (τ.map u)) σ := by
  induction σ using Multiset.induction generalizing F <;> simp [pick_cons, *]
theorem pull_cre : Fock.pull hu.1 (cre f φ) = cre (Fn.pull hu.1 f) (Fock.pull hu.1 φ) :=
  Fock.ext _ _ (pick_map u fun x τ => f x * φ τ)
theorem pull_dG : Fock.pull hu.1 (dG f φ) = dG (Fn.pull hu.1 f) (Fock.pull hu.1 φ) := by
  ext; /-> σ✝ : Multiset X  ⊢ ((Fock.pull ⋯) ((dG f) φ)) σ✝ = ((dG ((Fn.pull ⋯) f)) ((Fock.pull ⋯) φ)) σ✝ -/ simp [Fock.pull_apply, dG_apply]
theorem pull_ann : Fock.pull hu.1 (ann f φ) = ann (Fn.pull hu.1 f) (Fock.pull hu.1 φ) := by
  ext σ; /-> σ : Multiset X  ⊢ ((Fock.pull ⋯) ((ann f) φ)) σ = ((ann ((Fn.pull ⋯) f)) ((Fock.pull ⋯) φ)) σ -/ simpa [Fock.pull_apply, ann_apply] using (integral_pull hu (f.bm.mul (φ.slice (σ.map u)))).symm
theorem pull_vac : Fock.pull hu.1 vac = (vac : Fock μ) := by
  ext σ; /-> σ : Multiset X  ⊢ ((Fock.pull ⋯) vac) σ = vac σ -/ induction σ using Multiset.induction <;> simp [Fock.pull_apply]
include hu in
theorem pint_pull {N} {F : Multiset X → ℝ} (h : Reg F) : pint μ N (fun σ => F (σ.map u)) = pint μ N F := by
  simp only [pint, lev, cfg_map, ← integral_pull (measurePreserving_pi _ _ fun _ => hu) (h _)]
end

/-- The states with all their particles in `S`. -/
def Supp (S : Set X) : Submodule ℝ (Fock μ) where
  carrier := {φ | ∀ x ∉ S, ∀ σ, φ (x ::ₘ σ) = 0}
  add_mem' a b x h σ := by simp [a x h, b x h]
  zero_mem' _ _ _ := rfl
  smul_mem' c φ a x h σ := by simp [a x h]

namespace Supp
variable {S T : Set X} {φ} {f}
theorem mono (h : φ ∈ Supp S) (l : S ⊆ T) : φ ∈ Supp T := fun x k => h x (mt (@l x) k)
theorem vac : (vac : Fock μ) ∈ Supp S := fun _ _ _ => by simp
theorem ann_zero (h : φ ∈ Supp S) (k : ∀ x ∈ S, f x = 0) : ann f φ = 0 := by
  ext σ
  --> σ : Multiset X  ⊢ ((ann f) φ) σ = 0 σ
  have (x : X) : f x * φ (x ::ₘ σ) = 0 := by by_cases l : x ∈ S <;> simp [k, h x, l]
  simp [ann_apply, this]
theorem dG_zero (h : φ ∈ Supp S) (k : ∀ x ∈ S, f x = 0) : dG f φ = 0 := by
  ext σ
  --> σ : Multiset X  ⊢ ((dG f) φ) σ = 0 σ
  rw [dG_apply, tot, ← Multiset.sum_map_mul_right]
  --> ⊢ (Multiset.map (fun i => f i * φ σ) σ).sum = 0 σ
  exact pick_eq_zero (F := fun x _ => f x * φ σ) (by rintro x τ rfl; /-> x : X;  τ : Multiset X  ⊢ f x * φ (x ::ₘ τ) = 0 -/ by_cases l : x ∈ S <;> simp [k, h x, l])
theorem cre (h : φ ∈ Supp S) (k : ∀ x ∉ S, f x = 0) : cre f φ ∈ Supp S := fun x l σ => by
  --> ⊢ ((P.cre f) φ) (x ::ₘ σ) = 0
  rw [cre_apply, pick_cons]; /-> ⊢ f x * φ σ + pick (fun y τ => f y * φ (x ::ₘ τ)) σ = 0 -/ simp [k x l, h x l, pick]
end Supp

theorem Few.ann {N} {φ : Fock μ} (h : Few (N + 1) φ) (f) : Few N (ann f φ) := fun σ k => by
  --> ⊢ ((P.ann f) φ) σ = 0
  simp [ann_apply, fun x => h (x ::ₘ σ) (by simpa)]

theorem number_ge (c : ℝ) (h : ∀ σ, φ σ = 0 ∨ c ≤ σ.card) : c * ‖φ‖ ^ 2 ≤ ⟪φ, dG 1 φ⟫ := by
  obtain ⟨N, k⟩ := φ.few
  --> N : ℕ;  k : Few N ⇑φ
  rw [Fock.norm_eq k, real_inner_comm, Fock.inner_eq _ k, ← pint_mul]
  --> ⊢ (pint μ N fun σ => c * ‖φ σ‖ ^ 2) ≤ pint μ N fun σ => ⟪((dG 1) φ) σ, φ σ⟫
  refine pint_mono (fun _ => by bm) (fun _ => by bm) fun σ => ?_
  --> σ : Multiset X  ⊢ c * ‖φ σ‖ ^ 2 ≤ ⟪((dG 1) φ) σ, φ σ⟫
  have : dG 1 φ σ = (σ.card : ℝ) • φ σ := by simp [dG_apply]
  rw [this, real_inner_smul_left, real_inner_self_eq_norm_sq]
  --> ⊢ c * ‖φ σ‖ ^ 2 ≤ ↑σ.card * ‖φ σ‖ ^ 2
  rcases h σ with h | h
  --> h : φ σ = 0
  · simp [h]
  --> h : c ≤ ↑σ.card
  · gcongr

end P
end
end

section -- P.Spin

/-! Clebsch–Gordan maps, for polynomials in two variables. -/
open Finset MvPolynomial TensorProduct
noncomputable section
namespace P

abbrev V := MvPolynomial (Fin 2) ℝ
def vm (i : Fin 2) : V →ₗ[ℝ] V := LinearMap.mulLeft ℝ (X i)
def vd (i : Fin 2) : V →ₗ[ℝ] V := (pderiv i).toLinearMap
def mono (a b : ℕ) : V := monomial (.single 0 a + .single 1 b) 1
theorem mono_eq (a b) : mono a b = X 0 ^ a * X 1 ^ b := by simp [mono, X_pow_eq_monomial]
@[simp] theorem vm0_mono (a b) : vm 0 (mono a b) = mono (a + 1) b := by simp [vm, mono_eq]; /-> ⊢ X 0 * (X 0 ^ a * X 1 ^ b) = X 0 ^ (a + 1) * X 1 ^ b -/ ring
@[simp] theorem vm1_mono (a b) : vm 1 (mono a b) = mono a (b + 1) := by simp [vm, mono_eq]; /-> ⊢ X 1 * (X 0 ^ a * X 1 ^ b) = X 0 ^ a * X 1 ^ (b + 1) -/ ring
@[simp] theorem vd0_mono (a b) : vd 0 (mono a b) = (a : ℝ) • mono (a - 1) b := by simp [vd, mono_eq, smul_eq_C_mul]; /-> ⊢ X 1 ^ b * (↑a * X 0 ^ (a - 1)) = ↑a * (X 0 ^ (a - 1) * X 1 ^ b) -/ ring
@[simp] theorem vd1_mono (a b) : vd 1 (mono a b) = (b : ℝ) • mono a (b - 1) := by simp [vd, mono_eq, smul_eq_C_mul]; /-> ⊢ X 0 ^ a * (↑b * X 1 ^ (b - 1)) = ↑b * (X 0 ^ a * X 1 ^ (b - 1)) -/ ring
@[simp] theorem vd_one (i) : vd i 1 = 0 := pderiv_one
theorem as_mono (p : V) : p = ∑ m ∈ p.support, coeff m p • mono (m 0) (m 1) := by
  have (m : Fin 2 →₀ ℕ) : .single 0 (m 0) + .single 1 (m 1) = m := by ext i; /-> i : Fin 2  ⊢ ((fun₀ | 0 => m 0) + fun₀ | 1 => m 1) i = m i -/ fin_cases i <;> simp
  simp [mono, this, smul_monomial]

@[elab_as_elim] theorem V.ind {Q : V → Prop} (add : ∀ p q (c : ℝ), Q p → Q q → Q (c • p + q)) (h : ∀ a b, Q (mono a b)) (p) : Q p := by
  rw [as_mono p]
  --> ⊢ Q (∑ m ∈ support p, coeff m p • mono (m 0) (m 1))
  induction p.support using Finset.cons_induction with
  --> ⊢ Q (∑ m ∈ ∅, coeff m p • mono (m 0) (m 1))
  | empty => simpa using add _ _ (-1) (h 0 0) (h 0 0)
  --> a : Fin 2 →₀ ℕ;  s : Finset (Fin 2 →₀ ℕ);  ha : a ∉ s;  ih : Q (∑ m ∈ s, coeff m p • mono (m 0) (m 1))
  --> ⊢ Q (∑ m ∈ cons a s ha, coeff m p • mono (m 0) (m 1))
  | cons a s ha ih => rw [sum_cons]; /-> ⊢ Q (coeff a p • mono (a 0) (a 1) + ∑ x ∈ s, coeff x p • mono (x 0) (x 1)) -/ exact add _ _ _ (h ..) ih

theorem vm_vm (p) : vm 1 (vm 0 p) = vm 0 (vm 1 p) := mul_left_comm ..
theorem vd_vd (p) : vd 1 (vd 0 p) = vd 0 (vd 1 p) := V.ind (by simp +contextual) (by simp [smul_smul, mul_comm]) p
theorem vd_vm (i j p) : vd i (vm j p) = (if i = j then p else 0) + vm j (vd i p) := by
  simp [vd, vm, Pi.single_apply, add_comm, eq_comm]

def ip : LinearMap.BilinForm ℝ V :=
  (basisMonomials (Fin 2) ℝ).constr ℝ fun m => ((m 0).factorial * (m 1).factorial : ℝ) • lcoeff ℝ m
theorem ip_mono' (a b p) : ip (mono a b) p = a.factorial * b.factorial * coeff (.single 0 a + .single 1 b) p := by
  rw [show mono a b = basisMonomials _ _ (.single 0 a + .single 1 b) by simp [mono], ip, Module.Basis.constr_basis]; /-> ⊢ ((↑(((fun₀ | 0 => a) + fun₀ | 1 => b) 0).factorial * ↑(((fun₀ | 0 => a) + fun₀ | 1 => b) 1).factorial) • lcoeff ℝ ((fun₀ | 0 => a) + fun₀ | 1 => b)) p = … -/ simp
theorem ip_mono (a b c d) : ip (mono a b) (mono c d) = if a = c ∧ b = d then (a.factorial * b.factorial : ℝ) else 0 := by
  rw [ip_mono']; /-> ⊢ ↑a.factorial * ↑b.factorial * coeff ((fun₀ | 0 => a) + fun₀ | 1 => b) (mono c d) = … -/ simp [mono, Finsupp.ext_iff, eq_comm]
theorem ip_comm (p q) : ip p q = ip q p :=
  V.ind (by simp +contextual) (fun a b => V.ind (by simp +contextual) (by simp only [ip_mono]; grind) q) p
theorem ip_vm (i p q) : ip (vm i p) q = ip p (vd i q) := by
  refine V.ind (by simp +contextual) (fun a b => V.ind (by simp +contextual) (fun c d => ?_) q) p
  --> a b c d : ℕ  ⊢ (ip ((vm i) (mono a b))) (mono c d) = (ip (mono a b)) ((vd i) (mono c d))
  fin_cases i
  --> ⊢ (ip ((vm ((fun i => i) ⟨0, ⋯⟩)) (mono a b))) (mono c d) = (ip (mono a b)) ((vd ((fun i => i) ⟨0, ⋯⟩)) (mono c d))
  · cases c <;> simp [ip_mono, Nat.factorial_succ]; /-> ⊢ (if a = n✝ ∧ b = d then (↑a + 1) * ↑a.factorial * ↑b.factorial else 0) = if a = n✝ ∧ b = d then (↑n✝ + 1) * (↑a.factorial * ↑b.factorial) else 0 -/ grind
  --> ⊢ (ip ((vm ((fun i => i) ⟨1, ⋯⟩)) (mono a b))) (mono c d) = (ip (mono a b)) ((vd ((fun i => i) ⟨1, ⋯⟩)) (mono c d))
  · cases d <;> simp [ip_mono, Nat.factorial_succ]; /-> ⊢ (if a = c ∧ b = n✝ then ↑a.factorial * ((↑b + 1) * ↑b.factorial) else 0) = if a = c ∧ b = n✝ then (↑n✝ + 1) * (↑a.factorial * ↑b.factorial) else 0 -/ grind
theorem ip_vd (i p q) : ip (vd i p) q = ip p (vm i q) := by rw [ip_comm, ← ip_vm, ip_comm]
@[simp] theorem ip_one : ip 1 1 = 1 := by simpa [mono_eq] using ip_mono 0 0 0 0

def Hom (n : ℤ) : Submodule ℝ V := Module.End.eigenspace (vm 0 ∘ₗ vd 0 + vm 1 ∘ₗ vd 1) n
variable {n n' k : ℤ} {p q : V}
theorem mem_hom : p ∈ Hom n ↔ vm 0 (vd 0 p) + vm 1 (vd 1 p) = (n : ℝ) • p := Module.End.mem_eigenspace_iff
theorem hom_vm (h : p ∈ Hom n) (i) : vm i p ∈ Hom (n + 1) := by
  have := congrArg (vm i) (mem_hom.1 h)
  --> this : (vm i) ((vm 0) ((vd 0) p) + (vm 1) ((vd 1) p)) = (vm i) (↑n • p)
  fin_cases i <;> simp [mem_hom, vd_vm, vm_vm] at this ⊢ <;> linear_combination (norm := module) this
theorem hom_vd (h : p ∈ Hom n) (i) : vd i p ∈ Hom (n - 1) := by
  have := congrArg (vd i) (mem_hom.1 h)
  --> this : (vd i) ((vm 0) ((vd 0) p) + (vm 1) ((vd 1) p)) = (vd i) (↑n • p)
  fin_cases i <;> simp [mem_hom, vd_vm, vd_vd] at this ⊢ <;> linear_combination (norm := module) this
theorem hom_cast (h : p ∈ Hom n) (e : n = n' := by omega) : p ∈ Hom n' := e ▸ h
theorem hom_mono (a b : ℕ) : mono a b ∈ Hom (a + b) := by cases a <;> cases b <;> simp [mem_hom, add_smul]
theorem hom_one : 1 ∈ Hom 0 := by simp [mem_hom]
theorem ip_hom (h : p ∈ Hom n) (k : q ∈ Hom n') : n = n' ∨ ip p q = 0 := by
  have : ip ((n : ℝ) • p) q = ip p ((n' : ℝ) • q) := by simp [← mem_hom.1 h, ← mem_hom.1 k, ip_vm, ip_vd]
  simpa using this

theorem hom_ind {Q : V → Prop} (hp : p ∈ Hom n) (z : Q 0) (add : ∀ p q (c : ℝ), Q p → Q q → Q (c • p + q))
    (h : ∀ a b : ℕ, a + b = n → Q (mono a b)) : Q p := by
  rw [as_mono p]
  --> ⊢ Q (∑ m ∈ support p, coeff m p • mono (m 0) (m 1))
  refine sum_induction _ Q (fun p q => by simpa using add p q 1) z fun m hm => ?_
  --> m : Fin 2 →₀ ℕ;  hm : m ∈ support p  ⊢ Q (coeff m p • mono (m 0) (m 1))
  have : .single 0 (m 0) + .single 1 (m 1) = m := by ext i; fin_cases i <;> simp
  simpa using add _ _ _ (h (m 0) (m 1) ((ip_hom (hom_mono (m 0) (m 1)) hp).resolve_right
    (by simpa [ip_mono', this, Nat.factorial_ne_zero] using hm))) z
attribute [elab_as_elim] hom_ind
theorem hom_neg (h : p ∈ Hom n) (k : n < 0 := by omega) : p = 0 := hom_ind (Q := (· = 0)) h rfl (by simp +contextual) (by omega)

def xi (s t : ℝ) : V →ₗ[ℝ] V := s • vm 0 + t • vm 1
def de (s t : ℝ) : V →ₗ[ℝ] V := t • vd 0 - s • vd 1
theorem hom_xi (h : p ∈ Hom n) (s t) : xi s t p ∈ Hom (n + 1) :=
  add_mem (Submodule.smul_mem _ _ (hom_vm h _)) (Submodule.smul_mem _ _ (hom_vm h _))
theorem hom_de (h : p ∈ Hom n) (s t) : de s t p ∈ Hom (n - 1) :=
  sub_mem (Submodule.smul_mem _ _ (hom_vd h _)) (Submodule.smul_mem _ _ (hom_vd h _))
theorem de_xi (s t p) : de s t (xi s t p) = xi s t (de s t p) := by simp [de, xi, vd_vm]; /-> ⊢ t • s • p + t • s • (vm 0) ((vd 0) p) + t • t • (vm 1) ((vd 0) p) - (s • s • (vm 0) ((vd 1) p) + (s • t • p + s • t • (vm 1) ((vd 1) p))) = s • (t • (vm 0) ((vd 0) p) - s • (vm 0) ((vd 1) p)) + t • (t • (vm 1) ((vd 0) p) - s • (vm 1) ((vd 1) p)) -/ module

def W : Type := V ⊗[ℝ] V
instance : AddCommGroup W := inferInstanceAs (AddCommGroup (V ⊗[ℝ] V))
instance : Module ℝ W := inferInstanceAs (Module ℝ (V ⊗[ℝ] V))
def tm : V →ₗ[ℝ] V →ₗ[ℝ] W := TensorProduct.mk ℝ V V
def W.lift {M : Type} [AddCommGroup M] [Module ℝ M] (f : V →ₗ[ℝ] V →ₗ[ℝ] M) : W →ₗ[ℝ] M := TensorProduct.lift f
@[simp] theorem W.lift_tm {M : Type} [AddCommGroup M] [Module ℝ M] (f : V →ₗ[ℝ] V →ₗ[ℝ] M) : W.lift f (tm p q) = f p q := rfl
def onL (f : V →ₗ[ℝ] V) : W →ₗ[ℝ] W := W.lift (tm ∘ₗ f)
def onR (f : V →ₗ[ℝ] V) : W →ₗ[ℝ] W := W.lift (tm.compl₂ f)
@[simp] theorem onL_tm (f) : onL f (tm p q) = tm (f p) q := rfl
@[simp] theorem onR_tm (f) : onR f (tm p q) = tm p (f q) := rfl
@[elab_as_elim] theorem W.ind {Q : W → Prop} (add : ∀ u v, Q u → Q v → Q (u + v)) (h : ∀ p q, Q (tm p q)) (u) : Q u :=
  TensorProduct.induction_on (motive := Q) u (by have := h 0 0; rwa [map_zero] at this) h add
theorem W.ext {M : Type} [AddCommGroup M] [Module ℝ M] {f g : W →ₗ[ℝ] M} (h : ∀ p q, f (tm p q) = g (tm p q)) : f = g :=
  TensorProduct.ext' h
def IP : LinearMap.BilinForm ℝ W := ip.tmul ip
@[simp] theorem IP_tm (p q p' q') : IP (tm p q) (tm p' q') = ip q q' * ip p p' := rfl
attribute [irreducible] IP onL onR W.lift tm

def opE : W →ₗ[ℝ] W := onL (vd 0) ∘ₗ onR (vm 0) + onL (vd 1) ∘ₗ onR (vm 1)
def opF : W →ₗ[ℝ] W := onL (vm 0) ∘ₗ onR (vd 0) + onL (vm 1) ∘ₗ onR (vd 1)
def opC : W →ₗ[ℝ] W := onL (vm 0) ∘ₗ onR (vm 1) - onL (vm 1) ∘ₗ onR (vm 0)
def opK : W →ₗ[ℝ] W := onL (vd 0) ∘ₗ onR (vd 1) - onL (vd 1) ∘ₗ onR (vd 0)
def opN : W →ₗ[ℝ] W := onL (vm 0 ∘ₗ vd 0 + vm 1 ∘ₗ vd 1)

macro "weyl" : tactic => `(tactic| (
  refine W.ext fun p q => ?_
  simp [opE, opF, opC, opK, opN, xi, de, vd_vm, vm_vm, vd_vd] <;> module))

inductive Hom2 (n k : ℤ) : W → Prop
  | tm {p q : V} : p ∈ Hom n → q ∈ Hom k → Hom2 n k (tm p q)
  | add {u v} : Hom2 n k u → Hom2 n k v → Hom2 n k (u + v)

namespace Hom2
variable {u : W}
theorem zero : Hom2 n k 0 := by simpa using tm (n := n) (k := k) (zero_mem _) (zero_mem _)
theorem cast {k'} (h : Hom2 n k u) (e : n = n' ∧ k = k' := by omega) : Hom2 n' k' u := e.1 ▸ e.2 ▸ h
theorem smul (h : Hom2 n k u) (c : ℝ) : Hom2 n k (c • u) := by
  induction h with
  --> p✝ q✝ : V;  a : p✝ ∈ Hom n;  b : q✝ ∈ Hom k  ⊢ Hom2 n k (c • (P.tm p✝) q✝)
  | tm a b => simpa using tm a (Submodule.smul_mem _ c b)
  --> a✝¹ : Hom2 n k u✝;  a✝ : Hom2 n k v✝;  a : Hom2 n k (c • u✝);  b : Hom2 n k (c • v✝)
  --> ⊢ Hom2 n k (c • (u✝ + v✝))
  | add _ _ a b => simpa using a.add b
theorem map {k'} {f g : V →ₗ[ℝ] V} (h : Hom2 n k u) (hf : ∀ p ∈ Hom n, f p ∈ Hom n') (hg : ∀ p ∈ Hom k, g p ∈ Hom k') :
    Hom2 n' k' (onL f (onR g u)) := by
  induction h with
  --> p✝ q✝ : V;  a : p✝ ∈ Hom n;  b : q✝ ∈ Hom k  ⊢ Hom2 n' k' ((onL f) ((onR g) ((P.tm p✝) q✝)))
  | tm a b => simpa using tm (hf _ a) (hg _ b)
  --> a✝¹ : Hom2 n k u✝;  a✝ : Hom2 n k v✝;  a : Hom2 n' k' ((onL f) ((onR g) u✝))
  --> b : Hom2 n' k' ((onL f) ((onR g) v✝))  ⊢ Hom2 n' k' ((onL f) ((onR g) (u✝ + v✝)))
  | add _ _ a b => simpa using a.add b
theorem E (h : Hom2 n k u) : Hom2 (n - 1) (k + 1) (opE u) :=
  have e (i) := h.map (fun _ h => hom_vd h i) fun _ h => hom_vm h i
  (e 0).add (e 1)
theorem C (h : Hom2 n k u) : Hom2 (n + 1) (k + 1) (opC u) := by
  have e (i j) := h.map (fun _ h => hom_vm h i) fun _ h => hom_vm h j
  --> e : ∀ (i j : Fin 2), Hom2 (n + 1) (k + 1) ((onL (vm i)) ((onR (vm j)) u))
  simpa [opC, sub_eq_add_neg] using (e 0 1).add ((e 1 0).smul (-1))
theorem N (h : Hom2 n k u) : opN u = (n : ℝ) • u := by
  induction h with
  --> p✝ q✝ : V;  a : p✝ ∈ Hom n;  b : q✝ ∈ Hom k  ⊢ opN ((P.tm p✝) q✝) = ↑n • (P.tm p✝) q✝
  | tm a b => simp [opN, mem_hom.1 a]
  --> a✝¹ : Hom2 n k u✝;  a✝ : Hom2 n k v✝;  a : opN u✝ = ↑n • u✝;  b : opN v✝ = ↑n • v✝
  --> ⊢ opN (u✝ + v✝) = ↑n • (u✝ + v✝)
  | add _ _ a b => simp [a, b]
end Hom2

def dpow (T : W →ₗ[ℝ] W) (k : ℤ) : W →ₗ[ℝ] W := if k < 0 then 0 else (k.toNat.factorial : ℝ)⁻¹ • T ^ k.toNat
@[simp] theorem dpow_zero (T u) : dpow T 0 u = u := by simp [dpow]
theorem dpow_neg {T} (h : k < 0) : dpow T k = 0 := if_pos h
theorem dpow_succ (T : W →ₗ[ℝ] W) (k u) : T (dpow T k u) = (k + 1 : ℝ) • dpow T (k + 1) u := by
  rcases lt_trichotomy k (-1) with h | rfl | h
  --> h : k < -1
  · simp (disch := omega) [dpow_neg]
  --> ⊢ T ((dpow T (-1)) u) = (↑(-1) + 1) • (dpow T (-1 + 1)) u
  · simp [dpow_neg]
  --> h : -1 < k
  · lift k to ℕ using by omega
    --> k : ℕ;  h : -1 < ↑k  ⊢ T ((dpow T ↑k) u) = (↑↑k + 1) • (dpow T (↑k + 1)) u
    rw [dpow, dpow, if_neg (by omega), if_neg (by omega)]
    --> ⊢ T (((↑(↑k).toNat.factorial)⁻¹ • T ^ (↑k).toNat) u) = (↑↑k + 1) • ((↑(↑k + 1).toNat.factorial)⁻¹ • T ^ (↑k + 1).toNat) u
    simp [pow_succ', Nat.factorial_succ]; match_scalars; /-> ⊢ (↑k.factorial)⁻¹ * 1 = (↑k + 1) * ((↑k.factorial)⁻¹ * (↑k + 1)⁻¹ * 1) -/ field_simp
theorem dpow_nat (T) (k : ℕ) (u) : dpow T (k + 1) u = (k + 1 : ℝ)⁻¹ • T (dpow T k u) := by
  simp [dpow_succ, Nat.cast_add_one_ne_zero]

theorem dpow_comm (A T B : W →ₗ[ℝ] W) (h : A ∘ₗ T = T ∘ₗ A + B) (h' : B ∘ₗ T = T ∘ₗ B) (k u) :
    A (dpow T k u) = dpow T k (A u) + B (dpow T (k - 1) u) := by
  simp only [LinearMap.ext_iff, LinearMap.comp_apply] at h h'
  --> h : ∀ (x : W), A (T x) = (T ∘ₗ A + B) x;  h' : ∀ (x : W), B (T x) = T (B x)
  induction k with
  --> ⊢ A ((dpow T 0) u) = (dpow T 0) (A u) + B ((dpow T (0 - 1)) u)
  | zero => simp [dpow_neg]
  --> i✝ : ℕ;  a✝ : A ((dpow T (-↑i✝)) u) = (dpow T (-↑i✝)) (A u) + B ((dpow T (-↑i✝ - 1)) u)
  --> ⊢ A ((dpow T (-↑i✝ - 1)) u) = (dpow T (-↑i✝ - 1)) (A u) + B ((dpow T (-↑i✝ - 1 - 1)) u)
  | pred => simp (disch := omega) [dpow_neg]
  --> k : ℕ;  ih : A ((dpow T ↑k) u) = (dpow T ↑k) (A u) + B ((dpow T (↑k - 1)) u)
  --> ⊢ A ((dpow T (↑k + 1)) u) = (dpow T (↑k + 1)) (A u) + B ((dpow T (↑k + 1 - 1)) u)
  | succ k ih => simp [dpow_nat, h, ih, ← h', dpow_succ T (k - 1)]; /-> ⊢ (↑k + 1)⁻¹ • T ((dpow T ↑k) (A u)) + (↑k + 1)⁻¹ • ↑k • B ((dpow T ↑k) u) + (↑k + 1)⁻¹ • B ((dpow T ↑k) u) = (↑k + 1)⁻¹ • T ((dpow T ↑k) (A u)) + B ((dpow T ↑k) u) -/ match_scalars <;> field_simp

def uu (α γ : ℤ) : V →ₗ[ℝ] W := dpow opC γ ∘ₗ dpow opE α ∘ₗ tm.flip 1
theorem uu_apply (α γ p) : uu α γ p = dpow opC γ (dpow opE α (tm p 1)) := rfl

variable (s t : ℝ) (α γ : ℤ)
theorem uu_xi (p) : uu α γ (xi s t p) = onL (xi s t) (uu α γ p) + onR (xi s t) (uu (α - 1) γ p) := by
  simp [uu_apply, dpow_comm (onL (xi s t)) opC 0 (by weyl) (by simp), dpow_comm (onR (xi s t)) opC 0 (by weyl) (by simp),
    dpow_comm (onL (xi s t)) opE (-onR (xi s t)) (by weyl) (by weyl)]
theorem deL_uu (p) : onL (de s t) (uu α γ p) = uu α γ (de s t p) + onR (xi s t) (uu α (γ - 1) p) := by
  simp [uu_apply, dpow_comm (onL (de s t)) opC (onR (xi s t)) (by weyl) (by weyl), dpow_comm (onL (de s t)) opE 0 (by weyl) (by simp)]
theorem deR_uu (p) : onR (de s t) (uu α γ p) = uu (α - 1) γ (de s t p) - onL (xi s t) (uu α (γ - 1) p) := by
  simp [uu_apply, dpow_comm (onR (de s t)) opC (-onL (xi s t)) (by weyl) (by weyl), dpow_comm (onL (de s t)) opE 0 (by weyl) (by simp),
    dpow_comm (onR (de s t)) opE (onL (de s t)) (by weyl) (by weyl), show de s t 1 = 0 by simp [de], sub_eq_add_neg]
theorem C_uu (p) : opC (uu α γ p) = (γ + 1 : ℝ) • uu α (γ + 1) p := dpow_succ ..
theorem E_uu (p) : opE (uu α γ p) = (α + 1 : ℝ) • uu (α + 1) γ p := by
  simp [uu_apply, dpow_comm opE opC 0 (by weyl) (by simp), dpow_succ]

section
variable (h : p ∈ Hom n) (s t : ℝ) (α γ : ℤ)
include h
theorem uu_hom : Hom2 (n - α + γ) (α + γ) (uu α γ p) := by
  rw [uu_apply]
  --> ⊢ Hom2 (n - α + γ) (α + γ) ((dpow opC γ) ((dpow opE α) ((tm p) 1)))
  induction γ with
  --> i✝ : ℕ;  a✝ : Hom2 (n - α + -↑i✝) (α + -↑i✝) ((dpow opC (-↑i✝)) ((dpow opE α) ((tm p) 1)))
  --> ⊢ Hom2 (n - α + (-↑i✝ - 1)) (α + (-↑i✝ - 1)) ((dpow opC (-↑i✝ - 1)) ((dpow opE α) ((tm p) 1)))
  | pred => rw [dpow_neg (by omega)]; /-> ⊢ Hom2 (n - α + (-↑i✝ - 1)) (α + (-↑i✝ - 1)) (0 ((dpow opE α) ((tm p) 1))) -/ exact .zero
  --> k : ℕ;  ih : Hom2 (n - α + ↑k) (α + ↑k) ((dpow opC ↑k) ((dpow opE α) ((tm p) 1)))
  --> ⊢ Hom2 (n - α + (↑k + 1)) (α + (↑k + 1)) ((dpow opC (↑k + 1)) ((dpow opE α) ((tm p) 1)))
  | succ k ih => rw [dpow_nat]; /-> ⊢ Hom2 (n - α + (↑k + 1)) (α + (↑k + 1)) ((↑k + 1)⁻¹ • opC ((dpow opC ↑k) ((dpow opE α) ((tm p) 1)))) -/ exact (ih.C.smul _).cast
  | zero =>
    --> ⊢ Hom2 (n - α + 0) (α + 0) ((dpow opC 0) ((dpow opE α) ((tm p) 1)))
    rw [dpow_zero]
    --> ⊢ Hom2 (n - α + 0) (α + 0) ((dpow opE α) ((tm p) 1))
    induction α with
    --> i✝ : ℕ;  a✝ : Hom2 (n - -↑i✝ + 0) (-↑i✝ + 0) ((dpow opE (-↑i✝)) ((tm p) 1))
    --> ⊢ Hom2 (n - (-↑i✝ - 1) + 0) (-↑i✝ - 1 + 0) ((dpow opE (-↑i✝ - 1)) ((tm p) 1))
    | pred => rw [dpow_neg (by omega)]; /-> ⊢ Hom2 (n - (-↑i✝ - 1) + 0) (-↑i✝ - 1 + 0) (0 ((tm p) 1)) -/ exact .zero
    --> k : ℕ;  ih : Hom2 (n - ↑k + 0) (↑k + 0) ((dpow opE ↑k) ((tm p) 1))
    --> ⊢ Hom2 (n - (↑k + 1) + 0) (↑k + 1 + 0) ((dpow opE (↑k + 1)) ((tm p) 1))
    | succ k ih => rw [dpow_nat]; /-> ⊢ Hom2 (n - (↑k + 1) + 0) (↑k + 1 + 0) ((↑k + 1)⁻¹ • opE ((dpow opE ↑k) ((tm p) 1))) -/ exact (ih.E.smul _).cast
    --> ⊢ Hom2 (n - 0 + 0) (0 + 0) ((dpow opE 0) ((tm p) 1))
    | zero => simpa using .tm h hom_one

theorem uu_zero (k : α < 0 ∨ γ < 0 ∨ n < α) : uu α γ p = 0 := by
  rcases k with k | k | k
  --> k : α < 0
  · simp [uu_apply, dpow_neg k]
  --> k : γ < 0
  · simp [uu_apply, dpow_neg k]
  --> k : n < α
  have := uu_hom h α 0
  --> this : Hom2 (n - α + 0) (α + 0) ((uu α 0) p)
  simp only [uu_apply, dpow_zero] at this ⊢
  --> this : Hom2 (n - α + 0) (α + 0) ((dpow opE α) ((tm p) 1))
  --> ⊢ (dpow opC γ) ((dpow opE α) ((tm p) 1)) = 0
  generalize dpow opE α _ = u at this
  --> u : W;  this : Hom2 (n - α + 0) (α + 0) u  ⊢ (dpow opC γ) u = 0
  induction this with
  --> a : p✝ ∈ Hom (n - α + 0);  b : q✝ ∈ Hom (α + 0)  ⊢ (dpow opC γ) ((tm p✝) q✝) = 0
  | tm a b => simp [hom_neg a]
  --> a✝¹ : Hom2 (n - α + 0) (α + 0) u✝;  a✝ : Hom2 (n - α + 0) (α + 0) v✝;  a : (dpow opC γ) u✝ = 0
  --> b : (dpow opC γ) v✝ = 0  ⊢ (dpow opC γ) (u✝ + v✝) = 0
  | add _ _ a b => simp [a, b]

theorem FK_uu : opF (uu α γ p) = (n - α + 1 : ℝ) • uu (α - 1) γ p ∧ opK (uu α γ p) = (n + γ + 1 : ℝ) • uu α (γ - 1) p := by
  have e (s t) : onR (de s t) (uu α γ p) = onL (de s t) (uu (α - 1) γ p) - onR (xi s t) (uu (α - 1) (γ - 1) p) -
    onL (xi s t) (uu α (γ - 1) p) := by simp [deR_uu, deL_uu]
  have key (f : Fin 2 → V →ₗ[ℝ] V) (A B C D : W →ₗ[ℝ] W) (a : A = onL (f 0) ∘ₗ onR (de 0 1) - onL (f 1) ∘ₗ onR (de 1 0))
      (b : B = onL (f 0) ∘ₗ onL (de 0 1) - onL (f 1) ∘ₗ onL (de 1 0)) (c : C = onL (f 0) ∘ₗ onR (xi 0 1) - onL (f 1) ∘ₗ onR (xi 1 0))
      (d : D = onL (f 0) ∘ₗ onL (xi 0 1) - onL (f 1) ∘ₗ onL (xi 1 0)) :
      A (uu α γ p) = B (uu (α - 1) γ p) - C (uu (α - 1) (γ - 1) p) - D (uu α (γ - 1) p) := by
    simp [a, b, c, d, e]; abel
  rw [key vm opF opN opC 0 (by weyl) (by weyl) (by weyl) (by weyl),
    key ![-vd 1, vd 0] opK 0 (-opE) (-opN - 2) (by weyl) (by weyl) (by weyl) (by weyl)]
  --> ⊢ opN ((uu (α - 1) γ) p) - opC ((uu (α - 1) (γ - 1)) p) - 0 ((uu α (γ - 1)) p) = (↑n - ↑α + 1) • (uu (α - 1) γ) p ∧ 0 ((uu (α - 1) γ) p) - (-opE) ((uu (α - 1) (γ - 1)) p) - (-opN - 2) ((uu α (γ - 1)) p) = (↑n + ↑γ + 1) • (uu α (γ - 1)) p
  constructor <;> simp [C_uu, E_uu, (uu_hom h _ _).N] <;> module

theorem xi_uu : onL (xi s t) (uu α γ p) = (n + 1 : ℝ)⁻¹ • ((n - α + 1 : ℝ) • uu α γ (xi s t p) - (γ + 1 : ℝ) • uu (α - 1) (γ + 1) (de s t p)) ∧
    onR (xi s t) (uu α γ p) = (n + 1 : ℝ)⁻¹ • ((α + 1 : ℝ) • uu (α + 1) γ (xi s t p) + (γ + 1 : ℝ) • uu α (γ + 1) (de s t p)) := by
  rcases lt_or_ge n 0 with k | k
  --> k : n < 0
  · simp [hom_neg h]
  --> k : 0 ≤ n
  have e (α) := LinearMap.congr_fun (show opC ∘ₗ onL (de s t) = onR (xi s t) ∘ₗ opN - onL (xi s t) ∘ₗ opE by weyl) (uu α γ p)
  --> e : ∀ (α : ℤ), (opC ∘ₗ onL (de s t)) ((uu α γ) p) = (onR (xi s t) ∘ₗ opN - onL (xi s t) ∘ₗ opE) ((uu α γ) p)
  have f := LinearMap.congr_fun (show opC ∘ₗ onR (xi s t) = onR (xi s t) ∘ₗ opC by weyl)
  --> f : ∀ (x : W), (opC ∘ₗ onR (xi s t)) x = (onR (xi s t) ∘ₗ opC) x
  simp only [LinearMap.comp_apply] at f
  --> f : ∀ (x : W), opC ((onR (xi s t)) x) = (onR (xi s t)) (opC x)
  simp [deL_uu, f, C_uu, E_uu, (uu_hom h _ _).N] at e
  --> e : ∀ (α : ℤ), (↑γ + 1) • (uu α (γ + 1)) ((de s t) p) + ↑γ • (onR (xi s t)) ((uu α γ) p) = (↑n - ↑α + ↑γ) • (onR (xi s t)) ((uu α γ) p) - (↑α + 1) • (onL (xi s t)) ((uu (α + 1) γ) p)
  have e' := e (α - 1)
  --> e' : (↑γ + 1) • (uu (α - 1) (γ + 1)) ((de s t) p) + ↑γ • (onR (xi s t)) ((uu (α - 1) γ) p) = (↑n - ↑(α - 1) + ↑γ) • (onR (xi s t)) ((uu (α - 1) γ) p) - (↑(α - 1) + 1) • (onL (xi s t)) ((uu (α - 1 + 1) γ) p)
  simp only [eq_inv_smul_iff₀ (show (n + 1 : ℝ) ≠ 0 by positivity), uu_xi, sub_add_cancel, add_sub_cancel_right] at e' ⊢
  --> e' : … = … - (↑(α - 1) + 1) • (onL (xi s t)) ((uu α γ) p)
  --> ⊢ (↑n + 1) • (onL (xi s t)) ((uu α γ) p) = (↑n - ↑α + 1) • ((onL (xi s t)) ((uu α γ) p) + (onR (xi s t)) ((uu (α - 1) γ) p)) - … ∧ (↑n + 1) • (onR (xi s t)) ((uu α γ) p) = (↑α + 1) • ((onL (xi s t)) ((uu (α + 1) γ) p) + (onR (xi s t)) ((uu α γ) p)) + …
  exact ⟨by linear_combination (norm := module) e', by linear_combination (norm := module) -e α⟩

theorem de_uu : onL (de s t) (uu α γ p) = (n + 1 : ℝ)⁻¹ • ((α + 1 : ℝ) • uu (α + 1) (γ - 1) (xi s t p) + (n + γ + 1 : ℝ) • uu α γ (de s t p)) ∧
    onR (de s t) (uu α γ p) = (n + 1 : ℝ)⁻¹ • ((α - n - 1 : ℝ) • uu α (γ - 1) (xi s t p) + (n + γ + 1 : ℝ) • uu (α - 1) γ (de s t p)) := by
  rcases lt_or_ge n 0 with k | k
  --> k : n < 0
  · simp [hom_neg h]
  --> k : 0 ≤ n
  simp only [deL_uu, deR_uu, xi_uu h, sub_add_cancel]
  --> ⊢ (uu α γ) ((de s t) p) + (↑n + 1)⁻¹ • (… + (↑(γ - 1) + 1) • (uu α γ) ((de s t) p)) = (↑n + 1)⁻¹ • ((↑α + 1) • (uu (α + 1) (γ - 1)) ((xi s t) p) + …) ∧ (uu (α - 1) γ) ((de s t) p) - (↑n + 1)⁻¹ • ((↑n - ↑α + 1) • (uu α (γ - 1)) ((xi s t) p) - (↑(γ - 1) + 1) • (uu (α - 1) γ) ((de s t) p)) = …
  constructor <;> match_scalars <;> field_simp <;> ring
end

theorem IP_adj (u v) : IP (opC u) v = IP u (opK v) ∧ IP (opE u) v = IP u (opF v) ∧ IP u (opC v) = IP (opK u) v ∧ IP u (opE v) = IP (opF u) v :=
  W.ind (by simp +contextual) (fun _ _ => W.ind (by simp +contextual) (by simp [opC, opE, opK, opF, ip_vm, ip_vd]) v) u

theorem IP_uu (h : q ∈ Hom n) (m : ℕ) (e : n = m) (p) (a c : ℕ) (α γ : ℤ) : IP (uu a c p) (uu α γ q) =
    if α = a ∧ γ = c then m.choose a * (m + c + 1).choose c * ip p q else 0 := by
  subst e
  --> h : q ∈ Hom ↑m
  induction c generalizing γ with
  | succ c ih =>
    --> ih : ∀ (γ : ℤ), (IP ((uu ↑a ↑c) p)) ((uu α γ) q) = if α = ↑a ∧ γ = ↑c then ↑(m.choose a) * ↑((m + c + 1).choose c) * (ip p) q else 0
    --> ⊢ (IP ((uu ↑a ↑(c + 1)) p)) ((uu α γ) q) = if α = ↑a ∧ γ = ↑(c + 1) then ↑(m.choose a) * ↑((m + (c + 1) + 1).choose (c + 1)) * (ip p) q else 0
    have := (IP_adj (uu a c p) (uu α γ q)).1
    --> this : (IP (opC ((uu ↑a ↑c) p))) ((uu α γ) q) = (IP ((uu ↑a ↑c) p)) (opK ((uu α γ) q))
    simp only [C_uu, FK_uu h, map_smul, ih, sub_eq_iff_eq_add, LinearMap.smul_apply, smul_eq_mul] at this
    --> this : (↑↑c + 1) * (IP ((uu (↑a) (↑c + 1)) p)) ((uu α γ) q) = (↑↑m + ↑γ + 1) * if α = ↑a ∧ γ = ↑c + 1 then ↑(m.choose a) * ↑((m + c + 1).choose c) * (ip p) q else 0
    apply mul_left_cancel₀ (Nat.cast_add_one_ne_zero c)
    --> ⊢ (↑c + 1) * … = (↑c + 1) * …
    have e := congrArg (Nat.cast (R := ℝ)) (Nat.add_one_mul_choose_eq (m + c + 1) c)
    --> e : ↑((m + c + 1 + 1) * (m + c + 1).choose c) = ↑((m + c + 1 + 1).choose (c + 1) * (c + 1))
    push_cast [← add_assoc] at this e ⊢
    --> this : (↑c + 1) * … = (↑m + ↑γ + 1) * …
    --> e : (↑m + ↑c + 1 + 1) * ↑((m + c + 1).choose c) = ↑((m + c + 1 + 1).choose (c + 1)) * (↑c + 1)
    --> ⊢ (↑c + 1) * (IP ((uu (↑a) (↑c + 1)) p)) ((uu α γ) q) = (↑c + 1) * if α = ↑a ∧ γ = ↑c + 1 then ↑(m.choose a) * ↑((m + c + 1 + 1).choose (c + 1)) * (ip p) q else 0
    rw [this]; split_ifs with k
    --> k : α = ↑a ∧ γ = ↑c + 1
    --> ⊢ (↑m + ↑γ + 1) * (↑(m.choose a) * ↑((m + c + 1).choose c) * (ip p) q) = (↑c + 1) * (… * (ip p) q)
    · rw [k.2]; push_cast; /-> ⊢ (↑m + (↑c + 1) + 1) * … = … -/ linear_combination m.choose a * ip p q * e
    --> k : ¬(α = ↑a ∧ γ = ↑c + 1)  ⊢ (↑m + ↑γ + 1) * 0 = (↑c + 1) * 0
    · simp
  | zero =>
    --> ⊢ (IP ((uu ↑a ↑0) p)) ((uu α γ) q) = if α = ↑a ∧ γ = ↑0 then ↑(m.choose a) * ↑((m + 0 + 1).choose 0) * (ip p) q else 0
    induction a generalizing α with
    | succ a ih =>
      --> ih : ∀ (α : ℤ), (IP ((uu ↑a ↑0) p)) ((uu α γ) q) = if α = ↑a ∧ γ = ↑0 then ↑(m.choose a) * ↑((m + 0 + 1).choose 0) * (ip p) q else 0
      --> ⊢ (IP ((uu ↑(a + 1) ↑0) p)) ((uu α γ) q) = if α = ↑(a + 1) ∧ γ = ↑0 then ↑(m.choose (a + 1)) * ↑((m + 0 + 1).choose 0) * (ip p) q else 0
      have := (IP_adj (uu a (0 : ℕ) p) (uu α γ q)).2.1
      --> this : (IP (opE ((uu ↑a ↑0) p))) ((uu α γ) q) = (IP ((uu ↑a ↑0) p)) (opF ((uu α γ) q))
      simp only [E_uu, FK_uu h, map_smul, ih, sub_eq_iff_eq_add, LinearMap.smul_apply, smul_eq_mul] at this
      --> this : (↑↑a + 1) * (IP ((uu (↑a + 1) ↑0) p)) ((uu α γ) q) = (↑↑m - ↑α + 1) * if α = ↑a + 1 ∧ γ = ↑0 then ↑(m.choose a) * ↑((m + 0 + 1).choose 0) * (ip p) q else 0
      apply mul_left_cancel₀ (Nat.cast_add_one_ne_zero a)
      --> ⊢ (↑a + 1) * … = (↑a + 1) * …
      have e := congrArg (Nat.cast (R := ℝ)) (Nat.add_one_mul_choose_eq m a)
      --> e : ↑((m + 1) * m.choose a) = ↑((m + 1).choose (a + 1) * (a + 1))
      push_cast [Nat.choose_succ_succ', Nat.choose_zero_right] at this e ⊢
      --> this : (↑a + 1) * (IP ((uu (↑a + 1) 0) p)) ((uu α γ) q) = (↑m - ↑α + 1) * if α = ↑a + 1 ∧ γ = 0 then ↑(m.choose a) * 1 * (ip p) q else 0
      --> e : (↑m + 1) * ↑(m.choose a) = (↑(m.choose a) + ↑(m.choose (a + 1))) * (↑a + 1)
      --> ⊢ (↑a + 1) * (IP ((uu (↑a + 1) 0) p)) ((uu α γ) q) = (↑a + 1) * if α = ↑a + 1 ∧ γ = 0 then ↑(m.choose (a + 1)) * 1 * (ip p) q else 0
      rw [this]; split_ifs with k
      --> k : α = ↑a + 1 ∧ γ = 0
      --> ⊢ (↑m - ↑α + 1) * (↑(m.choose a) * 1 * (ip p) q) = (↑a + 1) * (↑(m.choose (a + 1)) * 1 * (ip p) q)
      · rw [k.1]; push_cast; /-> ⊢ (↑m - (↑a + 1) + 1) * (↑(m.choose a) * 1 * (ip p) q) = (↑a + 1) * (↑(m.choose (a + 1)) * 1 * (ip p) q) -/ linear_combination ip p q * e
      --> k : ¬(α = ↑a + 1 ∧ γ = 0)  ⊢ (↑m - ↑α + 1) * 0 = (↑a + 1) * 0
      · simp
    | zero =>
      --> ⊢ (IP ((uu ↑0 ↑0) p)) ((uu α γ) q) = if α = ↑0 ∧ γ = ↑0 then ↑(m.choose 0) * ↑((m + 0 + 1).choose 0) * (ip p) q else 0
      have a := (IP_adj (tm p 1) (uu α (γ - 1) q)).2.2.1
      --> a : (IP ((tm p) 1)) (opC ((uu α (γ - 1)) q)) = (IP (opK ((tm p) 1))) ((uu α (γ - 1)) q)
      have b := (IP_adj (tm p 1) (uu (α - 1) γ q)).2.2.2
      --> b : (IP ((tm p) 1)) (opE ((uu (α - 1) γ) q)) = (IP (opF ((tm p) 1))) ((uu (α - 1) γ) q)
      simp [C_uu, E_uu, opK, opF] at a b
      --> a : γ = 0 ∨ (IP ((tm p) 1)) ((uu α γ) q) = 0;  b : α = 0 ∨ (IP ((tm p) 1)) ((uu α γ) q) = 0
      split_ifs with k
      --> k : α = ↑0 ∧ γ = ↑0
      --> ⊢ (IP ((uu ↑0 ↑0) p)) ((uu α γ) q) = ↑(m.choose 0) * ↑((m + 0 + 1).choose 0) * (ip p) q
      · simp [k, uu_apply]
      --> k : ¬(α = ↑0 ∧ γ = ↑0)  ⊢ (IP ((uu ↑0 ↑0) p)) ((uu α γ) q) = 0
      · simp [uu_apply 0 0]; /-> ⊢ (IP ((tm p) 1)) ((uu α γ) q) = 0 -/ tauto

def Tri (a l b : ℕ) : Prop := a ≤ l + b ∧ l ≤ a + b ∧ b ≤ a + l
def theta (a l b : ℕ) : ℝ := (2 * b).choose (l + b - a) * (a + l + b + 1).choose (a + l - b)
def nu (a l b : ℕ) : ℝ := √(theta a l b / (2 * l + 1))
theorem theta_pos {a l b} (h : Tri a l b) : 0 < theta a l b := by
  unfold Tri at h
  --> h : a ≤ l + b ∧ l ≤ a + b ∧ b ≤ a + l
  exact mul_pos (mod_cast Nat.choose_pos (by omega)) (mod_cast Nat.choose_pos (by omega))
def cgm (a l b : ℕ) : V →ₗ[ℝ] W := (nu a l b)⁻¹ • uu (l + b - a) (a + l - b)

variable {a l b : ℕ}
theorem cgm_hom (h : p ∈ Hom (2 * b)) (a l : ℕ) : Hom2 (2 * a) (2 * l) (cgm a l b p) := ((uu_hom h _ _).smul _).cast

theorem IP_cgm {c : ℕ} (T : Tri a l b) (h : q ∈ Hom (2 * c)) (p) :
    IP (cgm a l b p) (cgm a l c q) = if b = c then (2 * l + 1) * ip p q else 0 := by
  have pos := theta_pos T
  --> pos : 0 < theta a l b
  unfold Tri at T
  --> T : a ≤ l + b ∧ l ≤ a + b ∧ b ≤ a + l
  have := IP_uu h (2 * c) rfl p (l + b - a) (a + l - b)
  --> this : ∀ (α γ : ℤ), (IP ((uu ↑(l + b - a) ↑(a + l - b)) p)) ((uu α γ) q) = if α = ↑(l + b - a) ∧ γ = ↑(a + l - b) then ↑((2 * c).choose (l + b - a)) * ↑((2 * c + (a + l - b) + 1).choose (a + l - b)) * (ip p) q else 0
  push_cast [T] at this
  --> this : ∀ (α γ : ℤ), (IP ((uu (↑l + ↑b - ↑a) (↑a + ↑l - ↑b)) p)) ((uu α γ) q) = if α = ↑l + ↑b - ↑a ∧ γ = ↑a + ↑l - ↑b then … else 0
  simp only [cgm, LinearMap.smul_apply, map_smul, this]
  --> ⊢ ((nu a l c)⁻¹ • (nu a l b)⁻¹ • if ↑l + ↑c - ↑a = ↑l + ↑b - ↑a ∧ ↑a + ↑l - ↑c = ↑a + ↑l - ↑b then ↑((2 * c).choose (l + b - a)) * ↑((2 * c + (a + l - b) + 1).choose (a + l - b)) * (ip p) q else 0) = …
  by_cases e : b = c
  --> e : b = c
  · subst e
    --> h : q ∈ Hom (2 * ↑b)
    --> this : ∀ (α γ : ℤ), … = if α = ↑l + ↑b - ↑a ∧ γ = ↑a + ↑l - ↑b then ↑((2 * b).choose (l + b - a)) * ↑((2 * b + (a + l - b) + 1).choose (a + l - b)) * (ip p) q else 0
    --> ⊢ ((nu a l b)⁻¹ • (nu a l b)⁻¹ • if ↑l + ↑b - ↑a = ↑l + ↑b - ↑a ∧ ↑a + ↑l - ↑b = ↑a + ↑l - ↑b then ↑((2 * b).choose (l + b - a)) * ↑((2 * b + (a + l - b) + 1).choose (a + l - b)) * (ip p) q else 0) = if b = b then (2 * ↑l + 1) * (ip p) q else 0
    rw [if_pos (by simp), show 2 * b + (a + l - b) = a + l + b by omega, ← theta, smul_smul, ← mul_inv, nu,
      Real.mul_self_sqrt (by positivity)]
    --> ⊢ (theta a l b / (2 * ↑l + 1))⁻¹ • (theta a l b * (ip p) q) = if b = b then (2 * ↑l + 1) * (ip p) q else 0
    simp; /-> ⊢ (2 * ↑l + 1) / theta a l b * (theta a l b * (ip p) q) = (2 * ↑l + 1) * (ip p) q -/ field_simp
  --> e : ¬b = c
  · simp [e, Ne.symm e]

def spin (x a : ℕ) : ℕ := if x = 0 then a else a + x - 2
def tnorm (x J : ℕ) : ℕ := if x = 0 then 1 else if x = 1 then (J + 1) * (2 * J + 3) else if x = 2 then J * (J + 1) else J * (2 * J - 1)
abbrev AngOK (x y dl a l b : ℕ) : Prop := (a > 0 ∨ x % 3 = 0) ∧ (b > 0 ∨ y % 3 = 0) ∧ (min x 1 + min y 1 + dl) % 2 = 1 ∧ l + dl > 0 ∧
  spin x a ≤ l + dl - 1 + spin y b ∧ l + dl - 1 ≤ spin x a + spin y b ∧ spin y b ≤ spin x a + (l + dl - 1)
def angN (x y dl a l b : ℕ) : ℝ :=
  let A : ℝ := l + b - a + 1
  let B : ℝ := a + b - l + 1
  let G : ℝ := a + l - b + 1
  let S : ℝ := a + l + b + 1
  if x = 0 then
    if y = 0 then 1 else if dl = 2 then (if y = 1 then G * (G + 1) else if y = 2 then 2 * A * G else A * (A + 1))
    else if y = 1 then S * (1 - S) else if y = 2 then 2 * B * S else -B * (B + 1)
  else if y = 0 then
    if dl = 2 then (if x = 1 then -A * (A + 1) else if x = 2 then A * G else -G * (G + 1))
    else if x = 1 then S * (S - 1) else if x = 2 then B * S else B * (B + 1)
  else if x = 1 then (if y = 1 then S * (S - 1) else if y = 2 then 2 * A * S else A * (A + 1))
  else if x = 2 then (if y = 1 then -S * G else if y = 2 then (B - 1) * (S + 1) - (A - 1) * (G - 1) else A * B)
  else if y = 1 then G * (G + 1) else if y = 2 then -2 * B * G else B * (B + 1)
def angD (y dl l b : ℕ) : ℕ := (if dl = 1 then 1 else 2 * l + 1) * if y = 0 then 1 else (2 * b + y / 3) * (2 * b + 1 + y / 2)
def tau (x a : ℕ) : ℝ := √(tnorm x (spin x a))
def ang (x y dl a l b : ℕ) : ℝ := if AngOK x y dl a l b then
  angN x y dl a l b * (nu (spin x a) (l + dl - 1) (spin y b) * tau y b / (angD y dl l b * nu a l b * tau x a)) else 0

def TT (x : ℕ) : V →ₗ[ℝ] V := if x = 0 then .id else (if x = 1 then de s t else xi s t) ∘ₗ if x = 3 then xi s t else de s t
def Tn (x a : ℕ) : V →ₗ[ℝ] V := (tau x a)⁻¹ • TT s t x
def On (dl l : ℕ) : V →ₗ[ℝ] V := ((dl - 1) / (2 * l + 1) : ℝ) • TT s t (dl + 1)
def dz (x : ℕ) : ℤ := if x = 0 then 0 else x - 2

variable {x y dl : ℕ}
theorem TT_zero (h : p ∈ Hom (2 * b)) (hy : y < 4) (k : ¬(b > 0 ∨ y % 3 = 0)) : TT s t y p = 0 := by
  interval_cases y <;> first | omega | simp [TT, hom_neg (hom_de h s t)]
theorem TT_hom (h : p ∈ Hom (2 * b)) (hy : y < 4) : TT s t y p ∈ Hom (2 * spin y b) := by
  by_cases k : b > 0 ∨ y % 3 = 0
  --> k : b > 0 ∨ y % 3 = 0
  · interval_cases y
    --> hy : 0 < 4;  k : b > 0 ∨ 0 % 3 = 0  ⊢ (TT s t 0) p ∈ Hom (2 * ↑(spin 0 b))
    · exact h
    --> hy : 1 < 4;  k : b > 0 ∨ 1 % 3 = 0  ⊢ (TT s t 1) p ∈ Hom (2 * ↑(spin 1 b))
    · exact hom_cast (hom_de (hom_de h s t) s t) (by simp [spin]; /-> ⊢ 2 * ↑b - 1 - 1 = 2 * ↑(b - 1) -/ omega)
    --> hy : 2 < 4;  k : b > 0 ∨ 2 % 3 = 0  ⊢ (TT s t 2) p ∈ Hom (2 * ↑(spin 2 b))
    · exact hom_cast (hom_xi (hom_de h s t) s t) (by simp [spin])
    --> hy : 3 < 4;  k : b > 0 ∨ 3 % 3 = 0  ⊢ (TT s t 3) p ∈ Hom (2 * ↑(spin 3 b))
    · exact hom_cast (hom_xi (hom_xi h s t) s t) (by simp [spin]; /-> ⊢ 2 * ↑b + 1 + 1 = 2 * (↑b + 1) -/ omega)
  --> k : ¬(b > 0 ∨ y % 3 = 0)
  · simp [TT_zero s t h hy k]
theorem Tn_hom (h : p ∈ Hom (2 * b)) (hy : y < 4) : Tn s t y b p ∈ Hom (2 * spin y b) :=
  Submodule.smul_mem _ _ (TT_hom s t h hy)

theorem ang_cgm (h : p ∈ Hom (2 * b)) (hx : x < 4) (hy : y < 4) :
    ang x y dl a l b • cgm (spin x a) (l + dl - 1) (spin y b) (Tn s t y b p) = if (min x 1 + min y 1 + dl) % 2 = 1 then
      (nu a l b)⁻¹ • (tau x a)⁻¹ • (angN x y dl a l b / angD y dl l b) •
        uu (l + b - a + (dl - 1 + dz y - dz x)) (a + l - b + (dz x + dl - 1 - dz y)) (TT s t y p) else 0 := by
  unfold ang
  --> ⊢ (if AngOK x y dl a l b then angN x y dl a l b * (nu (spin x a) (l + dl - 1) (spin y b) * tau y b / (↑(angD y dl l b) * nu a l b * tau x a)) else 0) • … = …
  split_ifs with k par par
  --> k : AngOK x y dl a l b;  par : (min x 1 + min y 1 + dl) % 2 = 1  ⊢ (angN x y dl a l b * …) • … = …
  · have : 0 < nu (spin x a) (l + dl - 1) (spin y b) := Real.sqrt_pos.2 (div_pos (theta_pos k.2.2.2.2) (by positivity))
    have : 0 < tau y b := by have := k.2.1; /-> this : b > 0 ∨ y % 3 = 0 -/ interval_cases y <;> simp [tau, tnorm, spin, -Nat.cast_mul] <;> omega
    simp only [cgm, Tn, LinearMap.smul_apply, map_smul, smul_smul]
    --> ⊢ (angN x y dl a l b * … * ((tau y b)⁻¹ * (nu (spin x a) (l + dl - 1) (spin y b))⁻¹)) • (uu (↑(l + dl - 1) + ↑(spin y b) - ↑(spin x a)) (↑(spin x a) + ↑(l + dl - 1) - ↑(spin y b))) ((TT s t y) p) = ((nu a l b)⁻¹ * ((tau x a)⁻¹ * …)) • …
    obtain ⟨a, b, -, c, -⟩ := k
    --> h : p ∈ Hom (2 * ↑b✝);  this✝ : 0 < nu (spin x a✝) (l + dl - 1) (spin y b✝);  this : 0 < tau y b✝
    --> a : a✝ > 0 ∨ x % 3 = 0;  b : b✝ > 0 ∨ y % 3 = 0;  c : l + dl > 0  ⊢ (long)
    congr 1
    --> ⊢ angN x y dl a✝ l b✝ * (nu (spin x a✝) (l + dl - 1) (spin y b✝) * tau y b✝ / (↑(angD y dl l b✝) * nu a✝ l b✝ * tau x a✝)) * ((tau y b✝)⁻¹ * (nu (spin x a✝) (l + dl - 1) (spin y b✝))⁻¹) = (nu a✝ l b✝)⁻¹ * ((tau x a✝)⁻¹ * (angN x y dl a✝ l b✝ / ↑(angD y dl l b✝)))
    · field_simp
    --> ⊢ (uu (↑(l + dl - 1) + ↑(spin y b✝) - ↑(spin x a✝)) (↑(spin x a✝) + ↑(l + dl - 1) - ↑(spin y b✝))) ((TT s t y) p) = (uu (↑l + ↑b✝ - ↑a✝ + (↑dl - 1 + dz y - dz x)) (↑a✝ + ↑l - ↑b✝ + (dz x + ↑dl - 1 - dz y))) ((TT s t y) p)
    · congr 2 <;> simp only [spin, dz] <;> split_ifs <;> omega
  --> k : AngOK x y dl a l b;  par : ¬(min x 1 + min y 1 + dl) % 2 = 1  ⊢ (angN x y dl a l b * …) • … = 0
  · exact (par k.2.2.1).elim
  --> k : ¬AngOK x y dl a l b;  par : (min x 1 + min y 1 + dl) % 2 = 1
  --> ⊢ 0 • (cgm (spin x a) (l + dl - 1) (spin y b)) ((Tn s t y b) p) = (nu a l b)⁻¹ • (tau x a)⁻¹ • (angN x y dl a l b / ↑(angD y dl l b)) • (uu (↑l + ↑b - ↑a + (↑dl - 1 + dz y - dz x)) (↑a + ↑l - ↑b + (dz x + ↑dl - 1 - dz y))) ((TT s t y) p)
  · by_cases hb : b > 0 ∨ y % 3 = 0
    --> hb : b > 0 ∨ y % 3 = 0
    · by_cases ha : a = 0 ∧ x = 2
      --> ha : a = 0 ∧ x = 2
      · simp [ha, tau, tnorm, spin]
      --> ha : ¬(a = 0 ∧ x = 2)
      rw [uu_zero (TT_hom s t h hy)]; /-> ⊢ … = (nu a l b)⁻¹ • (tau x a)⁻¹ • … • 0 -/ simp
      --> ⊢ ↑l + ↑b - ↑a + (↑dl - 1 + dz y - dz x) < 0 ∨ ↑a + ↑l - ↑b + (dz x + ↑dl - 1 - dz y) < 0 ∨ 2 * ↑(spin y b) < ↑l + ↑b - ↑a + (↑dl - 1 + dz y - dz x)
      simp only [AngOK, spin, dz, par, hb, true_and] at k ⊢
      --> k : ¬((a > 0 ∨ x % 3 = 0) ∧ l + dl > 0 ∧ ((if x = 0 then a else a + x - 2) ≤ l + dl - 1 + if y = 0 then b else b + y - 2) ∧ (l + dl - 1 ≤ (if x = 0 then a else a + x - 2) + if y = 0 then b else b + y - 2) ∧ (if y = 0 then b else b + y - 2) ≤ (if x = 0 then a else a + x - 2) + (l + dl - 1))
      --> ⊢ ↑l + ↑b - ↑a + ((↑dl - 1 + if y = 0 then 0 else ↑y - 2) - if x = 0 then 0 else ↑x - 2) < 0 ∨ ↑a + ↑l - ↑b + ((if x = 0 then 0 else ↑x - 2) + ↑dl - 1 - if y = 0 then 0 else ↑y - 2) < 0 ∨ 2 * ↑(if y = 0 then b else b + y - 2) < ↑l + ↑b - ↑a + ((↑dl - 1 + if y = 0 then 0 else ↑y - 2) - if x = 0 then 0 else ↑x - 2)
      clear par
      split_ifs at k ⊢ <;> omega
    --> hb : ¬(b > 0 ∨ y % 3 = 0)
    · simp [TT_zero s t h hy hb]
  --> k : ¬AngOK x y dl a l b;  par : ¬(min x 1 + min y 1 + dl) % 2 = 1
  --> ⊢ 0 • (cgm (spin x a) (l + dl - 1) (spin y b)) ((Tn s t y b) p) = 0
  · simp

theorem onL_smul (c : ℝ) (f) : onL (c • f) = c • onL f := by weyl
theorem onR_smul (c : ℝ) (f) : onR (c • f) = c • onR f := by weyl
theorem onL_comp (f g) : onL (f ∘ₗ g) = onL f ∘ₗ onL g := by weyl
theorem onR_comp (f g) : onR (f ∘ₗ g) = onR f ∘ₗ onR g := by weyl

theorem recouple (h : p ∈ Hom (2 * b)) (hx : x < 3) :
    onL (Tn s t (x + 1) a) (cgm a l b p) =
      ∑ y ∈ range 3, ang (x + 1) (y + 1) 1 a l b • cgm (spin (x + 1) a) (l + 1 - 1) (spin (y + 1) b) (Tn s t (y + 1) b p) ∧
    onR (On s t x l) (cgm a l b p) =
      ∑ y ∈ range 3, ang 0 (y + 1) x a l b • cgm (spin 0 a) (l + x - 1) (spin (y + 1) b) (Tn s t (y + 1) b p) := by
  simp (disch := omega) only [sum_range_succ, sum_range_zero, ang_cgm s t h]
  simp only [cgm, Tn, On, onL_smul, onR_smul, LinearMap.smul_apply, map_smul, show tau 0 a = 1 by simp [tau, tnorm]]
  generalize (tau (x + 1) a)⁻¹ = u, (nu a l b)⁻¹ = v
  --> u v : ℝ  ⊢ (long)
  interval_cases x <;> simp [TT, onL_comp, onR_comp, xi_uu h, de_uu h, xi_uu (hom_xi h s t), de_uu (hom_xi h s t),
    xi_uu (hom_de h s t), de_uu (hom_de h s t), de_xi, angN, angD, dz, sub_eq_add_neg, add_assoc]
  --> hx : 0 < 3  ⊢ (long)
  all_goals
    rcases b.eq_zero_or_pos with rfl | hb
    · simp only [hom_neg (hom_de h s t), map_zero]
      and_intros <;> match_scalars <;> field
    · and_intros <;> match_scalars <;> field_simp <;> ring

def zs (μ : Fin 3) : ℝ := if μ = 1 then 0 else 1
def zt (μ : Fin 3) : ℝ := if μ = 0 then 0 else 1
def gm (μ ν : Fin 3) : ℝ := if μ = ν then 1 / 4 else -1 / 4

theorem contract (h : p ∈ Hom (2 * b)) (hx : x < 3) (hd : dl < 3) :
    ∑ μ, ∑ ν, (2 * gm μ ν) • onL (Tn (zs μ) (zt μ) (x + 1) a) (onR (On (zs ν) (zt ν) dl l) (cgm a l b p)) =
      ang (x + 1) 0 dl a l b • cgm (spin (x + 1) a) (l + dl - 1) b p := by
  have e : ∑ μ, ∑ ν, (2 * gm μ ν) • onL (Tn (zs μ) (zt μ) (x + 1) a) ∘ₗ onR (On (zs ν) (zt ν) dl l) =
      ((tau (x + 1) a)⁻¹ / (2 * l + 1)) • if dl = 1 then 0 else if dl = 0 then (if x = 0 then opK else opF) ∘ₗ if x = 2 then opF else opK
        else (if x = 0 then -opE else opC) ∘ₗ if x = 2 then -opC else opE := by
    interval_cases x <;> interval_cases dl <;> simp [Fin.sum_univ_three, gm, zs, zt, Tn, On, TT] <;> weyl
  have f := ang_cgm 0 0 h (x := x + 1) (y := 0) (a := a) (l := l) (dl := dl) (by omega) (by omega)
  --> f : ang (x + 1) 0 dl a l b • (cgm (spin (x + 1) a) (l + dl - 1) (spin 0 b)) ((Tn 0 0 0 b) p) = if (min (x + 1) 1 + min 0 1 + dl) % 2 = 1 then (nu a l b)⁻¹ • (tau (x + 1) a)⁻¹ • (angN (x + 1) 0 dl a l b / ↑(angD 0 dl l b)) • (uu (↑l + ↑b - ↑a + (↑dl - 1 + dz 0 - dz (x + 1))) (↑a + ↑l - ↑b + (dz (x + 1) + ↑dl - 1 - dz 0))) ((TT 0 0 0) p) else 0
  rw [show Tn 0 0 0 b p = p by simp [Tn, TT, tau, tnorm]] at f
  --> f : ang (x + 1) 0 dl a l b • … p = …
  refine (LinearMap.congr_fun e _).trans (.trans ?_ f.symm)
  interval_cases x <;> interval_cases dl <;>
    simp [cgm, TT, C_uu, E_uu, FK_uu h, angN, angD, dz, sub_eq_add_neg, add_assoc] <;> module

theorem ang_zero (T : Tri a l b) : ang 0 0 1 a l b = 1 := by
  have : 0 < nu a l b := Real.sqrt_pos.2 (div_pos (theta_pos T) (by positivity))
  unfold Tri at T
  --> T : a ≤ l + b ∧ l ≤ a + b ∧ b ≤ a + l
  simp [ang, AngOK, spin, T, angN, angD, tau, tnorm, this.ne']

theorem ang_id (hx : x < 4) (h : a > 0 ∨ x % 3 = 0) : ang x x 1 a 0 a = 1 := by
  have : 0 < tau x a := by interval_cases x <;> simp [tau, tnorm, spin, -Nat.cast_mul] <;> omega
  rw [ang, if_pos (by unfold AngOK; /-> ⊢ (a > 0 ∨ x % 3 = 0) ∧ (a > 0 ∨ x % 3 = 0) ∧ (min x 1 + min x 1 + 1) % 2 = 1 ∧ 0 + 1 > 0 ∧ spin x a ≤ 0 + 1 - 1 + spin x a ∧ 0 + 1 - 1 ≤ spin x a + spin x a ∧ spin x a ≤ spin x a + (0 + 1 - 1) -/ omega)]
  --> ⊢ angN x x 1 a 0 a * (nu (spin x a) (0 + 1 - 1) (spin x a) * tau x a / (↑(angD x 1 0 a) * nu a 0 a * tau x a)) = 1
  interval_cases x <;> simp [nu, theta, angN, angD] at h ⊢ <;> first | omega | field | simp [this.ne']

end P
end
end

section -- P.Harm


/-! Spherical harmonics, as Gaussian moments, and Legendre polynomials. -/
open MeasureTheory ComplexConjugate Finset
open scoped RealInnerProductSpace
noncomputable section
namespace P

abbrev R3 := Problem.Momentum
abbrev Sph : Type := Metric.sphere (0 : R3) 1
abbrev sig : Measure Sph := (volume : Measure R3).toSphere
def sav : Fn Sph →ₗ[ℝ] ℂ := (4 * Real.pi)⁻¹ • av sig
theorem sav_one : sav 1 = 1 := by
  simp [sav, av_apply, Measure.real]
  --> ⊢ (↑Real.pi)⁻¹ * 4⁻¹ * (3 * ↑(ENNReal.ofReal (Real.pi * 4 / 3)).toReal) = 1
  rw [ENNReal.toReal_ofReal (by positivity)]; push_cast; /-> ⊢ (↑Real.pi)⁻¹ * 4⁻¹ * (3 * (↑Real.pi * 4 / 3)) = 1 -/ field_simp

def rot (f : R3 ≃ₗᵢ[ℝ] R3) (x : Sph) : Sph := ⟨f x, by simp⟩
theorem rot_mp (f) : MeasurePreserving (rot f) sig sig := by
  have m : Measurable (rot f) := by unfold rot; /-> ⊢ Measurable fun x => ⟨f ↑x, ⋯⟩ -/ fun_prop
  refine ⟨m, Measure.ext fun s hs => ?_⟩
  --> s : Set Sph;  hs : MeasurableSet s  ⊢ (Measure.map (rot f) sig) s = sig s
  rw [Measure.map_apply m hs, Measure.toSphere_apply' _ hs, ← f.measurePreserving.measure_preimage_emb f.toHomeomorph.measurableEmbedding,
    Measure.toSphere_apply' _ (m hs)]
  --> ⊢ ↑(Module.finrank ℝ R3) * volume (Set.Ioo 0 1 • Subtype.val '' rot f ⁻¹' s) = ↑(Module.finrank ℝ R3) * volume (⇑f ⁻¹' (Set.Ioo 0 1 • Subtype.val '' s))
  congr 2; ext x; constructor
  --> x : R3  ⊢ x ∈ Set.Ioo 0 1 • Subtype.val '' rot f ⁻¹' s → x ∈ ⇑f ⁻¹' (Set.Ioo 0 1 • Subtype.val '' s)
  · rintro ⟨r, hr, _, ⟨y, hy, rfl⟩, rfl⟩
    --> r : ℝ;  hr : r ∈ Set.Ioo 0 1;  y : ↑(Metric.sphere 0 1);  hy : y ∈ rot f ⁻¹' s
    --> ⊢ (fun x1 x2 => x1 • x2) r ↑y ∈ ⇑f ⁻¹' (Set.Ioo 0 1 • Subtype.val '' s)
    exact ⟨r, hr, _, ⟨_, hy, rfl⟩, by simp [rot]⟩
  --> x : R3  ⊢ x ∈ ⇑f ⁻¹' (Set.Ioo 0 1 • Subtype.val '' s) → x ∈ Set.Ioo 0 1 • Subtype.val '' rot f ⁻¹' s
  · rintro ⟨r, hr, _, ⟨y, hy, rfl⟩, e⟩
    --> r : ℝ;  hr : r ∈ Set.Ioo 0 1;  y : ↑(Metric.sphere 0 1);  hy : y ∈ s
    --> e : (fun x1 x2 => x1 • x2) r ↑y = f x
    exact ⟨r, hr, _, ⟨rot f.symm y, by simpa [rot], rfl⟩, f.injective (by simpa [rot])⟩

def om (i : Fin 3) : Fn Sph := .mk (fun x => x.1 i) <| .ofReal ⟨(Continuous.stronglyMeasurable (by fun_prop)), 1,
  fun x => (PiLp.norm_apply_le ..).trans (by simp)⟩
@[simp] theorem om_apply (i x) : om i x = x.1 i := rfl
def cst {X : Type} [MeasurableSpace X] (c : ℂ) : Fn X := .mk _ (.const c)
@[simp] theorem cst_apply {X : Type} [MeasurableSpace X] (c) (x : X) : cst c x = c := rfl
theorem om_sq (x : Sph) : (x.1 0 ^ 2 + x.1 1 ^ 2 + x.1 2 ^ 2 : ℂ) = 1 := by
  norm_cast; /-> ⊢ (↑x).ofLp 0 ^ 2 + (↑x).ofLp 1 ^ 2 + (↑x).ofLp 2 ^ 2 = 1 -/ simpa [Fin.sum_univ_three] using (EuclideanSpace.norm_sq_eq x.1).symm

def ww (i j : Fin 2) : Fn Sph := if i ≠ j then om 2 else cst .I * om 1 + if i = 0 then om 0 else -om 0
theorem ww_symm : ww 1 0 = ww 0 1 := rfl
theorem ww_det : ww 0 1 ^ 2 - ww 0 0 * ww 1 1 = 1 := by
  ext x; simp [ww]; /-> x : Sph  ⊢ ↑((↑x).ofLp 2) ^ 2 - (Complex.I * ↑((↑x).ofLp 1) + ↑((↑x).ofLp 0)) * (Complex.I * ↑((↑x).ofLp 1) + -↑((↑x).ofLp 0)) = 1 -/ linear_combination om_sq x - (x.1 1 : ℂ) ^ 2 * Complex.I_sq
def wz (s t : ℝ) : Fn Sph := s ^ 2 • ww 0 0 + (2 * s * t) • ww 0 1 + t ^ 2 • ww 1 1
theorem cj_wz (s t) : cj (wz s t) = -wz (-t) s := by ext; simp [wz, ww]; /-> x✝ : Sph  ⊢ -(↑s ^ 2 * (Complex.I * ↑((↑x✝).ofLp 1))) + ↑s ^ 2 * ↑((↑x✝).ofLp 0) + 2 * ↑s * ↑t * ↑((↑x✝).ofLp 2) + (-(↑t ^ 2 * (Complex.I * ↑((↑x✝).ofLp 1))) + -(↑t ^ 2 * ↑((↑x✝).ofLp 0))) = ↑s ^ 2 * ↑((↑x✝).ofLp 0) + -(↑s ^ 2 * (Complex.I * ↑((↑x✝).ofLp 1))) + (2 * ↑t * ↑s * ↑((↑x✝).ofLp 2) + (-(↑t ^ 2 * ↑((↑x✝).ofLp 0)) + -(↑t ^ 2 * (Complex.I * ↑((↑x✝).ofLp 1))))) -/ ring

def wick : ℕ → ℕ → Fn Sph
  | 0, 0 => 1
  | 0, b + 1 => b * ww 1 1 * wick 0 (b - 1)
  | a + 1, b => a * ww 0 0 * wick (a - 1) b + b * ww 0 1 * wick a (b - 1)

theorem wick_right : ∀ a b, wick a (b + 1) = a * ww 0 1 * wick (a - 1) b + b * ww 1 1 * wick a (b - 1)
  | 0, b => by simp [wick]
  | a + 1, 0 => by simp [wick, wick_right (a - 1) 0]; cases a <;> simp [wick]; /-> ⊢ (↑n✝ + 1) * ww 0 0 * (↑n✝ * ww 0 1 * wick (n✝ - 1) 0) + ww 0 1 * (↑n✝ * ww 0 0 * wick (n✝ - 1) 0) = (↑n✝ + 1 + 1) * ww 0 1 * (↑n✝ * ww 0 0 * wick (n✝ - 1) 0) -/ ring
  | a + 1, b + 1 => by
    --> ⊢ wick (a + 1) (b + 1 + 1) = ↑(a + 1) * ww 0 1 * wick (a + 1 - 1) (b + 1) + ↑(b + 1) * ww 1 1 * wick (a + 1) (b + 1 - 1)
    have e : a * wick a (b + 1) = a * wick (a - 1 + 1) (b + 1) := by cases a <;> simp
    simp [wick, wick_right (a - 1) (b + 1)] at e ⊢
    --> e : ↑a * wick a (b + 1) = ↑a * (↑(a - 1) * ww 0 0 * wick (a - 1 - 1) (b + 1) + (↑b + 1) * ww 0 1 * wick (a - 1) b)
    --> ⊢ ↑a * ww 0 0 * (↑(a - 1) * ww 0 1 * wick (a - 1 - 1) (b + 1) + (↑b + 1) * ww 1 1 * wick (a - 1) b) + (↑b + 1 + 1) * ww 0 1 * wick a (b + 1) = (↑a + 1) * ww 0 1 * wick a (b + 1) + (↑b + 1) * ww 1 1 * (↑a * ww 0 0 * wick (a - 1) b + ↑b * ww 0 1 * wick a (b - 1))
    linear_combination (b + 1) * ww 0 1 * wick_right a b - ww 0 1 * e

def harm : V →ₗ[ℝ] Fn Sph := (MvPolynomial.basisMonomials (Fin 2) ℝ).constr ℝ fun m => wick (m 0) (m 1)
theorem harm_mono (a b) : harm (mono a b) = wick a b := by
  rw [show mono a b = MvPolynomial.basisMonomials _ _ (.single 0 a + .single 1 b) by simp [mono], harm, Module.Basis.constr_basis]; /-> ⊢ wick (((fun₀ | 0 => a) + fun₀ | 1 => b) 0) (((fun₀ | 0 => a) + fun₀ | 1 => b) 1) = wick a b -/ simp
@[simp] theorem harm_one : harm 1 = 1 := by simpa [mono_eq, wick] using harm_mono 0 0
theorem stein (i q) : harm (vm i q) = ww i 0 * harm (vd 0 q) + ww i 1 * harm (vd 1 q) := by
  refine V.ind (fun _ _ _ a b => by simp [a, b, mul_add]; abel) (fun a b => ?_) q
  --> a b : ℕ
  --> ⊢ harm ((vm i) (mono a b)) = ww i 0 * harm ((vd 0) (mono a b)) + ww i 1 * harm ((vd 1) (mono a b))
  fin_cases i <;> simp [harm_mono, wick, wick_right a b, Nat.cast_smul_eq_nsmul ℝ _ (_ : Fn Sph), ww_symm] <;> ring

variable {n : ℤ} {q q' : V} {l : ℕ}
theorem wz_harm (h : q ∈ Hom n) (s t) : harm (xi s t (xi s t q)) = (n + 1 : ℝ) • (wz s t * harm q) + harm (de s t (de s t q)) := by
  rw [add_smul, ← mul_smul_comm, ← map_smul, ← mem_hom.1 h]
  --> ⊢ harm ((xi s t) ((xi s t) q)) = wz s t * harm ((vm 0) ((vd 0) q) + (vm 1) ((vd 1) q)) + 1 • (wz s t * harm q) + harm ((de s t) ((de s t) q))
  simp [xi, de, stein, vd_vm, vd_vd, ww_symm, wz]
  have := congrArg (· * harm (de s t (de s t q))) ww_det
  --> this : (ww 0 1 ^ 2 - ww 0 0 * ww 1 1) * harm ((de s t) ((de s t) q)) = 1 * harm ((de s t) ((de s t) q))
  --> ⊢ (long)
  ext x
  --> x : Sph  ⊢ (long)
  replace := congrArg (· x) this
  --> this : ((ww 0 1 ^ 2 - ww 0 0 * ww 1 1) * harm ((de s t) ((de s t) q))) x = (1 * harm ((de s t) ((de s t) q))) x
  --> ⊢ (long)
  simp [de, vd_vd] at this ⊢
  --> this : ((ww 0 1) x ^ 2 - (ww 0 0) x * (ww 1 1) x) * (↑t * (↑t * (harm ((vd 0) ((vd 0) q))) x - ↑s * (harm ((vd 0) ((vd 1) q))) x) - ↑s * (↑t * (harm ((vd 0) ((vd 1) q))) x - ↑s * (harm ((vd 1) ((vd 1) q))) x)) = ↑t * (↑t * (harm ((vd 0) ((vd 0) q))) x - ↑s * (harm ((vd 0) ((vd 1) q))) x) - ↑s * (↑t * (harm ((vd 0) ((vd 1) q))) x - ↑s * (harm ((vd 1) ((vd 1) q))) x)
  --> ⊢ (long)
  linear_combination this

@[elab_as_elim] theorem hom_sq {Q : V → Prop} (hp : q ∈ Hom (2 * (l + 1 : ℕ))) (add : ∀ p q (c : ℝ), Q p → Q q → Q (c • p + q))
    (h : ∀ s t, ∀ p ∈ Hom (2 * l), Q (xi s t (xi s t p))) : Q q := by
  have z : Q 0 := by simpa using h 0 0 0
  refine hom_ind hp z add ?_
  --> ⊢ ∀ (a b : ℕ), ↑a + ↑b = 2 * ↑(l + 1) → Q (mono a b)
  have k (s t) (a b : ℕ) (e : a + b = 2 * l) := h s t _ (hom_cast (hom_mono a b))
  --> k : ∀ (s t : ℝ) (a b : ℕ), a + b = 2 * l → Q ((xi s t) ((xi s t) (mono a b)))
  rintro (_ | a) b e
  --> b : ℕ;  e : ↑0 + ↑b = 2 * ↑(l + 1)  ⊢ Q (mono 0 b)
  · simpa [xi, show b = 2 * l + 2 by omega] using k 0 1 0 (2 * l)
  --> a b : ℕ;  e : ↑(a + 1) + ↑b = 2 * ↑(l + 1)  ⊢ Q (mono (a + 1) b)
  rcases b with _ | b
  --> e : ↑(a + 1) + ↑0 = 2 * ↑(l + 1)  ⊢ Q (mono (a + 1) 0)
  · simpa [xi, show a = 2 * l + 1 by omega] using k 1 0 (2 * l) 0
  --> e : ↑(a + 1) + ↑(b + 1) = 2 * ↑(l + 1)  ⊢ Q (mono (a + 1) (b + 1))
  convert add _ _ (-1) (k 1 (-1 / 4) a b (by omega)) (k 1 (1 / 4) a b (by omega))
  --> ⊢ mono (a + 1) (b + 1) = -1 • (xi 1 (-1 / 4)) ((xi 1 (-1 / 4)) (mono a b)) + (xi 1 (1 / 4)) ((xi 1 (1 / 4)) (mono a b))
  simp [xi]; /-> ⊢ mono (a + 1) (b + 1) = -mono (a + 1 + 1) b + -((-1 / 4) • mono (a + 1) (b + 1)) + (-((-1 / 4) • mono (a + 1) (b + 1)) + -((-1 / 4) • (-1 / 4) • mono a (b + 1 + 1))) + (mono (a + 1 + 1) b + 4⁻¹ • mono (a + 1) (b + 1) + (4⁻¹ • mono (a + 1) (b + 1) + 4⁻¹ • 4⁻¹ • mono a (b + 1 + 1))) -/ module

theorem sav_wz (t : ℝ) (hl : l ≠ 0) : sav (wz t 1 ^ l) = 0 := by
  have key (u : ℂ) (hu : ‖u‖ = 1) : av sig (wz t 1 ^ l) = u ^ (2 * l) * conj (av sig (wz t 1 ^ l)) := by
    replace hu : u.re * u.re + u.im * u.im = 1 := by simpa [hu, Complex.normSq_apply] using u.normSq_eq_norm_sq
    let v : R3 := !₂[u.re * (t ^ 2 - 1), u.im * (t ^ 2 + 1), u.re * 2 * t]
    have hv : ‖v‖ ^ 2 = (t ^ 2 + 1) ^ 2 := by
      simp [v, EuclideanSpace.norm_sq_eq, Fin.sum_univ_three, mul_pow]; /-> ⊢ u.re ^ 2 * (t ^ 2 - 1) ^ 2 + u.im ^ 2 * (t ^ 2 + 1) ^ 2 + u.re ^ 2 * 2 ^ 2 * t ^ 2 = (t ^ 2 + 1) ^ 2 -/ linear_combination (t ^ 2 + 1) ^ 2 * hu
    rw [av_apply, ← integral_conj, ← integral_const_mul]
    --> ⊢ ∫ (x : Sph), (wz t 1 ^ l) x ∂sig = ∫ (a : Sph), u ^ (2 * l) * (starRingEnd ℂ) ((wz t 1 ^ l) a) ∂sig
    nth_rw 1 [← (rot_mp (ℝ ∙ v).reflection).map_eq, integral_map_of_stronglyMeasurable (rot_mp _).1 (Fn.bm _).1]
    --> ⊢ ∫ (x : Sph), (wz t 1 ^ l) (rot (ℝ ∙ v).reflection x) ∂sig = …
    congr! 2 with x
    --> x✝ : Sph
    --> ⊢ (wz t 1 ^ l) (rot (ℝ ∙ v).reflection x✝) = u ^ (2 * l) * (starRingEnd ℂ) ((wz t 1 ^ l) x✝)
    simp only [Fn.pow_apply, map_pow, pow_mul, ← mul_pow]
    --> ⊢ (wz t 1) (rot (ℝ ∙ v).reflection x✝) ^ l = (u ^ 2 * (starRingEnd ℂ) ((wz t 1) x✝)) ^ l
    congr 1
    --> ⊢ (wz t 1) (rot (ℝ ∙ v).reflection x✝) = u ^ 2 * (starRingEnd ℂ) ((wz t 1) x✝)
    apply Complex.ext <;> simp [wz, ww, rot, Submodule.reflection_singleton_apply, hv, -Complex.ofReal_sub] <;>
      simp [v, PiLp.inner_apply, Fin.sum_univ_three, pow_two] <;> field_simp <;> grind
  obtain ⟨u, hu⟩ := IsAlgClosed.exists_pow_nat_eq (-1 : ℂ) (n := 2 * l) (by omega)
  --> u : ℂ;  hu : u ^ (2 * l) = -1
  have a := key u ((pow_eq_one_iff_of_nonneg (by simp) (n := 2 * l) (by omega)).1 (by simp [← norm_pow, hu]))
  --> a : (av sig) (wz t 1 ^ l) = u ^ (2 * l) * (starRingEnd ℂ) ((av sig) (wz t 1 ^ l))
  have b := key 1 (by simp)
  --> b : (av sig) (wz t 1 ^ l) = 1 ^ (2 * l) * (starRingEnd ℂ) ((av sig) (wz t 1 ^ l))
  rw [hu] at a
  --> a : (av sig) (wz t 1 ^ l) = -1 * (starRingEnd ℂ) ((av sig) (wz t 1 ^ l))
  rw [one_pow] at b
  --> b : (av sig) (wz t 1 ^ l) = 1 * (starRingEnd ℂ) ((av sig) (wz t 1 ^ l))
  simp [sav, show av sig (wz t 1 ^ l) = 0 by linear_combination (a + b) / 2]

theorem sav_wick (a b) (h : a + b ≠ 0) : sav (wick a b) = 0 := by
  have hom (t) (n : ℕ) : (xi t 1 ^ n) 1 ∈ Hom n := by
    induction n with
    --> ⊢ (xi t 1 ^ 0) 1 ∈ Hom ↑0
    | zero => exact hom_one
    --> ih : (xi t 1 ^ n) 1 ∈ Hom ↑n  ⊢ (xi t 1 ^ (n + 1)) 1 ∈ Hom ↑(n + 1)
    | succ n ih => rw [pow_succ']; /-> ⊢ (xi t 1 * xi t 1 ^ n) 1 ∈ Hom ↑(n + 1) -/ exact hom_xi ih t 1
  have e (t) (n : ℕ) : ∃ c : ℝ, harm ((xi t 1 ^ n) 1) = c • wz t 1 ^ ((n + 1) / 2) := by
    induction n using Nat.twoStepInduction with
    --> ⊢ ∃ c, harm ((xi t 1 ^ 0) 1) = c • wz t 1 ^ ((0 + 1) / 2)
    | zero => exact ⟨1, by simp⟩
    --> ⊢ ∃ c, harm ((xi t 1 ^ 1) 1) = c • wz t 1 ^ ((1 + 1) / 2)
    | one => exact ⟨0, by simp [xi, stein]⟩
    | more n ih _ =>
      --> ih : ∃ c, harm ((xi t 1 ^ n) 1) = c • wz t 1 ^ ((n + 1) / 2)
      --> a✝ : ∃ c, harm ((xi t 1 ^ (n + 1)) 1) = c • wz t 1 ^ ((n + 1 + 1) / 2)
      --> ⊢ ∃ c, harm ((xi t 1 ^ (n + 2)) 1) = c • wz t 1 ^ ((n + 2 + 1) / 2)
      have (n : ℕ) : de t 1 ((xi t 1 ^ n) 1) = 0 := by
        induction n with
        --> ih : ∃ c, harm ((xi t 1 ^ n) 1) = c • wz t 1 ^ ((n + 1) / 2)
        --> a✝ : ∃ c, harm ((xi t 1 ^ (n + 1)) 1) = c • wz t 1 ^ ((n + 1 + 1) / 2)
        --> ⊢ (de t 1) ((xi t 1 ^ 0) 1) = 0
        | zero => simp [de]
        --> ih : (de t 1) ((xi t 1 ^ n) 1) = 0  ⊢ (de t 1) ((xi t 1 ^ (n + 1)) 1) = 0
        | succ n ih => simp [pow_succ', de_xi, ih]
      exact ih.elim fun c e => ⟨(n + 1) * c, by
        --> c : ℝ;  e : harm ((xi t 1 ^ n) 1) = c • wz t 1 ^ ((n + 1) / 2)
        --> ⊢ harm ((xi t 1 ^ (n + 2)) 1) = ((↑n + 1) * c) • wz t 1 ^ ((n + 2 + 1) / 2)
        simp [show (n + 2 + 1) / 2 = (n + 1) / 2 + 1 by omega, pow_succ', wz_harm (hom t n), this, e, mul_smul]⟩
  generalize hn : a + b = n at h
  --> n : ℕ;  hn : a + b = n;  h : n ≠ 0
  have : ∑ k ∈ range (n + 1), Polynomial.monomial k (n.choose k * sav (wick k (n - k))) = 0 := by
    refine Polynomial.eq_zero_of_infinite_isRoot _ (Set.infinite_of_injective_forall_mem Complex.ofReal_injective fun t => ?_)
    --> t : ℝ
    --> ⊢ ↑t ∈ {x | (∑ k ∈ range (n + 1), (Polynomial.monomial k) (↑(n.choose k) * sav (wick k (n - k)))).IsRoot x}
    have : (xi t 1 ^ n) 1 = ∑ k ∈ range (n + 1), (n.choose k * t ^ k) • mono k (n - k) := by
      rw [show xi t 1 = LinearMap.mulLeft ℝ (t • .X 0 + .X 1) from LinearMap.ext (by simp [xi, vm, add_mul])]
      --> ⊢ (LinearMap.mulLeft ℝ (t • MvPolynomial.X 0 + MvPolynomial.X 1) ^ n) 1 = …
      simp [add_pow, mono_eq, MvPolynomial.smul_eq_C_mul]; congr! 1; /-> a✝ : x✝ ∈ range (n + 1)  ⊢ (MvPolynomial.C t * MvPolynomial.X 0) ^ x✝ * MvPolynomial.X 1 ^ (n - x✝) * ↑(n.choose x✝) = ↑(n.choose x✝) * MvPolynomial.C t ^ x✝ * (MvPolynomial.X 0 ^ x✝ * MvPolynomial.X 1 ^ (n - x✝)) -/ ring
    obtain ⟨c, e⟩ := e t n
    --> c : ℝ;  e : harm ((xi t 1 ^ n) 1) = c • wz t 1 ^ ((n + 1) / 2)
    simpa [Polynomial.eval_finsetSum, this, sav_wz t (l := (n + 1) / 2) (by omega), harm_mono, mul_right_comm] using congrArg sav e
  simpa [Polynomial.coeff_monomial, ← hn, Nat.choose_eq_zero_iff] using congrArg (·.coeff a) this

theorem harm_orth {m : ℤ} (h : q ∈ Hom (2 * l)) (h' : q' ∈ Hom m) : sav (cj (harm q) * harm q') = (ip q q' / (2 * l + 1) : ℝ) := by
  induction l using Nat.strong_induction_on generalizing q q' m with | _ l ih
  --> ih : ∀ m < l, ∀ {q q' : V} {m_1 : ℤ}, q ∈ Hom (2 * ↑m) → q' ∈ Hom m_1 → sav (cj (harm q) * harm q') = ↑((ip q) q' / (2 * ↑m + 1))
  rcases l with _ | l
  --> ih : ∀ m < 0, ∀ {q q' : V} {m_1 : ℤ}, q ∈ Hom (2 * ↑m) → q' ∈ Hom m_1 → sav (cj (harm q) * harm q') = ↑((ip q) q' / (2 * ↑m + 1))
  --> h : q ∈ Hom (2 * ↑0)  ⊢ sav (cj (harm q) * harm q') = ↑((ip q) q' / (2 * ↑0 + 1))
  · refine hom_ind h (by simp) (by simp +contextual [add_mul]) fun a b e => ?_
    --> a b : ℕ;  e : ↑a + ↑b = 2 * ↑0
    --> ⊢ sav (cj (harm (mono a b)) * harm q') = ↑((ip (mono a b)) q' / (2 * ↑0 + 1))
    obtain ⟨rfl, rfl⟩ : a = 0 ∧ b = 0 := by omega
    --> ⊢ sav (cj (harm (mono 0 0)) * harm q') = ↑((ip (mono 0 0)) q' / (2 * ↑0 + 1))
    refine V.ind (by simp +contextual [mul_add]) (fun a b => ?_) q'
    --> ⊢ sav (cj (harm (mono 0 0)) * harm (mono a b)) = ↑((ip (mono 0 0)) (mono a b) / (2 * ↑0 + 1))
    rw [ip_mono, harm_mono, harm_mono]
    --> ⊢ sav (cj (wick 0 0) * wick a b) = ↑((if 0 = a ∧ 0 = b then ↑(Nat.factorial 0) * ↑(Nat.factorial 0) else 0) / (2 * ↑0 + 1))
    split_ifs with k
    --> k : 0 = a ∧ 0 = b
    --> ⊢ sav (cj (wick 0 0) * wick a b) = ↑(↑(Nat.factorial 0) * ↑(Nat.factorial 0) / (2 * ↑0 + 1))
    · simp [← k.1, ← k.2, wick, sav_one]
    --> k : ¬(0 = a ∧ 0 = b)  ⊢ sav (cj (wick 0 0) * wick a b) = ↑(0 / (2 * ↑0 + 1))
    · simp [wick, sav_wick a b (by omega)]
  --> ih : ∀ m < l + 1, …;  h : q ∈ Hom (2 * ↑(l + 1))
  --> ⊢ sav (cj (harm q) * harm q') = ↑((ip q) q' / (2 * ↑(l + 1) + 1))
  rcases lt_or_ge m 0 with hm | hm
  --> hm : m < 0
  · simp [hom_neg h']
  --> hm : 0 ≤ m
  suffices (m + 1 : ℝ) * sav (cj (harm q) * harm q') = ip q q' by
    --> this : ↑(↑m + 1) * sav (cj (harm q) * harm q') = ↑((ip q) q')
    rw [mul_comm, ← eq_div_iff (Complex.ofReal_ne_zero.2 (by positivity))] at this
    --> this : sav (cj (harm q) * harm q') = ↑((ip q) q') / ↑(↑m + 1)
    rcases ip_hom h h' with rfl | e <;> simp [*]
  refine hom_sq h (fun _ _ c a b => by simp [add_mul] at a b ⊢; linear_combination c * a + b) fun s t p hp => ?_
  --> s t : ℝ;  p : V;  hp : p ∈ Hom (2 * ↑l)
  --> ⊢ ↑(↑m + 1) * sav (cj (harm ((xi s t) ((xi s t) p))) * harm q') = ↑((ip ((xi s t) ((xi s t) p))) q')
  have a := ih l (by omega) hp (hom_xi (hom_xi h' (-t) s) (-t) s)
  --> a : sav (cj (harm p) * harm ((xi (-t) s) ((xi (-t) s) q'))) = ↑((ip p) ((xi (-t) s) ((xi (-t) s) q')) / (2 * ↑l + 1))
  have b := ih l (by omega) hp (hom_de (hom_de h' (-t) s) (-t) s)
  --> b : sav (cj (harm p) * harm ((de (-t) s) ((de (-t) s) q'))) = ↑((ip p) ((de (-t) s) ((de (-t) s) q')) / (2 * ↑l + 1))
  have hd := hom_de (hom_de hp s t) s t
  --> hd : (de s t) ((de s t) p) ∈ Hom (2 * ↑l - 1 - 1)
  have c : (m + 1 : ℝ) * sav (cj (harm (de s t (de s t p))) * harm q') = ip (de s t (de s t p)) q' := by
    rcases l with _ | l
    --> ih : ∀ m < 0 + 1, …;  h : q ∈ Hom (2 * ↑(0 + 1));  hp : p ∈ Hom (2 * ↑0);  a : … = ↑(… / (2 * ↑0 + 1))
    --> b : … = ↑(… / (2 * ↑0 + 1));  hd : (de s t) ((de s t) p) ∈ Hom (2 * ↑0 - 1 - 1)
    · simp [hom_neg hd]
    --> ih : ∀ m < l + 1 + 1, …;  h : q ∈ Hom (2 * ↑(l + 1 + 1));  hp : p ∈ Hom (2 * ↑(l + 1))
    --> a : … = ↑(… / (2 * ↑(l + 1) + 1));  b : … = ↑(… / (2 * ↑(l + 1) + 1))
    --> hd : (de s t) ((de s t) p) ∈ Hom (2 * ↑(l + 1) - 1 - 1)
    rw [ih l (by omega) (hom_cast hd) h', ← Complex.ofReal_mul]; congr 1
    --> ⊢ (↑m + 1) * ((ip ((de s t) ((de s t) p))) q' / (2 * ↑l + 1)) = (ip ((de s t) ((de s t) p))) q'
    rcases ip_hom hd h' with e | e
    --> e : 2 * ↑(l + 1) - 1 - 1 = m
    · rw [show m = 2 * l by omega]; push_cast; /-> ⊢ (2 * ↑l + 1) * ((ip ((de s t) ((de s t) p))) q' / (2 * ↑l + 1)) = (ip ((de s t) ((de s t) p))) q' -/ field_simp
    --> e : (ip ((de s t) ((de s t) p))) q' = 0
    · simp [e]
  have u (p q) : ip (xi s t p) q = ip p (de (-t) s q) := by simp [xi, de, ip_vm]
  have v (p q) : ip (de s t p) q = -ip p (xi (-t) s q) := by simp [xi, de, ip_vd]; /-> ⊢ t * (ip p) ((vm 0) q) - s * (ip p) ((vm 1) q) = -(s * (ip p) ((vm 1) q)) + t * (ip p) ((vm 0) q) -/ ring
  rw [Complex.ofReal_div, eq_div_iff (Complex.ofReal_ne_zero.2 (by positivity))] at a b
  --> a : … * ↑(2 * ↑l + 1) = ↑((ip p) ((xi (-t) s) ((xi (-t) s) q')))
  --> b : … * ↑(2 * ↑l + 1) = ↑((ip p) ((de (-t) s) ((de (-t) s) q')))
  simp [wz_harm hp, wz_harm h', cj_wz, add_mul (R := Fn Sph), mul_add (R := Fn Sph), u, v, mul_assoc, mul_left_comm (wz _ _)] at a b c ⊢
  --> a : ((↑m + 1) * sav (cj (harm p) * (wz (-t) s * harm q')) + sav (cj (harm p) * harm ((de (-t) s) ((de (-t) s) q')))) * (2 * ↑l + 1) = …
  --> b : … * (2 * ↑l + 1) = …
  --> c : (↑m + 1) * sav (cj (harm ((de s t) ((de s t) p))) * harm q') = ↑((ip p) ((xi (-t) s) ((xi (-t) s) q')))
  --> ⊢ (↑m + 1) * (-((2 * ↑l + 1) * sav (cj (harm p) * (wz (-t) s * harm q'))) + sav (cj (harm ((de s t) ((de s t) p))) * harm q')) = ↑((ip p) ((de (-t) s) ((de (-t) s) q')))
  linear_combination b + c - a

theorem harm_neg (h : q ∈ Hom (2 * l)) (x) : harm q (rot (.neg ℝ) x) = (-1) ^ l * harm q x := by
  have w (i j) : ww i j (rot (.neg ℝ) x) = -ww i j x := by unfold ww; /-> ⊢ (if i ≠ j then om 2 else cst Complex.I * om 1 + if i = 0 then om 0 else -om 0) (rot (LinearIsometryEquiv.neg ℝ) x) = -(if i ≠ j then om 2 else cst Complex.I * om 1 + if i = 0 then om 0 else -om 0) x -/ split_ifs <;> simp [rot, add_comm]
  induction l generalizing q with
  --> h : q ∈ Hom (2 * ↑0)  ⊢ (harm q) (rot (LinearIsometryEquiv.neg ℝ) x) = (-1) ^ 0 * (harm q) x
  | zero => exact hom_ind h (by simp) (by simp +contextual) fun a b e => by simp [mono_eq, show a = 0 ∧ b = 0 by omega]
  | succ l ih =>
    --> ih : ∀ {q : V}, q ∈ Hom (2 * ↑l) → (harm q) (rot (LinearIsometryEquiv.neg ℝ) x) = (-1) ^ l * (harm q) x
    --> h : q ∈ Hom (2 * ↑(l + 1))
    --> ⊢ (harm q) (rot (LinearIsometryEquiv.neg ℝ) x) = (-1) ^ (l + 1) * (harm q) x
    refine hom_sq h (fun _ _ c a b => by simp [a, b]; ring) fun s t p hp => ?_
    --> s t : ℝ;  p : V;  hp : p ∈ Hom (2 * ↑l)
    --> ⊢ (harm ((xi s t) ((xi s t) p))) (rot (LinearIsometryEquiv.neg ℝ) x) = (-1) ^ (l + 1) * (harm ((xi s t) ((xi s t) p))) x
    have (i : Fin 2) := ih (hom_cast (hom_vd (hom_xi hp s t) i))
    --> this : ∀ (i : Fin 2), (harm ((vd i) ((xi s t) p))) (rot (LinearIsometryEquiv.neg ℝ) x) = (-1) ^ l * (harm ((vd i) ((xi s t) p))) x
    generalize xi s t p = p at this
    --> hp : p✝ ∈ Hom (2 * ↑l)
    --> this : ∀ (i : Fin 2), (harm ((vd i) p)) (rot (LinearIsometryEquiv.neg ℝ) x) = (-1) ^ l * (harm ((vd i) p)) x
    --> ⊢ (harm ((xi s t) p)) (rot (LinearIsometryEquiv.neg ℝ) x) = (-1) ^ (l + 1) * (harm ((xi s t) p)) x
    simp [xi, stein, this, w]; ring

open Polynomial in
def legP : ℕ → ℝ[X]
  | 0 => 1
  | n + 1 => (n + 1 : ℝ)⁻¹ • ((2 * n + 1 : ℝ) • (X * legP n) - (n : ℝ) • legP (n - 1))

theorem legP_rec (n : ℕ) (x) : (2 * n + 1) * x * (legP n).eval x = (n + 1) * (legP (n + 1)).eval x + n * (legP (n - 1)).eval x := by
  rw [legP]; simp; /-> ⊢ … = (↑n + 1) * ((↑n + 1)⁻¹ * ((2 * ↑n + 1) * (x * Polynomial.eval x (legP n)) - …)) + ↑n * Polynomial.eval x (legP (n - 1)) -/ field

theorem legP_deriv (n : ℕ) (x) : (legP (n + 1)).derivative.eval x = x * (legP n).derivative.eval x + (n + 1) * (legP n).eval x ∧
    (legP n).derivative.eval x = x * (legP (n + 1)).derivative.eval x - (n + 1) * (legP (n + 1)).eval x := by
  induction n with
  --> ⊢ Polynomial.eval x (Polynomial.derivative (legP (0 + 1))) = x * Polynomial.eval x (Polynomial.derivative (legP 0)) + (↑0 + 1) * Polynomial.eval x (legP 0) ∧ Polynomial.eval x (Polynomial.derivative (legP 0)) = x * Polynomial.eval x (Polynomial.derivative (legP (0 + 1))) - (↑0 + 1) * Polynomial.eval x (legP (0 + 1))
  | zero => simp [legP]
  | succ n ih =>
    --> ih : Polynomial.eval x (Polynomial.derivative (legP (n + 1))) = x * Polynomial.eval x (Polynomial.derivative (legP n)) + (↑n + 1) * Polynomial.eval x (legP n) ∧ Polynomial.eval x (Polynomial.derivative (legP n)) = x * Polynomial.eval x (Polynomial.derivative (legP (n + 1))) - (↑n + 1) * Polynomial.eval x (legP (n + 1))
    --> ⊢ Polynomial.eval x (Polynomial.derivative (legP (n + 1 + 1))) = … + (↑(n + 1) + 1) * Polynomial.eval x (legP (n + 1)) ∧ Polynomial.eval x (Polynomial.derivative (legP (n + 1))) = x * Polynomial.eval x (Polynomial.derivative (legP (n + 1 + 1))) - (↑(n + 1) + 1) * Polynomial.eval x (legP (n + 1 + 1))
    rw [legP]; simp; field_simp
    exact ⟨by linear_combination -(n + 1) * ih.2, by linear_combination (n + 2) * ih.1 + (2 * n + 3) * x * ih.2⟩

theorem legP_orth (n m : ℕ) : ∫ x in -1..1, (legP n).eval x * (legP m).eval x = if n = m then 2 / (2 * n + 1 : ℝ) else 0 := by
  induction n using Nat.strong_induction_on generalizing m with | _ n ih
  --> ih : ∀ m < n, ∀ (m_1 : ℕ), ∫ (x : ℝ) in -1..1, Polynomial.eval x (legP m) * Polynomial.eval x (legP m_1) = if m = m_1 then 2 / (2 * ↑m + 1) else 0
  rcases n with _ | n
  --> ih : ∀ m < 0, ∀ (m_1 : ℕ), ∫ (x : ℝ) in -1..1, Polynomial.eval x (legP m) * Polynomial.eval x (legP m_1) = if m = m_1 then 2 / (2 * ↑m + 1) else 0
  --> ⊢ ∫ (x : ℝ) in -1..1, Polynomial.eval x (legP 0) * Polynomial.eval x (legP m) = if 0 = m then 2 / (2 * ↑0 + 1) else 0
  · rcases m with _ | m
    --> ⊢ ∫ (x : ℝ) in -1..1, Polynomial.eval x (legP 0) * Polynomial.eval x (legP 0) = if 0 = 0 then 2 / (2 * ↑0 + 1) else 0
    · norm_num [legP]
    --> ⊢ ∫ (x : ℝ) in -1..1, Polynomial.eval x (legP 0) * Polynomial.eval x (legP (m + 1)) = if 0 = m + 1 then 2 / (2 * ↑0 + 1) else 0
    rw [intervalIntegral.integral_eq_sub_of_hasDerivAt (f := fun x => (x * (legP (m + 1)).eval x - (legP m).eval x) / (m + 2))
      (fun x _ => ?_) (Continuous.intervalIntegrable (by fun_prop) ..)]
    --> ⊢ (1 * Polynomial.eval 1 (legP (m + 1)) - Polynomial.eval 1 (legP m)) / (↑m + 2) - (-1 * Polynomial.eval (-1) (legP (m + 1)) - Polynomial.eval (-1) (legP m)) / (↑m + 2) = …
    · have (x : ℝ) (h : x ^ 2 = 1) : x * (legP (m + 1)).eval x = (legP m).eval x :=
        mul_left_cancel₀ (Nat.cast_add_one_ne_zero m) (by have := legP_deriv m x; grind)
      rw [this, this] <;> simp
    --> x : ℝ;  x✝ : x ∈ Set.uIcc (-1) 1
    --> ⊢ HasDerivAt (fun x => (x * Polynomial.eval x (legP (m + 1)) - Polynomial.eval x (legP m)) / (↑m + 2)) (Polynomial.eval x (legP 0) * Polynomial.eval x (legP (m + 1))) x
    · refine ((((hasDerivAt_id x).mul ((legP _).hasDerivAt x)).sub ((legP _).hasDerivAt x)).div_const _).congr_deriv ?_
      --> ⊢ (1 * Polynomial.eval x (legP (m + 1)) + id x * Polynomial.eval x (Polynomial.derivative (legP (m + 1))) - Polynomial.eval x (Polynomial.derivative (legP m))) / (↑m + 2) = Polynomial.eval x (legP 0) * Polynomial.eval x (legP (m + 1))
      simp [(legP_deriv m x).2, legP.eq_1]; /-> ⊢ (Polynomial.eval x (legP (m + 1)) + x * … - (x * Polynomial.eval x (Polynomial.derivative (legP (m + 1))) - (↑m + 1) * Polynomial.eval x (legP (m + 1)))) / (↑m + 2) = Polynomial.eval x (legP (m + 1)) -/ field
  --> ih : ∀ m < n + 1, …
  --> ⊢ ∫ (x : ℝ) in -1..1, Polynomial.eval x (legP (n + 1)) * Polynomial.eval x (legP m) = if n + 1 = m then 2 / (2 * ↑(n + 1) + 1) else 0
  have (x : ℝ) : (legP (n + 1)).eval x * (legP m).eval x = ((2 * n + 1) / (2 * m + 1) * ((m + 1) * ((legP n).eval x * (legP (m + 1)).eval x) +
      m * ((legP n).eval x * (legP (m - 1)).eval x)) - n * ((legP (n - 1)).eval x * (legP m).eval x)) / (n + 1) := by
    rw [legP, legP]; simp; /-> ⊢ (↑n + 1)⁻¹ * ((2 * ↑n + 1) * (x * Polynomial.eval x (legP n)) - ↑n * Polynomial.eval x (legP (n - 1))) * Polynomial.eval x (legP m) = ((2 * ↑n + 1) / (2 * ↑m + 1) * ((↑m + 1) * (Polynomial.eval x (legP n) * ((↑m + 1)⁻¹ * ((2 * ↑m + 1) * (x * Polynomial.eval x (legP m)) - ↑m * Polynomial.eval x (legP (m - 1))))) + …) - …) / (↑n + 1) -/ field
  simp (disch := exact Continuous.intervalIntegrable (by fun_prop) ..) only [this, intervalIntegral.integral_div, intervalIntegral.integral_sub,
    intervalIntegral.integral_add, intervalIntegral.integral_const_mul, ih n (by omega), ih (n - 1) (by omega)]
  --> ⊢ ((2 * ↑n + 1) / (2 * ↑m + 1) * (((↑m + 1) * if n = m + 1 then 2 / (2 * ↑n + 1) else 0) + ↑m * if n = m - 1 then 2 / (2 * ↑n + 1) else 0) - ↑n * if n - 1 = m then 2 / (2 * ↑(n - 1) + 1) else 0) / (↑n + 1) = …
  clear this ih
  obtain rfl | rfl | rfl | h : n = m + 1 ∨ m = n + 1 ∨ n = 0 ∨ n ≠ m + 1 ∧ n + 1 ≠ m ∧ n ≠ m - 1 ∧ n - 1 ≠ m := by omega
  --> ⊢ ((2 * ↑(m + 1) + 1) / (2 * ↑m + 1) * (((↑m + 1) * if m + 1 = m + 1 then 2 / (2 * ↑(m + 1) + 1) else 0) + ↑m * if m + 1 = m - 1 then 2 / (2 * ↑(m + 1) + 1) else 0) - ↑(m + 1) * if m + 1 - 1 = m then 2 / (2 * ↑(m + 1 - 1) + 1) else 0) / (↑(m + 1) + 1) = if m + 1 + 1 = m then 2 / (2 * ↑(m + 1 + 1) + 1) else 0
  · simp (disch := omega) [if_neg, -ite_eq_right_iff, -div_eq_zero_iff]; /-> ⊢ ((2 * (↑m + 1) + 1) / (2 * ↑m + 1) * ((↑m + 1) * (2 / (2 * (↑m + 1) + 1))) - (↑m + 1) * (2 / (2 * ↑m + 1))) / (↑m + 1 + 1) = 0 -/ field
  --> ⊢ ((2 * ↑n + 1) / (2 * ↑(n + 1) + 1) * (((↑(n + 1) + 1) * if n = n + 1 + 1 then 2 / (2 * ↑n + 1) else 0) + ↑(n + 1) * if n = n + 1 - 1 then 2 / (2 * ↑n + 1) else 0) - ↑n * if n - 1 = n + 1 then 2 / (2 * ↑(n - 1) + 1) else 0) / (↑n + 1) = if n + 1 = n + 1 then 2 / (2 * ↑(n + 1) + 1) else 0
  · simp (disch := omega) [if_neg]; /-> ⊢ (2 * ↑n + 1) / (2 * (↑n + 1) + 1) * ((↑n + 1) * (2 / (2 * ↑n + 1))) / (↑n + 1) = 2 / (2 * (↑n + 1) + 1) -/ field
  --> ⊢ ((2 * ↑0 + 1) / (2 * ↑m + 1) * (((↑m + 1) * if 0 = m + 1 then 2 / (2 * ↑0 + 1) else 0) + ↑m * if 0 = m - 1 then 2 / (2 * ↑0 + 1) else 0) - ↑0 * if 0 - 1 = m then 2 / (2 * ↑(0 - 1) + 1) else 0) / (↑0 + 1) = if 0 + 1 = m then 2 / (2 * ↑(0 + 1) + 1) else 0
  · rcases m with _ | _ | m <;> norm_num
  · simp [h]

def beta (p : ℕ) : ℝ := if p = 0 then 0 else p / √(4 * p ^ 2 - 1)
def leg (p : ℕ) (x : ℝ) : ℝ := √(2 * p + 1) * (legP p).eval x
@[fun_prop] theorem leg_cont (p) : Continuous (leg p) := by unfold leg; /-> ⊢ Continuous fun x => √(2 * ↑p + 1) * Polynomial.eval x (legP p) -/ fun_prop
@[simp] theorem leg_zero (x) : leg 0 x = 1 := by simp [leg, legP]
theorem leg_orth (n m) : ∫ x in -1..1, leg n x * leg m x = if n = m then 2 else 0 := by
  simp only [leg, mul_mul_mul_comm (√(2 * n + 1)) _ (√(2 * m + 1)), intervalIntegral.integral_const_mul, legP_orth]
  --> ⊢ (√(2 * ↑n + 1) * √(2 * ↑m + 1) * if n = m then 2 / (2 * ↑n + 1) else 0) = if n = m then 2 else 0
  split_ifs with h
  --> h : n = m  ⊢ √(2 * ↑n + 1) * √(2 * ↑m + 1) * (2 / (2 * ↑n + 1)) = 2
  · rw [h, Real.mul_self_sqrt (by positivity)]; /-> ⊢ (2 * ↑m + 1) * (2 / (2 * ↑m + 1)) = 2 -/ field
  --> h : ¬n = m  ⊢ √(2 * ↑n + 1) * √(2 * ↑m + 1) * 0 = 0
  · simp
theorem leg_rec (p x) : x * leg p x = beta p * leg (p - 1) x + beta (p + 1) * leg (p + 1) x := by
  have b (p : ℕ) : beta p = p / (√(2 * p + 1) * √(2 * (p - 1 : ℕ) + 1)) := by
    rw [← Real.sqrt_mul (by positivity)]; cases p <;> simp [beta]; /-> ⊢ (↑n✝ + 1) / √(4 * (↑n✝ + 1) ^ 2 - 1) = (↑n✝ + 1) / √((2 * (↑n✝ + 1) + 1) * (2 * ↑n✝ + 1)) -/ ring_nf
  simp only [b, leg, Nat.add_sub_cancel]; field_simp
  --> ⊢ x * √(2 * ↑p + 1) ^ 2 * Polynomial.eval x (legP p) = ↑p * Polynomial.eval x (legP (p - 1)) + ↑(p + 1) * Polynomial.eval x (legP (p + 1))
  rw [Real.sq_sqrt (by positivity)]; push_cast; /-> ⊢ x * (2 * ↑p + 1) * Polynomial.eval x (legP p) = … + (↑p + 1) * Polynomial.eval x (legP (p + 1)) -/ linarith [legP_rec p x]

end P
end
end

section -- P.Space


/-! The model with cutoff `Λ`. A phonon has a direction, a radius and a label. -/
open MeasureTheory ComplexConjugate Finset Filter
open scoped RealInnerProductSpace NNReal ENNReal
noncomputable section
set_option maxHeartbeats 400000
set_option autoImplicit false
namespace P

abbrev Pt : Type := (Sph × ℝ) × ℝ
variable (Λ : ℝ)
def radm : Measure ℝ := (9⁻¹ : ℝ≥0) • volume.restrict (.Ioo 0 Λ)
def labm : Measure ℝ := volume.restrict (.Ico 0 1)
def mu : Measure Pt := (sig.prod (radm Λ)).prod labm
instance : IsFiniteMeasure (radm Λ) := by unfold radm; /-> ⊢ IsFiniteMeasure (9⁻¹ • volume.restrict (Set.Ioo 0 Λ)) -/ infer_instance
instance : SFinite (sig.prod (radm Λ)) := Measure.prod.instSFinite
instance : IsProbabilityMeasure labm := ⟨by simp [labm]⟩
instance : IsFiniteMeasure (mu Λ) := by unfold mu; /-> ⊢ IsFiniteMeasure ((sig.prod (radm Λ)).prod labm) -/ infer_instance
abbrev FS : Type := Fock (mu Λ)
def g2 : ℝ := 4 * Real.pi / 9
theorem g2_pos : 0 < g2 := by unfold g2; /-> ⊢ 0 < 4 * Real.pi / 9 -/ positivity
theorem g2_le : g2 ≤ 1.4 := by unfold g2; /-> ⊢ 4 * Real.pi / 9 ≤ 1.4 -/ linarith [Real.pi_lt_d2]

def upS : Fn Sph →ₐ[ℝ] Fn Pt := Fn.pull (u := (·.1.1)) (by fun_prop)
def upR : Fn ℝ →ₐ[ℝ] Fn Pt := Fn.pull (u := (·.1.2)) (by fun_prop)
def upT : Fn ℝ →ₐ[ℝ] Fn Pt := Fn.pull (u := (·.2)) (by fun_prop)
@[simp] theorem upS_apply (f x) : upS f x = f x.1.1 := rfl
@[simp] theorem upR_apply (f x) : upR f x = f x.1.2 := rfl
@[simp] theorem upT_apply (f x) : upT f x = f x.2 := rfl
@[simp] theorem cj_upS (f) : cj (upS f) = upS (cj f) := rfl
@[simp] theorem cj_upR (f) : cj (upR f) = upR (cj f) := rfl
@[simp] theorem cj_upT (f) : cj (upT f) = upT (cj f) := rfl
def rav (f : Fn ℝ) : ℂ := g2 * ∫ r in .Ioo 0 Λ, f r

theorem av_prod (g f h) : av (mu Λ) (upS g * upR f * upT h) = sav g * rav Λ f * av labm h := by
  refine (integral_prod_mul (fun p : Sph × ℝ => g p.1 * f p.2) h).trans ?_
  --> ⊢ (∫ (x : Sph × ℝ), g x.1 * f x.2 ∂sig.prod (radm Λ)) * ∫ (y : ℝ), h y ∂labm = sav g * rav Λ f * (av labm) h
  rw [integral_prod_mul]; congr 1
  --> ⊢ (∫ (x : Sph), g x ∂sig) * ∫ (y : ℝ), f y ∂radm Λ = sav g * rav Λ f
  simp [radm, sav, rav, g2, av_apply, NNReal.smul_def]; /-> ⊢ (∫ (x : Sph), g x ∂sig) * (9⁻¹ * ∫ (y : ℝ) in Set.Ioo 0 Λ, f y ∂volume) = ((↑Real.pi)⁻¹ * 4⁻¹ * ∫ (x : Sph), g x ∂sig) * (4 * ↑Real.pi / 9 * ∫ (y : ℝ) in Set.Ioo 0 Λ, f y) -/ field
theorem av_prod' (g f) : av (mu Λ) (upS g * upR f) = sav g * rav Λ f := by
  simpa [av_apply labm] using av_prod Λ g f 1

theorem bm_cut (a b : ℝ) {f : ℝ → ℝ} (h : Continuous f) : BM fun r => if a ≤ r ∧ r < b then f r else 0 := by
  obtain ⟨C, hC⟩ := (isCompact_Icc (a := a) (b := b)).exists_bound_of_continuousOn h.continuousOn
  --> C : ℝ;  hC : ∀ x ∈ Set.Icc a b, ‖f x‖ ≤ C
  refine ⟨h.stronglyMeasurable.ite measurableSet_Ico stronglyMeasurable_const, max C 0, fun r => ?_⟩
  --> r : ℝ  ⊢ ‖if a ≤ r ∧ r < b then f r else 0‖ ≤ max C 0
  split_ifs with k
  --> k : a ≤ r ∧ r < b  ⊢ ‖f r‖ ≤ max C 0
  · exact le_max_of_le_left (hC r ⟨k.1, k.2.le⟩)
  --> k : ¬(a ≤ r ∧ r < b)  ⊢ ‖0‖ ≤ max C 0
  · simp
def cut (a b : ℝ) (f : ℝ → ℝ) (h : Continuous f := by fun_prop) : Fn ℝ := .mk _ (bm_cut a b h).ofReal
@[simp] theorem cut_apply (a b f h r) : cut a b f h r = if a ≤ r ∧ r < b then (f r : ℂ) else 0 := apply_ite Complex.ofReal ..
@[simp] theorem cj_cut (a b f h) : cj (cut a b f h) = cut a b f h := by ext; /-> ⊢ (cj (cut a b f h)) x✝ = (cut a b f h) x✝ -/ exact Complex.conj_ofReal _

variable {Λ} in
theorem rav_eq {F : Fn ℝ} {a b : ℝ} (f : ℝ → ℝ) (ha : 0 ≤ a) (hab : a ≤ b) (hb : b ≤ Λ)
    (h : ∀ r, 0 ≤ r → r < Λ → F r = if a ≤ r ∧ r < b then (f r : ℂ) else 0) : rav Λ F = (g2 * ∫ r in a..b, f r : ℝ) := by
  rw [rav, ← integral_Ico_eq_integral_Ioo, setIntegral_congr_fun measurableSet_Ico (g := (Set.Ico a b).indicator fun r => (f r : ℂ))
    fun r k => by simp [h r k.1 k.2, Set.indicator], setIntegral_indicator measurableSet_Ico, Set.inter_eq_right.2 (Set.Ico_subset_Ico ha hb),
    intervalIntegral.integral_of_le hab, integral_Ico_eq_integral_Ioc, integral_complex_ofReal, Complex.ofReal_mul]

def rr : Fn Pt := upR (cut 0 Λ id)
def kk (i : Fin 3) : Fn Pt := rr Λ * upS (om i)
@[simp] theorem cj_om (i) : cj (om i) = om i := by ext; /-> x✝ : Sph  ⊢ (cj (om i)) x✝ = (om i) x✝ -/ simp
@[simp] theorem cj_kk (i) : cj (kk Λ i) = kk Λ i := by simp [kk, rr]
def mom (p : Sph × ℝ) : R3 := (if 0 ≤ p.2 ∧ p.2 < Λ then p.2 else 0) • p.1.1
theorem bm_mom : BM (mom Λ) := ((bm_cut 0 Λ continuous_id).comp measurable_snd).smul
  ⟨Continuous.stronglyMeasurable (by fun_prop), 1, by simp⟩
theorem kk_apply (i x) : kk Λ i x = mom Λ x.1 i := by unfold mom; /-> ⊢ (kk Λ i) x = ↑(((if 0 ≤ x.1.2 ∧ x.1.2 < Λ then x.1.2 else 0) • ↑x.1.1).ofLp i) -/ split_ifs <;> simp [kk, rr, *]
def ptot (σ : Multiset Pt) : R3 := (σ.map (mom Λ ·.1)).sum
@[simp] theorem ptot_cons (x σ) : ptot Λ (x ::ₘ σ) = mom Λ x.1 + ptot Λ σ := by simp [ptot]
theorem reg_ptot : Reg (ptot Λ) := ((bm_mom Λ).comp measurable_fst).total
macro_rules | `(tactic| bm_step) => `(tactic| with_reducible apply reg_ptot)
theorem tot_kk (i σ) : tot (kk Λ i) σ = ptot Λ σ i := by
  induction σ using Multiset.induction
  --> ⊢ tot (kk Λ i) 0 = ↑((ptot Λ 0).ofLp i)
  · rfl
  --> a✝¹ : Pt;  a✝ : tot (kk Λ i) s✝ = ↑((ptot Λ s✝).ofLp i)
  --> ⊢ tot (kk Λ i) (a✝¹ ::ₘ s✝) = ↑((ptot Λ (a✝¹ ::ₘ s✝)).ofLp i)
  · simp [*, kk_apply]

def Psq : FS Λ →ₗ[ℝ] FS Λ := ∑ i, dG (kk Λ i) ∘ₗ dG (kk Λ i)
/-- The Hamiltonian, with phonons created only in the mode `χ`. -/
def Ham (χ : Fn Pt) : FS Λ →ₗ[ℝ] FS Λ := Psq Λ + dG 1 - ann 1 - cre χ
def flipPt : Pt → Pt := Prod.map (Prod.map (rot (.neg ℝ)) id) id
theorem flip_mp : MeasurePreserving flipPt (mu Λ) (mu Λ) := ((rot_mp _).prod (.id _)).prod (.id _)
def Par : FS Λ →ₗ[ℝ] FS Λ := Fock.pull (flip_mp Λ).1
def par : Fn Pt →ₐ[ℝ] Fn Pt := Fn.pull (flip_mp 0).1
@[simp] theorem par_apply (f x) : par f x = f ((rot (.neg ℝ) x.1.1, x.1.2), x.2) := rfl
@[simp] theorem par_upR (f) : par (upR f) = upR f := rfl

variable {Λ} (φ χ : FS Λ) (σ : Multiset Pt)
theorem Par_cre (f) : Par Λ (cre f φ) = cre (par f) (Par Λ φ) := pull_cre _ _ (flip_mp Λ)
theorem Par_ann (f) : Par Λ (ann (cj f) φ) = ann (cj (par f)) (Par Λ φ) := pull_ann _ _ (flip_mp Λ)
theorem Psq_apply : Psq Λ φ σ = ‖ptot Λ σ‖ ^ 2 • φ σ := by
  simp [Psq, dG_apply, tot_kk, EuclideanSpace.norm_sq_eq, sum_mul]; congr! 1; /-> x✝ : Fin 3;  a✝ : x✝ ∈ univ  ⊢ ↑((ptot Λ σ).ofLp x✝) * (↑((ptot Λ σ).ofLp x✝) * φ σ) = ↑((ptot Λ σ).ofLp x✝) ^ 2 * φ σ -/ ring
theorem inner_Psq : ⟪φ, Psq Λ χ⟫ = ∑ i, ⟪dG (kk Λ i) φ, dG (kk Λ i) χ⟫ := by simp [Psq, inner_sum, inner_dG _ _ φ]
theorem inner_ann (f) : ⟪φ, ann f χ⟫ = ⟪χ, cre (cj f) φ⟫ := by simp [inner_cre, real_inner_comm]
theorem Ham_symm : ⟪φ, Ham Λ 1 χ⟫ = ⟪χ, Ham Λ 1 φ⟫ := by
  simp only [Ham, LinearMap.sub_apply, LinearMap.add_apply, inner_sub_right, inner_add_right, inner_Psq, inner_ann, map_one,
    inner_dG _ _ φ, real_inner_comm _ (dG _ φ)]
  --> ⊢ ∑ x, ⟪(dG (kk Λ x)) χ, (dG (kk Λ x)) φ⟫ + ⟪χ, (dG 1) φ⟫ - ⟪χ, (cre 1) φ⟫ - ⟪φ, (cre 1) χ⟫ = ∑ x, ⟪(dG (kk Λ x)) χ, (dG (kk Λ x)) φ⟫ + ⟪χ, (dG 1) φ⟫ - ⟪φ, (cre 1) χ⟫ - ⟪χ, (cre 1) φ⟫
  ring

theorem form_eq {φ : FS Λ} {N} (h : Few N φ) (E : ℝ) : ⟪φ, Ham Λ 1 φ⟫ - E * ‖φ‖ ^ 2 =
    pint (mu Λ) N (fun σ => (‖ptot Λ σ‖ ^ 2 + σ.card - E) * ‖φ σ‖ ^ 2) - 2 * ⟪cre 1 φ, φ⟫ := by
  have e (σ) : (Psq Λ φ + dG 1 φ - E • φ) σ = (‖ptot Λ σ‖ ^ 2 + σ.card - E) • φ σ := by simp [Psq_apply, dG_apply]; /-> ⊢ ↑‖ptot Λ σ‖ ^ 2 * φ σ + ↑σ.card * φ σ - ↑E * φ σ = (↑‖ptot Λ σ‖ ^ 2 + ↑σ.card - ↑E) * φ σ -/ ring
  have := Fock.inner_eq (Psq Λ φ + dG 1 φ - E • φ) h
  --> this : ⟪(Psq Λ) φ + (dG 1) φ - E • φ, φ⟫ = pint (mu Λ) N fun σ => ⟪((Psq Λ) φ + (dG 1) φ - E • φ) σ, φ σ⟫
  simp only [e, real_inner_smul_left, real_inner_self_eq_norm_sq] at this
  --> this : ⟪(Psq Λ) φ + (dG 1) φ - E • φ, φ⟫ = pint (mu Λ) N fun σ => (‖ptot Λ σ‖ ^ 2 + ↑σ.card - E) * ‖φ σ‖ ^ 2
  simp [← this, real_inner_comm φ, Ham, inner_sub_right, inner_add_right, inner_smul_right, inner_ann]; /-> ⊢ ⟪φ, (Psq Λ) φ⟫ + ⟪φ, (dG 1) φ⟫ - ⟪φ, (cre 1) φ⟫ - ⟪φ, (cre 1) φ⟫ - E * ‖φ‖ ^ 2 = ⟪φ, (Psq Λ) φ⟫ + ⟪φ, (dG 1) φ⟫ - E * ‖φ‖ ^ 2 - 2 * ⟪φ, (cre 1) φ⟫ -/ ring

/-- The minimum is attained on even states. -/
theorem exists_even {φ : FS Λ} {E} (h : ⟪φ, Ham Λ 1 φ⟫ - E * ‖φ‖ ^ 2 < 0) : ∃ χ, Par Λ χ = χ ∧ ⟪χ, Ham Λ 1 χ⟫ - E * ‖χ‖ ^ 2 < 0 := by
  obtain ⟨N, a, b⟩ := (φ.few'.and (Par Λ φ).few').exists
  --> N : ℕ;  a : Few N ⇑φ;  b : Few N ⇑((Par Λ) φ)
  obtain ⟨χ, c, e⟩ : ∃ χ : FS Λ, Few N χ ∧ ∀ σ, χ σ = √(‖φ σ‖ ^ 2 + ‖Par Λ φ σ‖ ^ 2) :=
    have : Few N fun σ => √(‖φ σ‖ ^ 2 + ‖Par Λ φ σ‖ ^ 2) := fun σ h => by simp [a σ h, b σ h]
    ⟨.mk (fun σ => √(‖φ σ‖ ^ 2 + ‖Par Λ φ σ‖ ^ 2)) (by bm) ⟨N, this⟩, this, fun _ => rfl⟩
  refine ⟨χ, by ext; simp [Par, Fock.pull_apply, e, flipPt, Prod.map, rot]; rw [add_comm], ?_⟩
  --> ⊢ ⟪χ, (Ham Λ 1) χ⟫ - E * ‖χ‖ ^ 2 < 0
  have p (σ) : ptot Λ (σ.map flipPt) = -ptot Λ σ := by
    induction σ using Multiset.induction with
    --> ⊢ ptot Λ (Multiset.map flipPt 0) = -ptot Λ 0
    | empty => simp [ptot]
    --> x : Pt;  ih : ptot Λ (Multiset.map flipPt σ) = -ptot Λ σ
    --> ⊢ ptot Λ (Multiset.map flipPt (x ::ₘ σ)) = -ptot Λ (x ::ₘ σ)
    | cons x σ ih => rw [Multiset.map_cons, ptot_cons, ih]; simp [mom, flipPt, rot, -ite_smul]; /-> ⊢ -((if 0 ≤ x.1.2 ∧ x.1.2 < Λ then x.1.2 else 0) • ↑x.1.1) + -ptot Λ σ = -ptot Λ σ + -((if 0 ≤ x.1.2 ∧ x.1.2 < Λ then x.1.2 else 0) • ↑x.1.1) -/ exact add_comm ..
  have k := pint_pull (flip_mp Λ) (N := N) (F := fun σ => (‖ptot Λ σ‖ ^ 2 + σ.card - E) * ‖φ σ‖ ^ 2) (by intro; simp only [cfg_card]; /-> ⊢ BM fun k => (‖ptot Λ (cfg k)‖ ^ 2 + ↑n✝ - E) * ‖φ (cfg k)‖ ^ 2 -/ bm)
  --> k : (pint (mu Λ) N fun σ => (‖ptot Λ (Multiset.map flipPt σ)‖ ^ 2 + ↑(Multiset.map flipPt σ).card - E) * ‖φ (Multiset.map flipPt σ)‖ ^ 2) = pint (mu Λ) N fun σ => (‖ptot Λ σ‖ ^ 2 + ↑σ.card - E) * ‖φ σ‖ ^ 2
  have v : ⟪cre 1 (Par Λ φ), Par Λ φ⟫ = ⟪cre 1 φ, φ⟫ := by
    rw [Fock.inner_eq _ a, Fock.inner_eq _ b, show cre 1 (Par Λ φ) = _ from (Par_cre φ 1).symm]
    --> ⊢ (pint (mu Λ) N fun σ => ⟪((Par Λ) ((cre 1) φ)) σ, ((Par Λ) φ) σ⟫) = pint (mu Λ) N fun σ => ⟪((cre 1) φ) σ, φ σ⟫
    exact pint_pull (flip_mp Λ) (F := fun σ => ⟪cre 1 φ σ, φ σ⟫) (by bm)
  have : ⟪cre 1 φ, φ⟫ + ⟪cre 1 (Par Λ φ), Par Λ φ⟫ ≤ ⟪cre 1 χ, χ⟫ := by
    rw [Fock.inner_eq _ a, Fock.inner_eq _ b, Fock.inner_eq _ c, ← pint_add (by bm) (by bm)]
    --> ⊢ (pint (mu Λ) N fun σ => ⟪((cre 1) φ) σ, φ σ⟫ + ⟪((cre 1) ((Par Λ) φ)) σ, ((Par Λ) φ) σ⟫) ≤ pint (mu Λ) N fun σ => ⟪((cre 1) χ) σ, χ σ⟫
    refine pint_mono (by bm) (by bm) fun σ => ?_
    --> σ : Multiset Pt
    --> ⊢ ⟪((cre 1) φ) σ, φ σ⟫ + ⟪((cre 1) ((Par Λ) φ)) σ, ((Par Λ) φ) σ⟫ ≤ ⟪((cre 1) χ) σ, χ σ⟫
    simp only [real_inner_comm _ (cre _ _ σ)]
    --> ⊢ ⟪φ σ, ((cre 1) φ) σ⟫ + ⟪((Par Λ) φ) σ, ((cre 1) ((Par Λ) φ)) σ⟫ ≤ ⟪χ σ, ((cre 1) χ) σ⟫
    simp only [cre_apply, inner_pick, ← pick_add]
    --> ⊢ pick (fun x τ => ⟪φ σ, 1 x * φ τ⟫ + ⟪((Par Λ) φ) σ, 1 x * ((Par Λ) φ) τ⟫) σ ≤ pick (fun x τ => ⟪χ σ, 1 x * χ τ⟫) σ
    refine Multiset.sum_map_le_sum_map _ _ fun x _ => ?_
    --> x : Pt;  x✝ : x ∈ σ  ⊢ … x (σ.erase x) ≤ (fun x τ => ⟪χ σ, 1 x * χ τ⟫) x (σ.erase x)
    generalize @Multiset.erase _ (_) σ x = τ
    --> τ : Multiset Pt
    --> ⊢ (fun x τ => ⟪φ σ, 1 x * φ τ⟫ + ⟪((Par Λ) φ) σ, 1 x * ((Par Λ) φ) τ⟫) x τ ≤ (fun x τ => ⟪χ σ, 1 x * χ τ⟫) x τ
    have := real_inner_le_norm (WithLp.toLp 2 (φ σ, Par Λ φ σ)) (WithLp.toLp 2 (φ τ, Par Λ φ τ))
    --> this : ⟪WithLp.toLp 2 (φ σ, ((Par Λ) φ) σ), WithLp.toLp 2 (φ τ, ((Par Λ) φ) τ)⟫ ≤ ‖WithLp.toLp 2 (φ σ, ((Par Λ) φ) σ)‖ * ‖WithLp.toLp 2 (φ τ, ((Par Λ) φ) τ)‖
    rw [mul_comm] at this
    --> this : … ≤ … * ‖WithLp.toLp 2 (φ σ, ((Par Λ) φ) σ)‖
    simpa [e, WithLp.prod_norm_eq_of_L2] using this
  rw [form_eq a] at h
  --> h : (pint (mu Λ) N fun σ => (‖ptot Λ σ‖ ^ 2 + ↑σ.card - E) * ‖φ σ‖ ^ 2) - 2 * ⟪(cre 1) φ, φ⟫ < 0
  rw [form_eq c]
  --> ⊢ (pint (mu Λ) N fun σ => (‖ptot Λ σ‖ ^ 2 + ↑σ.card - E) * ‖χ σ‖ ^ 2) - 2 * ⟪(cre 1) χ, χ⟫ < 0
  simp (disch := positivity) only [e, Complex.norm_real, Real.norm_eq_abs, sq_abs, Real.sq_sqrt, mul_add, p, norm_neg, Multiset.card_map] at k ⊢
  --> k : (pint (mu Λ) N fun σ => (‖ptot Λ σ‖ ^ 2 + ↑σ.card - E) * ‖φ (Multiset.map flipPt σ)‖ ^ 2) = …
  --> ⊢ (pint (mu Λ) N fun σ => (‖ptot Λ σ‖ ^ 2 + ↑σ.card - E) * ‖φ σ‖ ^ 2 + (‖ptot Λ σ‖ ^ 2 + ↑σ.card - E) * ‖((Par Λ) φ) σ‖ ^ 2) - 2 * ⟪(cre 1) χ, χ⟫ < 0
  rw [pint_add (by intro; simp only [cfg_card]; bm) (by intro; simp only [cfg_card]; /-> ⊢ BM fun k => (‖ptot Λ (cfg k)‖ ^ 2 + ↑n✝ - E) * ‖((Par Λ) φ) (cfg k)‖ ^ 2 -/ bm)]
  --> ⊢ ((pint (mu Λ) N fun σ => …) + pint (mu Λ) N fun σ => …) - 2 * ⟪(cre 1) χ, χ⟫ < 0
  erw [k]; /-> ⊢ (… + pint (mu Λ) N fun σ => (‖ptot Λ σ‖ ^ 2 + ↑σ.card - E) * ‖φ σ‖ ^ 2) - 2 * ⟪(cre 1) χ, χ⟫ < 0 -/ linarith

variable (Λ)
def vk (k : R3) : ℝ := if ‖k‖ < Λ then (3 * ‖k‖)⁻¹ else 0
@[fun_prop] theorem vk_meas : Measurable (vk Λ) := .ite (measurableSet_lt (by fun_prop) (by fun_prop)) (by fun_prop) (by fun_prop)
def mu0 : Measure R3 := volume.withDensity fun k => .ofReal (vk Λ k ^ 2)
theorem radm_ae : ∀ᵐ p ∂sig.prod (radm Λ), 0 < p.2 ∧ p.2 < Λ :=
  Measure.quasiMeasurePreserving_snd.ae (Measure.ae_smul_measure (ae_restrict_mem measurableSet_Ioo) _)

theorem mom_mp : MeasurePreserving (mom Λ) (sig.prod (radm Λ)) (mu0 Λ) := by
  have m := (bm_mom Λ).1.measurable
  --> m : Measurable (mom Λ)
  refine ⟨m, Measure.ext_of_lintegral _ fun f hf => ?_⟩
  --> f : R3 → ℝ≥0∞;  hf : Measurable f
  --> ⊢ ∫⁻ (a : R3), f a ∂Measure.map (mom Λ) (sig.prod (radm Λ)) = ∫⁻ (a : R3), f a ∂mu0 Λ
  have polar (F : R3 → ℝ≥0∞) : ∫⁻ k, F k = ∫⁻ p, F (p.2.1 • p.1.1) ∂sig.prod (Measure.volumeIoiPow 2) := by
    have := (volume : Measure R3).measurePreserving_homeomorphUnitSphereProd
    --> this : MeasurePreserving (⇑(homeomorphUnitSphereProd R3)) (Measure.comap Subtype.val volume) (volume.toSphere.prod (Measure.volumeIoiPow (Module.finrank ℝ R3 - 1)))
    rw [finrank_euclideanSpace_fin] at this
    --> this : MeasurePreserving (⇑(homeomorphUnitSphereProd R3)) (Measure.comap Subtype.val volume) (volume.toSphere.prod (Measure.volumeIoiPow (3 - 1)))
    rw [← this.lintegral_comp_emb (Homeomorph.measurableEmbedding _)]
    --> ⊢ ∫⁻ (k : R3), F k = ∫⁻ (a : ↑{0}ᶜ), F (↑((homeomorphUnitSphereProd R3) a).2 • ↑((homeomorphUnitSphereProd R3) a).1) ∂Measure.comap Subtype.val volume
    simp only [← homeomorphUnitSphereProd_symm_apply_coe, Homeomorph.symm_apply_apply]
    --> ⊢ ∫⁻ (k : R3), F k = ∫⁻ (a : ↑{0}ᶜ), F ↑a ∂Measure.comap Subtype.val volume
    rw [lintegral_subtype_comap (by simp), restrict_compl_singleton]
  rw [lintegral_map hf m, mu0, lintegral_withDensity_eq_lintegral_mul _ (by fun_prop) hf, polar, lintegral_prod _ (by fun_prop),
    lintegral_prod _ (by fun_prop)]
  --> ⊢ ∫⁻ (x : Sph), ∫⁻ (y : ℝ), f (mom Λ (x, y)) ∂radm Λ ∂sig = ∫⁻ (x : Sph), ∫⁻ (y : ↑(Set.Ioi 0)), ((fun k => ENNReal.ofReal (vk Λ k ^ 2)) * f) (↑(x, y).2 • ↑(x, y).1) ∂Measure.volumeIoiPow 2 ∂sig
  congr! 2 with x
  --> x : Sph
  --> ⊢ ∫⁻ (y : ℝ), f (mom Λ (x, y)) ∂radm Λ = ∫⁻ (y : ↑(Set.Ioi 0)), ((fun k => ENNReal.ofReal (vk Λ k ^ 2)) * f) (↑(x, y).2 • ↑(x, y).1) ∂Measure.volumeIoiPow 2
  rw [Measure.volumeIoiPow, lintegral_withDensity_eq_lintegral_mul _ (by fun_prop) (by fun_prop)]
  --> ⊢ … = ∫⁻ (a : ↑(Set.Ioi 0)), ((fun r => ENNReal.ofReal (↑r ^ 2)) * fun y => …) a ∂Measure.comap Subtype.val volume
  refine .trans ?_ (lintegral_subtype_comap measurableSet_Ioi fun r : ℝ => .ofReal (r ^ 2) * (.ofReal (vk Λ (r • x.1) ^ 2) * f (r • x.1))).symm
  --> ⊢ … = ∫⁻ (x_1 : ℝ) in Set.Ioi 0, ENNReal.ofReal (x_1 ^ 2) * (ENNReal.ofReal (vk Λ (x_1 • ↑x) ^ 2) * f (x_1 • ↑x)) ∂volume
  rw [radm, lintegral_smul_measure, ENNReal.smul_def, smul_eq_mul, ← lintegral_const_mul _ (by fun_prop), ← Set.Iio_inter_Ioi,
    ← setLIntegral_indicator measurableSet_Iio]
  --> ⊢ ∫⁻ (a : ℝ) in Set.Ioi 0, (Set.Iio Λ).indicator (fun a => ↑9⁻¹ * f (mom Λ (x, a))) a ∂volume = …
  refine setLIntegral_congr_fun measurableSet_Ioi fun r (h : 0 < r) => ?_
  --> r : ℝ;  h : 0 < r
  --> ⊢ (Set.Iio Λ).indicator (fun a => ↑9⁻¹ * f (mom Λ (x, a))) r = ENNReal.ofReal (r ^ 2) * (ENNReal.ofReal (vk Λ (r • ↑x) ^ 2) * f (r • ↑x))
  rw [← mul_assoc, ← ENNReal.ofReal_mul (by positivity)]
  --> ⊢ … = ENNReal.ofReal (r ^ 2 * vk Λ (r • ↑x) ^ 2) * f (r • ↑x)
  by_cases k : r < Λ <;> simp [vk, mom, norm_smul, abs_of_pos h, h.le, k, -ENNReal.ofReal_mul]
  --> k : r < Λ  ⊢ 9⁻¹ * f (r • ↑x) = ENNReal.ofReal (r ^ 2 * (r⁻¹ * 3⁻¹) ^ 2) * f (r • ↑x)
  rw [show r ^ 2 * (r⁻¹ * 3⁻¹) ^ 2 = 9⁻¹ by field]; /-> ⊢ 9⁻¹ * f (r • ↑x) = ENNReal.ofReal 9⁻¹ * f (r • ↑x) -/ simp [ENNReal.ofReal_inv_of_pos]

instance : IsFiniteMeasure (mu0 Λ) := by rw [← (mom_mp Λ).map_eq]; /-> ⊢ IsFiniteMeasure (Measure.map (mom Λ) (sig.prod (radm Λ))) -/ infer_instance
theorem mom_mp' : MeasurePreserving (fun x : Pt => mom Λ x.1) (mu Λ) (mu0 Λ) := (mom_mp Λ).comp measurePreserving_fst

theorem integral_density {X : Type} [MeasureSpace X] {w : X → ℝ} (h : Measurable w) (f : X → ℝ) :
    ∫ x, f x ∂volume.withDensity (fun x => .ofReal (w x ^ 2)) = ∫ x, w x ^ 2 * f x := by
  rw [integral_withDensity_eq_integral_toReal_smul (by fun_prop) (by simp)]; /-> ⊢ ∫ (x : X), (ENNReal.ofReal (w x ^ 2)).toReal • f x = ∫ (x : X), w x ^ 2 * f x -/ simp [sq_nonneg]

variable {Λ} {K ε : ℝ}
def soft (K : ℝ) : Set Pt := {x | 0 ≤ x.1.2 ∧ x.1.2 < K}
def shell (a b : ℝ) : Fn Pt := upR (cut a b fun _ => 1)
@[simp] theorem shell_apply (a b x) : shell a b x = if a ≤ x.1.2 ∧ x.1.2 < b then 1 else 0 := by simp [shell]

theorem green_le (hK : 0 < K) (hε : 0 < ε) (p : R3) :
    (BM fun x : Pt => if K ≤ ‖mom Λ x.1‖ then (ε + ‖mom Λ x.1 + p‖ ^ 2)⁻¹ else 0) ∧
    ∫ x, (if K ≤ ‖mom Λ x.1‖ then (ε + ‖mom Λ x.1 + p‖ ^ 2)⁻¹ else 0) ∂mu Λ ≤ 3.6 / K := by
  have b : BM fun k : R3 => if K ≤ ‖k‖ then (ε + ‖k + p‖ ^ 2)⁻¹ else 0 := .ite (measurableSet_le (by fun_prop) (by fun_prop))
    ⟨Measurable.stronglyMeasurable (by fun_prop), ε⁻¹, fun k => by rw [Real.norm_of_nonneg (by positivity)]; gcongr; simp⟩ (.const _)
  refine ⟨b.comp (mom_mp' Λ).1, ?_⟩
  --> ⊢ ∫ (x : Pt), if K ≤ ‖mom Λ x.1‖ then (ε + ‖mom Λ x.1 + p‖ ^ 2)⁻¹ else 0 ∂mu Λ ≤ 3.6 / K
  rw [integral_pull (mom_mp' Λ) b, mu0, integral_density (vk_meas Λ)]
  --> ⊢ (∫ (x : R3), vk Λ x ^ 2 * if K ≤ ‖x‖ then (ε + ‖x + p‖ ^ 2)⁻¹ else 0) ≤ 3.6 / K
  let G (r : ℝ) := (9 * K ^ 2 * r ^ 2 * (1 + (K⁻¹ * r) ^ 2))⁻¹
  have e : ∫ k : R3, G ‖k‖ = 2 / 9 * Real.pi ^ 2 / K := by
    rw [integral_fun_norm_addHaar, setIntegral_congr_fun measurableSet_Ioi (g := fun r => (1 + (K⁻¹ * r) ^ 2)⁻¹ / (9 * K ^ 2))
      fun r (h : 0 < r) => by simp [G]; field, integral_div, integral_comp_mul_left_Ioi (fun r => (1 + r ^ 2)⁻¹) _ (by positivity)]
    --> ⊢ Module.finrank ℝ R3 • volume.real (Metric.ball 0 1) • ((K⁻¹⁻¹ • ∫ (x : ℝ) in Set.Ioi (K⁻¹ * 0), (1 + x ^ 2)⁻¹) / (9 * K ^ 2)) = 2 / 9 * Real.pi ^ 2 / K
    simp [Measure.real]
    --> ⊢ 3 * ((ENNReal.ofReal (Real.pi * 4 / 3)).toReal * (K * (Real.pi / 2) / (9 * K ^ 2))) = 2 / 9 * Real.pi ^ 2 / K
    rw [ENNReal.toReal_ofReal (by positivity)]; /-> ⊢ 3 * (Real.pi * 4 / 3 * (K * (Real.pi / 2) / (9 * K ^ 2))) = 2 / 9 * Real.pi ^ 2 / K -/ field
  have i : Integrable fun k : R3 => G ‖k‖ := .of_integral_ne_zero (by rw [e]; /-> ⊢ 2 / 9 * Real.pi ^ 2 / K ≠ 0 -/ positivity)
  let G' := (Set.Ici K).indicator fun r => r ^ (-2 : ℝ) / 9
  have e' : ∫ k : R3, G' ‖k‖ / ‖k‖ ^ 2 = 4 / 9 * Real.pi / K := by
    rw [integral_fun_norm_addHaar _ fun r => G' r / r ^ 2, setIntegral_congr_fun measurableSet_Ioi (g := G') fun r (h : 0 < r) => by simp; /-> r : ℝ;  h : 0 < r  ⊢ r ^ 2 * (G' r / r ^ 2) = G' r -/ field,
      setIntegral_indicator measurableSet_Ici, Set.inter_eq_right.2 (Set.Ici_subset_Ioi.2 hK), integral_Ici_eq_integral_Ioi, integral_div,
      integral_Ioi_rpow_of_lt (by norm_num) hK]
    --> ⊢ Module.finrank ℝ R3 • volume.real (Metric.ball 0 1) • (-K ^ (-2 + 1) / (-2 + 1) / 9) = 4 / 9 * Real.pi / K
    norm_num [Measure.real, Real.rpow_neg_one]
    --> ⊢ 3 * ((ENNReal.ofReal (Real.pi * 4 / 3)).toReal * (K⁻¹ / 9)) = 4 / 9 * Real.pi / K
    rw [ENNReal.toReal_ofReal (by positivity)]; /-> ⊢ 3 * (Real.pi * 4 / 3 * (K⁻¹ / 9)) = 4 / 9 * Real.pi / K -/ field
  have i' : Integrable fun k : R3 => G' ‖k‖ / ‖k‖ ^ 2 := .of_integral_ne_zero (by rw [e']; /-> ⊢ 4 / 9 * Real.pi / K ≠ 0 -/ positivity)
  refine (integral_mono_of_nonneg (.of_forall fun _ => by simp only [Pi.zero_apply]; positivity) (i'.add (i.comp_add_right p)) ?_).trans ?_
  --> ⊢ (fun x => …) ≤ᵐ[volume] (fun k => G' ‖k‖ / ‖k‖ ^ 2) + fun t => G ‖t + p‖
  · filter_upwards [Measure.ae_ne volume (-p)] with k h
    --> k : R3;  h : k ≠ -p
    --> ⊢ (vk Λ k ^ 2 * if K ≤ ‖k‖ then (ε + ‖k + p‖ ^ 2)⁻¹ else 0) ≤ ((fun k => G' ‖k‖ / ‖k‖ ^ 2) + fun t => G ‖t + p‖) k
    have : 0 < ‖k + p‖ := by simpa [← eq_neg_iff_add_eq_zero]
    simp only [vk, G, G', Pi.add_apply, Set.indicator, Set.mem_Ici, Real.rpow_neg (norm_nonneg k), Real.rpow_two]
    --> ⊢ ((if ‖k‖ < Λ then (3 * ‖k‖)⁻¹ else 0) ^ 2 * …) ≤ (if K ≤ ‖k‖ then (‖k‖ ^ 2)⁻¹ / 9 else 0) / ‖k‖ ^ 2 + (9 * K ^ 2 * ‖k + p‖ ^ 2 * (1 + (K⁻¹ * ‖k + p‖) ^ 2))⁻¹
    generalize ‖k + p‖ = q, ‖k‖ = r at this
    --> q r : ℝ;  this : 0 < q
    --> ⊢ ((if r < Λ then (3 * r)⁻¹ else 0) ^ 2 * if K ≤ r then (ε + q ^ 2)⁻¹ else 0) ≤ (if K ≤ r then (r ^ 2)⁻¹ / 9 else 0) / r ^ 2 + (9 * K ^ 2 * q ^ 2 * (1 + (K⁻¹ * q) ^ 2))⁻¹
    by_cases l : K ≤ r <;> simp only [l, if_true, if_false, mul_zero]
    swap; /-> l : ¬K ≤ r  ⊢ 0 ≤ 0 / r ^ 2 + (9 * K ^ 2 * q ^ 2 * (1 + (K⁻¹ * q) ^ 2))⁻¹ -/ · positivity
    --> l : K ≤ r  ⊢ … * (ε + q ^ 2)⁻¹ ≤ (r ^ 2)⁻¹ / 9 / r ^ 2 + …
    have := hK.trans_le l
    --> this : 0 < r
    split_ifs
    swap; /-> h✝ : ¬r < Λ  ⊢ 0 ^ 2 * (ε + q ^ 2)⁻¹ ≤ (r ^ 2)⁻¹ / 9 / r ^ 2 + (9 * K ^ 2 * q ^ 2 * (1 + (K⁻¹ * q) ^ 2))⁻¹ -/ · rw [zero_pow two_ne_zero, zero_mul]; /-> ⊢ 0 ≤ (r ^ 2)⁻¹ / 9 / r ^ 2 + (9 * K ^ 2 * q ^ 2 * (1 + (K⁻¹ * q) ^ 2))⁻¹ -/ positivity
    --> h✝ : r < Λ
    --> ⊢ (3 * r)⁻¹ ^ 2 * (ε + q ^ 2)⁻¹ ≤ (r ^ 2)⁻¹ / 9 / r ^ 2 + (9 * K ^ 2 * q ^ 2 * (1 + (K⁻¹ * q) ^ 2))⁻¹
    calc _ ≤ (3 * r)⁻¹ ^ 2 * (0 + q ^ 2)⁻¹ := by gcongr
      _ = (9 * r ^ 2 * (r ^ 2 + q ^ 2))⁻¹ + (9 * q ^ 2 * (r ^ 2 + q ^ 2))⁻¹ := by rw [zero_add]; /-> ⊢ (3 * r)⁻¹ ^ 2 * (q ^ 2)⁻¹ = (9 * r ^ 2 * (r ^ 2 + q ^ 2))⁻¹ + (9 * q ^ 2 * (r ^ 2 + q ^ 2))⁻¹ -/ field
      _ ≤ (9 * r ^ 2 * (r ^ 2 + 0 ^ 2))⁻¹ + (9 * q ^ 2 * (K ^ 2 + q ^ 2))⁻¹ := by gcongr
      _ = _ := by rw [zero_pow two_ne_zero, add_zero]; /-> ⊢ (9 * r ^ 2 * r ^ 2)⁻¹ + (9 * q ^ 2 * (K ^ 2 + q ^ 2))⁻¹ = … -/ field
  --> ⊢ ∫ (a : R3), ((fun k => G' ‖k‖ / ‖k‖ ^ 2) + fun t => G ‖t + p‖) a ≤ 3.6 / K
  · rw [integral_add' i' (i.comp_add_right p), integral_add_right_eq_self fun k : R3 => G ‖k‖, e, e', ← add_div]
    --> ⊢ (4 / 9 * Real.pi + 2 / 9 * Real.pi ^ 2) / K ≤ 3.6 / K
    gcongr; /-> ⊢ 4 / 9 * Real.pi + 2 / 9 * Real.pi ^ 2 ≤ 3.6 -/ nlinarith [Real.pi_lt_d4, Real.pi_pos]

variable (Λ K) in
def nhard (σ : Multiset Pt) : ℝ := (σ.map fun x => if K ≤ ‖mom Λ x.1‖ then 1 else 0).sum
theorem nhard_cons (x) : nhard Λ K (x ::ₘ σ) = (if K ≤ ‖mom Λ x.1‖ then 1 else 0) + nhard Λ K σ := by simp [nhard]

/-- Creating a hard phonon costs kinetic energy. -/
theorem green {ι : Type} [Fintype ι] (hK : 0 < K) (hε : 0 < ε) {θ B m : ℝ} (hm : 0 < m) (hθ : 0 < θ) (hB : 0 ≤ B) (h : ι → Fn Pt) (X : ι → FS Λ)
    (hh : ∀ x, ∑ j, ‖h j x‖ ^ 2 ≤ if K ≤ ‖mom Λ x.1‖ then B else 0) (hX : ∀ j σ, m < 1 + nhard Λ K σ → X j σ = 0) :
    2 * ⟪χ, ∑ j, cre (h j) (X j)⟫ ≤ θ * ⟪ε • χ + Psq Λ χ, χ⟫ + m * B / θ * (3.6 / K) * ∑ j, ‖X j‖ ^ 2 := by
  obtain ⟨N, a, b, c⟩ := (χ.few'.and ((eventually_all.2 fun j => (X j).few').and (∑ j, cre (h j) (X j)).few')).exists
  --> N : ℕ;  a : Few N ⇑χ;  b : ∀ (i : ι), Few N ⇑(X i);  c : Few N ⇑(∑ j, (cre (h j)) (X j))
  have b1 : BM fun x : Pt => if K ≤ ‖mom Λ x.1‖ then (1 : ℝ) else 0 := .ite (measurableSet_le measurable_const (mom_mp' Λ).1.norm) (by bm) (by bm)
  let U (x : Pt) (τ) := ⟪χ (x ::ₘ τ), ∑ j, h j x * X j τ⟫
  let w (σ) := (ε + ‖ptot Λ σ‖ ^ 2) * ‖χ σ‖ ^ 2
  let w' (σ) := if nhard Λ K σ ≤ m then θ / m * w σ else 0
  have bw : Reg w' := fun n => .ite (measurableSet_le (b1.total n).1.measurable measurable_const) (by unfold w; bm) (by bm)
  let T (x : Pt) (τ) := (if K ≤ ‖mom Λ x.1‖ then 1 else 0) * w' (x ::ₘ τ)
  have bU (n) : BM fun p : Pt × (Fin n → Pt) => U p.1 (cfg p.2) := by unfold U; /-> ⊢ BM fun p => ⟪χ (p.1 ::ₘ cfg p.2), ∑ j, (h j) p.1 * (X j) (cfg p.2)⟫ -/ bm
  have bT (n) : BM fun p : Pt × (Fin n → Pt) => T p.1 (cfg p.2) := (b1.comp measurable_fst).mul (bw.cons n)
  have e : ⟪χ, ∑ j, cre (h j) (X j)⟫ = pint (mu Λ) N fun σ => ∫ x, U x σ ∂mu Λ := by
    rw [Fock.inner_eq _ (c.mono N.le_succ), ← mecke _ _ bU]
    --> ⊢ (pint (mu Λ) N.succ fun σ => ⟪χ σ, (∑ j, (cre (h j)) (X j)) σ⟫) = pint (mu Λ) (N + 1) (pick U)
    congr! 2 with σ
    --> σ : Multiset Pt  ⊢ ⟪χ σ, (∑ j, (cre (h j)) (X j)) σ⟫ = pick U σ
    rw [pick_congr (G := fun x τ => ⟪χ σ, ∑ j, h j x * X j τ⟫) (by rintro _ _ rfl; rfl), ← inner_pick]
    --> ⊢ ⟪χ σ, (∑ j, (cre (h j)) (X j)) σ⟫ = ⟪χ σ, pick (fun x τ => ∑ j, (h j) x * (X j) τ) σ⟫
    simp only [Fock.sum_apply, cre_apply, pick, Multiset.sum_map_sum]
  have f : pint (mu Λ) N (fun σ => ∫ x, T x σ ∂mu Λ) ≤ θ * ⟪ε • χ + Psq Λ χ, χ⟫ := by
    rw [Fock.inner_eq _ (a.mono N.le_succ), ← mecke _ _ bT, ← pint_mul]
    --> ⊢ pint (mu Λ) (N + 1) (pick T) ≤ pint (mu Λ) N.succ fun σ => θ * ⟪(ε • χ + (Psq Λ) χ) σ, χ σ⟫
    refine pint_mono (reg_pick bT) (by bm) fun σ => ?_
    --> σ : Multiset Pt  ⊢ pick T σ ≤ θ * ⟪(ε • χ + (Psq Λ) χ) σ, χ σ⟫
    rw [pick_congr (G := fun x τ => (if K ≤ ‖mom Λ x.1‖ then 1 else 0) * w' σ) (by rintro _ _ rfl; rfl), pick, Multiset.sum_map_mul_right,
      Fock.add_apply, Psq_apply, Fock.rsmul_apply, ← Complex.real_smul, ← add_smul, real_inner_smul_left, real_inner_self_eq_norm_sq]
    --> ⊢ (Multiset.map (fun x => if K ≤ ‖mom Λ x.1‖ then 1 else 0) σ).sum * w' σ ≤ θ * ((ε + ‖ptot Λ σ‖ ^ 2) * ‖χ σ‖ ^ 2)
    change nhard Λ K σ * ite _ _ _ ≤ θ * w σ
    --> ⊢ (nhard Λ K σ * if nhard Λ K σ ≤ m then θ / m * w σ else 0) ≤ θ * w σ
    have : 0 ≤ θ * w σ := by positivity
    split_ifs with k
    --> k : nhard Λ K σ ≤ m  ⊢ nhard Λ K σ * (θ / m * w σ) ≤ θ * w σ
    · grw [k]; /-> ⊢ m * (θ / m * w σ) ≤ θ * w σ -/ exact le_of_eq (by field)
    --> k : ¬nhard Λ K σ ≤ m  ⊢ nhard Λ K σ * 0 ≤ θ * w σ
    · simpa
  grw [← f]
  --> ⊢ 2 * ⟪χ, ∑ j, (cre (h j)) (X j)⟫ ≤ (pint (mu Λ) N fun σ => ∫ (x : Pt), T x σ ∂mu Λ) + …
  simp only [e, Fock.norm_eq (b _)]
  --> ⊢ (2 * pint (mu Λ) N fun σ => ∫ (x : Pt), U x σ ∂mu Λ) ≤ … + m * B / θ * (3.6 / K) * ∑ x, pint (mu Λ) N fun σ => ‖(X x) σ‖ ^ 2
  rw [← pint_sum _ (by bm), ← pint_mul, ← pint_mul, ← pint_add (fun n => (bT n).integral _) (by bm)]
  --> ⊢ (pint (mu Λ) N fun σ => 2 * ∫ (x : Pt), U x σ ∂mu Λ) ≤ pint (mu Λ) N fun σ => ∫ (x : Pt), T x σ ∂mu Λ + m * B / θ * (3.6 / K) * ∑ i, ‖(X i) σ‖ ^ 2
  refine pint_mono (fun n => .mul (by bm) ((bU n).integral _)) (fun n => .add ((bT n).integral _) (by bm)) fun σ => ?_
  --> σ : Multiset Pt
  --> ⊢ 2 * ∫ (x : Pt), U x σ ∂mu Λ ≤ ∫ (x : Pt), T x σ ∂mu Λ + m * B / θ * (3.6 / K) * ∑ i, ‖(X i) σ‖ ^ 2
  obtain ⟨g, l⟩ := green_le (Λ := Λ) hK hε (ptot Λ σ)
  --> g : BM fun x => if K ≤ ‖mom Λ x.1‖ then (ε + ‖mom Λ x.1 + ptot Λ σ‖ ^ 2)⁻¹ else 0
  --> l : ∫ (x : Pt), if K ≤ ‖mom Λ x.1‖ then (ε + ‖mom Λ x.1 + ptot Λ σ‖ ^ 2)⁻¹ else 0 ∂mu Λ ≤ 3.6 / K
  have t : BM (T · σ) := b1.mul (bw.slice σ)
  grw [← l]
  --> ⊢ 2 * ∫ (x : Pt), U x σ ∂mu Λ ≤ ∫ (x : Pt), T x σ ∂mu Λ + (m * B / θ * ∫ (x : Pt), if K ≤ ‖mom Λ x.1‖ then (ε + ‖mom Λ x.1 + ptot Λ σ‖ ^ 2)⁻¹ else 0 ∂mu Λ) * ∑ i, ‖(X i) σ‖ ^ 2
  rw [← integral_const_mul, ← integral_const_mul, ← integral_mul_const, ← integral_add t.int (BM.int (by bm))]
  --> ⊢ ∫ (a : Pt), 2 * U a σ ∂mu Λ ≤ ∫ (a : Pt), T a σ + (m * B / θ * if K ≤ ‖mom Λ a.1‖ then (ε + ‖mom Λ a.1 + ptot Λ σ‖ ^ 2)⁻¹ else 0) * ∑ i, ‖(X i) σ‖ ^ 2 ∂mu Λ
  refine integral_mono (BM.int (by unfold U; bm)) (t.add (by bm)).int fun x => ?_
  --> x : Pt
  --> ⊢ 2 * U x σ ≤ T x σ + (m * B / θ * if K ≤ ‖mom Λ x.1‖ then (ε + ‖mom Λ x.1 + ptot Λ σ‖ ^ 2)⁻¹ else 0) * ∑ i, ‖(X i) σ‖ ^ 2
  have cs : U x σ ^ 2 ≤ ‖χ (x ::ₘ σ)‖ ^ 2 * ((if K ≤ ‖mom Λ x.1‖ then B else 0) * ∑ j, ‖X j σ‖ ^ 2) := by
    unfold U
    --> ⊢ ⟪χ (x ::ₘ σ), ∑ j, (h j) x * (X j) σ⟫ ^ 2 ≤ …
    grw [← sq_abs, abs_real_inner_le_norm, mul_pow, ← hh x, ← sum_mul_sq_le_sq_mul_sq, norm_sum_le]; /-> ⊢ ‖χ (x ::ₘ σ)‖ ^ 2 * (∑ i, ‖(h i) x * (X i) σ‖) ^ 2 ≤ ‖χ (x ::ₘ σ)‖ ^ 2 * (∑ i, ‖(h i) x‖ * ‖(X i) σ‖) ^ 2 -/ simp
  refine two_mul_le_add_of_sq_le_mul (by positivity) (by positivity) (cs.trans_eq ?_)
  --> ⊢ ‖χ (x ::ₘ σ)‖ ^ 2 * ((if K ≤ ‖mom Λ x.1‖ then B else 0) * ∑ j, ‖(X j) σ‖ ^ 2) = T x σ * (… * ∑ i, ‖(X i) σ‖ ^ 2)
  simp only [T, w', w, ptot_cons]
  --> ⊢ … = ((if K ≤ ‖mom Λ x.1‖ then 1 else 0) * if nhard Λ K (x ::ₘ σ) ≤ m then θ / m * ((ε + ‖mom Λ x.1 + ptot Λ σ‖ ^ 2) * ‖χ (x ::ₘ σ)‖ ^ 2) else 0) * …
  split_ifs with _ k
  --> _ : K ≤ ‖mom Λ x.1‖;  k : nhard Λ K (x ::ₘ σ) ≤ m
  --> ⊢ ‖χ (x ::ₘ σ)‖ ^ 2 * (B * ∑ j, ‖(X j) σ‖ ^ 2) = 1 * (θ / m * …) * (m * B / θ * (ε + ‖mom Λ x.1 + ptot Λ σ‖ ^ 2)⁻¹ * ∑ i, ‖(X i) σ‖ ^ 2)
  · field
  --> _ : K ≤ ‖mom Λ x.1‖;  k : ¬nhard Λ K (x ::ₘ σ) ≤ m
  --> ⊢ ‖χ (x ::ₘ σ)‖ ^ 2 * (B * ∑ j, ‖(X j) σ‖ ^ 2) = 1 * 0 * (m * B / θ * (ε + ‖mom Λ x.1 + ptot Λ σ‖ ^ 2)⁻¹ * ∑ i, ‖(X i) σ‖ ^ 2)
  · simp [hX _ σ (by rw [nhard_cons, if_pos ‹_›] at k; /-> k : ¬1 + nhard Λ K σ ≤ m  ⊢ m < 1 + nhard Λ K σ -/ linarith)]
  --> _ : ¬K ≤ ‖mom Λ x.1‖;  h✝ : nhard Λ K (x ::ₘ σ) ≤ m
  --> ⊢ ‖χ (x ::ₘ σ)‖ ^ 2 * (0 * ∑ j, ‖(X j) σ‖ ^ 2) = 0 * (θ / m * …) * (m * B / θ * 0 * ∑ i, ‖(X i) σ‖ ^ 2)
  all_goals simp

end P
end
end

section -- P.Proc

/-! A radial panel is split by the label into `M + 1` parts, which are filled one after the other. -/
open MeasureTheory Finset Filter Topology
open scoped RealInnerProductSpace
noncomputable section
set_option maxHeartbeats 400000
set_option autoImplicit false
namespace P

def lab (M : ℕ) (t : ℝ) : ℕ := ⌊t * (M + 1)⌋₊ % (M + 1)
theorem lab_lt (M t) : lab M t < M + 1 := Nat.mod_lt _ M.succ_pos
def ind (M k : ℕ) : Fn ℝ := .mk (fun t => if lab M t = k then 1 else 0)
  (.ite (measurableSet_eq_fun (Measurable.of_discrete (f := (· % (M + 1))).comp (Measurable.nat_floor (by fun_prop))) (by fun_prop)) (by bm) (by bm))
@[simp] theorem ind_apply (M k t) : ind M k t = if lab M t = k then 1 else 0 := rfl
def hw (M k : ℕ) : ℝ := if k < M + 1 then 1 / (M + 1) else 0
theorem hw_nonneg (M k) : 0 ≤ hw M k := by unfold hw; /-> ⊢ 0 ≤ if k < M + 1 then 1 / (↑M + 1) else 0 -/ positivity
theorem hw_le (M k) : hw M k ≤ 1 / (M + 1) := by unfold hw; split_ifs; rfl; /-> h✝ : ¬k < M + 1  ⊢ 0 ≤ 1 / (↑M + 1) -/ positivity
theorem sum_hw (M m) : ∑ k ∈ range m, hw M k ≤ 1 := by
  simp only [hw, ← mem_range, sum_ite_mem, sum_const, nsmul_eq_mul]
  --> ⊢ ↑(#(range m ∩ range (M + 1))) * (1 / (↑M + 1)) ≤ 1
  grw [inter_subset_right]; /-> ⊢ ↑(#(range (M + 1))) * (1 / (↑M + 1)) ≤ 1 -/ simp [mul_inv_le_one]
theorem ind_zero {M k} (h : ¬k < M + 1) : ind M k = 0 := by ext t; have := lab_lt M t; simp; /-> t : ℝ;  this : lab M t < M + 1  ⊢ ¬lab M t = k -/ omega
theorem av_ind (M k) : av labm (ind M k) = hw M k := by
  unfold hw; split_ifs with h
  swap; /-> h : ¬k < M + 1  ⊢ (av labm) (ind M k) = ↑0 -/ · simp [ind_zero h]
  --> h : k < M + 1  ⊢ (av labm) (ind M k) = ↑(1 / (↑M + 1))
  have p : (0 : ℝ) < M + 1 := by positivity
  rw [av_apply, labm, setIntegral_congr_fun measurableSet_Ico (g := (Set.Ico (k / (M + 1) : ℝ) ((k + 1) / (M + 1))).indicator fun _ => 1) fun t ht => ?_,
    setIntegral_indicator measurableSet_Ico, Set.inter_eq_right.2 (Set.Ico_subset_Ico (by positivity) ((div_le_one p).2 (mod_cast h)))]
  --> ⊢ ∫ (x : ℝ) in Set.Ico (↑k / (↑M + 1)) ((↑k + 1) / (↑M + 1)), 1 ∂volume = ↑(1 / (↑M + 1))
  · simp [← sub_div, p.le]
  --> t : ℝ;  ht : t ∈ Set.Ico 0 1
  --> ⊢ (ind M k) t = (Set.Ico (↑k / (↑M + 1)) ((↑k + 1) / (↑M + 1))).indicator (fun x => 1) t
  have := mul_nonneg ht.1 p.le
  --> this : 0 ≤ t * (↑M + 1)
  rw [ind_apply, lab, Nat.mod_eq_of_lt ((Nat.floor_lt this).2 (by simpa [p] using ht.2))]
  --> ⊢ (if ⌊t * (↑M + 1)⌋₊ = k then 1 else 0) = …
  simp [Set.indicator, Nat.floor_eq_iff this, div_le_iff₀ p, lt_div_iff₀ p]

def Null : Submodule ℝ (ℕ → ℕ → ℝ) where
  carrier := {f | ∃ ε : ℕ → ℝ, Tendsto ε atTop (𝓝 0) ∧ ∀ M m, |f M m| ≤ ε M}
  add_mem' := fun ⟨_, a, b⟩ ⟨_, c, d⟩ => ⟨_, add_zero (0 : ℝ) ▸ a.add c, fun M m => (abs_add_le _ _).trans (add_le_add (b M m) (d M m))⟩
  zero_mem' := ⟨_, tendsto_const_nhds, by simp⟩
  smul_mem' := fun c _ ⟨_, a, b⟩ => ⟨_, mul_zero |c| ▸ a.const_mul |c|, fun M m => by grw [← b M m]; /-> ⊢ |(c • x✝¹) M m| ≤ |c| * |x✝¹ M m| -/ simp⟩
theorem null_le {f g : ℕ → ℕ → ℝ} (h : g ∈ Null) (l : ∀ M m, |f M m| ≤ g M m) : f ∈ Null :=
  Exists.imp (fun _ h => ⟨h.1, fun M m => (l M m).trans (le_of_abs_le (h.2 M m))⟩) h

def cum {E : Type} [AddCommGroup E] [Module ℝ E] : (ℕ → ℕ → E) →ₗ[ℝ] ℕ → ℕ → E where
  toFun f M m := ∑ k ∈ range m, hw M k • f M k
  map_add' _ _ := by ext; /-> x✝¹ x✝ : ℕ  ⊢ ∑ k ∈ range x✝, hw x✝¹ k • (x✝³ + x✝²) x✝¹ k = ((fun M m => ∑ k ∈ range m, hw M k • x✝³ M k) + fun M m => ∑ k ∈ range m, hw M k • x✝² M k) x✝¹ x✝ -/ simp [sum_add_distrib]
  map_smul' c _ := by ext; /-> x✝¹ x✝ : ℕ  ⊢ ∑ k ∈ range x✝, hw x✝¹ k • (c • x✝²) x✝¹ k = ((RingHom.id ℝ) c • fun M m => ∑ k ∈ range m, hw M k • x✝² M k) x✝¹ x✝ -/ simp [smul_sum, smul_comm c]
theorem cum_apply {E : Type} [AddCommGroup E] [Module ℝ E] (f : ℕ → ℕ → E) (M m) : cum f M m = ∑ k ∈ range m, hw M k • f M k := rfl
theorem null_cum : Null ≤ Null.comap cum := fun f => Exists.imp fun ε h => ⟨h.1, fun M m => by
  --> ⊢ |cum f M m| ≤ ε M
  have := (abs_nonneg _).trans (h.2 M 0)
  --> this : 0 ≤ ε M
  grw [cum_apply, abs_sum_le_sum_abs, ← one_mul (ε M), ← sum_hw M m, sum_mul]
  --> ⊢ ∑ i ∈ range m, |hw M i • f M i| ≤ ∑ i ∈ range m, hw M i * ε M
  gcongr with k
  --> k : ℕ;  a✝ : k ∈ range m  ⊢ |hw M k • f M k| ≤ hw M k * ε M
  have := hw_nonneg M k
  --> this : 0 ≤ hw M k
  grw [smul_eq_mul, abs_mul, abs_of_nonneg this, h.2]⟩

def RR : Type := (ℕ → ℕ → ℝ) ⧸ Null
instance : AddCommGroup RR := Submodule.Quotient.addCommGroup _
instance : Module ℝ RR := Submodule.Quotient.module _
def mkR : (ℕ → ℕ → ℝ) →ₗ[ℝ] RR := Null.mkQ
theorem mkR_eq {f g} : mkR f = mkR g ↔ f - g ∈ Null := Submodule.Quotient.eq _
def cumR : RR →ₗ[ℝ] RR := Null.mapQ _ _ null_cum
def fin' {E : Type} [AddCommGroup E] [Module ℝ E] : (ℕ → ℕ → E) →ₗ[ℝ] ℕ → ℕ → E := ⟨⟨fun f M _ => f M (M + 1), fun _ _ => rfl⟩, fun _ _ => rfl⟩
theorem null_fin : Null ≤ Null.comap fin' := fun _ => Exists.imp fun _ h => ⟨h.1, fun _ _ => h.2 _ _⟩
def finR : RR →ₗ[ℝ] RR := Null.mapQ _ _ null_fin
def tp (d : ℕ) : RR := mkR (cum^[d] 1)
@[simp] theorem cumR_tp (d) : cumR (tp d) = tp (d + 1) := by rw [tp, tp, Function.iterate_succ_apply']; /-> ⊢ cumR (mkR ((⇑cum)^[d] 1)) = mkR (cum ((⇑cum)^[d] 1)) -/ rfl
@[simp] theorem finR_tp (d) : finR (tp d) = (d.factorial : ℝ)⁻¹ • tp 0 := by
  have e (M m : ℕ) (h : m ≤ M + 1) : cum^[d] 1 M m = m.choose d * (1 / (M + 1 : ℝ)) ^ d := by
    induction m generalizing d with
    --> h : 0 ≤ M + 1  ⊢ (⇑cum)^[d] 1 M 0 = ↑(Nat.choose 0 d) * (1 / (↑M + 1)) ^ d
    | zero => cases d <;> simp [Function.iterate_succ_apply', cum_apply, -Function.iterate_succ]
    | succ m ih =>
      --> ih : ∀ (d : ℕ), m ≤ M + 1 → (⇑cum)^[d] 1 M m = ↑(m.choose d) * (1 / (↑M + 1)) ^ d;  h : m + 1 ≤ M + 1
      --> ⊢ (⇑cum)^[d] 1 M (m + 1) = ↑((m + 1).choose d) * (1 / (↑M + 1)) ^ d
      rcases d with _ | d
      --> ⊢ (⇑cum)^[0] 1 M (m + 1) = ↑((m + 1).choose 0) * (1 / (↑M + 1)) ^ 0
      · simp
      --> ⊢ (⇑cum)^[d + 1] 1 M (m + 1) = ↑((m + 1).choose (d + 1)) * (1 / (↑M + 1)) ^ (d + 1)
      rw [Nat.choose_succ_succ', Nat.cast_add, add_mul, ← ih (d + 1) (by omega), Function.iterate_succ_apply', cum_apply, cum_apply,
        sum_range_succ, ih d (by omega), hw, if_pos (by omega), smul_eq_mul]; /-> ⊢ ∑ x ∈ range m, hw M x • (⇑cum)^[d] 1 M x + 1 / (↑M + 1) * (↑(m.choose d) * (1 / (↑M + 1)) ^ d) = ↑(m.choose d) * (1 / (↑M + 1)) ^ (d + 1) + ∑ k ∈ range m, hw M k • (⇑cum)^[d] 1 M k -/ ring
  have t : Tendsto (fun M : ℕ => (M + 1).choose d * (1 / (M + 1 : ℝ)) ^ d) atTop (𝓝 (d.factorial : ℝ)⁻¹) := by
    clear e
    induction d with
    --> ⊢ Tendsto (fun M => ↑((M + 1).choose 0) * (1 / (↑M + 1)) ^ 0) atTop (𝓝 (↑(Nat.factorial 0))⁻¹)
    | zero => simp
    | succ d ih =>
      --> ih : Tendsto (fun M => ↑((M + 1).choose d) * (1 / (↑M + 1)) ^ d) atTop (𝓝 (↑d.factorial)⁻¹)
      --> ⊢ Tendsto (fun M => ↑((M + 1).choose (d + 1)) * (1 / (↑M + 1)) ^ (d + 1)) atTop (𝓝 (↑(d + 1).factorial)⁻¹)
      convert (ih.mul ((tendsto_one_div_add_atTop_nhds_zero_nat.const_mul (d : ℝ)).const_sub 1)).div_const (d + 1) using 2 with M
      --> M : ℕ  ⊢ … = ↑((M + 1).choose d) * (1 / (↑M + 1)) ^ d * (1 - ↑d * (1 / (↑M + 1))) / (↑d + 1)
      · have e := congrArg (Nat.cast (R := ℝ)) (Nat.add_one_mul_choose_eq (M + 1) d)
        --> e : ↑((M + 1 + 1) * (M + 1).choose d) = ↑((M + 1 + 1).choose (d + 1) * (d + 1))
        rw [Nat.choose_succ_succ'] at e
        --> e : ↑((M + 1 + 1) * (M + 1).choose d) = ↑(((M + 1).choose d + (M + 1).choose (d + 1)) * (d + 1))
        push_cast at e; rw [pow_succ]; field_simp; /-> e : (↑M + 1 + 1) * ↑((M + 1).choose d) = (↑((M + 1).choose d) + ↑((M + 1).choose (d + 1))) * (↑d + 1)  ⊢ ↑((M + 1).choose (d + 1)) * (↑d + 1) = ↑((M + 1).choose d) * (↑M + 1 - ↑d) -/ linarith
      --> ⊢ (↑(d + 1).factorial)⁻¹ = (↑d.factorial)⁻¹ * (1 - ↑d * 0) / (↑d + 1)
      · simp [Nat.factorial_succ]; /-> ⊢ (↑d.factorial)⁻¹ * (↑d + 1)⁻¹ = (↑d.factorial)⁻¹ / (↑d + 1) -/ rfl
  rw [tp, tp, ← map_smul]
  --> ⊢ finR (mkR ((⇑cum)^[d] 1)) = mkR ((↑d.factorial)⁻¹ • (⇑cum)^[0] 1)
  exact mkR_eq.2 ⟨_, tendsto_iff_norm_sub_tendsto_zero.1 t, fun M m => by simp [fin', e]⟩

def PP (Λ : ℝ) : Type := ℕ → ℕ → FS Λ
variable {Λ : ℝ}
instance : AddCommGroup (PP Λ) := inferInstanceAs (AddCommGroup (ℕ → ℕ → FS Λ))
instance : Module ℝ (PP Λ) := inferInstanceAs (Module ℝ (ℕ → ℕ → FS Λ))
def at' (M m : ℕ) : PP Λ →ₗ[ℝ] FS Λ := ⟨⟨fun X => X M m, fun _ _ => rfl⟩, fun _ _ => rfl⟩
@[ext] theorem PP.ext {X Y : PP Λ} (h : ∀ M m, at' M m X = at' M m Y) : X = Y := funext₂ h
def mkP {E : Type} [AddCommGroup E] [Module ℝ E] (f : ℕ → ℕ → E →ₗ[ℝ] FS Λ) : E →ₗ[ℝ] PP Λ := LinearMap.pi fun M => .pi (f M)
@[simp] theorem at_mkP {E : Type} [AddCommGroup E] [Module ℝ E] (f : ℕ → ℕ → E →ₗ[ℝ] FS Λ) (M m X) : at' M m (mkP f X) = f M m X := rfl
def onP (A : ℕ → FS Λ →ₗ[ℝ] FS Λ) : PP Λ →ₗ[ℝ] PP Λ := mkP fun M m => A M ∘ₗ at' M m
def cumP : PP Λ →ₗ[ℝ] PP Λ := cum
def finP : PP Λ →ₗ[ℝ] PP Λ := fin'
variable (X Y : PP Λ) (M m : ℕ)
@[simp] theorem at_onP (A) : at' M m (onP A X) = A M (at' M m X) := rfl
@[simp] theorem at_cumP : at' M m (cumP X) = ∑ k ∈ range m, hw M k • at' M k X := rfl
@[simp] theorem at_finP : at' M m (finP X) = at' M (M + 1) X := rfl
def pair : PP Λ →ₗ[ℝ] PP Λ →ₗ[ℝ] RR := .compr₂ (.mk₂ ℝ (fun X Y M m => ⟪at' M m X, at' M m Y⟫)
  (by intros; ext; simp [inner_add_left]) (by intros; ext; /-> ⊢ ⟪(at' x✝¹ x✝) (c✝ • m✝), (at' x✝¹ x✝) n✝⟫ = (c✝ • fun M m => ⟪(at' M m) m✝, (at' M m) n✝⟫) x✝¹ x✝ -/ simp [inner_smul_left])
  (by intros; ext; simp [inner_add_right]) (by intros; ext; simp [inner_smul_right])) mkR
theorem pair_eq : pair X Y = mkR fun M m => ⟪at' M m X, at' M m Y⟫ := rfl
theorem pair_comm : pair X Y = pair Y X := by simp only [pair_eq, real_inner_comm (at' _ _ X) (at' _ _ Y)]
theorem pair_fin : pair (finP X) (finP Y) = finR (pair X Y) := rfl
theorem cumR_mk (f) : cumR (mkR f) = mkR (cum f) := rfl
attribute [irreducible] pair onP cumP finP mkP at' cumR finR mkR

def Small (d : ℕ) : Submodule ℝ (PP Λ) where
  carrier := {X | (fun (M m : ℕ) => (1 / (M + 1)) ^ d * ‖at' M m X‖ ^ 2) ∈ Null}
  add_mem' {X Y} a b := null_le (Null.smul_mem 2 (add_mem a b)) fun M m => by
    --> ⊢ |(1 / (↑M + 1)) ^ d * ‖(at' M m) (X + Y)‖ ^ 2| ≤ (2 • ((fun M m => (1 / (↑M + 1)) ^ d * ‖(at' M m) X‖ ^ 2) + fun M m => (1 / (↑M + 1)) ^ d * ‖(at' M m) Y‖ ^ 2)) M m
    grw [abs_of_nonneg (by positivity), map_add, norm_add_le, add_sq_le]
    --> ⊢ (1 / (↑M + 1)) ^ d * (2 * (‖(at' M m) X‖ ^ 2 + ‖(at' M m) Y‖ ^ 2)) ≤ …
    simp only [Pi.smul_apply, Pi.add_apply, smul_eq_mul]; /-> ⊢ (1 / (↑M + 1)) ^ d * (2 * (‖(at' M m) X‖ ^ 2 + ‖(at' M m) Y‖ ^ 2)) ≤ 2 * ((1 / (↑M + 1)) ^ d * ‖(at' M m) X‖ ^ 2 + (1 / (↑M + 1)) ^ d * ‖(at' M m) Y‖ ^ 2) -/ linarith
  zero_mem' := null_le Null.zero_mem (by simp)
  smul_mem' c X a := null_le (Null.smul_mem (c ^ 2) a) fun M m => by
    --> ⊢ |(1 / (↑M + 1)) ^ d * ‖(at' M m) (c • X)‖ ^ 2| ≤ (c ^ 2 • fun M m => (1 / (↑M + 1)) ^ d * ‖(at' M m) X‖ ^ 2) M m
    rw [abs_of_nonneg (by positivity)]; simp [norm_smul, mul_pow]; /-> ⊢ ((↑M + 1) ^ d)⁻¹ * (c ^ 2 * ‖(at' M m) X‖ ^ 2) ≤ c ^ 2 * (((↑M + 1) ^ d)⁻¹ * ‖(at' M m) X‖ ^ 2) -/ linarith

theorem small_cum {X Y : PP Λ} {d e} (h : X ∈ Small d) (c : ℝ)
    (l : ∀ M m : ℕ, (1 / (M + 1)) ^ e * ‖at' M m Y‖ ^ 2 ≤ (1 / (M + 1)) ^ d * (c * ∑ k ∈ range m, hw M k * ‖at' M k X‖ ^ 2)) : Y ∈ Small e :=
  null_le (Null.smul_mem c (null_cum h)) fun M m => by
    --> ⊢ |(1 / (↑M + 1)) ^ e * ‖(at' M m) Y‖ ^ 2| ≤ (c • cum fun M m => (1 / (↑M + 1)) ^ d * ‖(at' M m) X‖ ^ 2) M m
    grw [abs_of_nonneg (by positivity), l]
    --> ⊢ (1 / (↑M + 1)) ^ d * (c * ∑ k ∈ range m, hw M k * ‖(at' M k) X‖ ^ 2) ≤ …
    simp only [Pi.smul_apply, cum_apply, smul_eq_mul, mul_sum]
    --> ⊢ ∑ i ∈ range m, (1 / (↑M + 1)) ^ d * (c * (hw M i * ‖(at' M i) X‖ ^ 2)) ≤ ∑ i ∈ range m, c * (hw M i * ((1 / (↑M + 1)) ^ d * ‖(at' M i) X‖ ^ 2))
    exact sum_le_sum fun _ _ => by linarith

structure Panel (Λ : ℝ) where
  (a b : ℝ)
  ha : 0 ≤ a
  hab : a < b
  hb : b ≤ Λ

variable (Λ) in
def kz (μ : Fin 3) : Fn Pt := rr Λ * upS (wz (zs μ) (zt μ))
def opP (μ : Fin 3) : PP Λ →ₗ[ℝ] PP Λ := onP fun _ => dG (kz Λ μ)
def opHam (K : ℝ) : PP Λ →ₗ[ℝ] PP Λ := onP fun _ => Ham Λ (shell 0 K)
def Base (K : ℝ) : Submodule ℝ (PP Λ) := ⨅ M, ⨅ m, (at' M m).eqLocus (at' M 0) ⊓ (Supp (soft K)).comap (at' M m)
theorem mem_base {K} {X : PP Λ} : X ∈ Base K ↔ ∀ M m, at' M m X = at' M 0 X ∧ at' M m X ∈ Supp (soft K) := by simp [Base]

theorem Psq_cre (f) (φ : FS Λ) : Psq Λ (cre f φ) = cre f (Psq Λ φ) + cre (rr Λ * (rr Λ * f)) φ + (2 : ℝ) • ∑ i, cre (kk Λ i * f) (dG (kk Λ i) φ) := by
  rw [show rr Λ * (rr Λ * f) = ∑ i, kk Λ i * (kk Λ i * f) by
    ext x; simp [kk, Fin.sum_univ_three]; /-> x : Pt  ⊢ (rr Λ) x * ((rr Λ) x * f x) = (rr Λ) x * ↑((↑x.1.1).ofLp 0) * ((rr Λ) x * ↑((↑x.1.1).ofLp 0) * f x) + (rr Λ) x * ↑((↑x.1.1).ofLp 1) * ((rr Λ) x * ↑((↑x.1.1).ofLp 1) * f x) + (rr Λ) x * ↑((↑x.1.1).ofLp 2) * ((rr Λ) x * ↑((↑x.1.1).ofLp 2) * f x) -/ linear_combination -rr Λ x ^ 2 * f x * om_sq x.1.1]
  --> ⊢ (Psq Λ) ((cre f) φ) = (cre f) ((Psq Λ) φ) + (cre (∑ i, kk Λ i * (kk Λ i * f))) φ + …
  simp [Psq, dG_cre, sum_add_distrib]; /-> ⊢ ∑ x, (cre (kk Λ x * (kk Λ x * f))) φ + ∑ x, (cre (kk Λ x * f)) ((dG (kk Λ x)) φ) + (∑ x, (cre (kk Λ x * f)) ((dG (kk Λ x)) φ) + ∑ x, (cre f) ((dG (kk Λ x)) ((dG (kk Λ x)) φ))) = ∑ x, (cre f) ((dG (kk Λ x)) ((dG (kk Λ x)) φ)) + ∑ x, (cre (kk Λ x * (kk Λ x * f))) φ + 2 • ∑ x, (cre (kk Λ x * f)) ((dG (kk Λ x)) φ) -/ module
theorem kk_kz (f) (φ : FS Λ) : (2 : ℝ) • ∑ i, cre (kk Λ i * f) (dG (kk Λ i) φ) = ∑ μ, ∑ ν, (2 * gm μ ν) • cre (kz Λ ν * f) (dG (kz Λ μ) φ) := by
  have a (μ x) : kz Λ μ x = (zs μ ^ 2 - zt μ ^ 2) * kk Λ 0 x + .I * (zs μ ^ 2 + zt μ ^ 2) * kk Λ 1 x + 2 * zs μ * zt μ * kk Λ 2 x := by
    simp [kz, kk, wz, ww]; /-> ⊢ (rr Λ) x * (↑(zs μ) ^ 2 * (Complex.I * ↑((↑x.1.1).ofLp 1)) + ↑(zs μ) ^ 2 * ↑((↑x.1.1).ofLp 0) + 2 * ↑(zs μ) * ↑(zt μ) * ↑((↑x.1.1).ofLp 2) + (↑(zt μ) ^ 2 * (Complex.I * ↑((↑x.1.1).ofLp 1)) + -(↑(zt μ) ^ 2 * ↑((↑x.1.1).ofLp 0)))) = (↑(zs μ) ^ 2 - ↑(zt μ) ^ 2) * ((rr Λ) x * ↑((↑x.1.1).ofLp 0)) + … * ((rr Λ) x * ↑((↑x.1.1).ofLp 1)) + 2 * ↑(zs μ) * ↑(zt μ) * ((rr Λ) x * ↑((↑x.1.1).ofLp 2)) -/ ring
  have b (μ σ) : tot (kz Λ μ) σ = (zs μ ^ 2 - zt μ ^ 2) * tot (kk Λ 0) σ + .I * (zs μ ^ 2 + zt μ ^ 2) * tot (kk Λ 1) σ + 2 * zs μ * zt μ * tot (kk Λ 2) σ := by
    induction σ using Multiset.induction <;> simp [*]; /-> a✝¹ : Pt;  a✝ : tot (kz Λ μ) s✝ = (↑(zs μ) ^ 2 - ↑(zt μ) ^ 2) * tot (kk Λ 0) s✝ + Complex.I * (↑(zs μ) ^ 2 + ↑(zt μ) ^ 2) * tot (kk Λ 1) s✝ + 2 * ↑(zs μ) * ↑(zt μ) * tot (kk Λ 2) s✝  ⊢ (long) -/ ring
  ext σ
  --> σ : Multiset Pt  ⊢ (2 • …) σ = (∑ μ, …) σ
  simp only [Fin.sum_univ_three, Fock.add_apply, Fock.rsmul_apply, cre_apply, dG_apply, ← pick_mul, ← pick_add]
  refine pick_congr fun x τ _ => ?_
  --> x : Pt;  τ : Multiset Pt;  x✝ : σ = x ::ₘ τ  ⊢ (long)
  simp [a, b, gm, zs, zt]; ring_nf; /-> ⊢ (kk Λ 0) x * f x * tot (kk Λ 0) τ * φ τ * 2 + f x * φ τ * (kk Λ 1) x * tot (kk Λ 1) τ * 2 + f x * φ τ * (kk Λ 2) x * tot (kk Λ 2) τ * 2 = (kk Λ 0) x * f x * tot (kk Λ 0) τ * φ τ * 2 - f x * φ τ * (kk Λ 1) x * tot (kk Λ 1) τ * Complex.I ^ 2 * 2 + f x * φ τ * (kk Λ 2) x * tot (kk Λ 2) τ * 2 -/ simp

def rad1 (a b : ℝ) (p dp : ℕ) : ℝ := if dp = 2 then (a + b) / 2 else if dp = 1 ∨ dp = 3 then (b - a) / 2 * beta (p + dp / 3) else 0
def rad2 (a b : ℝ) (p dp : ℕ) : ℝ := (if dp = 2 then 1 else 0) + ∑ d ∈ range 3, rad1 a b p (d + 1) * rad1 a b (p + d - 1) (dp + 1 - d)

namespace Panel
variable (S : Panel Λ) {j p l : ℕ} {q : V} (f g : Fn Pt)
def v : ℝ := √(g2 * (S.b - S.a))
theorem v_pos : 0 < S.v := Real.sqrt_pos.2 (mul_pos g2_pos (sub_pos.2 S.hab))
def sub : Fn Pt := shell S.a S.b * upT (ind M m)
theorem sub_apply (x) : S.sub M m x = if lab M x.2 = m ∧ S.a ≤ x.1.2 ∧ x.1.2 < S.b then 1 else 0 := by simp [sub, ite_and]
@[simp] theorem cj_sub : cj (S.sub M m) = S.sub M m := by ext; /-> x✝ : Pt  ⊢ (cj (sub M m S)) x✝ = (sub M m S) x✝ -/ simp [sub_apply]
def past : Set Pt := {x | 0 ≤ x.1.2 ∧ (x.1.2 < S.a ∨ x.1.2 < S.b ∧ lab M x.2 < m)}
def e (p : ℕ) : Fn ℝ := cut S.a S.b fun r => leg p ((r - (S.a + S.b) / 2) / ((S.b - S.a) / 2)) / S.v
def mode (p : ℕ) : V →ₗ[ℝ] Fn Pt := LinearMap.mulRight ℝ (upR (S.e p)) ∘ₗ upS.toLinearMap ∘ₗ harm
theorem mode_eq : S.mode p q = upS (harm q) * upR (S.e p) := rfl
theorem mode_one : S.v • S.mode 0 1 = shell S.a S.b := by ext; /-> x✝ : Pt  ⊢ (S.v • (S.mode 0) 1) x✝ = (shell S.a S.b) x✝ -/ simp [mode_eq, e, S.v_pos.ne']
theorem shell_sub : shell S.a S.b * S.sub M m = S.sub M m := by ext; /-> x✝ : Pt  ⊢ (shell S.a S.b * sub M m S) x✝ = (sub M m S) x✝ -/ simp +contextual [sub_apply]

theorem rr_e : rr Λ * upR (S.e p) = ∑ dp ∈ range 5, rad1 S.a S.b p dp • upR (S.e (p + dp - 2)) := by
  ext ⟨⟨_, r⟩, _⟩
  --> fst✝ : Sph;  r : ℝ  ⊢ (rr Λ * upR (S.e p)) ((fst✝, r), snd✝) = (∑ dp ∈ range 5, …) ((fst✝, r), snd✝)
  by_cases h : S.a ≤ r ∧ r < S.b
  swap; /-> h : ¬(S.a ≤ r ∧ r < S.b) -/ · simp [e, h]
  --> h : S.a ≤ r ∧ r < S.b
  simp [e, h, rr, S.ha.trans h.1, h.2.trans_le S.hb, sum_range_succ, rad1]
  --> ⊢ ↑r * (↑(leg p ((r - (S.a + S.b) / 2) / ((S.b - S.a) / 2))) / ↑S.v) = (↑S.b - ↑S.a) / 2 * ↑(beta p) * (↑(leg (p - 1) ((r - (S.a + S.b) / 2) / ((S.b - S.a) / 2))) / ↑S.v) + (↑S.a + ↑S.b) / 2 * (↑(leg p ((r - (S.a + S.b) / 2) / ((S.b - S.a) / 2))) / ↑S.v) + (↑S.b - ↑S.a) / 2 * ↑(beta (p + 1)) * (↑(leg (p + 1) ((r - (S.a + S.b) / 2) / ((S.b - S.a) / 2))) / ↑S.v)
  have := leg_rec p ((r - (S.a + S.b) / 2) / ((S.b - S.a) / 2))
  --> this : (r - (S.a + S.b) / 2) / ((S.b - S.a) / 2) * leg p ((r - (S.a + S.b) / 2) / ((S.b - S.a) / 2)) = beta p * leg (p - 1) ((r - (S.a + S.b) / 2) / ((S.b - S.a) / 2)) + beta (p + 1) * leg (p + 1) ((r - (S.a + S.b) / 2) / ((S.b - S.a) / 2))
  have e := div_mul_cancel₀ (r - (S.a + S.b) / 2) (half_pos (sub_pos.2 S.hab)).ne'
  --> e : (r - (S.a + S.b) / 2) / ((S.b - S.a) / 2) * ((S.b - S.a) / 2) = r - (S.a + S.b) / 2
  generalize (r - (S.a + S.b) / 2) / ((S.b - S.a) / 2) = x at *
  --> x : ℝ;  this : x * leg p x = beta p * leg (p - 1) x + beta (p + 1) * leg (p + 1) x
  --> e : x * ((S.b - S.a) / 2) = r - (S.a + S.b) / 2
  --> ⊢ ↑r * (↑(leg p x) / ↑S.v) = (↑S.b - ↑S.a) / 2 * ↑(beta p) * (↑(leg (p - 1) x) / ↑S.v) + (↑S.a + ↑S.b) / 2 * (↑(leg p x) / ↑S.v) + (↑S.b - ↑S.a) / 2 * ↑(beta (p + 1)) * (↑(leg (p + 1) x) / ↑S.v)
  simp only [← Complex.ofReal_inj] at this e; push_cast at this e
  --> this : ↑x * ↑(leg p x) = ↑(beta p) * ↑(leg (p - 1) x) + ↑(beta (p + 1)) * ↑(leg (p + 1) x)
  --> e : ↑x * ((↑S.b - ↑S.a) / 2) = ↑r - (↑S.a + ↑S.b) / 2
  linear_combination (S.b - S.a) / 2 / S.v * this - leg p x / S.v * e

theorem rr_mode : rr Λ * S.mode p q = ∑ dp ∈ range 5, rad1 S.a S.b p dp • S.mode (p + dp - 2) q := by
  rw [mode_eq, mul_left_comm, rr_e]; /-> ⊢ upS (harm q) * ∑ dp ∈ range 5, rad1 S.a S.b p dp • upR (S.e (p + dp - 2)) = … -/ simp [mul_sum, mode_eq]
theorem rr2_mode : S.mode p q + rr Λ * (rr Λ * S.mode p q) = ∑ dp ∈ range 5, rad2 S.a S.b p dp • S.mode (p + dp - 2) q := by
  simp only [rr_mode, mul_sum, mul_smul_comm]
  --> ⊢ (S.mode p) q + ∑ x ∈ range 5, rad1 S.a S.b p x • ∑ dp ∈ range 5, rad1 S.a S.b (p + x - 2) dp • (S.mode (p + x - 2 + dp - 2)) q = …
  rcases p with _ | p <;> simp [sum_range_succ, rad1, rad2, show beta 0 = 0 from rfl] <;> module
theorem kz_mode (h : q ∈ Hom (2 * l)) (μ) : kz Λ μ * S.mode p q =
    ∑ dl ∈ range 3, ∑ dp ∈ range 5, rad1 S.a S.b p dp • S.mode (p + dp - 2) (On (zs μ) (zt μ) dl l q) := by
  simp only [← rr_mode]
  --> ⊢ kz Λ μ * (S.mode p) q = ∑ x ∈ range 3, rr Λ * (S.mode p) ((On (zs μ) (zt μ) x l) q)
  have : (2 * l + 1 : ℂ) ≠ 0 := by norm_cast
  ext; simp [sum_range_succ, On, TT, mode_eq, wz_harm h, kz]; /-> x✝ : Pt  ⊢ (rr Λ) x✝ * (wz (zs μ) (zt μ)) x✝.1.1 * ((harm q) x✝.1.1 * (S.e p) x✝.1.2) = -1 / (2 * ↑l + 1) * ((rr Λ) x✝ * ((harm ((de (zs μ) (zt μ)) ((de (zs μ) (zt μ)) q))) x✝.1.1 * (S.e p) x✝.1.2)) + (2 - 1) / (2 * ↑l + 1) * ((rr Λ) x✝ * (((2 * ↑l + 1) * ((wz (zs μ) (zt μ)) x✝.1.1 * (harm q) x✝.1.1) + (harm ((de (zs μ) (zt μ)) ((de (zs μ) (zt μ)) q))) x✝.1.1) * (S.e p) x✝.1.2)) -/ field

theorem av_mode {p' q' n} (h : q ∈ Hom (2 * l)) (h' : q' ∈ Hom n) : av (mu Λ) (cj (S.mode p q * S.sub M m) * (S.mode p' q' * S.sub M m)) =
    ((if p = p' then ip q q' / (2 * l + 1) else 0) * hw M m : ℝ) := by
  rw [show cj _ * _ = upS (cj (harm q) * harm q') * upR (S.e p * S.e p') * upT (ind M m) by
    ext; simp [mode_eq, e, sub]; split_ifs <;> simp [mul_mul_mul_comm], av_prod, harm_orth h h', av_ind,
    rav_eq (fun r => (fun x => leg p x * leg p' x) ((r - (S.a + S.b) / 2) / ((S.b - S.a) / 2)) / S.v ^ 2) S.ha S.hab.le S.hb
      (by intros; simp [e]; split_ifs <;> ring), intervalIntegral.integral_div,
    intervalIntegral.integral_comp_sub_right fun r => (fun x => leg p x * leg p' x) (r / _)]
  --> ⊢ ↑((ip q) q' / (2 * ↑l + 1)) * ↑(g2 * ((∫ (x : ℝ) in S.a - (S.a + S.b) / 2..S.b - (S.a + S.b) / 2, (fun x => leg p x * leg p' x) (x / ((S.b - S.a) / 2))) / S.v ^ 2)) * ↑(hw M m) = …
  have := sub_pos.2 S.hab
  --> this : 0 < S.b - S.a
  have := g2_pos
  --> this : 0 < g2
  rw [intervalIntegral.integral_comp_div (fun x => leg p x * leg p' x) (by positivity), show (S.a - _) / _ = -1 by field,
    show (S.b - (S.a + S.b) / 2) / _ = 1 by field, leg_orth, v, Real.sq_sqrt (by positivity), smul_eq_mul]
  --> ⊢ ↑((ip q) q' / (2 * ↑l + 1)) * ↑(g2 * (((S.b - S.a) / 2 * if p = p' then 2 else 0) / (g2 * (S.b - S.a)))) * ↑(hw M m) = …
  norm_cast; /-> ⊢ (ip q) q' / ↑(2 * l + 1) * (g2 * ((S.b - S.a) / 2 * ↑(if p = p' then 2 else 0) / (g2 * (S.b - S.a)))) * hw M m = (if p = p' then (ip q) q' / ↑(2 * l + 1) else 0) * hw M m -/ split_ifs <;> push_cast <;> field

def SS : Fn Pt →ₗ[ℝ] PP Λ →ₗ[ℝ] PP Λ where
  toFun f := mkP fun M m => ∑ k ∈ range m, cre (f * S.sub M k) ∘ₗ at' M k
  map_add' _ _ := by ext : 2; /-> ⊢ (at' M✝ m✝) ((mkP fun M m => ∑ k ∈ range m, cre ((x✝² + x✝¹) * sub M k S) ∘ₗ at' M k) x✝) = (at' M✝ m✝) (((mkP fun M m => ∑ k ∈ range m, cre (x✝² * sub M k S) ∘ₗ at' M k) + mkP fun M m => ∑ k ∈ range m, cre (x✝¹ * sub M k S) ∘ₗ at' M k) x✝) -/ simp [add_mul, sum_add_distrib]
  map_smul' _ _ := by ext : 2; /-> ⊢ (at' M✝ m✝) ((mkP fun M m => ∑ k ∈ range m, cre (x✝² • x✝¹ * sub M k S) ∘ₗ at' M k) x✝) = (at' M✝ m✝) (((RingHom.id ℝ) x✝² • mkP fun M m => ∑ k ∈ range m, cre (x✝¹ * sub M k S) ∘ₗ at' M k) x✝) -/ simp [smul_sum]
@[simp] theorem at_SS : at' M m (S.SS f X) = ∑ k ∈ range m, cre (f * S.sub M k) (at' M k X) := by simp [SS]
def sg (p : ℕ) : V →ₗ[ℝ] PP Λ →ₗ[ℝ] PP Λ := S.SS ∘ₗ S.mode p
theorem sg_eq : S.sg p q = S.SS (S.mode p q) := rfl
def opA : PP Λ →ₗ[ℝ] PP Λ := onP fun _ => ann (shell S.a S.b)
def opC : PP Λ →ₗ[ℝ] PP Λ := mkP fun M m => cre (∑ k ∈ range m, S.sub M k) ∘ₗ at' M m
def opH : PP Λ →ₗ[ℝ] PP Λ := opHam S.a + S.opA

theorem P_sg (h : q ∈ Hom (2 * l)) (μ) : opP μ (S.sg p q X) = S.sg p q (opP μ X) +
    ∑ dl ∈ range 3, ∑ dp ∈ range 5, rad1 S.a S.b p dp • S.sg (p + dp - 2) (On (zs μ) (zt μ) dl l q) X := by
  have e (f) : opP μ (S.SS f X) = S.SS f (opP μ X) + S.SS (kz Λ μ * f) X := by
    ext : 1; simp [opP, dG_cre, sum_add_distrib, mul_assoc]; /-> ⊢ ∑ x ∈ range m✝, (cre (kz Λ μ * (f * sub M✝ x S))) ((at' M✝ x) X) + ∑ x ∈ range m✝, (cre (f * sub M✝ x S)) ((dG (kz Λ μ)) ((at' M✝ x) X)) = ∑ k ∈ range m✝, (cre (f * sub M✝ k S)) ((dG (kz Λ μ)) ((at' M✝ k) X)) + ∑ x ∈ range m✝, (cre (kz Λ μ * (f * sub M✝ x S))) ((at' M✝ x) X) -/ abel
  simp [sg_eq, e, S.kz_mode h]

theorem H_sg (h : q ∈ Hom (2 * l)) : S.opH (S.sg p q X) = S.sg p q (S.opH X) + ∑ dp ∈ range 5, rad2 S.a S.b p dp • S.sg (p + dp - 2) q X +
    ∑ μ, ∑ ν, (2 * gm μ ν) • ∑ dl ∈ range 3, ∑ dp ∈ range 5, rad1 S.a S.b p dp • S.sg (p + dp - 2) (On (zs ν) (zt ν) dl l q) (opP μ X) := by
  have e (f) : S.opH (S.SS f X) = S.SS f (S.opH X) + S.SS (f + rr Λ * (rr Λ * f)) X + ∑ μ, ∑ ν, (2 * gm μ ν) • S.SS (kz Λ ν * f) (opP μ X) := by
    have k (M k) (φ : FS Λ) : Ham Λ (shell 0 S.a) (cre (f * S.sub M k) φ) + ann (shell S.a S.b) (cre (f * S.sub M k) φ) =
        cre (f * S.sub M k) (Ham Λ (shell 0 S.a) φ + ann (shell S.a S.b) φ) + cre ((f + rr Λ * (rr Λ * f)) * S.sub M k) φ +
        (2 : ℝ) • ∑ i, cre (kk Λ i * (f * S.sub M k)) (dG (kk Λ i) φ) := by
      simp only [Ham, LinearMap.add_apply, LinearMap.sub_apply, Psq_cre, dG_cre, ann_cre, LinearMap.map_add, LinearMap.map_sub, add_mul, mul_assoc, one_mul]
      rw [mul_left_comm (shell _ _), shell_sub, cre_cre (shell _ _)]; module
    ext : 1
    --> ⊢ (at' M✝ m✝) (S.opH ((S.SS f) X)) = (at' M✝ m✝) (… + …)
    simp only [opP, opH, opHam, opA, LinearMap.add_apply, (at' _ _).map_add, LinearMap.map_smul, Fin.sum_univ_three, at_SS, at_onP]
    simp only [map_sum, smul_sum, ← sum_add_distrib, k]
    refine sum_congr rfl fun k _ => ?_
    --> k : ℕ;  x✝ : k ∈ range m✝  ⊢ (long)
    rw [← smul_sum, kk_kz]; simp only [Fin.sum_univ_three, mul_assoc]
  simp [sg_eq, e, S.kz_mode h, rr2_mode]

theorem A_sg {n} (h : q ∈ Hom n) : S.opA (S.sg p q X) = (if p = 0 then S.v * ip 1 q else 0) • cumP X + S.sg p q (S.opA X) := by
  have (M m : ℕ) : av (mu Λ) (shell S.a S.b * (S.mode p q * S.sub M m)) = ((if p = 0 then S.v * ip 1 q else 0) * hw M m : ℝ) := by
    rw [show shell S.a S.b * _ = S.v • (cj (S.mode 0 1 * S.sub M m) * (S.mode p q * S.sub M m)) by
      rw [← smul_mul_assoc, ← map_smul, ← smul_mul_assoc, mode_one]; ext; simp +contextual [sub_apply], map_smul, S.av_mode (l := 0) _ _ hom_one h]
    --> ⊢ S.v • ↑((if 0 = p then (ip 1) q / (2 * ↑0 + 1) else 0) * hw M m) = …
    cases p <;> simp [mul_assoc]
  ext : 1
  --> ⊢ (at' M✝ m✝) (S.opA (((S.sg p) q) X)) = (at' M✝ m✝) (… + ((S.sg p) q) (S.opA X))
  simp only [opA, sg_eq, at_onP, at_SS, map_sum, ann_cre, this, Fock.coe_smul, map_add, map_smul, at_cumP, sum_add_distrib, smul_sum, mul_smul]

theorem Ham_fin : opHam S.b (finP X) = finP (S.opH X - S.opA X - S.opC X) := by
  ext M m : 1
  --> M m : ℕ  ⊢ (at' M m) ((opHam S.b) (finP X)) = (at' M m) (finP (S.opH X - S.opA X - S.opC X))
  have : shell 0 S.b = shell 0 S.a + ∑ k ∈ range (M + 1), S.sub M k := by
    have := S.ha; have := S.hab
    --> this✝ : 0 ≤ S.a;  this : S.a < S.b
    ext x; simp [sub, Nat.le_of_lt_succ (lab_lt M x.2)]; /-> x : Pt  ⊢ (if 0 ≤ x.1.2 ∧ x.1.2 < S.b then 1 else 0) = (if 0 ≤ x.1.2 ∧ x.1.2 < S.a then 1 else 0) + if S.a ≤ x.1.2 ∧ x.1.2 < S.b then 1 else 0 -/ grind
  simp [opHam, opH, opC, Ham, this]; /-> ⊢ (Psq Λ) ((at' M (M + 1)) X) + (dG 1) ((at' M (M + 1)) X) - (ann 1) ((at' M (M + 1)) X) - ((cre (shell 0 S.a)) ((at' M (M + 1)) X) + ∑ c ∈ range (M + 1), (cre (sub M c S)) ((at' M (M + 1)) X)) = (Psq Λ) ((at' M (M + 1)) X) + (dG 1) ((at' M (M + 1)) X) - (ann 1) ((at' M (M + 1)) X) - (cre (shell 0 S.a)) ((at' M (M + 1)) X) - ∑ c ∈ range (M + 1), (cre (sub M c S)) ((at' M (M + 1)) X) -/ abel

def Weight (Z : ℕ → FS Λ →ₗ[ℝ] FS Λ) (s : ℕ → ℝ) : Prop := ∀ M k p (l : ℕ) q, p < 16 → l < 256 → q ∈ Hom (2 * l) →
  ∀ φ, Z M (cre (S.mode p q * S.sub M k) φ) = s l • cre (S.mode p q * S.sub M k) (Z M φ)
variable {S} in
theorem Weight.sg {Z s} (h : S.Weight Z s) (hp : p < 16) (hl : l < 256) (hq : q ∈ Hom (2 * l)) (X) :
    onP Z (S.sg p q X) = s l • S.sg p q (onP Z X) := by ext : 1; /-> ⊢ (at' M✝ m✝) ((onP Z) (((S.sg p) q) X)) = (at' M✝ m✝) (s l • ((S.sg p) q) ((onP Z) X)) -/ simp [sg_eq, h _ _ p l q hp hl hq, smul_sum]
theorem par_mode (h : q ∈ Hom (2 * l)) : par (S.mode p q * S.sub M m) = (-1 : ℝ) ^ l • (S.mode p q * S.sub M m) := by
  ext; /-> x✝ : Pt  ⊢ (par ((S.mode p) q * sub M m S)) x✝ = ((-1) ^ l • ((S.mode p) q * sub M m S)) x✝ -/ simp [mode_eq, harm_neg h, sub, mul_assoc]
theorem weight_par : S.Weight (fun _ => Par Λ) fun l => (-1) ^ l := fun _ _ _ _ _ _ _ h _ => by
  --> ⊢ ((fun x => Par Λ) x✝⁷) ((cre ((S.mode x✝⁵) x✝³ * sub x✝⁷ x✝⁶ S)) x✝) = (fun l => (-1) ^ l) x✝⁴ • (cre ((S.mode x✝⁵) x✝³ * sub x✝⁷ x✝⁶ S)) (((fun x => Par Λ) x✝⁷) x✝)
  rw [Par_cre, S.par_mode _ _ h]; /-> ⊢ (cre ((-1) ^ x✝⁴ • ((S.mode x✝⁵) x✝³ * sub x✝⁷ x✝⁶ S))) ((Par Λ) x✝) = … -/ simp

def Ad : Submodule ℝ (PP Λ) := ⨅ M, ⨅ m, (Supp (S.past M m)).comap (at' M m)
def Lv (j : ℕ) : Submodule ℝ (PP Λ) := Module.End.eigenspace (onP fun _ => dG (shell S.a S.b)) j
def PS (j : ℕ) : Submodule ℝ (PP Λ) := S.Ad ⊓ (Small 1 ⊓ S.Lv j)
def Ng : Submodule ℝ (PP Λ) := S.Ad ⊓ Small 0
def Mart : Submodule ℝ (PP Λ) := ⨅ M, ⨅ m, ⨅ φ ∈ Supp (S.past M m), (innerₗ (FS Λ) φ ∘ₗ at' M (m + 1)).eqLocus (innerₗ _ φ ∘ₗ at' M m)

variable {S X Y M m} {φ χ : FS Λ}
theorem mem_ad : X ∈ S.Ad ↔ ∀ M m, at' M m X ∈ Supp (S.past M m) := by simp [Ad]
theorem mem_lv : X ∈ S.Lv j ↔ ∀ M m, dG (shell S.a S.b) (at' M m X) = (j : ℝ) • at' M m X := by simp [Lv, PP.ext_iff]
theorem mem_mart : X ∈ S.Mart ↔ ∀ M m, ∀ φ ∈ Supp (S.past M m), ⟪φ, at' M (m + 1) X⟫ = ⟪φ, at' M m X⟫ := by simp [Mart]
theorem past_mono {k} (h : φ ∈ Supp (S.past M k)) (l : k ≤ m) : φ ∈ Supp (S.past M m) := Supp.mono h fun _ => .imp_right (.imp_right (.imp_right l.trans_lt'))
theorem past_cre {k} (h : φ ∈ Supp (S.past M m)) (l : k < m) (f) : cre (f * S.sub M k) φ ∈ Supp (S.past M m) :=
  Supp.cre h fun x h => by have := S.ha; rw [Fn.mul_apply, sub_apply, if_neg, mul_zero]; /-> this : 0 ≤ S.a  ⊢ ¬(lab M x.2 = k ∧ S.a ≤ x.1.2 ∧ x.1.2 < S.b) -/ exact fun k => h ⟨this.trans k.2.1, .inr ⟨k.2.2, by omega⟩⟩
theorem past_ann (h : φ ∈ Supp (S.past M m)) (f) : ann (cj (f * S.sub M m)) φ = 0 :=
  Supp.ann_zero h fun x h => by rw [cj_apply, Fn.mul_apply, sub_apply, if_neg]; simp; /-> ⊢ ¬(lab M x.2 = m ∧ S.a ≤ x.1.2 ∧ x.1.2 < S.b) -/ exact fun k => h.2.elim k.2.1.not_gt (·.2.ne k.1)

theorem ad_SS (h : X ∈ S.Ad) (f) : S.SS f X ∈ S.Ad := mem_ad.2 fun M m => by
  --> ⊢ (at' M m) ((S.SS f) X) ∈ Supp (past M m S)
  rw [at_SS]; /-> ⊢ ∑ k ∈ range m, (cre (f * sub M k S)) ((at' M k) X) ∈ Supp (past M m S) -/ exact sum_mem fun k l => past_cre (past_mono (mem_ad.1 h M k) (mem_range_le l)) (mem_range.1 l) _

theorem ito (h : X ∈ S.Ad) (k : Y ∈ S.Ad) (f g) : ⟪at' M m (S.SS f X), at' M m (S.SS g Y)⟫ =
    ∑ k ∈ range m, ⟪at' M k X, av (mu Λ) (cj (f * S.sub M k) * (g * S.sub M k)) • at' M k Y⟫ := by
  induction m with
  --> ⊢ ⟪(at' M 0) ((S.SS f) X), (at' M 0) ((S.SS g) Y)⟫ = ∑ k ∈ range 0, …
  | zero => simp
  | succ m ih =>
    --> ih : ⟪(at' M m) ((S.SS f) X), (at' M m) ((S.SS g) Y)⟫ = ∑ k ∈ range m, ⟪(at' M k) X, (av (mu Λ)) (cj (f * sub M k S) * (g * sub M k S)) • (at' M k) Y⟫
    --> ⊢ ⟪(at' M (m + 1)) ((S.SS f) X), (at' M (m + 1)) ((S.SS g) Y)⟫ = ∑ k ∈ range (m + 1), …
    rw [at_SS, at_SS]; simp only [sum_range_succ]
    --> ⊢ ⟪∑ k ∈ range m, (cre (f * sub M k S)) ((at' M k) X) + (cre (f * sub M m S)) ((at' M m) X), ∑ k ∈ range m, (cre (g * sub M k S)) ((at' M k) Y) + (cre (g * sub M m S)) ((at' M m) Y)⟫ = ∑ k ∈ range m, … + ⟪(at' M m) X, (av (mu Λ)) (cj (f * sub M m S) * (g * sub M m S)) • (at' M m) Y⟫
    simp only [← at_SS, inner_add_left, inner_add_right, ih, cre_inner, ann_cre, past_ann (mem_ad.1 k M m), past_ann (mem_ad.1 (ad_SS k _) M m)]
    --> ⊢ … + ⟪(at' M m) X, 0⟫ + (⟪(at' M m) ((S.SS f) X), (cre (g * sub M m S)) ((at' M m) Y)⟫ + (… + ⟪(at' M m) X, (cre (g * sub M m S)) 0⟫)) = ∑ k ∈ range m, ⟪(at' M k) X, (av (mu Λ)) (cj (f * sub M k S) * (g * sub M k S)) • (at' M k) Y⟫ + ⟪(at' M m) X, (av (mu Λ)) (cj (f * sub M m S) * (g * sub M m S)) • (at' M m) Y⟫
    simp [-at_SS, -map_mul, inner_cre, past_ann (mem_ad.1 (ad_SS h _) M m)]

theorem av_sub_le (S : Panel Λ) (f g) : ∃ c ≥ 0, ∀ M k, ‖av (mu Λ) (cj (f * S.sub M k) * (g * S.sub M k))‖ ≤ c * hw M k := by
  obtain ⟨C, hC⟩ := (cj f * g).bm.2
  --> C : ℝ;  hC : ∀ (x : Pt), ‖(cj f * g) x‖ ≤ C
  refine ⟨|C| * ‖rav Λ 1‖, by positivity, fun M k => (norm_integral_le_of_norm_le (g := fun x => |C| * ‖upT (ind M k) x‖)
    (BM.int (by bm)) (.of_forall fun x => ?_)).trans_eq ?_⟩
  --> M k : ℕ;  x : Pt  ⊢ ‖(cj (f * sub M k S) * (g * sub M k S)) x‖ ≤ |C| * ‖(upT (ind M k)) x‖
  · grw [← le_abs_self, ← hC x]; simp [sub]; split_ifs <;> simp; /-> h✝¹ : lab M x.2 = k;  h✝ : ¬(S.a ≤ x.1.2 ∧ x.1.2 < S.b)  ⊢ 0 ≤ ‖f x‖ * ‖g x‖ -/ positivity
  --> M k : ℕ  ⊢ ∫ (x : Pt), |C| * ‖(upT (ind M k)) x‖ ∂mu Λ = |C| * ‖rav Λ 1‖ * hw M k
  have e (t) : ind M k t = ‖ind M k t‖ := by simp; /-> ⊢ (if lab M t = k then 1 else 0) = ↑‖if lab M t = k then 1 else 0‖ -/ split_ifs <;> simp
  have := congrArg (‖·‖) (av_prod Λ 1 1 (ind M k))
  --> this : ‖(av (mu Λ)) (upS 1 * upR 1 * upT (ind M k))‖ = ‖sav 1 * rav Λ 1 * (av labm) (ind M k)‖
  simp only [map_one, one_mul, sav_one, av_ind, av_apply (mu Λ), upT_apply] at this
  --> this : ‖∫ (x : Pt), (ind M k) x.2 ∂mu Λ‖ = ‖rav Λ 1 * ↑(hw M k)‖
  rw [funext fun x : Pt => e x.2, integral_complex_ofReal, Complex.norm_of_nonneg (by positivity), norm_mul, Complex.norm_of_nonneg (hw_nonneg ..)] at this
  --> this : ∫ (x : Pt), ‖(ind M k) x.2‖ ∂mu Λ = ‖rav Λ 1‖ * hw M k
  rw [integral_const_mul, mul_assoc, ← this]; /-> ⊢ |C| * ∫ (a : Pt), ‖(upT (ind M k)) a‖ ∂mu Λ = |C| * ∫ (x : Pt), ‖(ind M k) x.2‖ ∂mu Λ -/ rfl

theorem norm_csmul (c : ℂ) : ‖c • φ‖ = ‖c‖ * ‖φ‖ :=
  (sq_eq_sq₀ (by positivity) (by positivity)).1 (by simpa [mul_pow] using φ.inner_csmul φ c)

theorem small_SS {d} (h : X ∈ S.Ad) (k : X ∈ Small d) (f) : S.SS f X ∈ Small d := by
  obtain ⟨c, -, l⟩ := S.av_sub_le f f
  --> c : ℝ;  l : ∀ (M k : ℕ), ‖(av (mu Λ)) (cj (f * sub M k S) * (f * sub M k S))‖ ≤ c * hw M k
  refine small_cum k c fun M m => ?_
  --> M m : ℕ
  --> ⊢ (1 / (↑M + 1)) ^ d * ‖(at' M m) ((S.SS f) X)‖ ^ 2 ≤ (1 / (↑M + 1)) ^ d * (c * ∑ k ∈ range m, hw M k * ‖(at' M k) X‖ ^ 2)
  rw [← real_inner_self_eq_norm_sq, ito h h, mul_sum _ _ c]
  --> ⊢ (1 / (↑M + 1)) ^ d * ∑ k ∈ range m, ⟪(at' M k) X, (av (mu Λ)) (cj (f * sub M k S) * (f * sub M k S)) • (at' M k) X⟫ ≤ (1 / (↑M + 1)) ^ d * ∑ i ∈ range m, c * (hw M i * ‖(at' M i) X‖ ^ 2)
  gcongr
  --> k : ℕ;  a✝ : k ∈ range m  ⊢ … ≤ c * (hw M k * ‖(at' M k) X‖ ^ 2)
  grw [real_inner_le_norm, norm_csmul, l]; /-> ⊢ ‖(at' M k) X‖ * (c * hw M k * ‖(at' M k) X‖) ≤ c * (hw M k * ‖(at' M k) X‖ ^ 2) -/ linarith

theorem ng_sg (h : X ∈ S.Ng) : S.sg p q X ∈ S.Ng := ⟨ad_SS h.1 _, small_SS h.1 h.2 _⟩
theorem ps_sg (h : X ∈ S.PS j) : S.sg p q X ∈ S.PS (j + 1) ⊓ S.Mart := by
  refine ⟨⟨ad_SS h.1 _, small_SS h.1 h.2.1 _, mem_lv.2 fun M m => ?_⟩, mem_mart.2 fun M m φ k => ?_⟩
  --> M m : ℕ  ⊢ (dG (shell S.a S.b)) ((at' M m) (((S.sg p) q) X)) = ↑(j + 1) • (at' M m) (((S.sg p) q) X)
  · rw [sg_eq, at_SS, map_sum, smul_sum]; congr! 1
    --> a✝ : x✝ ∈ range m
    --> ⊢ (dG (shell S.a S.b)) ((cre ((S.mode p) q * sub M x✝ S)) ((at' M x✝) X)) = ↑(j + 1) • (cre ((S.mode p) q * sub M x✝ S)) ((at' M x✝) X)
    rw [dG_cre, mul_left_comm, shell_sub, mem_lv.1 h.2.2, map_smul]; /-> ⊢ … + ↑j • (cre ((S.mode p) q * sub M x✝ S)) ((at' M x✝) X) = ↑(j + 1) • (cre ((S.mode p) q * sub M x✝ S)) ((at' M x✝) X) -/ module
  --> M m : ℕ;  φ : Fock (mu Λ);  k : φ ∈ Supp (past M m S)
  --> ⊢ ⟪φ, (at' M (m + 1)) (((S.sg p) q) X)⟫ = ⟪φ, (at' M m) (((S.sg p) q) X)⟫
  · simp [sg_eq, sum_range_succ, inner_add_right, inner_cre, past_ann k, -map_mul]

theorem ad_cum (h : X ∈ S.Ad) {k} (l : k ≤ m + 1) : at' M k (cumP X) ∈ Supp (S.past M m) := by
  rw [at_cumP]; /-> ⊢ ∑ k ∈ range k, hw M k • (at' M k) X ∈ Supp (past M m S) -/ exact sum_mem fun k l => Submodule.smul_mem _ _ (past_mono (mem_ad.1 h M k) (by grind))
theorem ps_cum (h : X ∈ S.PS j) : cumP X ∈ S.PS j := by
  refine ⟨mem_ad.2 fun M m => ad_cum h.1 m.le_succ, small_cum h.2.1 1 fun M m => ?_, mem_lv.2 fun M m => ?_⟩
  --> M m : ℕ
  --> ⊢ (1 / (↑M + 1)) ^ 1 * ‖(at' M m) (cumP X)‖ ^ 2 ≤ (1 / (↑M + 1)) ^ 1 * (1 * ∑ k ∈ range m, hw M k * ‖(at' M k) X‖ ^ 2)
  · gcongr
    --> ⊢ ‖(at' M m) (cumP X)‖ ^ 2 ≤ 1 * ∑ k ∈ range m, hw M k * ‖(at' M k) X‖ ^ 2
    have := hw_nonneg M
    --> this : ∀ (k : ℕ), 0 ≤ hw M k
    grw [at_cumP, norm_sum_le, ← sum_hw M m]
    --> ⊢ (∑ i ∈ range m, ‖hw M i • (at' M i) X‖) ^ 2 ≤ (∑ k ∈ range m, hw M k) * …
    · exact sum_sq_le_sum_mul_sum_of_sq_le_mul _ (by simp [this]) (fun k _ => by positivity [this k]) fun k _ => by simp [norm_smul, mul_pow]; /-> k : ℕ;  x✝ : k ∈ range m  ⊢ hw M k ^ 2 * ‖(at' M k) X‖ ^ 2 ≤ hw M k * (hw M k * ‖(at' M k) X‖ ^ 2) -/ linarith
    --> ⊢ 0 ≤ ∑ k ∈ range m, hw M k * ‖(at' M k) X‖ ^ 2
    · exact sum_nonneg fun k _ => by positivity [this k]
  --> M m : ℕ  ⊢ (dG (shell S.a S.b)) ((at' M m) (cumP X)) = ↑j • (at' M m) (cumP X)
  · simp [mem_lv.1 h.2.2, smul_sum]; congr! 1; /-> a✝ : x✝ ∈ range m  ⊢ hw M x✝ • ↑j • (at' M x✝) X = ↑j • hw M x✝ • (at' M x✝) X -/ module

theorem pair_sg {p' q' n} (a : X ∈ S.PS j) (b : Y ∈ S.PS j) (h : q ∈ Hom (2 * l)) (h' : q' ∈ Hom n) :
    pair (S.sg p q X) (S.sg p' q' Y) = (if p = p' then ip q q' / (2 * l + 1) else 0) • cumR (pair X Y) := by
  rw [pair_eq, pair_eq, cumR_mk, ← map_smul]; congr 1; ext M m
  --> M m : ℕ
  --> ⊢ ⟪(at' M m) (((S.sg p) q) X), (at' M m) (((S.sg p') q') Y)⟫ = (… • cum fun M m => ⟪(at' M m) X, (at' M m) Y⟫) M m
  simp only [sg_eq, ito a.1 b.1, S.av_mode _ _ h h', Fock.coe_smul, inner_smul_right, Pi.smul_apply, cum_apply, smul_eq_mul, mul_sum]
  --> ⊢ ∑ x ∈ range m, … * hw M x * ⟪(at' M x) X, (at' M x) Y⟫ = ∑ i ∈ range m, (if p = p' then (ip q) q' / (2 * ↑l + 1) else 0) * (hw M i * ⟪(at' M i) X, (at' M i) Y⟫)
  simp only [mul_assoc]

theorem pair_cum (a : X ∈ S.PS j) (b : Y ∈ S.Mart) : pair (cumP X) Y = cumR (pair X Y) := by
  rw [pair_eq, pair_eq, cumR_mk]; congr 1; ext M m
  --> M m : ℕ  ⊢ ⟪(at' M m) (cumP X), (at' M m) Y⟫ = cum (fun M m => ⟪(at' M m) X, (at' M m) Y⟫) M m
  rw [cum_apply]
  --> ⊢ ⟪(at' M m) (cumP X), (at' M m) Y⟫ = ∑ k ∈ range m, hw M k • ⟪(at' M k) X, (at' M k) Y⟫
  induction m with
  --> ⊢ ⟪(at' M 0) (cumP X), (at' M 0) Y⟫ = ∑ k ∈ range 0, hw M k • ⟪(at' M k) X, (at' M k) Y⟫
  | zero => simp
  --> ih : ⟪(at' M m) (cumP X), (at' M m) Y⟫ = ∑ k ∈ range m, hw M k • ⟪(at' M k) X, (at' M k) Y⟫
  --> ⊢ ⟪(at' M (m + 1)) (cumP X), (at' M (m + 1)) Y⟫ = ∑ k ∈ range (m + 1), hw M k • ⟪(at' M k) X, (at' M k) Y⟫
  | succ m ih => rw [mem_mart.1 b _ _ _ (ad_cum a.1 le_rfl), sum_range_succ, ← ih]; /-> ⊢ ⟪(at' M (m + 1)) (cumP X), (at' M m) Y⟫ = ⟪(at' M m) (cumP X), (at' M m) Y⟫ + hw M m • ⟪(at' M m) X, (at' M m) Y⟫ -/ simp [sum_range_succ, inner_add_left, inner_smul_left]

theorem pair_cum_cum (a : X ∈ S.PS j) (b : Y ∈ S.PS j) : pair (cumP X) (cumP Y) = cumR (pair (cumP X) Y + pair X (cumP Y)) := by
  simp only [pair_eq]
  --> ⊢ (mkR fun M m => ⟪(at' M m) (cumP X), (at' M m) (cumP Y)⟫) = cumR ((mkR fun M m => ⟪(at' M m) (cumP X), (at' M m) Y⟫) + mkR fun M m => ⟪(at' M m) X, (at' M m) (cumP Y)⟫)
  rw [← map_add, cumR_mk, mkR_eq]
  --> ⊢ (fun M m => …) - cum ((fun M m => ⟪(at' M m) (cumP X), (at' M m) Y⟫) + …) ∈ Null
  have : (fun M m => hw M m * ⟪at' M m X, at' M m Y⟫) ∈ Null := null_le (Null.add_mem a.2.1 b.2.1) fun M m => by
    --> M m : ℕ
    --> ⊢ |hw M m * ⟪(at' M m) X, (at' M m) Y⟫| ≤ ((fun M m => (1 / (↑M + 1)) ^ 1 * ‖(at' M m) X‖ ^ 2) + fun M m => (1 / (↑M + 1)) ^ 1 * ‖(at' M m) Y‖ ^ 2) M m
    grw [abs_mul, abs_of_nonneg (hw_nonneg ..), hw_le, abs_real_inner_le_norm, Pi.add_apply, Pi.add_apply, pow_one, ← mul_add]
    --> ⊢ 1 / (↑M + 1) * (‖(at' M m) X‖ * ‖(at' M m) Y‖) ≤ 1 / (↑M + 1) * (‖(at' M m) X‖ ^ 2 + ‖(at' M m) Y‖ ^ 2)
    gcongr; /-> ⊢ ‖(at' M m) X‖ * ‖(at' M m) Y‖ ≤ ‖(at' M m) X‖ ^ 2 + ‖(at' M m) Y‖ ^ 2 -/ nlinarith [sq_nonneg (‖at' M m X‖ - ‖at' M m Y‖)]
  convert Submodule.mem_comap.1 (null_cum this) using 1
  --> ⊢ … = cum fun M m => hw M m * ⟪(at' M m) X, (at' M m) Y⟫
  ext M m
  --> M m : ℕ  ⊢ (… - …) M m = cum (fun M m => hw M m * ⟪(at' M m) X, (at' M m) Y⟫) M m
  simp only [Pi.sub_apply, cum_apply, sub_eq_iff_eq_add, ← sum_add_distrib]
  --> ⊢ … = ∑ x ∈ range m, (hw M x • (hw M x * ⟪(at' M x) X, (at' M x) Y⟫) + hw M x • … M x)
  induction m with
  --> ⊢ ⟪(at' M 0) (cumP X), (at' M 0) (cumP Y)⟫ = ∑ x ∈ range 0, …
  | zero => simp
  --> ih : ⟪(at' M m) (cumP X), (at' M m) (cumP Y)⟫ = ∑ x ∈ range m, (hw M x • (hw M x * ⟪(at' M x) X, (at' M x) Y⟫) + hw M x • ((fun M m => ⟪(at' M m) (cumP X), (at' M m) Y⟫) + fun M m => ⟪(at' M m) X, (at' M m) (cumP Y)⟫) M x)
  --> ⊢ ⟪(at' M (m + 1)) (cumP X), (at' M (m + 1)) (cumP Y)⟫ = ∑ x ∈ range (m + 1), …
  | succ m ih => rw [sum_range_succ, ← ih]; simp [sum_range_succ, inner_add_left, inner_smul_left, inner_add_right, inner_smul_right]; ring

theorem pair_lv {j'} (a : X ∈ S.PS j) (b : Y ∈ S.PS j') (h : j' ≠ j) : pair X Y = 0 := by
  rw [pair_eq, ← map_zero mkR]; congr 1; ext M m
  --> M m : ℕ  ⊢ ⟪(at' M m) X, (at' M m) Y⟫ = 0 M m
  have := inner_dG (shell S.a S.b) (at' M m Y) (at' M m X)
  --> this : ⟪(at' M m) X, (dG (shell S.a S.b)) ((at' M m) Y)⟫ = ⟪(dG (cj (shell S.a S.b))) ((at' M m) X), (at' M m) Y⟫
  simpa [show cj (shell S.a S.b) = shell S.a S.b by simp [shell], mem_lv.1 a.2.2, mem_lv.1 b.2.2, inner_smul_left, inner_smul_right, h] using this

theorem C_sg (h : X ∈ S.PS j) : S.opC (S.sg p q X) - S.sg p q (S.opC X) - S.v • S.sg 0 1 (S.sg p q X) ∈ S.Ng := by
  simp only [sg_eq]
  --> ⊢ S.opC ((S.SS ((S.mode p) q)) X) - (S.SS ((S.mode p) q)) (S.opC X) - S.v • (S.SS ((S.mode 0) 1)) ((S.SS ((S.mode p) q)) X) ∈ S.Ng
  rw [← LinearMap.smul_apply, ← map_smul, mode_one]
  --> ⊢ … - (S.SS (shell S.a S.b)) ((S.SS ((S.mode p) q)) X) ∈ S.Ng
  generalize S.mode p q = f
  --> f : Fn Pt  ⊢ S.opC ((S.SS f) X) - (S.SS f) (S.opC X) - (S.SS (shell S.a S.b)) ((S.SS f) X) ∈ S.Ng
  generalize hD : S.opC _ - _ - _ = D
  --> D : PP Λ;  hD : S.opC ((S.SS f) X) - (S.SS f) (S.opC X) - (S.SS (shell S.a S.b)) ((S.SS f) X) = D
  --> ⊢ D ∈ S.Ng
  have z (M) : at' M 0 D = 0 := by simp [← hD, opC]
  have s (M m) : at' M (m + 1) D = at' M m D + cre (1 * S.sub M m) (cre (f * S.sub M m) (at' M m X)) := by
    simp [← hD, opC, sum_range_succ, shell_sub, -map_sum]; rw [cre_cre]; abel
  have a (M m) : at' M m D ∈ Supp (S.past M m) := by
    induction m with
    --> ⊢ (at' M 0) D ∈ Supp (past M 0 S)
    | zero => simp [z]
    | succ m ih =>
      --> ih : (at' M m) D ∈ Supp (past M m S)  ⊢ (at' M (m + 1)) D ∈ Supp (past M (m + 1) S)
      rw [s]; /-> ⊢ (at' M m) D + (cre (1 * sub M m S)) ((cre (f * sub M m S)) ((at' M m) X)) ∈ Supp (past M (m + 1) S) -/ exact add_mem (past_mono ih m.le_succ) (past_cre (past_cre (past_mono (mem_ad.1 h.1 M m) m.le_succ) m.lt_succ_self _) m.lt_succ_self _)
  choose c p l using S.av_sub_le
  --> c : Fn Pt → Fn Pt → ℝ;  p : ∀ (f g : Fn Pt), c f g ≥ 0
  --> l : ∀ (f g : Fn Pt) (M k : ℕ), ‖(av (mu Λ)) (cj (f * sub M k S) * (g * sub M k S))‖ ≤ c f g * hw M k
  refine ⟨mem_ad.2 a, small_cum h.2.1 (c 1 1 * c f f + c 1 f ^ 2) fun M m => ?_⟩
  --> M m : ℕ
  --> ⊢ (1 / (↑M + 1)) ^ 0 * ‖(at' M m) D‖ ^ 2 ≤ (1 / (↑M + 1)) ^ 1 * ((c 1 1 * c f f + c 1 f ^ 2) * ∑ k ∈ range m, hw M k * ‖(at' M k) X‖ ^ 2)
  rw [pow_zero, one_mul]
  --> ⊢ ‖(at' M m) D‖ ^ 2 ≤ …
  induction m with
  --> ⊢ ‖(at' M 0) D‖ ^ 2 ≤ (1 / (↑M + 1)) ^ 1 * ((c 1 1 * c f f + c 1 f ^ 2) * ∑ k ∈ range 0, hw M k * ‖(at' M k) X‖ ^ 2)
  | zero => simp [z]
  | succ m ih =>
    --> ih : ‖(at' M m) D‖ ^ 2 ≤ (1 / (↑M + 1)) ^ 1 * ((c 1 1 * c f f + c 1 f ^ 2) * ∑ k ∈ range m, hw M k * ‖(at' M k) X‖ ^ 2)
    --> ⊢ ‖(at' M (m + 1)) D‖ ^ 2 ≤ (1 / (↑M + 1)) ^ 1 * ((c 1 1 * c f f + c 1 f ^ 2) * ∑ k ∈ range (m + 1), hw M k * ‖(at' M k) X‖ ^ 2)
    have b (g) (φ : FS Λ) : ‖cre g φ‖ ^ 2 ≤ ‖av (mu Λ) (cj g * g)‖ * ‖φ‖ ^ 2 + ‖ann (cj g) φ‖ ^ 2 := by
      grw [← real_inner_self_eq_norm_sq, cre_inner, ann_cre, inner_add_right, inner_cre, real_inner_self_eq_norm_sq, real_inner_le_norm, norm_csmul]
      --> ⊢ ‖φ‖ * (‖(av (mu Λ)) (cj g * g)‖ * ‖φ‖) + ‖(ann (cj g)) φ‖ ^ 2 ≤ …
      linarith
    rw [s, norm_add_sq_real, inner_cre, past_ann (a M m), inner_zero_left, sum_range_succ]
    --> ⊢ ‖(at' M m) D‖ ^ 2 + 2 * 0 + ‖(cre (1 * sub M m S)) ((cre (f * sub M m S)) ((at' M m) X))‖ ^ 2 ≤ (1 / (↑M + 1)) ^ 1 * ((c 1 1 * c f f + c 1 f ^ 2) * (∑ x ∈ range m, hw M x * ‖(at' M x) X‖ ^ 2 + hw M m * ‖(at' M m) X‖ ^ 2))
    have := hw_nonneg M m; have := p 1 1; have := p f f
    --> this✝¹ : 0 ≤ hw M m;  this✝ : c 1 1 ≥ 0;  this : c f f ≥ 0
    grw [ih, b, b, ann_cre, past_ann (mem_ad.1 h.1 M m), past_ann (mem_ad.1 h.1 M m), map_zero, add_zero, norm_csmul, norm_zero, l, l, l]
    --> ⊢ (1 / (↑M + 1)) ^ 1 * ((c 1 1 * c f f + c 1 f ^ 2) * ∑ k ∈ range m, hw M k * ‖(at' M k) X‖ ^ 2) + 2 * 0 + (c 1 1 * hw M m * (c f f * hw M m * ‖(at' M m) X‖ ^ 2 + 0 ^ 2) + (c 1 f * hw M m * ‖(at' M m) X‖) ^ 2) ≤ …
    linear_combination (c 1 1 * c f f + c 1 f ^ 2) * hw M m * ‖at' M m X‖ ^ 2 * hw_le M m

theorem base_ad (h : X ∈ Base S.a) : X ∈ S.Ad := mem_ad.2 fun M m => Supp.mono (mem_base.1 h M m).2 fun _ h => ⟨h.1, .inl h.2⟩
theorem base_shell : ∀ x ∈ soft S.a, shell S.a S.b x = 0 := fun x h => by simp [h.2.not_ge]
theorem base_A (h : X ∈ Base S.a) : S.opA X = 0 := by
  ext M m : 1; /-> M m : ℕ  ⊢ (at' M m) (S.opA X) = (at' M m) 0 -/ simpa [opA] using Supp.ann_zero (mem_base.1 h M m).2 base_shell
theorem base_C (h : X ∈ Base S.a) : S.opC X = S.v • S.sg 0 1 X := by
  rw [sg_eq, ← LinearMap.smul_apply, ← map_smul, mode_one]
  --> ⊢ S.opC X = (S.SS (shell S.a S.b)) X
  ext M m : 1; simp [opC, shell_sub]; congr! 2 with k; /-> M m k : ℕ;  a✝ : k ∈ range m  ⊢ (at' M m) X = (at' M k) X -/ rw [(mem_base.1 h M m).1, (mem_base.1 h M k).1]
theorem fin_base (h : X ∈ S.Ad) : finP X ∈ Base S.b := mem_base.2 fun M m =>
  ⟨by simp, by rw [at_finP]; /-> ⊢ (at' M (M + 1)) X ∈ Supp (soft S.b) -/ exact Supp.mono (mem_ad.1 h _ _) fun _ h => ⟨h.1, h.2.elim (·.trans S.hab) (·.1)⟩⟩
theorem fin_ng {d} (h : X ∈ S.Ad ⊓ Small d) : finP X ∈ Base S.b ⊓ Small d :=
  ⟨fin_base h.1, null_le (null_fin h.2) fun M m => by rw [abs_of_nonneg (by positivity), at_finP]; /-> ⊢ (1 / (↑M + 1)) ^ d * ‖(at' M (M + 1)) X‖ ^ 2 ≤ fin' (fun M m => (1 / (↑M + 1)) ^ d * ‖(at' M m) X‖ ^ 2) M m -/ rfl⟩

theorem pair_lim {c : ℝ} (h : pair X Y = c • tp 0) : Tendsto (fun M => ⟪at' M 0 X, at' M 0 Y⟫) atTop (𝓝 c) := by
  rw [pair_eq, tp, ← map_smul, mkR_eq] at h
  --> h : (fun M m => ⟪(at' M m) X, (at' M m) Y⟫) - c • (⇑cum)^[0] 1 ∈ Null
  obtain ⟨ε, a, b⟩ := h
  --> ε : ℕ → ℝ;  a : Tendsto ε atTop (𝓝 0)
  --> b : ∀ (M m : ℕ), |((fun M m => ⟪(at' M m) X, (at' M m) Y⟫) - c • (⇑cum)^[0] 1) M m| ≤ ε M
  exact tendsto_sub_nhds_zero_iff.1 (squeeze_zero_norm (fun M => by simpa using b M 0) a)
theorem base_ps (h : X ∈ Base S.a ⊓ Small 1) : X ∈ S.PS 0 ⊓ S.Mart := by
  have b := mem_base.1 h.1
  --> b : ∀ (M m : ℕ), (at' M m) X = (at' M 0) X ∧ (at' M m) X ∈ Supp (soft S.a)
  exact ⟨⟨base_ad h.1, h.2,
    mem_lv.2 fun M m => by simpa using Supp.dG_zero (b M m).2 base_shell⟩, mem_mart.2 fun M m _ _ => by rw [(b M m).1, (b M _).1]⟩
end Panel

end P
end
end

section -- P.Net

/-! The tensor network, and the exact recursion of its Gram matrices.
A sector is `2 L + parity`. A tensor or step is numbered `48 site + 3 level + kind`, of kind 0 identity, 1 phonon, 2 exit.
The slots are 0 state, 1-3 momentum, 4 Hamiltonian, 5 annihilated, 6 created. Port 7 takes slot 0 to slot 5 or 6. -/
open Finset
noncomputable section
set_option maxHeartbeats 400000
set_option autoImplicit false
namespace P

def cls (x : ℕ) : ℕ := if x < 4 then x else 0
def fat (x s : ℕ) : ℕ := if cls x = 0 then s else 2 * (s / 2 + x - 2) + (s + 1) % 2
def sec (x s : ℕ) : ℕ := if cls x = 0 then s else if s < 2 ∧ x > 1 then 255 else min 255 (fat (4 - x) s)
def stp (t x : ℕ) : ℕ := if x < 5 then t else if x = 5 then t - 3 else if x = 6 then t + 3 else if t % 3 = 0 then t + 1 else t - 1
def ten (n x : ℕ) : ℕ := stp n (if x = 5 ∨ x = 6 then 11 - x else x)
def tslot (n y : ℕ) : ℕ := if y < 5 then y else if n % 3 = 2 then 4 else if y < 7 then y else 5 + n % 3
abbrev Port (n y : ℕ) : Prop := (y ≠ 6 ∨ n % 48 > 2) ∧ (y ≠ 7 ∨ n % 3 < 2)
theorem cls_lt (x) : cls x < 4 := by grind [cls]
theorem fat_half (x s) : fat x s / 2 = spin (cls x) (s / 2) := by unfold fat spin cls; /-> ⊢ (if (if x < 4 then x else 0) = 0 then s else 2 * (s / 2 + x - 2) + (s + 1) % 2) / 2 = if (if x < 4 then x else 0) = 0 then s / 2 else (s / 2 + if x < 4 then x else 0) - 2 -/ split_ifs <;> omega
theorem fat_par (x s) : fat x s % 2 = (s + min (cls x) 1) % 2 := by unfold fat; /-> ⊢ (if cls x = 0 then s else 2 * (s / 2 + x - 2) + (s + 1) % 2) % 2 = (s + min (cls x) 1) % 2 -/ split_ifs <;> omega
theorem sec_fat {x s} (h : s / 2 > 0 ∨ cls x % 3 = 0) : min 255 (sec x (fat x s)) = min 255 s := by
  by_cases k : x < 4
  --> k : x < 4
  · interval_cases x <;> simp [sec, fat, cls] at h ⊢ <;> grind
  --> k : ¬x < 4
  · simp [sec, fat, cls, k]
theorem fat_sec {x K} (h : sec x K < 255) : fat x (sec x K) = K ∧ (sec x K / 2 > 0 ∨ cls x % 3 = 0) := by
  by_cases k : x < 4
  --> k : x < 4
  · interval_cases x <;> simp [sec, fat, cls] at h ⊢ <;> grind
  --> k : ¬x < 4
  · simp [sec, fat, cls, k]

structure Idx where
  (J l p x a : ℕ)
abbrev Form : Type := ℕ → ℕ → ℕ → ℕ → ℕ → ℝ

variable {ι M M' : Type} [AddCommGroup M] [Module ℝ M] [AddCommGroup M'] [Module ℝ M']
def lc (F : ι → M) : (ι →₀ ℝ) →ₗ[ℝ] M := Finsupp.linearCombination ℝ F
def un (e : ι) : ι →₀ ℝ := .single e 1
theorem lc_eq (F : ι → M) (w) : lc F w = ∑ e ∈ w.support, w e • F e := rfl
@[simp] theorem lc_un (F : ι → M) (e) : lc F (un e) = F e := by simp [lc, un]
@[simp] theorem lc_zero (w) : lc (fun _ : ι => (0 : M)) w = 0 := by simp [lc_eq]
theorem map_lc (T : M →ₗ[ℝ] M') (F : ι → M) (w) : T (lc F w) = lc (fun e => T (F e)) w := by simp [lc_eq]
theorem lc_apply (F : ι → M →ₗ[ℝ] M') (w p) : lc F w p = lc (F · p) w := by simp [lc_eq]
theorem lc_add (F G : ι → M) (w) : lc (fun e => F e + G e) w = lc F w + lc G w := by simp [lc_eq, sum_add_distrib]
theorem lc_sub (F G : ι → M) (w) : lc (fun e => F e - G e) w = lc F w - lc G w := by simp [lc_eq, smul_sub]
theorem lc_neg (F : ι → M) (w) : lc (fun e => -F e) w = -lc F w := by simp [lc_eq]
theorem lc_smul (c : ℝ) (F : ι → M) (w) : lc (fun e => c • F e) w = c • lc F w := (sum_congr rfl fun e _ => smul_comm (w e) c (F e)).trans (smul_sum (s := w.support)).symm
theorem lc_mem {U : Submodule ℝ M} {F : ι → M} {w} (h : ∀ e, F e ∈ U) : lc F w ∈ U := U.sum_mem fun e _ => U.smul_mem _ (h e)
theorem lc_congr {F G : ι → M} {w : ι →₀ ℝ} (h : ∀ e ∈ w.support, F e = G e) : lc F w = lc G w :=
  sum_congr rfl fun e k => congrArg (w e • ·) (h e k)
def bil (G : ι → ι → ℝ) : LinearMap.BilinForm ℝ (ι →₀ ℝ) := lc fun e => lc (G e)
theorem bil_lc (B : M →ₗ[ℝ] M →ₗ[ℝ] M') {F F' : ι → M} {w w' : ι →₀ ℝ} (G : ι → ι → ℝ) (r : M')
    (h : ∀ e ∈ w.support, ∀ e' ∈ w'.support, B (F e) (F' e') = G e e' • r) : B (lc F w) (lc F' w') = bil G w w' • r := by
  rw [map_lc B, bil, lc_apply, lc_apply, ← LinearMap.toSpanSingleton_apply]
  --> ⊢ (lc fun x => (B (F x)) ((lc F') w')) w = (LinearMap.toSpanSingleton ℝ M' r) ((lc fun x => (lc (G x)) w') w)
  simp only [map_lc]
  --> ⊢ (lc fun x => (lc fun e => (B (F x)) (F' e)) w') w = (lc fun e => (lc fun e_1 => (LinearMap.toSpanSingleton ℝ M' r) (G e e_1)) w') w
  exact lc_congr fun e k => lc_congr (h e k)

structure Net where
  (ns nb : ℕ)
  KB : ℕ → ℝ
  (bT bs bt bl bp : ℕ → ℕ)
  val : ℕ → ℕ → ℕ → ℝ

namespace Net
variable (N : Net) (ζ : ℕ → ℝ)
def blocks (t s : ℕ) : Finset ℕ := {β ∈ range N.nb | N.bT β = t ∧ N.bt β = s}
def app (t s b : ℕ) (f : ℕ → ℕ → M) : M := ∑ β ∈ N.blocks t s, ∑ a ∈ range 256, N.val β a b • f β a
abbrev Flat (β : ℕ) : Prop := N.bl β = 0 ∧ N.bp β = 0
def flat (t s b : ℕ) : ℕ →₀ ℝ := N.app t s b fun β a => if N.Flat β then un a else 0
def vv (i : ℕ) : ℝ := √(g2 * (N.KB (i + 1) - N.KB i))
def r0 (n y : ℕ) : ℝ := if y = 7 then -N.vv (n / 48) else if n % 3 = 2 ∧ 4 < y then (√(n % 48 / 3 + (6 - y) : ℕ))⁻¹ else 1
def r1 (n y : ℕ) : ℝ := if n % 3 = 0 ∧ (y = 5 ∨ y = 7) then
  (if y = 7 then N.vv (n / 48) * (n % 48 / 3 : ℕ) else 1) / √(n % 48 / 3 * (n % 48 / 3 + 2) : ℕ) else 0
def rad (n x y dp p : ℕ) : ℝ :=
  if x = y ∨ n % 3 = 1 ∧ cls x ≠ 0 ∧ cls y ≠ 0 then (if dp = 2 then N.r0 n y else if dp = 3 then N.r1 n y else 0)
  else if n % 3 = 1 ∧ x < y ∧ y < 5 then (if x + 4 = y then rad2 else rad1) (N.KB (n / 48)) (N.KB (n / 48 + 1)) p dp else 0
def wt (n β x y dl dp : ℕ) : ℝ :=
  ang (cls x) (cls y) dl (N.bs β / 2) (N.bl β) (N.bt β / 2) * if n % 3 = 1 ∧ y ≠ 7 ∨ N.Flat β then N.rad n x y dp (N.bp β) else 0
def links (n y β a : ℕ) : Idx →₀ ℝ := ∑ x ∈ range 8, ∑ dl ∈ range 3, ∑ dp ∈ range 5,
  N.wt n β x y dl dp • un ⟨fat x (N.bs β), N.bl β + dl - 1, N.bp β + dp - 2, x % 7, a⟩
def mix (n K y b : ℕ) : Idx →₀ ℝ := N.app (ten n y) (sec y K) b (N.links n y)
def ports (n x : ℕ) : Finset ℕ := {y ∈ range 8 | tslot n y = x ∧ Port n y}
def col (n K x b : ℕ) : Idx →₀ ℝ := ∑ y ∈ ports n x, N.mix n K y b
def kern (G : Form) (e e' : Idx) : ℝ := if e.J = e'.J ∧ e.l = e'.l ∧ e.p = e'.p then ζ e.l ^ 2 * G e.J e.x e.a e'.x e'.a else 0
def push (n : ℕ) (G : Form) : Form := fun K x b x' b' => bil (kern ζ G) (N.col n K x b) (N.col n K x' b')
def Gpre (i : ℕ) (G : Form) : ℕ → Form
  | 0 => G
  | j + 1 => N.push ζ (48 * i + 3 * j + 1) (N.push ζ (48 * i + 3 * j) (Gpre i G j))
def Gall (G : Form) : ℕ → Form
  | 0 => G
  | i + 1 => ∑ j ∈ range 15, N.push ζ (48 * i + 3 * j + 2) (N.push ζ (48 * i + 3 * j) (N.Gpre ζ i (Gall G i) j))
def start (κ : ℝ) (J x a : ℕ) : ℝ := if J = 0 ∧ a = 0 then (if x = 0 then 1 else if x = 4 then κ else 0) else 0
def G0 (κ : ℝ) : Form := fun J x a x' a' => start κ J x a * start κ J x' a'

structure BlockOK (β : ℕ) : Prop where
  tri : Tri (N.bs β / 2) (N.bl β) (N.bt β / 2)
  size : N.bT β < 48 * N.ns ∧ N.bT β % 48 < 42 ∧ N.bs β < 254 ∧ N.bt β < 254 ∧ N.bp β < 14
  par : (N.bs β + N.bl β + N.bt β) % 2 = 0

structure OK : Prop where
  zero : N.KB 0 = 0
  mono : ∀ i < N.ns, N.KB i < N.KB (i + 1)
  block : ∀ β < N.nb, N.BlockOK β
  ident (t s b) : t % 3 = 0 → N.flat t s b = un b ∨ N.flat t s b = 0
  first : N.flat 0 0 0 = un 0
  cover : ∀ β < N.nb, ∀ t < 48 * N.ns, N.bT β % 3 = 1 ∧ t = N.bT β + 2 ∨ N.bT β % 3 = 2 ∧ t = 48 * (N.bT β / 48 + 1) →
    ∀ a b, N.val β a b = 0 ∨ N.flat t (N.bt β) b = un b

variable {N} {n t s b β K x y dl dp : ℕ}
theorem mem_blocks : β ∈ N.blocks t s ↔ β < N.nb ∧ N.bT β = t ∧ N.bt β = s := by simp [blocks]
theorem map_app (T : M →ₗ[ℝ] M') (f) : T (N.app t s b f) = N.app t s b fun β a => T (f β a) := by simp [app]
theorem app_apply (f : ℕ → ℕ → M →ₗ[ℝ] M') (p) : N.app t s b f p = N.app t s b fun β a => f β a p := by simp [app]
theorem add_app (f g : ℕ → ℕ → M) : N.app t s b f + N.app t s b g = N.app t s b fun β a => f β a + g β a := by simp [app, sum_add_distrib]
theorem sub_app (f g : ℕ → ℕ → M) : N.app t s b f - N.app t s b g = N.app t s b fun β a => f β a - g β a := by simp [app, smul_sub]
theorem smul_app (c : ℝ) (f : ℕ → ℕ → M) : c • N.app t s b f = N.app t s b fun β a => c • f β a := map_app (c • .id) f
theorem app_mem {U : Submodule ℝ M} {f : ℕ → ℕ → M} (h : ∀ β < N.nb, N.bT β = t → N.bt β = s → ∀ a, f β a ∈ U) : N.app t s b f ∈ U :=
  sum_mem fun β k => sum_mem fun a _ => have k := mem_blocks.1 k; U.smul_mem _ (h β k.1 k.2.1 k.2.2 a)
theorem app_congr {f g : ℕ → ℕ → M} (h : ∀ β < N.nb, N.bT β = t → N.bt β = s → ∀ a, f β a = g β a) : N.app t s b f = N.app t s b g := by
  rw [← sub_eq_zero, sub_app]; /-> ⊢ (N.app t s b fun β a => f β a - g β a) = 0 -/ exact app_mem (U := ⊥) (by simpa [sub_eq_zero])

theorem BlockOK.same (B : N.BlockOK β) (h : N.bl β = 0) : N.bs β = N.bt β := by
  obtain ⟨⟨a, -, b⟩, -, c⟩ := B; /-> c : (N.bs β + N.bl β + N.bt β) % 2 = 0;  a : N.bs β / 2 ≤ N.bl β + N.bt β / 2;  b : N.bt β / 2 ≤ N.bs β / 2 + N.bl β -/ omega

theorem ang_same {a l} (T : Tri a l b) (hx : x < 4) (h : x = 0 ∨ l = 0 ∧ (b > 0 ∨ x % 3 = 0)) :
    ang x x 0 a l b = 0 ∧ ang x x 1 a l b = 1 ∧ ang x x 2 a l b = 0 := by
  refine ⟨if_neg fun h => by have := h.2.2.1; omega, ?_, if_neg fun h => by have := h.2.2.1; /-> h : AngOK x x 2 a l b;  this : (min x 1 + min x 1 + 2) % 2 = 1  ⊢ False -/ omega⟩
  --> ⊢ ang x x 1 a l b = 1
  rcases h with rfl | ⟨rfl, h⟩
  --> hx : 0 < 4  ⊢ ang 0 0 1 a l b = 1
  · exact ang_zero T
  --> h : b > 0 ∨ x % 3 = 0;  T : Tri a 0 b  ⊢ ang x x 1 a 0 b = 1
  · rw [show a = b by unfold Tri at T; omega, ang_id hx h]

variable (H : N.OK)
include H
theorem OK.app_sec (h : s / 2 > 0 ∨ cls x % 3 = 0) (f : ℕ → ℕ → M) : N.app t (sec x (fat x s)) b f = N.app t s b f := by
  refine sum_congr (filter_congr fun β k => ?_) fun _ _ => rfl
  --> β : ℕ;  k : β ∈ range N.nb  ⊢ N.bT β = t ∧ N.bt β = sec x (fat x s) ↔ N.bT β = t ∧ N.bt β = s
  have := sec_fat h; have := (H.block β (mem_range.1 k)).size; /-> this✝ : min 255 (sec x (fat x s)) = min 255 s;  this : N.bT β < 48 * N.ns ∧ N.bT β % 48 < 42 ∧ N.bs β < 254 ∧ N.bt β < 254 ∧ N.bp β < 14 -/ omega

theorem OK.edge ⦃e : Idx⦄ (h : e ∈ (N.col n K x b).support) :
    Tri (e.J / 2) e.l (K / 2) ∧ (e.J + e.l + K) % 2 = 0 ∧ e.l < 256 ∧ e.p < 16 ∧ (n % 3 = 1 → (e.x = 5 ↔ x = 5)) := by
  revert e
  --> ⊢ ∀ ⦃e : Idx⦄, e ∈ (N.col n K x b).support → …
  refine (Finsupp.mem_supported ℝ (s := {e : Idx | _}) (N.col n K x b)).1 (sum_mem fun y hy => app_mem fun β l _ e a => sum_mem fun u hu =>
    sum_mem fun dl hl => sum_mem fun dp hp => ?_)
  --> y : ℕ;  hy : y ∈ ports n x;  β : ℕ;  l : β < N.nb;  x✝ : N.bT β = ten n y;  e : N.bt β = sec y K
  --> a u : ℕ;  hu : u ∈ range 8;  dl : ℕ;  hl : dl ∈ range 3;  dp : ℕ;  hp : dp ∈ range 5
  --> ⊢ N.wt n β u y dl dp • un { J := fat u (N.bs β), l := N.bl β + dl - 1, p := N.bp β + dp - 2, x := u % 7, a := a } ∈ Finsupp.supported ℝ ℝ {e | …}
  by_cases z : N.wt n β u y dl dp = 0
  --> z : N.wt n β u y dl dp = 0
  · simp [z]
  --> z : ¬N.wt n β u y dl dp = 0
  refine Submodule.smul_mem _ _ (Finsupp.single_mem_supported _ _ ?_)
  --> ⊢ { J := fat u (N.bs β), l := N.bl β + dl - 1, p := N.bp β + dp - 2, x := u % 7, a := a } ∈ {e | Tri (e.J / 2) e.l (K / 2) ∧ (e.J + e.l + K) % 2 = 0 ∧ e.l < 256 ∧ e.p < 16 ∧ (n % 3 = 1 → (e.x = 5 ↔ x = 5))}
  obtain ⟨⟨-, T, -⟩, s, par⟩ := H.block β l
  --> s : N.bT β < 48 * N.ns ∧ N.bT β % 48 < 42 ∧ N.bs β < 254 ∧ N.bt β < 254 ∧ N.bp β < 14
  --> par : (N.bs β + N.bl β + N.bt β) % 2 = 0;  T : N.bl β ≤ N.bs β / 2 + N.bt β / 2
  obtain rfl : fat y (N.bt β) = K := e ▸ (fat_sec (by omega)).1
  --> ⊢ … ∈ {e | Tri (e.J / 2) e.l (fat y (N.bt β) / 2) ∧ (e.J + e.l + fat y (N.bt β)) % 2 = 0 ∧ …}
  obtain ⟨-, -, a, b, c⟩ := (ite_ne_right_iff.1 (left_ne_zero_of_mul z)).1
  --> a : (min (cls u) 1 + min (cls y) 1 + dl) % 2 = 1;  b : N.bl β + dl > 0
  --> c : spin (cls u) (N.bs β / 2) ≤ N.bl β + dl - 1 + spin (cls y) (N.bt β / 2) ∧ N.bl β + dl - 1 ≤ spin (cls u) (N.bs β / 2) + spin (cls y) (N.bt β / 2) ∧ spin (cls y) (N.bt β / 2) ≤ spin (cls u) (N.bs β / 2) + (N.bl β + dl - 1)
  --> ⊢ { J := fat u (N.bs β), l := N.bl β + dl - 1, p := N.bp β + dp - 2, x := u % 7, a := a✝ } ∈ …
  simp only [ports, mem_filter, mem_range, Set.mem_setOf, fat_half] at hy hu hl hp ⊢
  --> hy : y < 8 ∧ tslot n y = x ∧ Port n y;  hu : u < 8;  hl : dl < 3;  hp : dp < 5
  --> ⊢ Tri (spin (cls u) (N.bs β / 2)) (N.bl β + dl - 1) (spin (cls y) (N.bt β / 2)) ∧ (fat u (N.bs β) + (N.bl β + dl - 1) + fat y (N.bt β)) % 2 = 0 ∧ N.bl β + dl - 1 < 256 ∧ N.bp β + dp - 2 < 16 ∧ (n % 3 = 1 → (u % 7 = 5 ↔ x = 5))
  refine ⟨c, by clear c; have := fat_par u (N.bs β); have := fat_par y (N.bt β); omega, by omega, by omega, fun k => ?_⟩
  --> k : n % 3 = 1  ⊢ u % 7 = 5 ↔ x = 5
  have := (ite_ne_right_iff.1 (right_ne_zero_of_mul z)).2
  --> this : N.rad n u y dp (N.bp β) ≠ 0
  clear * - this hy k hu
  grind [rad, tslot, cls]

theorem OK.mix_flat (hy : y < 8) (h : n % 3 ≠ 1 ∨ y = 7) : N.mix n K y b =
    lc (fun a => N.r0 n y • un ⟨K, 0, 0, y % 7, a⟩ + N.r1 n y • un ⟨K, 0, 1, y % 7, a⟩) (N.flat (ten n y) (sec y K) b) := by
  rw [flat, map_app]
  --> ⊢ N.mix n K y b = N.app (ten n y) (sec y K) b fun β a => … (if N.Flat β then un a else 0)
  refine app_congr fun β l _ e a => ?_
  --> β : ℕ;  l : β < N.nb;  x✝ : N.bT β = ten n y;  e : N.bt β = sec y K;  a : ℕ  ⊢ N.links n y β a = …
  have B := H.block β l
  --> B : N.BlockOK β
  obtain ⟨rfl, v⟩ := e ▸ fat_sec (x := y) (K := K) (by have := B.size; /-> this : N.bT β < 48 * N.ns ∧ N.bT β % 48 < 42 ∧ N.bs β < 254 ∧ N.bt β < 254 ∧ N.bp β < 14  ⊢ sec y K < 255 -/ omega)
  --> v : N.bt β / 2 > 0 ∨ cls y % 3 = 0;  e : N.bt β = sec y (fat y (N.bt β))
  --> ⊢ N.links n y β a = (lc fun a => N.r0 n y • un { J := fat y (N.bt β), l := 0, p := 0, x := y % 7, a := a } + N.r1 n y • un { J := fat y (N.bt β), l := 0, p := 1, x := y % 7, a := a }) (if N.Flat β then un a else 0)
  split_ifs with f
  swap; /-> f : ¬N.Flat β  ⊢ N.links n y β a = … 0 -/ · simp [links, wt, f, show ¬(n % 3 = 1 ∧ y ≠ 7) by omega]
  --> f : N.Flat β  ⊢ N.links n y β a = … (un a)
  rw [links, sum_eq_single_of_mem y (by simpa) fun x _ k => by simp [wt, show ∀ d p, N.rad n x y d p = 0 by clear * - h k; /-> x : ℕ;  k : x ≠ y -/ grind [rad, cls]]]
  --> ⊢ ∑ dl ∈ range 3, ∑ dp ∈ range 5, N.wt n β y y dl dp • un { J := fat y (N.bs β), l := N.bl β + dl - 1, p := N.bp β + dp - 2, x := y % 7, a := a } = …
  simp only [sum_range_succ, wt, ang_same B.tri (cls_lt y) (.inr ⟨f.1, v⟩)]
  simp [rad, Flat, f, B.same]

theorem OK.mix_plain (hy : y = 0 ∨ y = 5 ∨ y = 6) (h : n % 3 = 1) :
    N.mix n K y b = N.app (ten n y) K b fun β a => un ⟨N.bs β, N.bl β, N.bp β, y, a⟩ := by
  rcases hy with rfl | rfl | rfl <;> refine app_congr fun β l _ _ a => ?_ <;>
    simp [links, sum_range_succ, wt, rad, cls, h, r0, r1, ang_same (x := 0) (H.block β l).tri, fat]

omit H
theorem ports_sum (hx : x < 7) (f : ℕ → M) : ∑ y ∈ ports n x, f y = if x < 4 then f x else
    if n % 3 = 2 then (if x = 4 then f 4 + f 5 + (if 2 < n % 48 then f 6 else 0) else 0)
    else (if x ≠ 6 ∨ 2 < n % 48 then f x else 0) + if x = 5 + n % 3 then f 7 else 0 := by
  obtain h | h | h : n % 3 = 0 ∨ n % 3 = 1 ∨ n % 3 = 2 := by omega
  all_goals interval_cases x <;> simp [ports, sum_filter, sum_range_succ, tslot, Port, h]
end Net

end P
end
end

section -- P.Cell


/-! The cells of the engine and their rounding errors. -/
open Finset Numerics
noncomputable section
set_option maxHeartbeats 400000
set_option autoImplicit false
namespace P.En

set_option allowUnsafeReducibility true in
attribute [irreducible] nsite ncut nblk nkey nreg nterm nX nseg runX runO runG splitZ ntriple BK SP SG NZ CG CL CB CK DS LM LN LY TE KEY RL CM TB RAD ANG ng zkey index ident
  triple LEN KL NP NLEV CUT KB SC HH GAIN rho NO extentG delta EX GA DM FO FK KA KT RB OC XS OS ROW row0 rowOf RK CI NE NQ quad0 runsY back TOP noise
@[simp] theorem never {p : Prop} {_ : Decidable (one0 = 5 ∧ p)} (a b : ℕ) : (if one0 = 5 ∧ p then a else b) = b := if_neg (by simp [one0])
@[simp] theorem cls_eq : Numerics.cls = cls := rfl
@[simp] theorem fat_eq : Numerics.fat = fat := rfl
@[simp] theorem sec_eq : Numerics.sec = sec := rfl
@[simp] theorem stp_eq : Numerics.stp = stp := rfl
@[simp] theorem ten_eq : Numerics.ten = ten := rfl
@[simp] theorem tslot_eq : Numerics.tslot = tslot := rfl
theorem yes {p : Prop} {_ : Decidable p} (h : (if p then 1 else 0) = 1) : p := by simpa using h
theorem no {p : Prop} {_ : Decidable p} (h : p) : (if p then 1 else 0) ≠ 0 := by simpa

def lw (z o : ℕ) : ℕ := 9223372036854775808 - ∑ u ∈ range (back o), weightOf z (o - back o + u) % 9223372036854775808
def mulP (x v w : ℕ) : ℕ :=
  let a := Numerics.flip (x / 2147483648 % 2) v; let b := Numerics.flip (x / 9223372036854775808) w; let c := x % 2147483648; let d := x / 4294967296 % 2147483648
  c * (a / 4294967296) + d * (b / 4294967296) + (c * (a % 4294967296) + d * (b % 4294967296)) / 4294967296
def mulC (c v : ℕ) : ℕ := mulF (Numerics.flip (c / 9223372036854775808) v) (c % 9223372036854775808)
def dotN (o n q d e : ℕ) (T : ℕ → ℕ) : ℕ :=
  (∑ u ∈ range n, mulP (NZ (o + u % 4294967296)) (T (q + d * (u % 4294967296))) (T (q + d * (u % 4294967296) + e))) * 2 + NZ (o + n % 4294967296)
def cellY (G : ℕ → ℕ) (k : ℕ) : ℕ := dotN (k / 256 % 268435456) (dR k) (k / 68719476736) 2 1 G
def cellO (X : ℕ → ℕ) (c : ℕ) : ℕ := dotN (headO c (listO c) % 4294967296) (slen (listO c)) (headO c (listO c) / 4294967296) 8 4 X
def adr (r s : ℕ) : ℕ := let d := DS (2 * r + s / 4 % 2); rpos d + info d * ((1 + s % 2 * 1023) * (1 + s / 2 % 2 * 1048575) % 4294967296) / 1073741824 % 1024
def mixN (z k : ℕ) (f : ℕ → ℕ) : ℕ := (∑ u ∈ range (bl k), mulC (weightOf z (k / 4294967296 + u % 4294967296)) (f (TE (k / 4294967296 + u % 4294967296)))) + lw z (k / 4294967296 + bl k % 4294967296)
def cellZ (z : ℕ) (Y : ℕ → ℕ) (k : ℕ) : ℕ := mixN z k fun t => Y (adr (t % 17179869184 / 256 + dC k) (dS k) + dR k)
def word (Y Z : ℕ → ℕ) (ln a : ℕ) : ℕ := if ln < splitZ then Y a else Z a
def cellX (z : ℕ) (Y Z : ℕ → ℕ) (k : ℕ) : ℕ := mixN z k fun t => let ln := LN (t % 17179869184 / 8 + dS k)
  if dC k < dR ln then word Y Z ln (if dC k < dR ln then adr (ln / 256 + dC k) t + dR k else 0) else 9223372036854775808
def cellG (A O : ℕ → ℕ) (g : ℕ) : ℕ :=
  finish g (nparts g) (if earlier g = 0 then 9223372036854775808 else A (earlier g - 1)) (∑ u ∈ range (nparts g), amplify (Numerics.pick g u) (O (whereO (Numerics.pick g u))))

/-- The five tables `M 0, …, M 4` of a phase. -/
structure Phase (z t : ℕ) (A G : ℕ → ℕ) (M : ℕ → ℕ → ℕ) : Prop where
  Y (p) : M 0 p = cellY G (headY t p)
  Z (p) : M 1 p = cellZ z (M 0) (headZ t p)
  X (p) : M 2 p = cellX z (M 0) (M 1) (headX t p)
  O (p) : M 3 p = cellO (M 2) (spot (t + 3) p)
  F (p) : M 4 p = cellG A (M 3) (headG t p)

variable {z n r i k d v s b p q o x e a : ℕ} {t w f ε t' w' f' ε' : ℝ}
theorem dR_lt (d) : dR d < 256 := Nat.mod_lt _ (by simp)
theorem dC_lt (d) : dC d < 256 := dR_lt _
theorem byte_lt (d k) : byte d k < 256 := dR_lt _
theorem of_within (h : within a b = 1) (l : s < 7) : byte a s ≤ byte b s := by
  obtain ⟨_, _, _, _, _, _, _⟩ := yes h
  --> left✝⁵ : a / 1 % 256 ≤ b / 1 % 256;  left✝⁴ : a / 256 % 256 ≤ b / 256 % 256
  --> left✝³ : a / 65536 % 256 ≤ b / 65536 % 256;  left✝² : a / 16777216 % 256 ≤ b / 16777216 % 256
  --> left✝¹ : a / 4294967296 % 256 ≤ b / 4294967296 % 256
  --> left✝ : a / 1099511627776 % 256 ≤ b / 1099511627776 % 256
  --> right✝ : a / 281474976710656 % 256 ≤ b / 281474976710656 % 256
  interval_cases s <;> simp only [byte, P2, Nat.reduceMul, Nat.reducePow] <;> with_reducible assumption

theorem owns_run (F : Facts) (h : owns r p n = 1) (l : p ≤ v ∧ v < p + n) : runOf v = r := by
  obtain ⟨hr, e, up⟩ := yes h
  --> hr : r < nreg;  e : rpos (RL r) = p;  up : p + n ≤ rpos (RL (r + 1))
  obtain ⟨m, c⟩ := F.2.2.1
  --> m : ∀ j < nreg, rpos (RL j) ≤ rpos (RL (j + 1))
  --> c : ∀ c < ncell / 64 + 1, mapOK c (CM c) (CM (c + 1)) = 1
  have mono (a b) (h : a ≤ b) (l : b ≤ nreg) : rpos (RL a) ≤ rpos (RL b) := by
    induction h with
    --> h : owns r p n = 1;  l : a ≤ nreg  ⊢ rpos (RL a) ≤ rpos (RL a)
    | refl => rfl
    --> h : owns r p n = 1;  a✝ : a.le m✝;  ih : m✝ ≤ nreg → rpos (RL a) ≤ rpos (RL m✝);  l : m✝.succ ≤ nreg
    --> ⊢ rpos (RL a) ≤ rpos (RL m✝.succ)
    | step _ ih => exact (ih (by omega)).trans (m _ l)
  have K (a) (h : a ≤ nreg) : rpos (RL a) ≤ v ↔ a ≤ r := by have := mono a r; have := mono (r + 1) a; /-> this✝ : a ≤ r → r ≤ nreg → rpos (RL a) ≤ rpos (RL r);  this : r + 1 ≤ a → a ≤ nreg → rpos (RL (r + 1)) ≤ rpos (RL a) -/ omega
  have S (n a) (h : a ≤ r ∧ r < a + n ∧ a + n ≤ nreg) : searchRL n v a = r := by
    induction n using Nat.strong_induction_on generalizing a with | _ n ih
    --> ih : ∀ m < n, ∀ (a : ℕ), a ≤ r ∧ r < a + m ∧ a + m ≤ nreg → searchRL m v a = r
    have := K (a + n / 2)
    --> this : a + n / 2 ≤ nreg → (rpos (RL (a + n / 2)) ≤ v ↔ a + n / 2 ≤ r)
    rw [searchRL]; split_ifs; /-> h✝ : n < 2  ⊢ a = r -/ omega
    --> h✝¹ : ¬n < 2;  h✝ : rpos (RL (a + n / 2)) ≤ v  ⊢ searchRL (n - n / 2) v (a + n / 2) = r
    all_goals exact ih _ (by omega) _ (by omega)
  have := K _ le_rfl
  --> this : rpos (RL nreg) ≤ v ↔ nreg ≤ r
  replace c := yes (c (v / 64) (by rw [ncell]; /-> ⊢ v / 64 < rpos (RL nreg) / 64 + 1 -/ omega))
  --> c : CM (v / 64) ≤ nreg ∧ rpos (RL (CM (v / 64))) ≤ 64 * (v / 64) ∧ CM (v / 64 + 1) < nreg ∧ min (64 * (v / 64) + 64) ncell ≤ rpos (RL (CM (v / 64 + 1) + 1))
  simp only [runOf, never, ncell] at c ⊢
  --> c : CM (v / 64) ≤ nreg ∧ … ∧ CM (v / 64 + 1) < nreg ∧ min (64 * (v / 64) + 64) (rpos (RL nreg)) ≤ rpos (RL (CM (v / 64 + 1) + 1))
  --> ⊢ (if v < rpos (RL (CM (v / 64) + 1)) then CM (v / 64) else if v < rpos (RL (CM (v / 64) + 2)) then CM (v / 64) + 1 else if v < rpos (RL (CM (v / 64) + 3)) then CM (v / 64) + 2 else searchRL (CM (v / 64 + 1) - CM (v / 64) - 2) v (CM (v / 64) + 3)) = r
  generalize CM (v / 64) = j at c ⊢
  --> j : ℕ;  c : j ≤ nreg ∧ rpos (RL j) ≤ 64 * (v / 64) ∧ …
  --> ⊢ (if v < rpos (RL (j + 1)) then j else if v < rpos (RL (j + 2)) then j + 1 else if v < rpos (RL (j + 3)) then j + 2 else searchRL (CM (v / 64 + 1) - j - 2) v (j + 3)) = r
  have := K j; have := K (j + 1); have := K (j + 2); have := K (j + 3); have := K (CM (v / 64 + 1) + 1)
  --> this✝³ : j ≤ nreg → (rpos (RL j) ≤ v ↔ j ≤ r)
  --> this✝² : j + 1 ≤ nreg → (rpos (RL (j + 1)) ≤ v ↔ j + 1 ≤ r)
  --> this✝¹ : j + 2 ≤ nreg → (rpos (RL (j + 2)) ≤ v ↔ j + 2 ≤ r)
  --> this✝ : j + 3 ≤ nreg → (rpos (RL (j + 3)) ≤ v ↔ j + 3 ≤ r)
  --> this : CM (v / 64 + 1) + 1 ≤ nreg → (rpos (RL (CM (v / 64 + 1) + 1)) ≤ v ↔ CM (v / 64 + 1) + 1 ≤ r)
  split_ifs <;> first | omega | exact S _ _ (by omega)

theorem owns_spot (F : Facts) (h : owns r (OR k + q) n = 1) (l : o < n) : rpos (spot k (q + o)) = o ∧ info (spot k (q + o)) = info (RL r) := by
  have := owns_run F h (v := OR k + (q + o)) (by omega)
  --> this : runOf (OR k + (q + o)) = r
  simp only [runOf, never] at this
  simp only [spot, never, this, (yes h).2.1]
  --> ⊢ rpos ((OR k + (q + o) - (OR k + q)) * 1073741824 + info (RL r)) = o ∧ info ((OR k + (q + o) - (OR k + q)) * 1073741824 + info (RL r)) = info (RL r)
  clear * -; unfold rpos info; /-> ⊢ (… + RL r % 1073741824) / 1073741824 = o ∧ (… + RL r % 1073741824) % 1073741824 = RL r % 1073741824 -/ omega

theorem adr_eq : adr r s = place (DS (2 * r + s / 4 % 2)) s := by
  rcases s.mod_two_eq_zero_or_one with a | a <;> rcases (s / 2).mod_two_eq_zero_or_one with b | b <;> simp [adr, place, a, b]
theorem place_eq (h : info d = a * 1049601 + b * 1025 + e) (l : a < 256 ∧ b < 256 ∧ e < 256) : (d / 1048576 % 1024 = a ∧ d / 1024 % 1024 = a + b ∧ d % 1024 = a + b + e) ∧
    ∀ s, place d s = rpos d + if s % 2 = 0 then (if s / 2 % 2 = 0 then 0 else a + b) else if s / 2 % 2 = 0 then a else a + b + e := by
  have k : info d / 1048576 = a ∧ info d / 1024 = a * 1024 + (a + b) ∧ info d % 1024 = a + b + e := by omega
  refine ⟨by clear h; unfold info at k; omega, fun s => ?_⟩
  --> s : ℕ
  rcases s.mod_two_eq_zero_or_one with a | a <;> rcases (s / 2).mod_two_eq_zero_or_one with b | b <;> simp [place, a, b, k,
    show ∀ i, i * 1024 / 1073741824 = i / 1048576 ∧ i * 1048576 / 1073741824 = i / 1024 by omega, show info d / 1073741824 = 0 by simp [info]] <;> omega

theorem run_cell (F : Facts) (h : runOK o r x = 1) (hs : s < 7) (hi : i < byte x s) :
    runOf (o + (adr r s + i)) = r ∧ cell r (adr r s + i) = s * 65536 + i := by
  obtain ⟨O, a, b, c⟩ := yes h
  --> O : owns r (o + rpos (DS (2 * r))) (sum7 x) = 1
  --> a : info (DS (2 * r)) = dR x * 1049601 + dC x * 1025 + dS x
  --> b : info (DS (2 * r + 1)) = bs x * 1049601 + bt x * 1025 + bT x % 256
  --> c : rpos (DS (2 * r + 1)) = rpos (DS (2 * r)) + sum3 x + bl x
  replace a := place_eq a ⟨dR_lt _, dR_lt _, dR_lt _⟩
  --> a : (DS (2 * r) / 1048576 % 1024 = dR x ∧ DS (2 * r) / 1024 % 1024 = dR x + dC x ∧ DS (2 * r) % 1024 = dR x + dC x + dS x) ∧ ∀ (s : ℕ), place (DS (2 * r)) s = rpos (DS (2 * r)) + if s % 2 = 0 then if s / 2 % 2 = 0 then 0 else dR x + dC x else if s / 2 % 2 = 0 then dR x else dR x + dC x + dS x
  replace b := place_eq b ⟨dR_lt _, dR_lt _, dR_lt _⟩
  --> b : (DS (2 * r + 1) / 1048576 % 1024 = bs x ∧ DS (2 * r + 1) / 1024 % 1024 = bs x + bt x ∧ DS (2 * r + 1) % 1024 = bs x + bt x + bT x % 256) ∧ ∀ (s : ℕ), place (DS (2 * r + 1)) s = rpos (DS (2 * r + 1)) + if s % 2 = 0 then if s / 2 % 2 = 0 then 0 else bs x + bt x else if s / 2 % 2 = 0 then bs x else bs x + bt x + bT x % 256
  replace hi : i < [dR x, dC x, dS x, bl x, bs x, bt x, bT x % 256].getD s 0 := by interval_cases s <;> simpa [byte, P2, dR, dC, dS, bl, bs, bt, bT] using hi
  refine And.imp_left (owns_run F O) ?_
  --> ⊢ (o + rpos (DS (2 * r)) ≤ o + (adr r s + i) ∧ o + (adr r s + i) < o + rpos (DS (2 * r)) + sum7 x) ∧ …
  simp only [cell, never, ← place.eq_1, adr_eq, sum7, sum3, show dR (x / 4294967296) = bs x ∧ dC (x / 4294967296) = bt x ∧ dS (x / 4294967296) = bT x % 256 by
    simp [dR, dC, dS, bs, bt, bT, Nat.div_div_eq_div_mul]] at c ⊢
  --> c : rpos (DS (2 * r + 1)) = rpos (DS (2 * r)) + (dR x + dC x + dS x) + bl x  ⊢ (long)
  generalize bT x % 256 = g at *
  --> g : ℕ
  --> b : (… ∧ … ∧ DS (2 * r + 1) % 1024 = bs x + bt x + g) ∧ ∀ (s : ℕ), place (DS (2 * r + 1)) s = rpos (DS (2 * r + 1)) + if s % 2 = 0 then … else if s / 2 % 2 = 0 then bs x else bs x + bt x + g
  --> hi : i < [dR x, dC x, dS x, bl x, bs x, bt x, g].getD s 0  ⊢ (long)
  generalize hp : place _ s + i = p
  --> p : ℕ;  hp : place (DS (2 * r + s / 4 % 2)) s + i = p  ⊢ (long)
  have L : p < rpos (DS (2 * r + 1)) ↔ s < 4 := by interval_cases s <;> simp [a, b] at hi hp <;> clear * - hi hp c <;> omega
  interval_cases s <;> simp [a.2, b.2] at hi hp <;> simp only [L, Nat.reduceLT, if_true, if_false, a.1, b.1] <;> replace a := a.2 <;> replace b := b.2 <;>
    clear L <;> refine ⟨by omega, ?_⟩ <;> (repeat first | rw [if_pos (by omega)] | rw [if_neg (by omega)]) <;> simp [a, b] <;> omega

/-- `t` is a combination of words of total weight `w`, and stands for `f`. -/
def Ap (t w f ε : ℝ) : Prop := t ≤ 2 ^ 64 * w ∧ |t - 2 ^ 63 * w - f| ≤ ε
def sgn (s : ℕ) : ℝ := if s = 0 then 1 else -1
theorem Ap.mono (h : Ap t w f ε) (l : ε ≤ ε') : Ap t w f ε' := ⟨h.1, h.2.trans l⟩
theorem Ap.pos (h : Ap t w f ε) : 0 ≤ ε := (abs_nonneg _).trans h.2
theorem Ap.sum {t w f : ℕ → ℝ} {δ : ℝ} (h : ∀ u < n, Ap (t u) (w u) (f u) (δ + w u * ε)) (l : ∑ u ∈ range n, w u ≤ 1) (p : 0 ≤ ε) :
    Ap (∑ u ∈ range n, t u + 2 ^ 63 * (1 - ∑ u ∈ range n, w u)) 1 (∑ u ∈ range n, f u) (n * δ + ε) := by
  have a := sum_le_sum fun u k => (h u (mem_range.1 k)).1
  --> a : ∑ i ∈ range n, t i ≤ ∑ i ∈ range n, 2 ^ 64 * w i
  have b := (abs_sum_le_sum_abs _ _).trans (sum_le_sum fun u k => (h u (mem_range.1 k)).2)
  --> b : |∑ i ∈ range n, (t i - 2 ^ 63 * w i - f i)| ≤ ∑ i ∈ range n, (δ + w i * ε)
  simp only [sum_sub_distrib, sum_add_distrib, ← mul_sum, ← sum_mul, sum_const, card_range, nsmul_eq_mul, abs_le] at a b
  --> a : ∑ i ∈ range n, t i ≤ 2 ^ 64 * ∑ i ∈ range n, w i
  --> b : -(↑n * δ + (∑ i ∈ range n, w i) * ε) ≤ ∑ x ∈ range n, t x - 2 ^ 63 * ∑ i ∈ range n, w i - ∑ x ∈ range n, f x ∧ ∑ x ∈ range n, t x - 2 ^ 63 * ∑ i ∈ range n, w i - ∑ x ∈ range n, f x ≤ ↑n * δ + (∑ i ∈ range n, w i) * ε
  have := mul_le_of_le_one_left p l
  --> this : (∑ u ∈ range n, w u) * ε ≤ ε
  exact ⟨by linarith, abs_le.2 ⟨by linarith, by linarith⟩⟩

theorem Ap.flip (h : Ap v 1 f ε) (s) : Ap (Numerics.flip s v) 1 (sgn s * f) (ε + 1) := by
  unfold Numerics.flip sgn
  --> ⊢ Ap (↑(if s = 0 then v else 18446744073709551615 - v)) 1 ((if s = 0 then 1 else -1) * f) (ε + 1)
  split_ifs
  --> h✝ : s = 0  ⊢ Ap (↑v) 1 (1 * f) (ε + 1)
  · simpa using h.mono (by simp)
  --> h✝ : ¬s = 0  ⊢ Ap (↑(18446744073709551615 - v)) 1 (-1 * f) (ε + 1)
  have : v ≤ 2 ^ 64 * 1 := mod_cast h.1
  generalize e : _ - v = u
  --> u : ℕ;  e : 18446744073709551615 - v = u  ⊢ Ap (↑u) 1 (-1 * f) (ε + 1)
  obtain ⟨a, b⟩ : (u + v : ℝ) ≤ 2 ^ 64 ∧ (2 ^ 64 : ℝ) ≤ u + v + 1 := by norm_cast; /-> ⊢ u + v ≤ 2 ^ 64 ∧ 2 ^ 64 ≤ u + v + 1 -/ omega
  have := abs_le.1 h.2
  --> this : -ε ≤ ↑v - 2 ^ 63 * 1 - f ∧ ↑v - 2 ^ 63 * 1 - f ≤ ε
  exact ⟨by linarith [v.cast_nonneg (α := ℝ)], abs_le.2 ⟨by linarith, by linarith⟩⟩

theorem Ap.scale (h : Ap t 1 f ε) (p : 0 ≤ w) {δ} (l : t' ≤ w * t ∧ w * t ≤ t' + δ) : Ap t' w (w * f) (δ + w * ε) :=
  have a := abs_le.1 h.2
  ⟨by linear_combination l.1 + w * h.1, abs_le.2 ⟨by linear_combination l.2 + w * a.1, by linear_combination 2 * l.1 + l.2 + w * a.2⟩⟩

theorem split_mul (e v : ℕ) {W} (h : 0 < W) : e * (v / W) + e * (v % W) / W = e * v / W := by
  rw [← Nat.mul_add_div h, mul_left_comm, ← mul_add, Nat.div_add_mod]
theorem cast_div (a b : ℕ) : (a / b : ℕ) ≤ (a / b : ℝ) ∧ (a / b : ℝ) ≤ (a / b : ℕ) + 1 :=
  ⟨Nat.cast_div_le, by rw [← Nat.floor_div_eq_div (K := ℝ)]; exact (Nat.lt_floor_add_one _).le⟩

theorem mulF_le (v c : ℕ) : mulF v c ≤ (c / 2 ^ 63 * v : ℝ) ∧ (c / 2 ^ 63 * v : ℝ) ≤ mulF v c + 3 := by
  rw [div_mul_eq_mul_div, le_div_iff₀ (by simp), div_le_iff₀ (by simp)]
  --> ⊢ ↑(mulF v c) * 2 ^ 63 ≤ ↑c * ↑v ∧ ↑c * ↑v ≤ (↑(mulF v c) + 3) * 2 ^ 63
  norm_cast
  --> ⊢ mulF v c * 2 ^ 63 ≤ c * v ∧ c * v ≤ (mulF v c + 3) * 2 ^ 63
  have l := Nat.mul_lt_mul'' (v.mod_lt (y := 4294967296) (by simp)) (c.mod_lt (y := 2147483648) (by simp))
  --> l : v % 4294967296 * (c % 2147483648) < 4294967296 * 2147483648
  have e (a b p q : ℕ) : (2147483648 * p + q) * (4294967296 * a + b) = 2 ^ 63 * (a * p) + 2 ^ 32 * (a * q) + 2 ^ 31 * (b * p) + b * q := by ring
  replace e := e (v / 4294967296) (v % 4294967296) (c / 2147483648) (c % 2147483648)
  --> e : (2147483648 * (c / 2147483648) + c % 2147483648) * (4294967296 * (v / 4294967296) + v % 4294967296) = 2 ^ 63 * (v / 4294967296 * (c / 2147483648)) + 2 ^ 32 * (v / 4294967296 * (c % 2147483648)) + 2 ^ 31 * (v % 4294967296 * (c / 2147483648)) + v % 4294967296 * (c % 2147483648)
  simp only [Nat.div_add_mod] at e
  --> e : c * v = 2 ^ 63 * (v / 4294967296 * (c / 2147483648)) + 2 ^ 32 * (v / 4294967296 * (c % 2147483648)) + 2 ^ 31 * (v % 4294967296 * (c / 2147483648)) + v % 4294967296 * (c % 2147483648)
  rw [mulF, e]; omega

def val (c : ℕ) : ℝ := (c % 2147483648 : ℕ) / 2 ^ 31 * sgn (c / 2147483648)
@[simp] theorem val_zero : val 0 = 0 := by simp [val]
theorem item_lt (h : item s i ≠ 0) : i < send s := (ite_ne_right_iff.1 h).1.2
def lv (s : ℕ) : ℕ →₀ ℝ := .onFinset (range (send s)) (fun i => val (item s i)) fun _ h => mem_range.2 (item_lt fun e => h (by simp [e]))
theorem lv_apply : lv s i = val (item s i) := rfl
theorem lc_lv {M} [AddCommGroup M] [Module ℝ M] {f : ℕ → M} (h : ∀ i, item s i ≠ 0 → i < n) : lc f (lv s) = ∑ i ∈ range n, val (item s i) • f i :=
  sum_subset (s₁ := (lv s).support) (f := fun i => lv s i • f i) (fun i k => mem_range.2 (h i fun e => by simp [lv_apply, e] at k)) (by simp +contextual)
theorem sum_rect {M} [AddCommMonoid M] (f : ℕ → M) : ∑ u ∈ range (a * b), f u = ∑ i ∈ range a, ∑ k ∈ range b, f (i * b + k) := by
  induction a <;> simp [add_mul, sum_range_add, *]

theorem ap_dot {T : ℕ → ℕ} {f : ℕ → ℝ} (L : listOK s = 1) (p : 0 ≤ ε) (h : ∀ i, item s i ≠ 0 → Ap (T (q + e * i)) 1 (f i) ε) :
    Ap (dotN (spos s) (slen s) (q + e * dS s) (2 * e) e T) 1 (lc f (lv s)) (slen s * 2 + (ε + 1)) := by
  replace L := yes L
  --> L : NZ (spos s + slen s) + 4294967296 * ∑ u ∈ range (slen s), mass (NZ (spos s + u)) = 9223372036854775808
  rify at L
  --> L : ↑(NZ (spos s + slen s)) + 4294967296 * ∑ x ∈ range (slen s), ↑(mass (NZ (spos s + x))) = 9223372036854775808
  have A (i) : let w : ℝ := (item s i % 2147483648 : ℕ) / 2 ^ 31; Ap (w * Numerics.flip (item s i / 2147483648) (T (q + e * i))) w (w * (sgn (item s i / 2147483648) * f i)) (0 + w * (ε + 1)) := by
    by_cases k : item s i = 0
    --> k : item s i = 0
    · simp [k, Ap]
    --> k : ¬item s i = 0
    exact ((h i k).flip _).scale (by positivity) (by simp)
  have m (u) (h : u ≤ slen s) : u % 4294967296 = u := by unfold slen at h; /-> h : u ≤ s % 65536 -/ omega
  rw [lc_lv fun _ => item_lt, send, sum_range_add, sum_eq_zero fun i k => by simp [item, (mem_range.1 k).not_ge], zero_add, mul_comm 2 (slen s), sum_rect]
  --> ⊢ Ap … 1 (∑ i ∈ range (slen s), ∑ k ∈ range 2, val (item s (dS s + (i * 2 + k))) • f (dS s + (i * 2 + k))) (↑(slen s) * 2 + (ε + 1))
  convert Ap.sum (n := slen s) (t := fun u => mulP (NZ (spos s + u)) (T (q + e * (dS s + (u * 2 + 0)))) (T (q + e * (dS s + (u * 2 + 1)))) * 2)
    (w := fun u => mass (NZ (spos s + u)) / 2 ^ 31) (δ := 2) (ε := ε + 1) (fun u k => ?_)
    (by rw [← sum_div]; linarith [(NZ (spos s + slen s)).cast_nonneg (α := ℝ)]) (by linarith) using 1
  --> ⊢ ↑… = ∑ u ∈ range (slen s), ↑(mulP (NZ (spos s + u)) (T (q + e * (dS s + (u * 2 + 0)))) (T (q + e * (dS s + (u * 2 + 1))))) * 2 + 2 ^ 63 * (1 - ∑ u ∈ range (slen s), ↑(mass (NZ (spos s + u))) / 2 ^ 31)
  · rw [← sum_div, dotN, m _ le_rfl, sum_mul]; push_cast
    --> ⊢ ∑ x ∈ range (slen s), ↑(mulP (NZ (spos s + x % 4294967296)) (T (q + e * dS s + 2 * e * (x % 4294967296))) (T (q + e * dS s + 2 * e * (x % 4294967296) + e))) * 2 + ↑(NZ (spos s + slen s)) = … + 2 ^ 63 * (1 - (∑ i ∈ range (slen s), ↑(mass (NZ (spos s + i)))) / 2 ^ 31)
    exact congrArg₂ _ (sum_congr rfl fun u k => by rw [m u (mem_range.1 k).le]; ring_nf) (by linarith)
  --> u : ℕ;  k : u < slen s
  --> ⊢ Ap (↑(mulP (NZ (spos s + u)) (T (q + e * (dS s + (u * 2 + 0)))) (T (q + e * (dS s + (u * 2 + 1))))) * 2) (↑(mass (NZ (spos s + u))) / 2 ^ 31) (∑ k ∈ range 2, val (item s (dS s + (u * 2 + k))) • f (dS s + (u * 2 + k))) (2 + ↑(mass (NZ (spos s + u))) / 2 ^ 31 * (ε + 1))
  have a := A (dS s + (u * 2 + 0))
  --> a : let w := ↑(item s (dS s + (u * 2 + 0)) % 2147483648) / 2 ^ 31; Ap (w * ↑(Numerics.flip (item s (dS s + (u * 2 + 0)) / 2147483648) (T (q + e * (dS s + (u * 2 + 0)))))) w (w * (sgn (item s (dS s + (u * 2 + 0)) / 2147483648) * f (dS s + (u * 2 + 0)))) (0 + w * (ε + 1))
  have b := A (dS s + (u * 2 + 1))
  --> b : let w := ↑(item s (dS s + (u * 2 + 1)) % 2147483648) / 2 ^ 31; Ap (w * ↑(Numerics.flip (item s (dS s + (u * 2 + 1)) / 2147483648) (T (q + e * (dS s + (u * 2 + 1)))))) w (w * (sgn (item s (dS s + (u * 2 + 1)) / 2147483648) * f (dS s + (u * 2 + 1)))) (0 + w * (ε + 1))
  have I (j) (h : j < 2) : item s (dS s + (u * 2 + j)) = half (NZ (spos s + u)) j := by
    rw [item, if_pos (by rw [send]; omega)]; /-> ⊢ half (NZ (spos s + (dS s + (u * 2 + j) - dS s) / 2)) (dS s + (u * 2 + j) - dS s) = half (NZ (spos s + u)) j -/ simp [half, show (u * 2 + j) / 2 = u by omega]
  generalize NZ (_ + u) = x at I ⊢
  --> x : ℕ;  I : ∀ j < 2, item s (dS s + (u * 2 + j)) = half x j
  --> ⊢ Ap (↑(mulP x (T (q + e * (dS s + (u * 2 + 0)))) (T (q + e * (dS s + (u * 2 + 1))))) * 2) (↑(mass x) / 2 ^ 31) … (2 + ↑(mass x) / 2 ^ 31 * (ε + 1))
  simp only [sum_range_succ, sum_range_zero, I, Nat.reduceLT, half, Nat.reduceMod, one_ne_zero, if_true, if_false, val, mulP, mass, smul_eq_mul, Ap, abs_le,
    show x % 4294967296 % 2147483648 = x % 2147483648 ∧ x % 4294967296 / 2147483648 = x / 2147483648 % 2 ∧ x / 4294967296 / 2147483648 = x / 9223372036854775808 by omega] at a b ⊢
  generalize Numerics.flip (x / 2147483648 % 2) _ = v, Numerics.flip (x / 9223372036854775808) _ = v', x % 2147483648 = c, x / 4294967296 % 2147483648 = d at a b ⊢
  --> v v' c d : ℕ
  --> a : ↑c / 2 ^ 31 * ↑v ≤ 2 ^ 64 * (↑c / 2 ^ 31) ∧ -(0 + ↑c / 2 ^ 31 * (ε + 1)) ≤ ↑c / 2 ^ 31 * ↑v - 2 ^ 63 * (↑c / 2 ^ 31) - ↑c / 2 ^ 31 * (sgn (x / 2147483648 % 2) * f (dS s + (u * 2 + 0))) ∧ ↑c / 2 ^ 31 * ↑v - 2 ^ 63 * (↑c / 2 ^ 31) - ↑c / 2 ^ 31 * (sgn (x / 2147483648 % 2) * f (dS s + (u * 2 + 0))) ≤ 0 + ↑c / 2 ^ 31 * (ε + 1)
  --> b : ↑d / 2 ^ 31 * ↑v' ≤ 2 ^ 64 * (↑d / 2 ^ 31) ∧ -(0 + ↑d / 2 ^ 31 * (ε + 1)) ≤ ↑d / 2 ^ 31 * ↑v' - 2 ^ 63 * (↑d / 2 ^ 31) - ↑d / 2 ^ 31 * (sgn (x / 9223372036854775808) * f (dS s + (u * 2 + 1))) ∧ ↑d / 2 ^ 31 * ↑v' - 2 ^ 63 * (↑d / 2 ^ 31) - ↑d / 2 ^ 31 * (sgn (x / 9223372036854775808) * f (dS s + (u * 2 + 1))) ≤ 0 + ↑d / 2 ^ 31 * (ε + 1)
  --> ⊢ (long)
  generalize hr : _ + (_ + _) / 4294967296 = r
  --> r : ℕ
  --> hr : c * (v / 4294967296) + d * (v' / 4294967296) + (c * (v % 4294967296) + d * (v' % 4294967296)) / 4294967296 = r
  --> ⊢ (long)
  have : 4294967296 * r ≤ c * v + d * v' ∧ c * v + d * v' ≤ 4294967296 * r + 4294967296 := by
    have := congr(c * $(v.div_add_mod 4294967296) + d * $(v'.div_add_mod 4294967296))
    --> this : c * (4294967296 * (v / 4294967296) + v % 4294967296) + d * (4294967296 * (v' / 4294967296) + v' % 4294967296) = c * v + d * v'
    simp only [mul_add, mul_left_comm _ 4294967296] at this
    --> this : 4294967296 * (c * (v / 4294967296)) + c * (v % 4294967296) + (4294967296 * (d * (v' / 4294967296)) + d * (v' % 4294967296)) = c * v + d * v'
    clear * - this hr; omega
  rify at this; rw [Nat.cast_add]
  --> this : 4294967296 * ↑r ≤ ↑c * ↑v + ↑d * ↑v' ∧ ↑c * ↑v + ↑d * ↑v' ≤ 4294967296 * ↑r + 4294967296
  --> ⊢ (long)
  refine ⟨?_, ?_, ?_⟩ <;> linarith only [a, b, this]

theorem signed_eq (c) : signed c = sgn (c / 9223372036854775808) * (c % 9223372036854775808 : ℕ) := by simp [signed, sgn]
def Coef (c : ℕ) (x : ℝ) : Prop := |signed c - 2 ^ 63 * x| ≤ 6.01

theorem Ap.coef {c x} (h : Ap v 1 f ε) (l : ε ≤ 2 ^ 50) (k : Coef c x) : |signed c / 2 ^ 63 * f - x * f| ≤ 6.02 := by
  have a := abs_le.1 h.2
  --> a : -ε ≤ ↑v - 2 ^ 63 * 1 - f ∧ ↑v - 2 ^ 63 * 1 - f ≤ ε
  have : |f| ≤ 1.001 * 2 ^ 63 := abs_le.2 ⟨by linarith [v.cast_nonneg (α := ℝ)], by linarith [h.1]⟩
  grw [show _ - x * f = (signed c - 2 ^ 63 * x) * f / 2 ^ 63 by ring, abs_div, abs_mul, this, show |_ - _| ≤ _ from k]; /-> ⊢ 6.01 * (1.001 * 2 ^ 63) / |2 ^ 63| ≤ 6.02 -/ norm_num

theorem Ap.mulC {c x} (h : Ap v 1 f ε) (l : ε ≤ 2 ^ 50) (k : Coef c x) :
    Ap (mulC c v) ((c % 9223372036854775808 : ℕ) / 2 ^ 63) (x * f) (9.02 + (c % 9223372036854775808 : ℕ) / 2 ^ 63 * (ε + 1)) := by
  obtain ⟨a, b⟩ := (h.flip (c / 9223372036854775808)).scale (by positivity) (mulF_le _ (c % 9223372036854775808))
  --> a : ↑(mulF (Numerics.flip (c / 9223372036854775808) v) (c % 9223372036854775808)) ≤ 2 ^ 64 * (↑(c % 9223372036854775808) / 2 ^ 63)
  --> b : |↑(mulF (Numerics.flip (c / 9223372036854775808) v) (c % 9223372036854775808)) - 2 ^ 63 * (↑(c % 9223372036854775808) / 2 ^ 63) - ↑(c % 9223372036854775808) / 2 ^ 63 * (sgn (c / 9223372036854775808) * f)| ≤ 3 + ↑(c % 9223372036854775808) / 2 ^ 63 * (ε + 1)
  have := h.coef l k
  --> this : |signed c / 2 ^ 63 * f - x * f| ≤ 6.02
  rw [signed_eq] at this
  --> this : |sgn (c / 9223372036854775808) * ↑(c % 9223372036854775808) / 2 ^ 63 * f - x * f| ≤ 6.02
  rw [abs_le] at this b
  --> this : -6.02 ≤ … ∧ sgn (c / 9223372036854775808) * ↑(c % 9223372036854775808) / 2 ^ 63 * f - x * f ≤ 6.02
  rw [En.mulC]
  --> ⊢ Ap (↑(mulF (Numerics.flip (c / 9223372036854775808) v) (c % 9223372036854775808))) … (x * f) …
  exact ⟨a, abs_le.2 ⟨by linarith, by linarith⟩⟩

theorem ap_zero (p : 0 ≤ ε) : Ap (9223372036854775808 : ℕ) 1 0 ε := by norm_num [Ap, p]
theorem limit_le (n J) : 2 ≤ limit n J ∧ limit n J ≤ 24 := by unfold limit; /-> ⊢ (2 ≤ if n % 3 ≠ 1 then 2 else if J = 0 then 12 else 24) ∧ (if n % 3 ≠ 1 then 2 else if J = 0 then 12 else 24) ≤ 24 -/ split_ifs <;> omega
def term (m u : ℕ) : ℕ := TE (m / 4294967296 + u)

theorem Ap.copy {c x} (h : Ap v 1 f ε) (q : ε ≤ 2 ^ 50) (V : Coef c x) (e : c / 8 = 1152921504606846975) : Ap v 1 (x * f) (ε + 20) := by
  obtain ⟨x1, x2⟩ : signed c ≤ 2 ^ 63 ∧ 2 ^ 63 ≤ signed c + 8 := by rw [signed, if_pos (by omega)]; norm_cast; /-> ⊢ c % 9223372036854775808 ≤ 2 ^ 63 ∧ 2 ^ 63 ≤ c % 9223372036854775808 + 8 -/ omega
  have a := abs_le.1 (h.coef q V)
  --> a : -6.02 ≤ signed c / 2 ^ 63 * f - x * f ∧ signed c / 2 ^ 63 * f - x * f ≤ 6.02
  have b := abs_le.1 h.2
  --> b : -ε ≤ ↑v - 2 ^ 63 * 1 - f ∧ ↑v - 2 ^ 63 * 1 - f ≤ ε
  have := v.cast_nonneg (α := ℝ)
  --> this : 0 ≤ ↑v
  have := abs_le.1 ((abs_mul (signed c - 2 ^ 63) f).trans_le (mul_le_mul (b := 8) (d := 1.01 * 2 ^ 63)
    (abs_le.2 ⟨by linarith, by linarith⟩) (abs_le.2 ⟨by linarith, by linarith [h.1]⟩) (abs_nonneg _) (by simp)))
  --> this : -(8 * (1.01 * 2 ^ 63)) ≤ (signed c - 2 ^ 63) * f ∧ (signed c - 2 ^ 63) * f ≤ 8 * (1.01 * 2 ^ 63)
  exact ⟨h.1, abs_le.2 ⟨by linarith, by linarith⟩⟩

theorem ap_mix (L : ∀ o < nterm + 1, 0 < lw z o) (B : biased (d / 4294967296) n = 1) (l : n ≤ limit a b) (e : k / 4294967296 = d / 4294967296 ∧ bl k = n) {rd : ℕ → ℕ} {c f : ℕ → ℝ}
    (p : 0 ≤ ε) (q : ε ≤ 2 ^ 50) (V : ∀ u < n, Coef (weightOf z (d / 4294967296 + u)) (c u) ∧ Ap (rd (term d u)) 1 (f u) ε) :
    Ap (mixN z k rd) 1 (∑ u ∈ range n, c u * f u) (ε + (9 * limit a b + 2)) := by
  replace L := L _ (Nat.lt_succ_of_le (yes B).2)
  --> L : 0 < lw z (d / 4294967296 + n)
  have l2 := (limit_le a b).2
  --> l2 : limit a b ≤ 24
  simp only [mixN, e, show n % 4294967296 = n by omega, lw, (yes B).1, Nat.add_sub_cancel, tsub_pos_iff_lt] at L ⊢
  --> L : ∑ x ∈ range n, weightOf z (d / 4294967296 + x) % 9223372036854775808 < 9223372036854775808
  --> ⊢ Ap (↑(∑ x ∈ range n, mulC (weightOf z (d / 4294967296 + x % 4294967296)) (rd (TE (d / 4294967296 + x % 4294967296))) + (9223372036854775808 - ∑ x ∈ range n, weightOf z (d / 4294967296 + x) % 9223372036854775808))) 1 (∑ u ∈ range n, c u * f u) (ε + (9 * ↑(limit a b) + 2))
  refine Ap.mono (ε := n * 9.02 + (ε + 1)) ?_ (by rify at l l2; /-> l : ↑n ≤ ↑(limit a b);  l2 : ↑(limit a b) ≤ 24  ⊢ ↑n * 9.02 + (ε + 1) ≤ ε + (9 * ↑(limit a b) + 2) -/ linarith)
  --> ⊢ Ap … 1 (∑ u ∈ range n, c u * f u) (↑n * 9.02 + (ε + 1))
  convert Ap.sum (fun u h => (V u h).2.mulC q (V u h).1) (by rw [← sum_div, div_le_one (by simp)]; exact mod_cast L.le) (by linarith) using 1
  --> ⊢ ↑… = ∑ u ∈ range n, ↑(mulC (weightOf z (d / 4294967296 + u)) (rd (term d u))) + 2 ^ 63 * (1 - ∑ u ∈ range n, ↑(weightOf z (d / 4294967296 + u) % 9223372036854775808) / 2 ^ 63)
  rw [Nat.cast_add, Nat.cast_sub L.le, ← sum_div, Nat.cast_sum, Nat.cast_sum]
  --> ⊢ ∑ x ∈ range n, ↑(mulC … …) + (↑9223372036854775808 - ∑ x ∈ range n, ↑(weightOf z (d / 4294967296 + x) % 9223372036854775808)) = … + 2 ^ 63 * (1 - (∑ i ∈ range n, ↑(weightOf z (d / 4294967296 + i) % 9223372036854775808)) / 2 ^ 63)
  congr 1
  --> ⊢ ∑ x ∈ range n, ↑(mulC (weightOf z (d / 4294967296 + x % 4294967296)) (rd (TE (d / 4294967296 + x % 4294967296)))) = ∑ u ∈ range n, ↑(mulC (weightOf z (d / 4294967296 + u)) (rd (term d u)))
  · exact sum_congr rfl fun u h => by rw [show u % _ = u by rw [mem_range] at h; omega]; /-> u : ℕ;  h : u ∈ range n  ⊢ ↑(mulC (weightOf z (d / 4294967296 + u)) (rd (TE (d / 4294967296 + u)))) = … -/ rfl
  --> ⊢ ↑9223372036854775808 - … = …
  · push_cast; /-> ⊢ 9223372036854775808 - … = … -/ ring

end En
end P
end
end

section -- P.Dom

/-! Nonnegative quadratic forms. -/
open Finset
noncomputable section
set_option maxHeartbeats 400000
set_option autoImplicit false
namespace P
variable {ι κ : Type} {E E' : κ → κ → ℝ} {u v : κ →₀ ℝ}

theorem bil_eq : bil E u v = ∑ i ∈ u.support, ∑ j ∈ v.support, u i * v j * E i j := by simp [bil, lc_eq, mul_sum, mul_assoc]
@[simp] theorem bil_un (i j) : bil E (un i) (un j) = E i j := by simp [bil]
theorem bil_swap : bil E u v = lc (fun j => lc (E · j) u) v := by rw [bil_eq, sum_comm]; /-> ⊢ ∑ y ∈ v.support, ∑ x ∈ u.support, u x * v y * E x y = (lc fun j => (lc fun x => E x j) u) v -/ simp [lc_eq, mul_sum, mul_assoc, mul_left_comm]
theorem bil_pull (c : ι → κ →₀ ℝ) (u v) : bil E (lc c u) (lc c v) = bil (fun i j => bil E (c i) (c j)) u v :=
  (bil_lc _ _ 1 fun _ _ _ _ => (mul_one _).symm).trans (mul_one _)

def Pos (E : κ → κ → ℝ) : Prop := ∀ w, 0 ≤ bil E w w
theorem Pos.add (h : Pos E) (k : Pos E') : Pos (E + E') := fun w => by simpa [bil_eq, mul_add, sum_add_distrib] using add_nonneg (h w) (k w)
theorem pos_zero : Pos (0 : κ → κ → ℝ) := by simp [Pos, bil_eq]
theorem Pos.sum {E : ι → κ → κ → ℝ} (s) (h : ∀ t, Pos (E t)) : Pos (∑ t ∈ s, E t) := sum_induction _ Pos (fun _ _ => add) pos_zero fun t _ => h t
theorem Pos.pull (h : Pos E) (c : ι → κ →₀ ℝ) : Pos fun i j => bil E (c i) (c j) := fun w => bil_pull c w w ▸ h _
theorem Pos.scale (h : Pos E) (s : ι → ℝ) (f : ι → κ) : Pos fun i j => s i * s j * E (f i) (f j) := by
  simpa [mul_assoc, mul_left_comm] using h.pull fun i => s i • un (f i)
theorem pos_mul (s : κ → ℝ) : Pos fun i j => s i * s j := by
  simpa using Pos.scale (E := fun _ _ => 1) (fun w => by simp [bil_eq, ← sum_mul_sum, mul_self_nonneg]) s id
theorem sum_sym (s : Finset κ) (E : κ → κ → ℝ) : ∑ i ∈ s, ∑ j ∈ s, E i j = ∑ i ∈ s, ∑ j ∈ s, (E i j + E j i) / 2 := by
  simp [← sum_div, sum_add_distrib, ← sum_comm (f := E)]
theorem Pos.sym (h : Pos E) (c : ℝ) (p : 0 ≤ c) (e : ∀ i j, E' i j + E' j i = c * (E i j + E j i)) : Pos E' := fun w => by
  --> ⊢ 0 ≤ ((bil E') w) w
  refine (mul_nonneg p (h w)).trans_eq ?_
  --> ⊢ c * ((bil E) w) w = ((bil E') w) w
  simp only [bil_eq, mul_sum]
  --> ⊢ ∑ x ∈ w.support, ∑ i ∈ w.support, c * (w x * w i * E x i) = ∑ i ∈ w.support, ∑ j ∈ w.support, w i * w j * E' i j
  rw [sum_sym, eq_comm, sum_sym]
  --> ⊢ ∑ i ∈ w.support, ∑ j ∈ w.support, (w i * w j * E' i j + w j * w i * E' j i) / 2 = ∑ i ∈ w.support, ∑ j ∈ w.support, (c * (w i * w j * E i j) + c * (w j * w i * E j i)) / 2
  exact sum_congr rfl fun i _ => sum_congr rfl fun j _ => by linear_combination w i * w j / 2 * e i j

theorem pos_dom [DecidableEq κ] (S : Finset κ) (d r : κ → ℝ) (R : κ → κ → ℝ) (hr : ∀ i, 0 < r i) (hR : ∀ i j, R i j = R j i)
    (z : ∀ i, ∀ j ∉ S, R i j = 0) (h : ∀ i j, |E i j - if i = j then d i else 0| ≤ R i j) (l : ∀ i, ∑ j ∈ S, R i j * r j ≤ d i * r i) : Pos E := fun w => by
  --> ⊢ 0 ≤ ((bil E) w) w
  trans ∑ i ∈ w.support, ∑ j ∈ w.support, (w i * w j * (if i = j then d i else 0) - (w i / r i) ^ 2 * r i * (R i j * r j))
  --> ⊢ 0 ≤ ∑ i ∈ w.support, ∑ j ∈ w.support, ((w i * w j * if i = j then d i else 0) - (w i / r i) ^ 2 * r i * (R i j * r j))
  · refine sum_nonneg fun i k => ?_
    --> i : κ;  k : i ∈ w.support
    --> ⊢ 0 ≤ ∑ j ∈ w.support, ((w i * w j * if i = j then d i else 0) - (w i / r i) ^ 2 * r i * (R i j * r j))
    have := hr i
    --> this : 0 < r i
    grw [sum_sub_distrib, ← mul_sum, sum_le_sum_of_subset_of_nonneg (subset_union_left (s₂ := S)) fun j _ _ =>
      mul_nonneg ((abs_nonneg _).trans (h i j)) (hr j).le, ← sum_subset subset_union_right fun j _ k => by simp [z i j k], l]
    --> ⊢ 0 ≤ (∑ x ∈ w.support, w i * w x * if i = x then d i else 0) - (w i / r i) ^ 2 * r i * (d i * r i)
    simp only [mul_ite, mul_zero, sum_ite_eq, k, if_true]; /-> ⊢ 0 ≤ w i * w i * d i - (w i / r i) ^ 2 * r i * (d i * r i) -/ exact le_of_eq (by field)
  --> ⊢ ∑ i ∈ w.support, ∑ j ∈ w.support, ((w i * w j * if i = j then d i else 0) - (w i / r i) ^ 2 * r i * (R i j * r j)) ≤ ((bil E) w) w
  rw [bil_eq, sum_sym, sum_sym _ fun i j => w i * w j * E i j]
  --> ⊢ ∑ i ∈ w.support, ∑ j ∈ w.support, (… - … + ((w j * w i * if j = i then d j else 0) - (w j / r j) ^ 2 * r j * (R j i * r i))) / 2 ≤ ∑ i ∈ w.support, ∑ j ∈ w.support, (w i * w j * E i j + w j * w i * E j i) / 2
  refine sum_le_sum fun i _ => sum_le_sum fun j _ => ?_
  --> i : κ;  x✝¹ : i ∈ w.support;  j : κ;  x✝ : j ∈ w.support
  --> ⊢ ((w i * w j * if i = j then d i else 0) - (w i / r i) ^ 2 * r i * (R i j * r j) + ((w j * w i * if j = i then d j else 0) - (w j / r j) ^ 2 * r j * (R j i * r i))) / 2 ≤ (w i * w j * E i j + w j * w i * E j i) / 2
  have a := abs_le.1 (h i j)
  --> a : (-R i j ≤ E i j - if i = j then d i else 0) ∧ (E i j - if i = j then d i else 0) ≤ R i j
  have b := abs_le.1 (h j i)
  --> b : (-R j i ≤ E j i - if j = i then d j else 0) ∧ (E j i - if j = i then d j else 0) ≤ R j i
  have := hr i; have := hr j
  --> this✝ : 0 < r i;  this : 0 < r j
  rw [hR j] at b ⊢
  --> b : (-R i j ≤ E j i - if j = i then d j else 0) ∧ (E j i - if j = i then d j else 0) ≤ R i j
  --> ⊢ (… + (… - (w j / r j) ^ 2 * r j * (R i j * r i))) / 2 ≤ …
  generalize hx : w i / r i = x, hy : w j / r j = y
  --> x y : ℝ;  hx : w i / r i = x;  hy : w j / r j = y
  --> ⊢ (… - x ^ 2 * r i * (R i j * r j) + (… - y ^ 2 * r j * (R i j * r i))) / 2 ≤ …
  rw [div_eq_iff (hr _).ne'] at hx hy
  --> hx : w i = x * r i;  hy : w j = y * r j
  rw [hx, hy]
  --> ⊢ ((x * r i * (y * r j) * if i = j then d i else 0) - x ^ 2 * r i * (R i j * r j) + ((y * r j * (x * r i) * if j = i then d j else 0) - y ^ 2 * r j * (R i j * r i))) / 2 ≤ (x * r i * (y * r j) * E i j + y * r j * (x * r i) * E j i) / 2
  linear_combination r i * r j / 8 * ((x + y) ^ 2 * (a.1 + b.1) + (x - y) ^ 2 * (a.2 + b.2))

def PF (F : Form) : Prop := ∀ J, Pos fun p q : ℕ × ℕ => F J p.1 p.2 q.1 q.2
variable {F F' : Form} {N : Net} {ζ : ℕ → ℝ} {n : ℕ} {c : ℝ}
theorem PF.push (h : PF F) : PF (N.push ζ n F) := fun K => Pos.pull (E := Net.kern ζ F) (fun w => by
  --> ⊢ 0 ≤ ((bil (Net.kern ζ F)) w) w
  let k (e : Idx) := (e.J, e.l, e.p)
  refine (Pos.sum (w.support.image k) (fun t => (h t.1).scale (fun e => if k e = t then ζ e.l else 0) fun e => (e.x, e.a)) w).trans_eq ?_
  --> ⊢ ((bil (∑ t ∈ image k w.support, fun i j => ((if k i = t then ζ i.l else 0) * if k j = t then ζ j.l else 0) * F t.1 (i.x, i.a).1 (i.x, i.a).2 (j.x, j.a).1 (j.x, j.a).2)) w) w = ((bil (Net.kern ζ F)) w) w
  simp only [bil_eq, Finset.sum_apply]
  --> ⊢ ∑ x ∈ w.support, ∑ x_1 ∈ w.support, w x * w x_1 * ∑ c ∈ image k w.support, ((if k x = c then ζ x.l else 0) * if k x_1 = c then ζ x_1.l else 0) * F c.1 x.x x.a x_1.x x_1.a = ∑ i ∈ w.support, ∑ j ∈ w.support, w i * w j * Net.kern ζ F i j
  refine sum_congr rfl fun i _ => sum_congr rfl fun j m => ?_
  --> i : Idx;  x✝ : i ∈ w.support;  j : Idx;  m : j ∈ w.support
  --> ⊢ w i * w j * ∑ c ∈ image k w.support, ((if k i = c then ζ i.l else 0) * if k j = c then ζ j.l else 0) * F c.1 i.x i.a j.x j.a = w i * w j * Net.kern ζ F i j
  simp only [mul_ite, ite_mul, mul_zero, zero_mul, sum_ite_eq, mem_image_of_mem k m, Net.kern]
  --> ⊢ (if True then if k i = k j then w i * w j * (ζ i.l * ζ j.l * F (k j).1 i.x i.a j.x j.a) else 0 else 0) = if i.J = j.J ∧ i.l = j.l ∧ i.p = j.p then w i * w j * (ζ i.l ^ 2 * F i.J i.x i.a j.x j.a) else 0
  simp +contextual [k, sq]) fun p : ℕ × ℕ => N.col n K p.1 p.2

theorem push_lin : N.push ζ n (c • F + F') = c • N.push ζ n F + N.push ζ n F' := by
  ext
  --> ⊢ N.push ζ n (c • F + F') x✝⁴ x✝³ x✝² x✝¹ x✝ = (c • N.push ζ n F + N.push ζ n F') x✝⁴ x✝³ x✝² x✝¹ x✝
  simp only [Pi.add_apply, Pi.smul_apply, Net.push, bil_eq, smul_sum, ← sum_add_distrib, Net.kern]
  refine sum_congr rfl fun i _ => sum_congr rfl fun j _ => ?_
  --> i : Idx;  x✝¹ : i ∈ (N.col n x✝⁶ x✝⁵ x✝⁴).support;  j : Idx;  x✝ : j ∈ (N.col n x✝⁶ x✝³ x✝²).support
  --> ⊢ (long)
  split_ifs <;> simp; /-> h✝ : i.J = j.J ∧ i.l = j.l ∧ i.p = j.p  ⊢ (N.col n x✝⁶ x✝⁵ x✝⁴) i * (N.col n x✝⁶ x✝³ x✝²) j * (ζ i.l ^ 2 * (c * F i.J i.x i.a j.x j.a + F' i.J i.x i.a j.x j.a)) = c * ((N.col n x✝⁶ x✝⁵ x✝⁴) i * (N.col n x✝⁶ x✝³ x✝²) j * (ζ i.l ^ 2 * F i.J i.x i.a j.x j.a)) + (N.col n x✝⁶ x✝⁵ x✝⁴) i * (N.col n x✝⁶ x✝³ x✝²) j * (ζ i.l ^ 2 * F' i.J i.x i.a j.x j.a) -/ ring
theorem push_zero : N.push ζ n 0 = 0 := by ext; /-> ⊢ N.push ζ n 0 x✝⁴ x✝³ x✝² x✝¹ x✝ = 0 x✝⁴ x✝³ x✝² x✝¹ x✝ -/ simp [Net.push, bil_eq, Net.kern]
theorem Gall_lin : N.Gall ζ (c • F + F') n = c • N.Gall ζ F n + N.Gall ζ F' n := by
  have (i j) (F F' : Form) : N.Gpre ζ i (c • F + F') j = c • N.Gpre ζ i F j + N.Gpre ζ i F' j := by
    induction j <;> simp only [Net.Gpre, push_lin, *]
  induction n <;> simp only [Net.Gall, push_lin, sum_add_distrib, smul_sum, *]

end P
end
end

section -- P.Inv

/-! Infinitesimal rotations, on the states that are polynomials in spherical waves. -/
open Finset
open scoped RealInnerProductSpace
noncomputable section
set_option autoImplicit false
namespace P
variable {Λ : ℝ} {i : Fin 2} {l : ℕ} {q : V} {x x' z z' : FS Λ} (R T : Fn ℝ) (c : ℂ)

def der (i : Fin 2) : V →ₗ[ℝ] V := vm i ∘ₗ vd i.rev
theorem hom_der {n} (h : q ∈ Hom n) : der i q ∈ Hom n := hom_cast (hom_vm (hom_vd h _) _)
def wave (q : V) : Fn Pt := upS (harm q) * upR R * upT T
theorem cre_csmul (f) : cre f (c • x) = c • cre f x := by ext; /-> σ✝ : Multiset Pt  ⊢ ((cre f) (c • x)) σ✝ = (c • (cre f) x) σ✝ -/ simp [cre_apply, mul_left_comm _ c, pick_mul]
theorem ann_csmul (f) : ann f (c • x) = c • ann f x := by ext; /-> σ✝ : Multiset Pt  ⊢ ((ann f) (c • x)) σ✝ = (c • (ann f) x) σ✝ -/ simp [ann_apply, mul_left_comm _ c, MeasureTheory.integral_const_mul]
theorem dG_csmul (f) : dG f (c • x) = c • dG f x := by ext; /-> σ✝ : Multiset Pt  ⊢ ((dG f) (c • x)) σ✝ = (c • (dG f) x) σ✝ -/ exact mul_left_comm ..

/-- The second state is the derivative of the first. -/
inductive Der (i : Fin 2) : FS Λ → FS Λ → Prop
  | base (c : ℂ) : Der i (c • vac) 0
  | add {x x' y y' : FS Λ} : Der i x x' → Der i y y' → Der i (x + y) (x' + y')
  | up {x x' : FS Λ} {q : V} {l : ℕ} (R T : Fn ℝ) : q ∈ Hom (2 * l) → Der i x x' → Der i (cre (wave R T q) x) (cre (wave R T q) x' + cre (wave R T (der i q)) x)

theorem Der.zero : Der i (0 : FS Λ) 0 := by simpa using base (Λ := Λ) (i := i) 0
theorem Der.smul (h : Der i x x') : Der i (c • x) (c • x') := by
  induction h with
  --> ⊢ Der i (c • c✝ • vac) (c • 0)
  | base => simp [smul_smul, base]
  --> a✝¹ : Der i x✝ x'✝;  a✝ : Der i y✝ y'✝;  a : Der i (c • x✝) (c • x'✝);  b : Der i (c • y✝) (c • y'✝)
  --> ⊢ Der i (c • (x✝ + y✝)) (c • (x'✝ + y'✝))
  | add _ _ a b => simpa using a.add b
  --> q✝ : V;  l✝ : ℕ;  R T : Fn ℝ;  h : q✝ ∈ Hom (2 * ↑l✝);  a✝ : Der i x✝ x'✝
  --> a : Der i (c • x✝) (c • x'✝)
  --> ⊢ Der i (c • (cre (wave R T q✝)) x✝) (c • ((cre (wave R T q✝)) x'✝ + (cre (wave R T ((der i) q✝))) x✝))
  | up R T h _ a => simpa [cre_csmul] using a.up R T h

theorem Der.down (h : Der i x x') (k : q ∈ Hom (2 * l)) :
    Der i (ann (cj (wave R T q)) x) (ann (cj (wave R T q)) x' - ann (cj (wave R T (der i.rev q))) x) := by
  induction h with
  --> c✝ : ℂ  ⊢ Der i ((ann (cj (wave R T q))) (c✝ • vac)) ((ann (cj (wave R T q))) 0 - … (c✝ • vac))
  | base => simp [ann_csmul, zero]
  --> a✝¹ : Der i x✝ x'✝;  a✝ : Der i y✝ y'✝
  --> a : Der i ((ann (cj (wave R T q))) x✝) ((ann (cj (wave R T q))) x'✝ - (ann (cj (wave R T ((der i.rev) q)))) x✝)
  --> b : Der i ((ann (cj (wave R T q))) y✝) ((ann (cj (wave R T q))) y'✝ - (ann (cj (wave R T ((der i.rev) q)))) y✝)
  --> ⊢ Der i ((ann (cj (wave R T q))) (x✝ + y✝)) ((ann (cj (wave R T q))) (x'✝ + y'✝) - … (x✝ + y✝))
  | add _ _ a b => simpa [add_sub_add_comm] using a.add b
  | @up x x' p _ R' T' h a b =>
    --> p : V;  R' T' : Fn ℝ;  h : p ∈ Hom (2 * ↑l✝);  a : Der i x x'
    --> b : Der i ((ann (cj (wave R T q))) x) ((ann (cj (wave R T q))) x' - (ann (cj (wave R T ((der i.rev) q)))) x)
    --> ⊢ Der i ((ann (cj (wave R T q))) ((cre (wave R' T' p)) x)) ((ann (cj (wave R T q))) ((cre (wave R' T' p)) x' + (cre (wave R' T' ((der i) p))) x) - … ((cre (wave R' T' p)) x))
    have e (q p) : cj (wave R T q) * wave R' T' p = upS (cj (harm q) * harm p) * upR (cj R * R') * upT (cj T * T') := by simp [wave]; /-> ⊢ upS (cj (harm q)) * upR (cj R) * upT (cj T) * (upS (harm p) * upR R' * upT T') = upS (cj (harm q)) * upS (harm p) * (upR (cj R) * upR R') * (upT (cj T) * upT T') -/ ring
    have : av (mu Λ) (cj (wave R T q) * wave R' T' (der i p)) = av (mu Λ) (cj (wave R T (der i.rev q)) * wave R' T' p) := by
      rw [e, e, av_prod, av_prod, harm_orth k (hom_der h), harm_orth (hom_der k) h]; /-> ⊢ ↑((ip q) ((der i) p) / (2 * ↑l + 1)) * rav Λ (cj R * R') * (av labm) (cj T * T') = ↑((ip ((der i.rev) q)) p / (2 * ↑l + 1)) * rav Λ (cj R * R') * (av labm) (cj T * T') -/ simp [der, ip_vm, ip_vd]
    convert (a.smul (av (mu Λ) (cj (wave R T q) * wave R' T' p))).add (b.up R' T' h) using 1 <;> simp only [map_add, map_sub, ann_cre, this]; abel

theorem Der.adj (h : Der i.rev z z') (k : Der i x x') : ⟪z, x'⟫ = ⟪z', x⟫ := by
  induction h generalizing x x' with
  --> c✝ : ℂ  ⊢ ⟪c✝ • vac, x'⟫ = ⟪0, x⟫
  | base => induction k <;> simp [inner_add_right, inner_cre, ann_csmul, *]
  --> a✝¹ : Der i.rev x✝ x'✝;  a✝ : Der i.rev y✝ y'✝;  a : ∀ {x x' : FS Λ}, Der i x x' → ⟪x✝, x'⟫ = ⟪x'✝, x⟫
  --> b : ∀ {x x' : FS Λ}, Der i x x' → ⟪y✝, x'⟫ = ⟪y'✝, x⟫  ⊢ ⟪x✝ + y✝, x'⟫ = ⟪x'✝ + y'✝, x⟫
  | add _ _ a b => simp [inner_add_left, a k, b k]
  --> q✝ : V;  l✝ : ℕ;  R T : Fn ℝ;  h : q✝ ∈ Hom (2 * ↑l✝);  a✝ : Der i.rev x✝ x'✝
  --> a : ∀ {x x' : FS Λ}, Der i x x' → ⟪x✝, x'⟫ = ⟪x'✝, x⟫
  --> ⊢ ⟪(cre (wave R T q✝)) x✝, x'⟫ = ⟪(cre (wave R T q✝)) x'✝ + (cre (wave R T ((der i.rev) q✝))) x✝, x⟫
  | up R T h _ a => simp [inner_add_left, cre_inner, ← a (k.down R T h), inner_sub_right]

def Ders (i : Fin 2) : Submodule ℝ (FS Λ × FS Λ) := ⟨⟨⟨{x | Der i x.1 x.2}, Der.add⟩, Der.zero⟩, fun c _ => Der.smul c⟩
variable (Λ) in
def Invariant : Submodule ℝ (FS Λ) := ⨅ i, (Ders i).comap (.inl ..)
theorem mem_inv : x ∈ Invariant Λ ↔ ∀ i, Der i x 0 := Submodule.mem_iInf _

theorem inv_orth (h : z ∈ Invariant Λ) (k : x ∈ Invariant Λ) {a b : ℕ} (e : a + b = 2 * l ∧ 0 < l) : ⟪c • z, ann (cj (wave R T (mono a b))) x⟫ = 0 := by
  have (i a b) (e : a + b = 2 * l) := (((mem_inv.1 h _).smul c).up (l := l) R T (hom_cast (hom_mono a b))).adj (mem_inv.1 k i)
  --> this : ∀ (i : Fin 2) (a b : ℕ), a + b = 2 * l → ⟪(cre (wave R T (mono a b))) (c • z), 0⟫ = ⟪(cre (wave R T (mono a b))) (c • 0) + (cre (wave R T ((der i.rev) (mono a b)))) (c • z), x⟫
  rcases a with _ | a
  --> e : 0 + b = 2 * l ∧ 0 < l  ⊢ ⟪c • z, (ann (cj (wave R T (mono 0 b)))) x⟫ = 0
  · obtain ⟨b, rfl⟩ : ∃ k, b = k + 1 := ⟨b - 1, by omega⟩
    --> ⊢ ⟪c • z, (ann (cj (wave R T (mono 0 (b + 1))))) x⟫ = 0
    simpa [der, cre_inner] using (this 0 1 b (by omega)).symm
  --> e : a + 1 + b = 2 * l ∧ 0 < l  ⊢ ⟪c • z, (ann (cj (wave R T (mono (a + 1) b)))) x⟫ = 0
  · simpa [der, cre_inner, wave, inner_smul_left, Nat.cast_add_one_ne_zero] using this 1 a (b + 1) (by omega)

theorem inv_one (h : x ∈ Invariant Λ) : cre (upR R) x ∈ Invariant Λ := mem_inv.2 fun i => by
  --> ⊢ Der i ((cre (upR R)) x) 0
  simpa [wave, der] using (mem_inv.1 h i).up (l := 0) R 1 hom_one

theorem inv_two (h : x ∈ Invariant Λ) : ∑ j, cre (upS (om j) * upR R) (cre (upS (om j) * upR R) x) ∈ Invariant Λ := mem_inv.2 fun i => by
  --> ⊢ Der i (∑ j, (cre (upS (om j) * upR R)) ((cre (upS (om j) * upR R)) x)) 0
  have (a b) (e : a + b = 2) := ((mem_inv.1 h i).up (l := 1) R 1 (hom_cast (hom_mono a b))).up (l := 1) R 1 (hom_cast (hom_mono b a))
  --> this : ∀ (a b : ℕ), a + b = 2 → Der i ((cre (wave R 1 (mono b a))) ((cre (wave R 1 (mono a b))) x)) ((cre (wave R 1 (mono b a))) ((cre (wave R 1 (mono a b))) 0 + (cre (wave R 1 ((der i) (mono a b)))) x) + (cre (wave R 1 ((der i) (mono b a)))) ((cre (wave R 1 (mono a b))) x))
  convert (this 1 1 rfl).add ((this 2 0 rfl).smul (-1)) using 1
  --> ⊢ ∑ j, … = (cre (wave R 1 (mono 1 1))) ((cre (wave R 1 (mono 1 1))) x) + -1 • (cre (wave R 1 (mono 0 2))) ((cre (wave R 1 (mono 2 0))) x)
  · have (f) (x : FS Λ) : cre (upS (cst .I) * f) x = Complex.I • cre f x := by ext; /-> σ✝ : Multiset Pt  ⊢ ((cre (upS (cst Complex.I) * f)) x) σ✝ = (Complex.I • (cre f) x) σ✝ -/ simp [cre_apply, mul_assoc, pick_mul]
    simp [wave, harm_mono, wick, ww, add_mul, mul_assoc, this, cre_csmul, smul_smul, Fin.sum_univ_three, cre_cre (upS (om 1) * _) (upS (om 0) * _)]; abel
  --> ⊢ 0 = (cre (wave R 1 (mono 1 1))) ((cre (wave R 1 (mono 1 1))) 0 + (cre (wave R 1 ((der i) (mono 1 1)))) x) + (cre (wave R 1 ((der i) (mono 1 1)))) ((cre (wave R 1 (mono 1 1))) x) + -1 • ((cre (wave R 1 (mono 0 2))) ((cre (wave R 1 (mono 2 0))) 0 + (cre (wave R 1 ((der i) (mono 2 0)))) x) + (cre (wave R 1 ((der i) (mono 0 2)))) ((cre (wave R 1 (mono 2 0))) x))
  · fin_cases i <;> simp [der, wave, cre_cre (upS (harm (mono 1 1)) * _)] <;> module

/-- The states are invariant, and so are their images under the Hamiltonian, in the limit. -/
def Round (K : ℝ) (ψ : ℕ → FS Λ) : Prop := ∃ y : ℕ → FS Λ, (∀ M (x : ℝ), y M - x • ψ M ∈ Invariant Λ) ∧
  Filter.Tendsto (fun M => ‖Ham Λ (shell 0 K) (ψ M) - y M‖ ^ 2) .atTop (nhds 0)

end P
end
end

section -- P.Modes

/-! Finitely many oscillators on an incomplete space. -/
open Finset Filter
open scoped RealInnerProductSpace
noncomputable section
namespace P
variable {ι F : Type} [DecidableEq ι] [SeminormedAddCommGroup F] [InnerProductSpace ℝ F]

variable (ι F) in
structure CCR where
  b : ι → F →ₗ[ℝ] F
  d : ι → F →ₗ[ℝ] F
  adj i x y : ⟪x, d i y⟫ = ⟪b i x, y⟫
  bd i j x : b i (d j x) = (if i = j then x else 0) + d j (b i x)
  bb i j x : b i (b j x) = b j (b i x)
  dd i j x : d i (d j x) = d j (d i x)
  ind (Q : F → Prop) : Q 0 → (∀ x, (∀ i, Q (b i x)) → Q x) → ∀ x, Q x

namespace CCR
variable (C : CCR ι F) (s : Finset ι) {i : ι} (x y : F) (f g : ℕ → ℝ)

def num : Module.End ℝ F := ∑ i ∈ s, C.d i ∘ₗ C.b i
theorem num_apply : C.num s x = ∑ i ∈ s, C.d i (C.b i x) := by simp [num]
theorem num_d : C.num s (C.d i x) = C.d i (C.num s x) + if i ∈ s then C.d i x else 0 := by
  simp [num_apply, C.bd, sum_add_distrib, apply_ite (C.d _), C.dd i, add_comm]
theorem b_num : C.b i (C.num s x) = C.num s (C.b i x) + if i ∈ s then C.b i x else 0 := by
  simp [num_apply, C.bd, sum_add_distrib, C.bb i, add_comm]

def eig (n : ℕ) : Submodule ℝ F := (C.num s).eigenspace n
theorem mem_eig (n) : x ∈ C.eig s n ↔ C.num s x = (n : ℝ) • x := Module.End.mem_eigenspace_iff

theorem mem_sup : x ∈ ⨆ n, C.eig s n := by
  refine C.ind (· ∈ _) (zero_mem _) (fun x h => ?_) x
  --> h : ∀ (i : ι), (C.b i) x ∈ ⨆ n, C.eig s n
  obtain ⟨y, hy, e⟩ : C.num s x ∈ (⨆ n, C.eig s n).map (C.num s) := by
    rw [num_apply]
    --> ⊢ ∑ i ∈ s, (C.d i) ((C.b i) x) ∈ Submodule.map (C.num s) (⨆ n, C.eig s n)
    refine sum_mem fun i hi => iSup_le (a := ((⨆ n, C.eig s n).map (C.num s)).comap (C.d i)) (fun n y hy => ?_) (h i)
    --> i : ι;  hi : i ∈ s;  n : ℕ;  y : F;  hy : y ∈ C.eig s n
    --> ⊢ y ∈ Submodule.comap (C.d i) (Submodule.map (C.num s) (⨆ n, C.eig s n))
    have e : C.num s (C.d i y) = (n + 1 : ℝ) • C.d i y := by simp [num_d, hi, (C.mem_eig ..).1 hy, add_smul]
    rw [Submodule.mem_comap, ← Submodule.smul_mem_iff _ (Nat.cast_add_one_ne_zero (R := ℝ) n)]
    --> ⊢ (↑n + 1) • (C.d i) y ∈ Submodule.map (C.num s) (⨆ n, C.eig s n)
    exact ⟨_, Submodule.mem_iSup_of_mem (n + 1) (by simp [mem_eig, e]), e⟩
  simpa using add_mem hy (Submodule.mem_iSup_of_mem (b := x - y) 0 (by simp [mem_eig, e]))

theorem internal : DirectSum.IsInternal (C.eig s) :=
  DirectSum.isInternal_submodule_of_iSupIndep_of_iSup_eq_top
    ((C.num s).eigenspaces_iSupIndep.comp Nat.cast_injective) (Submodule.eq_top_iff'.2 (C.mem_sup s))

@[elab_as_elim] theorem eig_ind {Q : F → Prop} (add : ∀ x y, Q x → Q y → Q (x + y))
    (eig : ∀ (n : ℕ) x, C.num s x = (n : ℝ) • x → Q x) (x) : Q x :=
  Submodule.iSup_induction (motive := Q) _ (C.mem_sup s x) (fun n x h => eig n x ((C.mem_eig ..).1 h)) (eig 0 0 (by simp)) add

theorem b_zero {s x} (hi : i ∈ s) (h : C.num s x = 0) : C.b i x = 0 := by
  refine Submodule.disjoint_def.1 ((C.num s).eigenspaces_iSupIndep (-1)) _ ?_
    (SetLike.le_def.1 (iSup_le fun n => ?_) (C.mem_sup s _))
  --> ⊢ (C.b i) x ∈ (C.num s).eigenspace (-1)
  · simpa [h, hi, eq_neg_iff_add_eq_zero] using (C.b_num s x (i := i)).symm
  --> n : ℕ  ⊢ C.eig s n ≤ ⨆ j, ⨆ (_ : j ≠ -1), (C.num s).eigenspace j
  · exact le_iSup₂_of_le (n : ℝ) (show (n : ℝ) ≠ -1 by linarith [n.cast_nonneg (α := ℝ)]) le_rfl

@[irreducible] def fc : F →ₗ[ℝ] F := (DirectSum.toModule ℝ ℕ F fun n => f n • (C.eig s n).subtype) ∘ₗ
  (LinearEquiv.ofBijective (DirectSum.coeLinearMap _) (C.internal s)).symm.toLinearMap

theorem fc_eig {s x} {n : ℕ} (h : C.num s x = (n : ℝ) • x) (f) : C.fc s f x = f n • x := by
  have : x = DirectSum.coeLinearMap (C.eig s) (DirectSum.lof ℝ ℕ (C.eig s ·) n ⟨x, (C.mem_eig ..).2 h⟩) := by simp
  conv_lhs => rw [this, fc, LinearMap.comp_apply, LinearEquiv.coe_coe]; erw [LinearEquiv.ofBijective_symm_apply_apply]
  --> ⊢ (DirectSum.toModule ℝ ℕ F fun n => f n • (C.eig s n).subtype) ((DirectSum.lof ℝ ℕ (fun x => ↥(C.eig s x)) n) ⟨x, ⋯⟩) = f n • x
  simp

theorem fc_comm (T : F →ₗ[ℝ] F) (k : ∀ x, C.num s (T x) = T (C.num s x)) : C.fc s f (T x) = T (C.fc s f x) := by
  refine C.eig_ind s (by simp +contextual) (fun n x h => ?_) x
  --> n : ℕ;  h : (C.num s) x = ↑n • x
  rw [C.fc_eig h, C.fc_eig (n := n)] <;> simp [k, h]
theorem fc_d (hi : i ∈ s) : C.fc s f (C.d i x) = C.d i (C.fc s (fun n => f (n + 1)) x) := by
  refine C.eig_ind s (by simp +contextual) (fun n x h => ?_) x
  --> n : ℕ;  h : (C.num s) x = ↑n • x
  rw [C.fc_eig h, C.fc_eig (n := n + 1)] <;> simp [num_d, h, hi, add_smul]
theorem fc_fc : C.fc s f (C.fc s g x) = C.fc s (fun n => f n * g n) x :=
  C.eig_ind s (by simp +contextual) (fun n x h => by simp [C.fc_eig h]; module) x
theorem fc_add : C.fc s (fun n => f n + g n) x = C.fc s f x + C.fc s g x :=
  C.eig_ind s (fun _ _ a b => by simp [a, b]; abel) (fun n x h => by simp [C.fc_eig h]; module) x
theorem fc_const (c : ℝ) : C.fc s (fun _ => c) x = c • x :=
  C.eig_ind s (by simp +contextual) (fun n x h => C.fc_eig h _) x
theorem fc_id : C.fc s (fun n => n) x = C.num s x :=
  C.eig_ind s (by simp +contextual) (fun n x h => by rw [C.fc_eig h, h]) x
theorem fc_symm : ⟪x, C.fc s f y⟫ = ⟪C.fc s f x, y⟫ := by
  refine C.eig_ind s (by simp +contextual [inner_add_left]) (fun n x h => ?_) x
  --> n : ℕ;  h : (C.num s) x = ↑n • x
  refine C.eig_ind s (by simp +contextual [inner_add_right]) (fun m y k => ?_) y
  --> m : ℕ;  k : (C.num s) y = ↑m • y
  have : ⟪x, C.num s y⟫ = ⟪y, C.num s x⟫ := by simp [num_apply, inner_sum, C.adj, real_inner_comm (C.b _ x)]
  simp [h, k, C.fc_eig h, C.fc_eig k, inner_smul_right, inner_smul_left, real_inner_comm x] at this ⊢
  --> this : m = n ∨ ⟪x, y⟫ = 0  ⊢ f m = f n ∨ ⟪x, y⟫ = 0
  tauto
theorem fc_sq : ‖C.fc s f x‖ ^ 2 = ⟪x, C.fc s (fun n => f n * f n) x⟫ := by
  rw [← fc_fc, fc_symm, real_inner_self_eq_norm_sq]
theorem fc_mono {f g : ℕ → ℝ} (h : ∀ n, f n ≤ g n) : ⟪x, C.fc s f x⟫ ≤ ⟪x, C.fc s g x⟫ := by
  rw [show g = fun n => f n + √(g n - f n) * √(g n - f n) by simp [h], fc_add, inner_add_right, ← fc_sq]
  --> ⊢ ⟪x, (C.fc s f) x⟫ ≤ ⟪x, (C.fc s f) x⟫ + ‖(C.fc s fun n => √(g n - f n)) x‖ ^ 2
  simp
theorem fc_amgm {f g : ℕ → ℝ} (h : ∀ n, 0 < f n) (k : ∀ n, (f n)⁻¹ ≤ g n) :
    2 * ⟪x, y⟫ ≤ ⟪x, C.fc s f x⟫ + ⟪y, C.fc s g y⟫ := by
  have := sq_nonneg ‖C.fc s (fun n => √(f n)) x - C.fc s (fun n => (√(f n))⁻¹) y‖
  --> this : 0 ≤ ‖(C.fc s fun n => √(f n)) x - (C.fc s fun n => (√(f n))⁻¹) y‖ ^ 2
  rw [norm_sub_sq_real, fc_sq, fc_sq, ← fc_symm, fc_fc] at this
  --> this : 0 ≤ ⟪x, (C.fc s fun n => √(f n) * √(f n)) x⟫ - 2 * ⟪x, (C.fc s fun n => √(f n) * (√(f n))⁻¹) y⟫ + ⟪y, (C.fc s fun n => (√(f n))⁻¹ * (√(f n))⁻¹) y⟫
  simp only [← mul_inv, Real.mul_self_sqrt (h _).le, mul_inv_cancel₀ (Real.sqrt_pos.2 (h _)).ne', fc_const, one_smul] at this
  --> this : 0 ≤ ⟪x, (C.fc s fun n => f n) x⟫ - 2 * ⟪x, y⟫ + ⟪y, (C.fc s fun n => (f n)⁻¹) y⟫
  linarith [C.fc_mono s y k]

def p0 : F →ₗ[ℝ] F := C.fc s fun n => if n = 0 then 1 else 0
theorem num_p0 : C.num s (C.p0 s x) = 0 := by simp +contextual [← fc_id, p0, fc_fc, fc_const]
theorem p0_inner : ⟪x, C.p0 s y⟫ = ⟪C.p0 s x, C.p0 s y⟫ := by simp +contextual [p0, ← fc_symm, fc_fc]
theorem p0_inner' : ⟪C.p0 s x, y⟫ = ⟪C.p0 s x, C.p0 s y⟫ := (C.fc_symm ..).symm.trans (C.p0_inner ..)

variable (i)
/-- `T` commutes with the mode `i` up to the sign `ε`. -/
structure Comm (T : F →ₗ[ℝ] F) (ε : ℝ) : Prop where
  sq : ε * ε = 1
  b x : C.b i (T x) = ε • T (C.b i x)
  d x : C.d i (T x) = ε • T (C.d i x)

theorem p0_comm {T} (h : ∀ i ∈ s, ∃ ε, C.Comm i T ε) : C.p0 s (T x) = T (C.p0 s x) :=
  C.fc_comm _ _ _ _ fun x => by
    --> ⊢ (C.num s) (T x) = T ((C.num s) x)
    rw [num_apply, num_apply, map_sum]
    --> ⊢ ∑ i ∈ s, (C.d i) ((C.b i) (T x)) = ∑ x_1 ∈ s, T ((C.d x_1) ((C.b x_1) x))
    exact sum_congr rfl fun i hi => (h i hi).elim fun ε h => by simp [h.b, h.d, smul_smul, h.sq]

def pr : ℕ → F →ₗ[ℝ] F
  | 0 => C.p0 {i}
  | m + 1 => (√(m + 1))⁻¹ • pr m ∘ₗ C.b i

variable (m : ℕ)
theorem pr_b : C.pr i m (C.b i x) = √(m + 1) • C.pr i (m + 1) x := (smul_inv_smul₀ (by positivity) _).symm
theorem pr_d : C.pr i m (C.d i x) = √m • C.pr i (m - 1) x := by
  induction m generalizing x with
  --> ⊢ (C.pr i 0) ((C.d i) x) = √↑0 • (C.pr i (0 - 1)) x
  | zero => simp [pr, p0, fc_d, fc_const]
  | succ m ih =>
    --> ih : ∀ (x : F), (C.pr i m) ((C.d i) x) = √↑m • (C.pr i (m - 1)) x
    --> ⊢ (C.pr i (m + 1)) ((C.d i) x) = √↑(m + 1) • (C.pr i (m + 1 - 1)) x
    have : C.pr i m (C.b i (C.d i x)) = (m + 1 : ℝ) • C.pr i m x := by
      rw [C.bd, map_add, ih, pr_b, smul_smul]
      --> ⊢ (C.pr i m) (if i = i then x else 0) + (√↑m * √(↑(m - 1) + 1)) • (C.pr i (m - 1 + 1)) x = (↑m + 1) • (C.pr i m) x
      cases m
      --> ih : ∀ (x : F), (C.pr i 0) ((C.d i) x) = √↑0 • (C.pr i (0 - 1)) x
      --> ⊢ (C.pr i 0) (if i = i then x else 0) + (√↑0 * √(↑(0 - 1) + 1)) • (C.pr i (0 - 1 + 1)) x = (↑0 + 1) • (C.pr i 0) x
      · simp
      --> ih : ∀ (x : F), (C.pr i (n✝ + 1)) ((C.d i) x) = √↑(n✝ + 1) • (C.pr i (n✝ + 1 - 1)) x
      --> ⊢ (C.pr i (n✝ + 1)) (if i = i then x else 0) + (√↑(n✝ + 1) * √(↑(n✝ + 1 - 1) + 1)) • (C.pr i (n✝ + 1 - 1 + 1)) x = (↑(n✝ + 1) + 1) • (C.pr i (n✝ + 1)) x
      · simp [Real.mul_self_sqrt (Nat.cast_add_one_pos _).le]; /-> ⊢ (C.pr i (n✝ + 1)) x + (↑n✝ + 1) • (C.pr i (n✝ + 1)) x = (↑n✝ + 1 + 1) • (C.pr i (n✝ + 1)) x -/ module
    simp [pr, this, smul_smul, inv_mul_eq_div]
theorem b_pr : C.b i (C.pr i m x) = 0 := by
  induction m generalizing x with
  --> ⊢ (C.b i) ((C.pr i 0) x) = 0
  | zero => exact C.b_zero (mem_singleton_self i) (C.num_p0 ..)
  --> ih : ∀ (x : F), (C.b i) ((C.pr i m) x) = 0  ⊢ (C.b i) ((C.pr i (m + 1)) x) = 0
  | succ m ih => simp [pr, ih]
variable {C i} in
theorem Comm.pr {T ε} (h : C.Comm i T ε) (x m) : T (C.pr i m x) = ε ^ m • C.pr i m (T x) := by
  induction m generalizing x with
  --> ⊢ T ((C.pr i 0) x) = ε ^ 0 • (C.pr i 0) (T x)
  | zero => simp [CCR.pr, C.p0_comm {i} x (T := T) (by simpa using ⟨_, h⟩)]
  --> ih : ∀ (x : F), T ((C.pr i m) x) = ε ^ m • (C.pr i m) (T x)
  --> ⊢ T ((C.pr i (m + 1)) x) = ε ^ (m + 1) • (C.pr i (m + 1)) (T x)
  | succ m ih => simp [CCR.pr, ih, h.b]; match_scalars; /-> ⊢ (√(↑m + 1))⁻¹ * (ε ^ m * 1) = ε ^ (m + 1) * ((√(↑m + 1))⁻¹ * (ε * 1)) -/ linear_combination -(√(m + 1))⁻¹ * ε ^ m * h.sq

def Top (D : ℕ) (x : F) : Prop := (C.b i ^ D) x = 0
variable {C i x} in
theorem Top.mono {D D'} (h : C.Top i D x) (l : D ≤ D') : C.Top i D' x := Module.End.pow_map_zero_of_le l h
theorem top : ∀ᶠ D in atTop, C.Top i D x :=
  eventually_atTop.2 <| (C.ind (∃ D, C.Top i D ·) ⟨0, rfl⟩ (fun _ h => (h i).elim fun D h => ⟨D + 1, h⟩) x).imp
    fun _ h _ => h.mono

theorem parseval {D y} (h : C.Top i D y) : ⟪y, x⟫ = ∑ m ∈ range D, ⟪C.pr i m y, C.pr i m x⟫ := by
  suffices ∀ f, ⟪y, C.fc {i} f x⟫ = ∑ m ∈ range D, f m * ⟪C.pr i m y, C.pr i m x⟫ by
    --> this : ∀ (f : ℕ → ℝ), ⟪y, (C.fc {i} f) x⟫ = ∑ m ∈ range D, f m * ⟪(C.pr i m) y, (C.pr i m) x⟫
    simpa [fc_const] using this fun _ => 1
  induction D generalizing x y with
  --> h : C.Top i 0 y
  --> ⊢ ∀ (f : ℕ → ℝ), ⟪y, (C.fc {i} f) x⟫ = ∑ m ∈ range 0, f m * ⟪(C.pr i m) y, (C.pr i m) x⟫
  | zero => simp [show y = 0 from h]
  | succ D ih =>
    --> ih : ∀ (x : F) {y : F}, C.Top i D y → ∀ (f : ℕ → ℝ), ⟪y, (C.fc {i} f) x⟫ = ∑ m ∈ range D, f m * ⟪(C.pr i m) y, (C.pr i m) x⟫
    --> h : C.Top i (D + 1) y
    --> ⊢ ∀ (f : ℕ → ℝ), ⟪y, (C.fc {i} f) x⟫ = ∑ m ∈ range (D + 1), f m * ⟪(C.pr i m) y, (C.pr i m) x⟫
    intro f
    --> f : ℕ → ℝ
    have : f = fun n => f n / n * n + f 0 * if n = 0 then 1 else 0 := by ext n; /-> n : ℕ  ⊢ f n = f n / ↑n * ↑n + f 0 * if n = 0 then 1 else 0 -/ split_ifs <;> simp [*]
    conv_lhs => rw [this, fc_add, ← fc_fc, ← fc_fc, fc_id, fc_const, num_apply, sum_singleton,
      fc_d _ _ _ _ (mem_singleton_self i), inner_add_right, C.adj, ih _ (y := C.b i y) h, inner_smul_right, ← p0, p0_inner]
    --> ⊢ ∑ m ∈ range D, f (m + 1) / ↑(m + 1) * ⟪(C.pr i m) ((C.b i) y), (C.pr i m) ((C.b i) x)⟫ + f 0 * ⟪(C.p0 {i}) y, (C.p0 {i}) x⟫ = …
    rw [sum_range_succ']
    --> ⊢ … = ∑ k ∈ range D, f (k + 1) * ⟪(C.pr i (k + 1)) y, (C.pr i (k + 1)) x⟫ + f 0 * ⟪(C.pr i 0) y, (C.pr i 0) x⟫
    congr! 2 with m
    --> m : ℕ;  a✝ : m ∈ range D  ⊢ … = f (m + 1) * ⟪(C.pr i (m + 1)) y, (C.pr i (m + 1)) x⟫
    simp [pr, inner_smul_left, inner_smul_right]; field_simp; rw [Real.sq_sqrt (by positivity)]; /-> ⊢ f (m + 1) * … * (↑m + 1) = f (m + 1) * (↑m + 1) * ⟪(C.pr i m) ((C.b i) y), (C.pr i m) ((C.b i) x)⟫ -/ ring

end CCR

theorem norm_lin (a b : ℝ) (x y : F) : ‖a • x + b • y‖ ^ 2 = a ^ 2 * ‖x‖ ^ 2 + 2 * a * b * ⟪x, y⟫ + b ^ 2 * ‖y‖ ^ 2 := by
  simp [norm_add_sq_real, norm_smul, mul_pow, inner_smul_left, inner_smul_right]; /-> ⊢ 2 * (b * (a * ⟪x, y⟫)) = 2 * a * b * ⟪x, y⟫ -/ ring

/-- The gap of a birth and death chain with linear rates. -/
theorem chain_gap {p q : ℕ → ℝ} {γ : ℝ} (hγ : 0 ≤ γ) (hp : ∀ m, p m ^ 2 = m + 1) (hq : ∀ m, q m ≠ 0)
    (hs : ∀ m, q (m + 1) ^ 2 = q m ^ 2 + 1 - γ) (D : ℕ) :
    ∃ g : ℕ → ℝ, ∑ m ∈ range (D + 1), g m ^ 2 = 1 ∧ ∀ x : ℕ → F,
      γ * (∑ m ∈ range (D + 1), ‖x m‖ ^ 2 - ‖∑ m ∈ range (D + 1), g m • x m‖ ^ 2) ≤
        ∑ m ∈ range D, ‖p m • x (m + 1) + q m • x m‖ ^ 2 := by
  have p0 (m : ℕ) : p m ≠ 0 := fun h => Nat.cast_add_one_ne_zero (R := ℝ) m (by simp [← hp, h])
  obtain ⟨g, g0, gs, g1⟩ : ∃ g : ℕ → ℝ, (∀ m, g m ≠ 0) ∧ (∀ m, g (m + 1) = g m * (-q m / p m)) ∧
      ∑ m ∈ range (D + 1), g m ^ 2 = 1 := by
    let g (m : ℕ) := ∏ k ∈ range m, (-q k / p k)
    have : 0 < ∑ m ∈ range (D + 1), g m ^ 2 := by rw [sum_range_succ', show g 0 = 1 from rfl]; /-> ⊢ 0 < ∑ k ∈ range D, g (k + 1) ^ 2 + 1 ^ 2 -/ positivity
    refine ⟨fun m => g m / √(∑ m ∈ range (D + 1), g m ^ 2), fun m => div_ne_zero ?_ (by positivity), fun m => ?_, ?_⟩
    --> m : ℕ  ⊢ g m ≠ 0
    · simp [g, prod_eq_zero_iff, p0, hq]
    --> m : ℕ
    --> ⊢ (fun m => g m / √(∑ m ∈ range (D + 1), g m ^ 2)) (m + 1) = (fun m => g m / √(∑ m ∈ range (D + 1), g m ^ 2)) m * (-q m / p m)
    · rw [div_mul_eq_mul_div]; /-> ⊢ … = g m * (-q m / p m) / √(∑ m ∈ range (D + 1), g m ^ 2) -/ exact congrArg (· / _) (prod_range_succ ..)
    --> ⊢ ∑ m ∈ range (D + 1), (fun m => g m / √(∑ m ∈ range (D + 1), g m ^ 2)) m ^ 2 = 1
    · simp [div_pow, ← sum_div, this.le, this.ne']
  have ker (m : ℕ) : p m * g (m + 1) = -q m * g m := by rw [gs]; /-> ⊢ p m * (g m * (-q m / p m)) = -q m * g m -/ field_simp [p0]
  refine ⟨g, g1, fun x => ?_⟩
  --> x : ℕ → F
  generalize hη : ∑ m ∈ range (D + 1), g m • x m = η
  --> η : F;  hη : ∑ m ∈ range (D + 1), g m • x m = η
  --> ⊢ γ * (∑ m ∈ range (D + 1), ‖x m‖ ^ 2 - ‖η‖ ^ 2) ≤ ∑ m ∈ range D, ‖p m • x (m + 1) + q m • x m‖ ^ 2
  obtain ⟨x, rfl⟩ : ∃ z : ℕ → F, x = fun m => z m + g m • η := ⟨fun m => x m - g m • η, by simp⟩
  --> ⊢ γ * (∑ m ∈ range (D + 1), ‖(fun m => x m + g m • η) m‖ ^ 2 - ‖η‖ ^ 2) ≤ ∑ m ∈ range D, ‖p m • (fun m => x m + g m • η) (m + 1) + q m • (fun m => x m + g m • η) m‖ ^ 2
  simp only [smul_add, sum_add_distrib, smul_smul, ← sum_smul, ← sq, g1, one_smul, add_eq_right] at hη
  --> hη : ∑ x_1 ∈ range (D + 1), g x_1 • x x_1 = 0
  have e (m : ℕ) : p m • (x (m + 1) + g (m + 1) • η) + q m • (x m + g m • η) = p m • x (m + 1) + q m • x m := by
    linear_combination (norm := module) ker m • η
  have e' : ∑ m ∈ range (D + 1), ‖x m + g m • η‖ ^ 2 - ‖η‖ ^ 2 = ∑ m ∈ range (D + 1), ‖x m‖ ^ 2 := by
    simpa [norm_add_sq_real, norm_smul, mul_pow, sum_add_distrib, ← sum_mul, ← mul_sum, g1, inner_smul_right, sum_inner,
      inner_smul_left] using congrArg (⟪·, η⟫) hη
  simp only [e, e']
  --> ⊢ γ * ∑ m ∈ range (D + 1), ‖x m‖ ^ 2 ≤ ∑ x_1 ∈ range D, ‖p x_1 • x (x_1 + 1) + q x_1 • x x_1‖ ^ 2
  obtain ⟨y, y0, ys, yD⟩ : ∃ y : ℕ → F, x 0 = q 0 • y 0 ∧ (∀ m, x (m + 1) = q (m + 1) • y (m + 1) + p m • y m) ∧ y D = 0 := by
    refine ⟨fun m => (g m * q m)⁻¹ • ∑ k ∈ range (m + 1), g k • x k, by simp [smul_smul, hq, g0], fun m => ?_, by simp [hη]⟩
    --> m : ℕ
    --> ⊢ x (m + 1) = q (m + 1) • (fun m => (g m * q m)⁻¹ • ∑ k ∈ range (m + 1), g k • x k) (m + 1) + p m • (fun m => (g m * q m)⁻¹ • ∑ k ∈ range (m + 1), g k • x k) m
    simp only [sum_range_succ _ (m + 1), gs]
    --> ⊢ x (m + 1) = q (m + 1) • (g m * (-q m / p m) * q (m + 1))⁻¹ • (∑ k ∈ range (m + 1), g k • x k + (g m * (-q m / p m)) • x (m + 1)) + p m • …
    match_scalars <;> field_simp [p0, hq, g0]; /-> ⊢ 0 * g m * q m = p m * (-1 + 1) -/ ring
  have key (n : ℕ) : γ * (∑ m ∈ range (n + 1), ‖x m‖ ^ 2 - 2 * q n * ⟪x n, y n⟫ + (q n ^ 2 - n) * ‖y n‖ ^ 2) ≤
      ∑ m ∈ range n, ‖p m • x (m + 1) + q m • x m‖ ^ 2 := by
    induction n with
    --> ⊢ γ * (∑ m ∈ range (0 + 1), ‖x m‖ ^ 2 - 2 * q 0 * ⟪x 0, y 0⟫ + (q 0 ^ 2 - ↑0) * ‖y 0‖ ^ 2) ≤ ∑ m ∈ range 0, ‖p m • x (m + 1) + q m • x m‖ ^ 2
    | zero => simp [y0, norm_smul, mul_pow, inner_smul_left]; /-> ⊢ γ * (q 0 ^ 2 * ‖y 0‖ ^ 2 - 2 * q 0 * (q 0 * ‖y 0‖ ^ 2) + q 0 ^ 2 * ‖y 0‖ ^ 2) ≤ 0 -/ linarith
    | succ n ih =>
      --> ih : γ * (∑ m ∈ range (n + 1), ‖x m‖ ^ 2 - 2 * q n * ⟪x n, y n⟫ + (q n ^ 2 - ↑n) * ‖y n‖ ^ 2) ≤ ∑ m ∈ range n, ‖p m • x (m + 1) + q m • x m‖ ^ 2
      --> ⊢ γ * (∑ m ∈ range (n + 1 + 1), ‖x m‖ ^ 2 - 2 * q (n + 1) * ⟪x (n + 1), y (n + 1)⟫ + (q (n + 1) ^ 2 - ↑(n + 1)) * ‖y (n + 1)‖ ^ 2) ≤ ∑ m ∈ range (n + 1), ‖p m • x (m + 1) + q m • x m‖ ^ 2
      rw [sum_range_succ _ (n + 1), sum_range_succ (fun m => ‖p m • _ + _‖ ^ 2)]
      --> ⊢ γ * (∑ x_1 ∈ range (n + 1), ‖x x_1‖ ^ 2 + ‖x (n + 1)‖ ^ 2 - … + …) ≤ ∑ x_1 ∈ range n, ‖p x_1 • x (x_1 + 1) + q x_1 • x x_1‖ ^ 2 + ‖p n • x (n + 1) + q n • x n‖ ^ 2
      have a := sq_nonneg ‖p n • x (n + 1) + q n • x n - γ • y n‖
      --> a : 0 ≤ ‖p n • x (n + 1) + q n • x n - γ • y n‖ ^ 2
      have b := mul_nonneg hγ (sq_nonneg ‖p n • y (n + 1) + q (n + 1) • y n‖)
      --> b : 0 ≤ γ * ‖p n • y (n + 1) + q (n + 1) • y n‖ ^ 2
      rw [norm_sub_sq_real] at a
      --> a : 0 ≤ ‖p n • x (n + 1) + q n • x n‖ ^ 2 - 2 * ⟪p n • x (n + 1) + q n • x n, γ • y n⟫ + ‖γ • y n‖ ^ 2
      generalize ‖p n • x (n + 1) + q n • x n‖ = w at a ⊢
      --> w : ℝ;  a : 0 ≤ w ^ 2 - 2 * ⟪p n • x (n + 1) + q n • x n, γ • y n⟫ + ‖γ • y n‖ ^ 2
      --> ⊢ γ * (∑ x_1 ∈ range (n + 1), ‖x x_1‖ ^ 2 + ‖x (n + 1)‖ ^ 2 - 2 * q (n + 1) * ⟪x (n + 1), y (n + 1)⟫ + (q (n + 1) ^ 2 - ↑(n + 1)) * ‖y (n + 1)‖ ^ 2) ≤ ∑ x_1 ∈ range n, ‖p x_1 • x (x_1 + 1) + q x_1 • x x_1‖ ^ 2 + w ^ 2
      generalize ∑ m ∈ range n, ‖p m • x (m + 1) + q m • x m‖ ^ 2 = S at ih ⊢
      --> S : ℝ
      --> ih : γ * (∑ m ∈ range (n + 1), ‖x m‖ ^ 2 - 2 * q n * ⟪x n, y n⟫ + (q n ^ 2 - ↑n) * ‖y n‖ ^ 2) ≤ S
      --> ⊢ … ≤ S + w ^ 2
      simp only [ys n, real_inner_comm (y n) (y (n + 1)), norm_lin, inner_add_left, real_inner_smul_left, inner_smul_right, norm_smul, mul_pow, Real.norm_eq_abs,
        sq_abs, real_inner_self_eq_norm_sq, Nat.cast_succ] at a b ⊢
      --> a : 0 ≤ w ^ 2 - 2 * (γ * (p n * (q (n + 1) * ⟪y n, y (n + 1)⟫ + p n * ‖y n‖ ^ 2) + q n * ⟪x n, y n⟫)) + γ ^ 2 * ‖y n‖ ^ 2
      --> b : 0 ≤ γ * (p n ^ 2 * ‖y (n + 1)‖ ^ 2 + 2 * p n * q (n + 1) * ⟪y n, y (n + 1)⟫ + q (n + 1) ^ 2 * ‖y n‖ ^ 2)
      --> ⊢ γ * (∑ x_1 ∈ range (n + 1), ‖x x_1‖ ^ 2 + (q (n + 1) ^ 2 * ‖y (n + 1)‖ ^ 2 + 2 * q (n + 1) * p n * ⟪y n, y (n + 1)⟫ + p n ^ 2 * ‖y n‖ ^ 2) - 2 * q (n + 1) * (q (n + 1) * ‖y (n + 1)‖ ^ 2 + p n * ⟪y n, y (n + 1)⟫) + (q (n + 1) ^ 2 - (↑n + 1)) * ‖y (n + 1)‖ ^ 2) ≤ S + w ^ 2
      linear_combination ih + a + b + γ * (‖y (n + 1)‖ ^ 2 - ‖y n‖ ^ 2) * hp n + γ * ‖y n‖ ^ 2 * hs n
  simpa [yD] using key D

theorem sum_range_two_mul {M : Type} [AddCommMonoid M] (f : ℕ → M) (D : ℕ) :
    ∑ m ∈ range (2 * D), f m = ∑ m ∈ range D, f (2 * m) + ∑ m ∈ range D, f (2 * m + 1) := by
  induction D with
  --> ⊢ ∑ m ∈ range (2 * 0), f m = ∑ m ∈ range 0, f (2 * m) + ∑ m ∈ range 0, f (2 * m + 1)
  | zero => simp
  --> ih : ∑ m ∈ range (2 * D), f m = ∑ m ∈ range D, f (2 * m) + ∑ m ∈ range D, f (2 * m + 1)
  --> ⊢ ∑ m ∈ range (2 * (D + 1)), f m = ∑ m ∈ range (D + 1), f (2 * m) + ∑ m ∈ range (D + 1), f (2 * m + 1)
  | succ D ih => simp only [mul_add_one, sum_range_succ, ih]; /-> ⊢ ∑ m ∈ range D, f (2 * m) + ∑ m ∈ range D, f (2 * m + 1) + f (2 * D) + f (2 * D + 1) = ∑ m ∈ range D, f (2 * m) + f (2 * D) + (∑ m ∈ range D, f (2 * m + 1) + f (2 * D + 1)) -/ abel

theorem psd_sum {A : F →ₗ[ℝ] F} (h : ∀ x, 0 ≤ ⟪x, A x⟫) (s : Finset ℕ) (g : ℕ → ℝ) (x : ℕ → F) :
    ⟪∑ m ∈ s, g m • x m, A (∑ m ∈ s, g m • x m)⟫ ≤ (∑ m ∈ s, g m ^ 2) * ∑ m ∈ s, ⟪x m, A (x m)⟫ := by
  have sym (f : ℕ → ℕ → ℝ) (h : ∀ i j, 0 ≤ f i j + f j i) : 0 ≤ ∑ i ∈ s, ∑ j ∈ s, f i j := by
    have := sum_nonneg fun i (_ : i ∈ s) => sum_nonneg fun j (_ : j ∈ s) => h i j
    --> this : 0 ≤ ∑ i ∈ s, ∑ i_1 ∈ s, (f i i_1 + f i_1 i)
    simp only [sum_add_distrib] at this
    --> this : 0 ≤ ∑ x ∈ s, ∑ x_1 ∈ s, f x x_1 + ∑ x ∈ s, ∑ x_1 ∈ s, f x_1 x
    linarith [sum_comm (s := s) (t := s) (f := f)]
  rw [← sub_nonneg, sum_mul_sum]
  --> ⊢ 0 ≤ ∑ i ∈ s, ∑ j ∈ s, g i ^ 2 * ⟪x j, A (x j)⟫ - ⟪∑ m ∈ s, g m • x m, A (∑ m ∈ s, g m • x m)⟫
  simp only [map_sum, sum_inner, inner_sum, ← sum_sub_distrib]
  --> ⊢ 0 ≤ ∑ x_1 ∈ s, ∑ x_2 ∈ s, (g x_1 ^ 2 * ⟪x x_2, A (x x_2)⟫ - ⟪g x_2 • x x_2, A (g x_1 • x x_1)⟫)
  refine sym _ fun i j => ?_
  --> i j : ℕ
  --> ⊢ 0 ≤ g i ^ 2 * ⟪x j, A (x j)⟫ - ⟪g j • x j, A (g i • x i)⟫ + (g j ^ 2 * ⟪x i, A (x i)⟫ - ⟪g i • x i, A (g j • x j)⟫)
  have := h (g i • x j - g j • x i)
  --> this : 0 ≤ ⟪g i • x j - g j • x i, A (g i • x j - g j • x i)⟫
  simp only [map_sub, map_smul, inner_sub_left, inner_sub_right, real_inner_smul_left, inner_smul_right] at this ⊢
  --> this : 0 ≤ g i * (g i * ⟪x j, A (x j)⟫ - g j * ⟪x i, A (x j)⟫) - g j * (g i * ⟪x j, A (x i)⟫ - g j * ⟪x i, A (x i)⟫)
  --> ⊢ 0 ≤ g i ^ 2 * ⟪x j, A (x j)⟫ - g i * (g j * ⟪x j, A (x i)⟫) + (g j ^ 2 * ⟪x i, A (x i)⟫ - g j * (g i * ⟪x i, A (x j)⟫))
  linarith

namespace CCR
variable (C : CCR ι F) (i : ι)

/-- The operator `h` of the mode `i` has its first even excitation at `2 ω` and its odd one at `ω`. -/
def Gapped (h : F →ₗ[ℝ] F) (ε ω : ℝ) : Prop := ∀ D₀, ∃ D ≥ D₀, ∃ g : ℕ → ℝ, ∑ m ∈ range D, g m ^ 2 = 1 ∧
  (∀ m, ε ^ m = -1 → g m = 0) ∧ ∀ x, C.Top i D₀ x →
    ω * (∑ m ∈ range D, (3 + ε ^ m) / 2 * ‖C.pr i m x‖ ^ 2 - 2 * ‖∑ m ∈ range D, g m • C.pr i m x‖ ^ 2) ≤ ⟪x, h x⟫

def osc (κ τ w : ℝ) : F →ₗ[ℝ] F := κ • (C.d i + τ • C.b i - w • 1) ∘ₗ (C.b i + τ • C.d i - w • 1)

theorem adj' (x y) : ⟪x, C.b i y⟫ = ⟪C.d i x, y⟫ := by rw [real_inner_comm, ← C.adj, real_inner_comm]
theorem inner_osc (κ τ w x) : ⟪x, C.osc i κ τ w x⟫ = κ * ‖C.b i x + τ • C.d i x - w • x‖ ^ 2 := by
  have (y : F) : ⟪x, (C.d i + τ • C.b i - w • 1) y⟫ = ⟪C.b i x + τ • C.d i x - w • x, y⟫ := by
    simp [inner_sub_left, inner_sub_right, inner_add_left, inner_add_right, inner_smul_left, inner_smul_right, C.adj, C.adj']
  rw [osc, LinearMap.smul_apply, inner_smul_right, LinearMap.comp_apply, this, ← real_inner_self_eq_norm_sq]; /-> ⊢ κ * ⟪(C.b i) x + τ • (C.d i) x - w • x, (C.b i + τ • C.d i - w • 1) x⟫ = κ * ⟪(C.b i) x + τ • (C.d i) x - w • x, (C.b i) x + τ • (C.d i) x - w • x⟫ -/ rfl

theorem bessel (D x) : ∑ m ∈ range D, ‖C.pr i m x‖ ^ 2 ≤ ‖x‖ ^ 2 := by
  obtain ⟨D', h, l⟩ := ((C.top i x).and (eventually_ge_atTop D)).exists
  --> D' : ℕ;  h : C.Top i D' x;  l : D ≤ D'
  simp only [← real_inner_self_eq_norm_sq, C.parseval i x h]
  --> ⊢ ∑ x_1 ∈ range D, ⟪(C.pr i x_1) x, (C.pr i x_1) x⟫ ≤ ∑ x_1 ∈ range D', ⟪(C.pr i x_1) x, (C.pr i x_1) x⟫
  exact sum_le_sum_of_subset_of_nonneg (range_mono l) (by simp)

theorem gapped_shift {w ω : ℝ} (hw : w ≠ 0) (hω : 0 ≤ ω) (h1 : 2 * ω ≤ 1) : C.Gapped i (C.osc i 1 0 w) 1 ω := fun D => by
  --> ⊢ ∃ D_1 ≥ D, ∃ g, ∑ m ∈ range D_1, g m ^ 2 = 1 ∧ (∀ (m : ℕ), 1 ^ m = -1 → g m = 0) ∧ ∀ (x : F), C.Top i D x → ω * (∑ m ∈ range D_1, (3 + 1 ^ m) / 2 * ‖(C.pr i m) x‖ ^ 2 - 2 * ‖∑ m ∈ range D_1, g m • (C.pr i m) x‖ ^ 2) ≤ ⟪x, (C.osc i 1 0 w) x⟫
  obtain ⟨g, g1, h⟩ := chain_gap (F := F) (p := fun m => √(m + 1)) (q := fun _ => -w) zero_le_one
    (fun _ => Real.sq_sqrt (by positivity)) (by simpa) (by simp) D
  --> g : ℕ → ℝ;  g1 : ∑ m ∈ range (D + 1), g m ^ 2 = 1
  --> h : ∀ (x : ℕ → F), 1 * (∑ m ∈ range (D + 1), ‖x m‖ ^ 2 - ‖∑ m ∈ range (D + 1), g m • x m‖ ^ 2) ≤ ∑ m ∈ range D, ‖√(↑m + 1) • x (m + 1) + -w • x m‖ ^ 2
  refine ⟨D + 1, by omega, g, g1, by norm_num, fun x _ => ?_⟩
  --> x : F;  x✝ : C.Top i D x
  --> ⊢ ω * (∑ m ∈ range (D + 1), … - 2 * ‖∑ m ∈ range (D + 1), g m • (C.pr i m) x‖ ^ 2) ≤ ⟪x, (C.osc i 1 0 w) x⟫
  have a := h (C.pr i · x)
  --> a : 1 * (∑ m ∈ range (D + 1), ‖(C.pr i m) x‖ ^ 2 - ‖∑ m ∈ range (D + 1), g m • (C.pr i m) x‖ ^ 2) ≤ ∑ m ∈ range D, ‖√(↑m + 1) • (C.pr i (m + 1)) x + -w • (C.pr i m) x‖ ^ 2
  have b := C.bessel i D (C.b i x - w • x)
  --> b : ∑ m ∈ range D, ‖(C.pr i m) ((C.b i) x - w • x)‖ ^ 2 ≤ ‖(C.b i) x - w • x‖ ^ 2
  simp only [map_sub, pr_b, map_smul, neg_smul, ← sub_eq_add_neg] at a b
  --> a : … ≤ ∑ x_1 ∈ range D, ‖√(↑x_1 + 1) • (C.pr i (x_1 + 1)) x - w • (C.pr i x_1) x‖ ^ 2
  --> b : ∑ x_1 ∈ range D, ‖√(↑x_1 + 1) • (C.pr i (x_1 + 1)) x - w • (C.pr i x_1) x‖ ^ 2 ≤ ‖(C.b i) x - w • x‖ ^ 2
  simp only [inner_osc, one_pow, ← mul_sum, zero_smul, add_zero]
  --> ⊢ ω * ((3 + 1) / 2 * ∑ i_1 ∈ range (D + 1), ‖(C.pr i i_1) x‖ ^ 2 - …) ≤ 1 * ‖(C.b i) x - w • x‖ ^ 2
  nlinarith [mul_le_mul_of_nonneg_left (a.trans b) hω, sq_nonneg ‖C.b i x - w • x‖]

theorem gapped_squeeze {κ τ : ℝ} (hκ : 0 ≤ κ) (hτ : 0 < τ) (h1 : τ ^ 2 ≤ 1) :
    C.Gapped i (C.osc i κ τ 0) (-1) (κ * (1 - τ ^ 2)) := fun D => by
  --> ⊢ ∃ D_1 ≥ D, ∃ g, ∑ m ∈ range D_1, g m ^ 2 = 1 ∧ (∀ (m : ℕ), (-1) ^ m = -1 → g m = 0) ∧ ∀ (x : F), C.Top i D x → κ * (1 - τ ^ 2) * (∑ m ∈ range D_1, (3 + (-1) ^ m) / 2 * ‖(C.pr i m) x‖ ^ 2 - 2 * ‖∑ m ∈ range D_1, g m • (C.pr i m) x‖ ^ 2) ≤ ⟪x, (C.osc i κ τ 0) x⟫
  obtain ⟨g, g1, h⟩ := chain_gap (F := F) (p := fun m => √2⁻¹ * √(2 * m + 1 + 1)) (q := fun m => √2⁻¹ * (τ * √(2 * m + 1)))
    (sub_nonneg.2 h1) (fun _ => by simp (disch := positivity) only [mul_pow, Real.sq_sqrt]; ring) (fun _ => by positivity)
    (fun _ => by simp (disch := positivity) only [mul_pow, Real.sq_sqrt]; push_cast; ring) D
  --> g : ℕ → ℝ;  g1 : ∑ m ∈ range (D + 1), g m ^ 2 = 1
  --> h : ∀ (x : ℕ → F), (1 - τ ^ 2) * (∑ m ∈ range (D + 1), ‖x m‖ ^ 2 - ‖∑ m ∈ range (D + 1), g m • x m‖ ^ 2) ≤ ∑ m ∈ range D, ‖(√2⁻¹ * √(2 * ↑m + 1 + 1)) • x (m + 1) + (√2⁻¹ * (τ * √(2 * ↑m + 1))) • x m‖ ^ 2
  have o (m : ℕ) : (2 * m + 1) % 2 = 1 := by omega
  refine ⟨2 * (D + 1), by omega, fun m => if m % 2 = 0 then g (m / 2) else 0, by simpa [sum_range_two_mul],
    fun m h => if_neg fun k => by norm_num [(Nat.even_iff.2 k).neg_one_pow] at h, fun x _ => ?_⟩
  --> x : F;  x✝ : C.Top i D x
  --> ⊢ κ * (1 - τ ^ 2) * (∑ m ∈ range (2 * (D + 1)), … - 2 * ‖∑ m ∈ range (2 * (D + 1)), (fun m => if m % 2 = 0 then g (m / 2) else 0) m • (C.pr i m) x‖ ^ 2) ≤ ⟪x, (C.osc i κ τ 0) x⟫
  set y := C.b i x + τ • C.d i x
  have a : (1 - τ ^ 2) * (∑ m ∈ range (D + 1), ‖C.pr i (2 * m) x‖ ^ 2 - ‖∑ m ∈ range (D + 1), g m • C.pr i (2 * m) x‖ ^ 2) ≤
      2⁻¹ * ∑ m ∈ range D, ‖C.pr i (2 * m + 1) y‖ ^ 2 := by
    refine (h _).trans_eq ?_
    --> ⊢ ∑ m ∈ range D, ‖(√2⁻¹ * √(2 * ↑m + 1 + 1)) • (C.pr i (2 * (m + 1))) x + (√2⁻¹ * (τ * √(2 * ↑m + 1))) • (C.pr i (2 * m)) x‖ ^ 2 = …
    simp [mul_smul, ← smul_add, norm_smul, mul_pow, ← mul_sum, y, pr_b, pr_d]; /-> ⊢ ∑ i_1 ∈ range D, ‖√(2 * ↑i_1 + 1 + 1) • (C.pr i (2 * (i_1 + 1))) x + τ • √(2 * ↑i_1 + 1) • (C.pr i (2 * i_1)) x‖ ^ 2 = ∑ x_1 ∈ range D, ‖√(2 * ↑x_1 + 1 + 1) • (C.pr i (2 * x_1 + 1 + 1)) x + τ • √(2 * ↑x_1 + 1) • (C.pr i (2 * x_1)) x‖ ^ 2 -/ rfl
  have b (n : ℕ) : (1 - τ ^ 2) * ∑ m ∈ range (n + 1), ‖C.pr i (2 * m + 1) x‖ ^ 2 + τ ^ 2 * ‖C.pr i (2 * n + 1) x‖ ^ 2 ≤
      ∑ m ∈ range (n + 1), ‖C.pr i (2 * m) y‖ ^ 2 := by
    induction n with
    --> ⊢ (1 - τ ^ 2) * ∑ m ∈ range (0 + 1), ‖(C.pr i (2 * m + 1)) x‖ ^ 2 + τ ^ 2 * ‖(C.pr i (2 * 0 + 1)) x‖ ^ 2 ≤ ∑ m ∈ range (0 + 1), ‖(C.pr i (2 * m)) y‖ ^ 2
    | zero => simp [y, pr_b, pr_d]; /-> ⊢ (1 - τ ^ 2) * ‖(C.pr i 1) x‖ ^ 2 + τ ^ 2 * ‖(C.pr i 1) x‖ ^ 2 ≤ ‖(C.pr i 1) x‖ ^ 2 -/ linarith
    | succ n ih =>
      --> ih : (1 - τ ^ 2) * ∑ m ∈ range (n + 1), ‖(C.pr i (2 * m + 1)) x‖ ^ 2 + τ ^ 2 * ‖(C.pr i (2 * n + 1)) x‖ ^ 2 ≤ ∑ m ∈ range (n + 1), ‖(C.pr i (2 * m)) y‖ ^ 2
      --> ⊢ (1 - τ ^ 2) * ∑ m ∈ range (n + 1 + 1), ‖(C.pr i (2 * m + 1)) x‖ ^ 2 + τ ^ 2 * ‖(C.pr i (2 * (n + 1) + 1)) x‖ ^ 2 ≤ ∑ m ∈ range (n + 1 + 1), ‖(C.pr i (2 * m)) y‖ ^ 2
      have (m : ℕ) : ‖C.pr i (m + 1) x‖ ^ 2 ≤ ‖C.pr i m y‖ ^ 2 + τ ^ 2 * ‖C.pr i (m - 1) x‖ ^ 2 := by
        have := sq_nonneg ‖√m • C.pr i (m + 1) x + (τ * √(m + 1)) • C.pr i (m - 1) x‖
        --> this : 0 ≤ ‖√↑m • (C.pr i (m + 1)) x + (τ * √(↑m + 1)) • (C.pr i (m - 1)) x‖ ^ 2
        simp (disch := positivity) only [y, map_add, map_smul, pr_b, pr_d, smul_smul, norm_lin, mul_pow, Real.sq_sqrt] at this ⊢
        --> this : 0 ≤ ↑m * ‖(C.pr i (m + 1)) x‖ ^ 2 + 2 * √↑m * (τ * √(↑m + 1)) * ⟪(C.pr i (m + 1)) x, (C.pr i (m - 1)) x⟫ + τ ^ 2 * (↑m + 1) * ‖(C.pr i (m - 1)) x‖ ^ 2
        --> ⊢ ‖(C.pr i (m + 1)) x‖ ^ 2 ≤ (↑m + 1) * ‖(C.pr i (m + 1)) x‖ ^ 2 + 2 * √(↑m + 1) * (τ * √↑m) * ⟪(C.pr i (m + 1)) x, (C.pr i (m - 1)) x⟫ + τ ^ 2 * ↑m * ‖(C.pr i (m - 1)) x‖ ^ 2 + τ ^ 2 * ‖(C.pr i (m - 1)) x‖ ^ 2
        linarith
      have := this (2 * (n + 1))
      --> this : ‖(C.pr i (2 * (n + 1) + 1)) x‖ ^ 2 ≤ ‖(C.pr i (2 * (n + 1))) y‖ ^ 2 + τ ^ 2 * ‖(C.pr i (2 * (n + 1) - 1)) x‖ ^ 2
      rw [show 2 * (n + 1) - 1 = 2 * n + 1 by omega] at this
      --> this : ‖(C.pr i (2 * (n + 1) + 1)) x‖ ^ 2 ≤ ‖(C.pr i (2 * (n + 1))) y‖ ^ 2 + τ ^ 2 * ‖(C.pr i (2 * n + 1)) x‖ ^ 2
      simp only [sum_range_succ _ (n + 1)]; /-> ⊢ (1 - τ ^ 2) * (∑ m ∈ range (n + 1), ‖(C.pr i (2 * m + 1)) x‖ ^ 2 + ‖(C.pr i (2 * (n + 1) + 1)) x‖ ^ 2) + … ≤ ∑ m ∈ range (n + 1), ‖(C.pr i (2 * m)) y‖ ^ 2 + ‖(C.pr i (2 * (n + 1))) y‖ ^ 2 -/ linarith
  have c := C.bessel i (2 * (D + 1)) y
  --> c : ∑ m ∈ range (2 * (D + 1)), ‖(C.pr i m) y‖ ^ 2 ≤ ‖y‖ ^ 2
  rw [sum_range_two_mul, sum_range_succ fun m => ‖C.pr i (2 * m + 1) y‖ ^ 2] at c
  --> c : ∑ m ∈ range (D + 1), ‖(C.pr i (2 * m)) y‖ ^ 2 + (∑ x ∈ range D, ‖(C.pr i (2 * x + 1)) y‖ ^ 2 + ‖(C.pr i (2 * D + 1)) y‖ ^ 2) ≤ ‖y‖ ^ 2
  rw [inner_osc, mul_assoc]
  --> ⊢ κ * ((1 - τ ^ 2) * …) ≤ κ * ‖(C.b i) x + τ • (C.d i) x - 0 • x‖ ^ 2
  gcongr
  --> ⊢ (1 - τ ^ 2) * … ≤ …
  simp [sum_range_two_mul, pow_add, ← mul_sum]
  --> ⊢ (1 - τ ^ 2) * ((3 + 1) / 2 * ∑ i_1 ∈ range (D + 1), ‖(C.pr i (2 * i_1)) x‖ ^ 2 + (3 + -1) / 2 * ∑ i_1 ∈ range (D + 1), ‖(C.pr i (2 * i_1 + 1)) x‖ ^ 2 - 2 * ‖∑ x_1 ∈ range (D + 1), g x_1 • (C.pr i (2 * x_1)) x‖ ^ 2) ≤ ‖(C.b i) x + τ • (C.d i) x‖ ^ 2
  linarith [b D, sq_nonneg ‖C.pr i (2 * D + 1) y‖, sq_nonneg (τ * ‖C.pr i (2 * D + 1) x‖)]

structure Good (R A : F →ₗ[ℝ] F) (ω : ℝ) (s : Finset ι) : Prop where
  odd x : (∀ j ∈ s, C.b j x = 0) → R x = -x → ω * ‖x‖ ^ 2 ≤ ⟪x, A x⟫
  even (Φ : ℂ × ℝ →ₗ[ℝ] F) : (∀ v, (∀ j ∈ s, C.b j (Φ v) = 0) ∧ R (Φ v) = Φ v) →
    ∃ v ≠ 0, 2 * ω * ‖Φ v‖ ^ 2 ≤ ⟪Φ v, A (Φ v)⟫

variable {C i}
theorem pr_ker {s : Finset ι} {x} (h : ∀ j ∈ s, C.b j x = 0) (m) : ∀ j ∈ insert i s, C.b j (C.pr i m x) = 0 := by
  intro j hj
  --> j : ι;  hj : j ∈ insert i s
  by_cases e : j = i
  --> e : j = i
  · rw [e, b_pr]
  --> e : ¬j = i
  · simp [Comm.pr (C := C) (i := i) (T := C.b j) (ε := 1) ⟨by simp, by simp [C.bb i], by simp [C.bd, e]⟩, h j (by simpa [e] using hj)]

theorem Good.descend {R A h : F →ₗ[ℝ] F} {ε ω s} (G : C.Good R A ω (insert i s)) (hω : 0 ≤ ω) (pos : ∀ x, 0 ≤ ⟪x, A x⟫)
    (hR : C.Comm i R ε) (hA : C.Comm i A 1) (hh : C.Gapped i h ε ω) : C.Good R (A + h) ω s := by
  have key (D₀ : ℕ) : ∃ L : F →ₗ[ℝ] F, ∀ x (ρ : ℝ), ρ = 1 ∨ ρ = -1 → C.Top i D₀ x → (∀ j ∈ s, C.b j x = 0) → R x = ρ • x →
      ((∀ j ∈ insert i s, C.b j (L x) = 0) ∧ R (L x) = ρ • L x) ∧
      ⟪L x, A (L x)⟫ - ω * (3 + ρ) / 2 * ‖L x‖ ^ 2 ≤ ⟪x, (A + h) x⟫ - ω * (3 + ρ) / 2 * ‖x‖ ^ 2 := by
    obtain ⟨D, l, g, g1, g0, hg⟩ := hh D₀
    --> D : ℕ;  l : D ≥ D₀;  g : ℕ → ℝ;  g1 : ∑ m ∈ range D, g m ^ 2 = 1
    --> g0 : ∀ (m : ℕ), ε ^ m = -1 → g m = 0
    --> hg : ∀ (x : F), C.Top i D₀ x → ω * (∑ m ∈ range D, (3 + ε ^ m) / 2 * ‖(C.pr i m) x‖ ^ 2 - 2 * ‖∑ m ∈ range D, g m • (C.pr i m) x‖ ^ 2) ≤ ⟪x, h x⟫
    have pm (m : ℕ) : ε ^ m = 1 ∨ ε ^ m = -1 := mul_self_eq_one_iff.1 (by rw [← mul_pow, hR.sq, one_pow])
    refine ⟨∑ m ∈ range D, g m • C.pr i m, fun x ρ hρ top ker par => ⟨⟨fun j hj => by simp [pr_ker ker _ j hj], ?_⟩, ?_⟩⟩
    --> x : F;  ρ : ℝ;  hρ : ρ = 1 ∨ ρ = -1;  top : C.Top i D₀ x;  ker : ∀ j ∈ s, (C.b j) x = 0
    --> par : R x = ρ • x  ⊢ R ((∑ m ∈ range D, g m • C.pr i m) x) = ρ • (∑ m ∈ range D, g m • C.pr i m) x
    · simp only [LinearMap.sum_apply, map_sum, smul_sum]
      --> ⊢ ∑ x_1 ∈ range D, R ((g x_1 • C.pr i x_1) x) = ∑ x_1 ∈ range D, ρ • (g x_1 • C.pr i x_1) x
      exact sum_congr rfl fun m _ => by rcases pm m with e | e <;> simp [hR.pr, par, e, g0 m, smul_comm ρ]
    --> x : F;  ρ : ℝ;  hρ : ρ = 1 ∨ ρ = -1;  top : C.Top i D₀ x;  ker : ∀ j ∈ s, (C.b j) x = 0
    --> par : R x = ρ • x
    --> ⊢ ⟪(∑ m ∈ range D, g m • C.pr i m) x, A ((∑ m ∈ range D, g m • C.pr i m) x)⟫ - ω * (3 + ρ) / 2 * ‖(∑ m ∈ range D, g m • C.pr i m) x‖ ^ 2 ≤ …
    have a := psd_sum (A := A + (ω * (1 - ρ) / 2) • 1) (fun x => by
      --> top : C.Top i D₀ x✝;  ker : ∀ j ∈ s, (C.b j) x✝ = 0;  par : R x✝ = ρ • x✝
      --> ⊢ 0 ≤ ⟪x, (A + (ω * (1 - ρ) / 2) • 1) x⟫
      rcases hρ with rfl | rfl <;> simp [inner_add_right, inner_smul_right] <;> positivity [pos x]) (range D) g
      fun m => if g m = 0 then 0 else C.pr i m x
    --> a : ⟪∑ m ∈ range D, g m • if g m = 0 then 0 else (C.pr i m) x, (A + (ω * (1 - ρ) / 2) • 1) (∑ m ∈ range D, g m • if g m = 0 then 0 else (C.pr i m) x)⟫ ≤ (∑ m ∈ range D, g m ^ 2) * ∑ m ∈ range D, ⟪if g m = 0 then 0 else (C.pr i m) x, (A + (ω * (1 - ρ) / 2) • 1) (if g m = 0 then 0 else (C.pr i m) x)⟫
    have e (m : ℕ) : g m • (if g m = 0 then 0 else C.pr i m x) = g m • C.pr i m x := by split_ifs <;> simp [*]
    simp only [e, g1, one_mul] at a
    --> a : ⟪∑ x_1 ∈ range D, g x_1 • (C.pr i x_1) x, (A + (ω * (1 - ρ) / 2) • 1) (∑ x_1 ∈ range D, g x_1 • (C.pr i x_1) x)⟫ ≤ …
    replace a := a.trans <| sum_le_sum (g := fun m => ⟪C.pr i m x, A (C.pr i m x)⟫ + ω * ((3 + ε ^ m) / 2 * ‖C.pr i m x‖ ^ 2) -
        ω * (3 + ρ) / 2 * ⟪C.pr i m x, C.pr i m x⟫) fun m _ => by
      --> m : ℕ;  x✝ : m ∈ range D
      --> ⊢ ⟪if g m = 0 then 0 else (C.pr i m) x, (A + (ω * (1 - ρ) / 2) • 1) (if g m = 0 then 0 else (C.pr i m) x)⟫ ≤ ⟪(C.pr i m) x, A ((C.pr i m) x)⟫ + ω * ((3 + ε ^ m) / 2 * ‖(C.pr i m) x‖ ^ 2) - ω * (3 + ρ) / 2 * ⟪(C.pr i m) x, (C.pr i m) x⟫
      have o := G.odd _ (pr_ker ker m)
      --> o : R ((C.pr i m) x) = -(C.pr i m) x → ω * ‖(C.pr i m) x‖ ^ 2 ≤ ⟪(C.pr i m) x, A ((C.pr i m) x)⟫
      have := mul_nonneg hω (sq_nonneg ‖C.pr i m x‖)
      --> this : 0 ≤ ω * ‖(C.pr i m) x‖ ^ 2
      have := pos (C.pr i m x)
      --> this : 0 ≤ ⟪(C.pr i m) x, A ((C.pr i m) x)⟫
      have g0 := g0 m
      --> g0 : ε ^ m = -1 → g m = 0
      rw [hR.pr, par] at o
      --> o : ε ^ m • (C.pr i m) (ρ • x) = -(C.pr i m) x → ω * ‖(C.pr i m) x‖ ^ 2 ≤ ⟪(C.pr i m) x, A ((C.pr i m) x)⟫
      rcases pm m with e | e <;> rcases hρ with rfl | rfl <;> split_ifs <;>
        simp [e, inner_add_right, inner_smul_right] at o g0 ⊢ <;> first | linarith | contradiction
    --> a : … ≤ ∑ i_1 ∈ range D, (⟪(C.pr i i_1) x, A ((C.pr i i_1) x)⟫ + ω * ((3 + ε ^ i_1) / 2 * ‖(C.pr i i_1) x‖ ^ 2) - ω * (3 + ρ) / 2 * ⟪(C.pr i i_1) x, (C.pr i i_1) x⟫)
    simp only [sum_sub_distrib, sum_add_distrib, ← mul_sum, hA.pr, one_pow, one_smul, ← C.parseval i _ (top.mono l),
      LinearMap.add_apply, LinearMap.smul_apply, LinearMap.sum_apply, Module.End.one_apply, inner_add_right, inner_smul_right] at a ⊢
    --> a : ⟪…, A …⟫ + ω * (1 - ρ) / 2 * ⟪∑ x_1 ∈ range D, g x_1 • (C.pr i x_1) x, ∑ x_1 ∈ range D, g x_1 • (C.pr i x_1) x⟫ ≤ ⟪x, A x⟫ + ω * ∑ i_1 ∈ range D, (3 + ε ^ i_1) / 2 * ‖(C.pr i i_1) x‖ ^ 2 - ω * (3 + ρ) / 2 * ⟪x, x⟫
    --> ⊢ ⟪∑ x_1 ∈ range D, g x_1 • (C.pr i x_1) x, A (∑ x_1 ∈ range D, g x_1 • (C.pr i x_1) x)⟫ - ω * (3 + ρ) / 2 * ‖∑ x_1 ∈ range D, g x_1 • (C.pr i x_1) x‖ ^ 2 ≤ ⟪x, A x⟫ + ⟪x, h x⟫ - ω * (3 + ρ) / 2 * ‖x‖ ^ 2
    simp only [real_inner_self_eq_norm_sq] at a
    --> a : … + ω * (1 - ρ) / 2 * ‖…‖ ^ 2 ≤ … - ω * (3 + ρ) / 2 * ‖x‖ ^ 2
    linarith [hg x top]
  refine ⟨fun x ker par => ?_, fun Φ hΦ => ?_⟩
  --> x : F;  ker : ∀ j ∈ s, (C.b j) x = 0;  par : R x = -x  ⊢ ω * ‖x‖ ^ 2 ≤ ⟪x, (A + h) x⟫
  · obtain ⟨D, top⟩ := (C.top i x).exists
    --> D : ℕ;  top : C.Top i D x
    obtain ⟨L, hL⟩ := key D
    --> L : F →ₗ[ℝ] F
    --> hL : ∀ (x : F) (ρ : ℝ), ρ = 1 ∨ ρ = -1 → C.Top i D x → (∀ j ∈ s, (C.b j) x = 0) → R x = ρ • x → ((∀ j ∈ insert i s, (C.b j) (L x) = 0) ∧ R (L x) = ρ • L x) ∧ ⟪L x, A (L x)⟫ - ω * (3 + ρ) / 2 * ‖L x‖ ^ 2 ≤ ⟪x, (A + h) x⟫ - ω * (3 + ρ) / 2 * ‖x‖ ^ 2
    obtain ⟨⟨a, b⟩, c⟩ := hL x (-1) (.inr rfl) top ker (by simpa)
    --> c : ⟪L x, A (L x)⟫ - ω * (3 + -1) / 2 * ‖L x‖ ^ 2 ≤ ⟪x, (A + h) x⟫ - ω * (3 + -1) / 2 * ‖x‖ ^ 2
    --> a : ∀ j ∈ insert i s, (C.b j) (L x) = 0;  b : R (L x) = -1 • L x
    linarith [G.odd _ a (by simpa using b)]
  --> Φ : ℂ × ℝ →ₗ[ℝ] F;  hΦ : ∀ (v : ℂ × ℝ), (∀ j ∈ s, (C.b j) (Φ v) = 0) ∧ R (Φ v) = Φ v
  --> ⊢ ∃ v, v ≠ 0 ∧ 2 * ω * ‖Φ v‖ ^ 2 ≤ ⟪Φ v, (A + h) (Φ v)⟫
  · let e := Module.finBasis ℝ (ℂ × ℝ)
    obtain ⟨D, top⟩ := (eventually_all.2 fun k => C.top i (Φ (e k))).exists
    --> D : ℕ;  top : ∀ (i_1 : Fin (Module.finrank ℝ (ℂ × ℝ))), C.Top i D (Φ (e i_1))
    obtain ⟨L, hL⟩ := key D
    --> L : F →ₗ[ℝ] F
    --> hL : ∀ (x : F) (ρ : ℝ), ρ = 1 ∨ ρ = -1 → C.Top i D x → (∀ j ∈ s, (C.b j) x = 0) → R x = ρ • x → ((∀ j ∈ insert i s, (C.b j) (L x) = 0) ∧ R (L x) = ρ • L x) ∧ ⟪L x, A (L x)⟫ - ω * (3 + ρ) / 2 * ‖L x‖ ^ 2 ≤ ⟪x, (A + h) x⟫ - ω * (3 + ρ) / 2 * ‖x‖ ^ 2
    have (v : ℂ × ℝ) := hL (Φ v) 1 (.inl rfl) (LinearMap.congr_fun (e.ext (f₁ := (C.b i ^ D) ∘ₗ Φ) (f₂ := 0) top) v)
      (hΦ v).1 (by simp [hΦ])
    --> this : ∀ (v : ℂ × ℝ), ((∀ j ∈ insert i s, (C.b j) (L (Φ v)) = 0) ∧ R (L (Φ v)) = 1 • L (Φ v)) ∧ ⟪L (Φ v), A (L (Φ v))⟫ - ω * (3 + 1) / 2 * ‖L (Φ v)‖ ^ 2 ≤ ⟪Φ v, (A + h) (Φ v)⟫ - ω * (3 + 1) / 2 * ‖Φ v‖ ^ 2
    simp only [one_smul] at this
    --> this : ∀ (v : ℂ × ℝ), (… ∧ R (L (Φ v)) = L (Φ v)) ∧ …
    obtain ⟨v, a, b⟩ := G.even (L ∘ₗ Φ) fun v => (this v).1
    --> v : ℂ × ℝ;  a : v ≠ 0;  b : 2 * ω * ‖(L ∘ₗ Φ) v‖ ^ 2 ≤ ⟪(L ∘ₗ Φ) v, A ((L ∘ₗ Φ) v)⟫
    exact ⟨v, a, by rw [LinearMap.comp_apply] at b; /-> b : 2 * ω * ‖L (Φ v)‖ ^ 2 ≤ ⟪L (Φ v), A (L (Φ v))⟫  ⊢ 2 * ω * ‖Φ v‖ ^ 2 ≤ ⟪Φ v, (A + h) (Φ v)⟫ -/ linarith [(this v).2]⟩

theorem Comm.add {S T} (a : C.Comm i S 1) (b : C.Comm i T 1) : C.Comm i (S + T) 1 :=
  ⟨a.sq, by simp [a.b, b.b], by simp [a.d, b.d]⟩
theorem Comm.sum {s : Finset ι} {T : ι → _} (a : ∀ j ∈ s, C.Comm i (T j) 1) : C.Comm i (∑ j ∈ s, T j) 1 :=
  sum_induction T (C.Comm i · 1) (fun _ _ => .add) (by constructor <;> simp) a
theorem comm_osc {j} (h : i ≠ j) (κ τ w) : C.Comm i (C.osc j κ τ w) 1 :=
  ⟨by simp, by simp [osc, C.bd i, C.bb i, h], by simp [osc, C.bd j i, C.dd j i, h.symm]⟩

structure Count (C : CCR ι F) (N R : F →ₗ[ℝ] F) (ℓ : F →ₗ[ℝ] ℂ) : Prop where
  b i x : C.b i (N x) = C.b i x + N (C.b i x)
  d i x : N (C.d i x) = C.d i x + C.d i (N x)
  pos x : 0 ≤ ⟪x, N x⟫
  gap x : ℓ x = 0 → ‖x‖ ^ 2 ≤ ⟪x, N x⟫
  even x : ℓ (R x) = ℓ x

namespace Count
variable {N R : F →ₗ[ℝ] F} {ℓ : F →ₗ[ℝ] ℂ} (H : C.Count N R ℓ)
include H
theorem comm {s} (h : i ∈ s) : C.Comm i (N - C.num s) 1 :=
  ⟨by simp, fun _ => by simp [H.b, b_num, h]; abel, fun _ => by simp [H.d, num_d, h]; /-> ⊢ (C.d i) (N x✝) - (C.d i) ((C.num s) x✝) = (C.d i) x✝ + (C.d i) (N x✝) - ((C.d i) ((C.num s) x✝) + (C.d i) x✝) -/ abel⟩

theorem rest (s x) : 0 ≤ ⟪x, (N - C.num s) x⟫ := by
  suffices ∀ t ⊆ s, ∀ x, (∀ j ∈ s \ t, C.b j x = 0) → 0 ≤ ⟪x, (N - C.num s) x⟫ from this s le_rfl x (by simp)
  intro t
  --> t : Finset ι  ⊢ t ⊆ s → ∀ (x : F), (∀ j ∈ s \ t, (C.b j) x = 0) → 0 ≤ ⟪x, (N - C.num s) x⟫
  induction t using Finset.induction with
  --> ⊢ ∅ ⊆ s → ∀ (x : F), (∀ j ∈ s \ ∅, (C.b j) x = 0) → 0 ≤ ⟪x, (N - C.num s) x⟫
  | empty => intro _ x h; simp at h; /-> a✝ : ∅ ⊆ s;  h : ∀ j ∈ s, (C.b j) x = 0 -/ simp +contextual [num_apply, h, H.pos]
  | insert i t _ ih =>
    --> i : ι;  a✝ : i ∉ t;  ih : t ⊆ s → ∀ (x : F), (∀ j ∈ s \ t, (C.b j) x = 0) → 0 ≤ ⟪x, (N - C.num s) x⟫
    --> ⊢ insert i t ⊆ s → ∀ (x : F), (∀ j ∈ s \ insert i t, (C.b j) x = 0) → 0 ≤ ⟪x, (N - C.num s) x⟫
    intro l x h
    --> l : insert i t ⊆ s;  h : ∀ j ∈ s \ insert i t, (C.b j) x = 0
    obtain ⟨D, top⟩ := (C.top i x).exists
    --> D : ℕ;  top : C.Top i D x
    rw [C.parseval i _ top]
    --> ⊢ 0 ≤ ∑ m ∈ range D, ⟪(C.pr i m) x, (C.pr i m) ((N - C.num s) x)⟫
    refine sum_nonneg fun m _ => (ih (by grind) _ fun j hj => pr_ker (i := i) h m j (by grind)).trans_eq ?_
    --> m : ℕ;  x✝ : m ∈ range D
    --> ⊢ ⟪(C.pr i m) x, (N - C.num s) ((C.pr i m) x)⟫ = ⟪(C.pr i m) x, (C.pr i m) ((N - C.num s) x)⟫
    rw [(H.comm (by grind)).pr, one_pow, one_smul]

variable {s t : Finset ι} {κ τ w ε : ι → ℝ} {ω : ℝ} (h0 : 0 ≤ ω) (h1 : 2 * ω ≤ 1) (hκ : ∀ i, 0 ≤ κ i)
  (hR : ∀ i, C.Comm i R (ε i)) (hg : ∀ i ∈ s, C.Gapped i (C.osc i (κ i) (τ i) (w i)) (ε i) ω)
include hκ
theorem rest' (s) (t : Finset ι) (x) : 0 ≤ ⟪x, (N - C.num s + ∑ i ∈ t, C.osc i (κ i) (τ i) (w i)) x⟫ := by
  rw [LinearMap.add_apply, inner_add_right, LinearMap.sum_apply, inner_sum]
  --> ⊢ 0 ≤ ⟪x, (N - C.num s) x⟫ + ∑ i ∈ t, ⟪x, (C.osc i (κ i) (τ i) (w i)) x⟫
  exact add_nonneg (H.rest s x) (sum_nonneg fun i _ => by rw [inner_osc]; /-> i : ι;  x✝ : i ∈ t  ⊢ 0 ≤ κ i * ‖(C.b i) x + τ i • (C.d i) x - w i • x‖ ^ 2 -/ positivity [hκ i])

include h0 h1 hR hg
theorem good (l : t ⊆ s) : C.Good R (N - C.num s + ∑ i ∈ t, C.osc i (κ i) (τ i) (w i)) ω (s \ t) := by
  induction t using Finset.induction with
  | empty =>
    --> l : ∅ ⊆ s  ⊢ C.Good R (N - C.num s + ∑ i ∈ ∅, C.osc i (κ i) (τ i) (w i)) ω (s \ ∅)
    have (x : F) (h : ∀ j ∈ s, C.b j x = 0) (k : ℓ x = 0) : 2 * ω * ‖x‖ ^ 2 ≤ ⟪x, (N - C.num s) x⟫ := by
      simp +contextual [num_apply, h]; /-> ⊢ 2 * ω * ‖x‖ ^ 2 ≤ ⟪x, N x⟫ -/ nlinarith [H.gap x k, sq_nonneg ‖x‖]
    rw [sum_empty, add_zero, sdiff_empty]
    --> ⊢ C.Good R (N - C.num s) ω s
    refine ⟨fun x h k => le_trans (by gcongr; linarith) (this x h ?_), fun Φ h => ?_⟩
    --> x : F;  h : ∀ j ∈ s, (C.b j) x = 0;  k : R x = -x  ⊢ ℓ x = 0
    · simpa [k, neg_eq_self] using H.even x
    --> Φ : ℂ × ℝ →ₗ[ℝ] F;  h : ∀ (v : ℂ × ℝ), (∀ j ∈ s, (C.b j) (Φ v) = 0) ∧ R (Φ v) = Φ v
    --> ⊢ ∃ v, v ≠ 0 ∧ 2 * ω * ‖Φ v‖ ^ 2 ≤ ⟪Φ v, (N - C.num s) (Φ v)⟫
    · obtain ⟨v, a, b⟩ := Submodule.exists_mem_ne_zero_of_ne_bot ((ℓ ∘ₗ Φ).ker_ne_bot_of_finrank_lt (by simp))
      --> v : ℂ × ℝ;  a : v ∈ (ℓ ∘ₗ Φ).ker;  b : v ≠ 0
      exact ⟨v, b, this _ (h v).1 a⟩
  | insert i t hi ih =>
    --> i : ι;  hi : i ∉ t
    --> ih : t ⊆ s → C.Good R (N - C.num s + ∑ i ∈ t, C.osc i (κ i) (τ i) (w i)) ω (s \ t)
    --> l : insert i t ⊆ s
    --> ⊢ C.Good R (N - C.num s + ∑ i ∈ insert i t, C.osc i (κ i) (τ i) (w i)) ω (s \ insert i t)
    rw [insert_subset_iff] at l
    --> l : i ∈ s ∧ t ⊆ s
    rw [sum_insert hi, add_comm (C.osc ..), ← add_assoc]
    --> ⊢ C.Good R (N - C.num s + ∑ x ∈ t, C.osc x (κ x) (τ x) (w x) + C.osc i (κ i) (τ i) (w i)) ω (s \ insert i t)
    refine .descend ?_ h0 (H.rest' hκ s t) (hR i) ((H.comm l.1).add (.sum fun j hj => comm_osc (by grind) ..)) (hg i l.1)
    --> ⊢ C.Good R (N - C.num s + ∑ x ∈ t, C.osc x (κ x) (τ x) (w x)) ω (insert i (s \ insert i t))
    convert ih l.2 using 1; /-> ⊢ insert i (s \ insert i t) = s \ t -/ grind


end Count
end CCR
end P
end
end

section -- P.Lift

/-! The resolvent of the oscillators, on vectors without a component (ground state) ⊗ (one counted phonon). -/
open Finset Filter
open scoped RealInnerProductSpace
noncomputable section
set_option autoImplicit false
namespace P.CCR
variable {ι F : Type} [DecidableEq ι] [SeminormedAddCommGroup F] [InnerProductSpace ℝ F] (C : CCR ι F) (s : Finset ι) (τ w : ι → ℝ) (o : F)

/-- The part of the ground state with `m - 1` particles. -/
def gauss : ℕ → F
  | 0 => 0
  | 1 => o
  | m + 2 => (m + 1 : ℝ)⁻¹ • ∑ j ∈ s, C.d j (w j • gauss (m + 1) - τ j • C.d j (gauss m))

variable {s τ w o}
theorem b_gauss (ho : ∀ i, C.b i o = 0) {g} (e : C.gauss s τ w o = g) (m : ℕ) :
    (∀ j ∈ s, C.b j (g m) = w j • g (m - 1) - τ j • C.d j (g (m - 2))) ∧ C.num s (g m) = (m - 1 : ℝ) • g m := by
  induction m using Nat.twoStepInduction with
  | zero | one => simp [← e, gauss, ho, num_apply]
  | more m a b =>
    --> a : (∀ j ∈ s, (C.b j) (g m) = w j • g (m - 1) - τ j • (C.d j) (g (m - 2))) ∧ (C.num s) (g m) = (↑m - 1) • g m
    --> b : (∀ j ∈ s, (C.b j) (g (m + 1)) = w j • g (m + 1 - 1) - τ j • (C.d j) (g (m + 1 - 2))) ∧ (C.num s) (g (m + 1)) = (↑(m + 1) - 1) • g (m + 1)
    --> ⊢ (∀ j ∈ s, (C.b j) (g (m + 2)) = w j • g (m + 2 - 1) - τ j • (C.d j) (g (m + 2 - 2))) ∧ (C.num s) (g (m + 2)) = (↑(m + 2) - 1) • g (m + 2)
    have k : ∑ j ∈ s, C.d j (w j • g (m + 1) - τ j • C.d j (g m)) = (m + 1 : ℝ) • g (m + 2) := by
      subst e; exact (smul_inv_smul₀ (by positivity) _).symm
    suffices h : _ from ⟨h, by rw [num_apply, sum_congr rfl fun j l => congrArg _ (h j l)]; /-> h : ∀ j ∈ s, (C.b j) (g (m + 2)) = w j • g (m + 2 - 1) - τ j • (C.d j) (g (m + 2 - 2))  ⊢ ∑ j ∈ s, (C.d j) (w j • g (m + 2 - 1) - τ j • (C.d j) (g (m + 2 - 2))) = (↑(m + 2) - 1) • g (m + 2) -/ exact k.trans (by module)⟩
    --> ⊢ ∀ j ∈ s, (C.b j) (g (m + 2)) = w j • g (m + 2 - 1) - τ j • (C.d j) (g (m + 2 - 2))
    refine fun i hi => smul_right_injective F (Nat.cast_add_one_ne_zero (R := ℝ) m) ?_
    --> i : ι;  hi : i ∈ s
    --> ⊢ (fun x => (↑m + 1) • x) ((C.b i) (g (m + 2))) = (fun x => (↑m + 1) • x) (w i • g (m + 2 - 1) - τ i • (C.d i) (g (m + 2 - 2)))
    set y := fun j => w j • g (m + 1) - τ j • C.d j (g m)
    have (j) (hj : j ∈ s) : C.b i (y j) = C.b j (y i) := by
      by_cases e : i = j; /-> e : i = j -/ · rw [e]
      --> e : ¬i = j
      simp [y, C.bd, a.1, b.1, hi, hj, e, Ne.symm e, C.dd j i]; /-> ⊢ w j • (w i • g m - τ i • (C.d i) (g (m - 1))) - τ j • (w i • (C.d j) (g (m - 1)) - τ i • (C.d i) ((C.d j) (g (m - 2)))) = w i • (w j • g m - τ j • (C.d j) (g (m - 1))) - τ i • (w j • (C.d i) (g (m - 1)) - τ j • (C.d i) ((C.d j) (g (m - 2)))) -/ module
    dsimp only; rw [← map_smul, ← k]; simp only [ map_sum, C.bd, sum_add_distrib]
    --> ⊢ (∑ x ∈ s, if i = x then w x • g (m + 1) - τ x • (C.d x) (g m) else 0) + ∑ x ∈ s, (C.d x) ((C.b i) (w x • g (m + 1) - τ x • (C.d x) (g m))) = (↑m + 1) • …
    rw [sum_congr rfl fun j l => congrArg (C.d j) (this j l), ← num_apply]
    --> ⊢ … + (C.num s) (y i) = …
    simp [y, hi, num_d, a.2, b.2]; /-> ⊢ w i • g (m + 1) - τ i • (C.d i) (g m) + (w i • ↑m • g (m + 1) - (τ i • (↑m - 1) • (C.d i) (g m) + τ i • (C.d i) (g m))) = (↑m + 1) • (w i • g (m + 1) - τ i • (C.d i) (g m)) -/ module

theorem exists_ground (ho : ∀ i, C.b i o = 0) (no : ‖o‖ = 1) (hs : #s = 4) (hτ : ∀ j, τ j ^ 2 ≤ 0.16) (hw : ∀ j, w j ^ 2 ≤ 2)
    (U : Submodule ℝ F) (u : o ∈ U) (hU : ∀ x ∈ U, ∀ y ∈ U, ∑ j ∈ s, C.d j (w j • x - τ j • C.d j y) ∈ U) :
    ∃ x ∈ U, 1 ≤ ‖x‖ ∧ ∑ j ∈ s, ‖C.b j x + τ j • C.d j x - w j • x‖ ^ 2 ≤ 0.001 := by
  obtain ⟨g, e⟩ : ∃ g, C.gauss s τ w o = g := ⟨_, rfl⟩
  have B := C.b_gauss ho e
  --> B : ∀ (m : ℕ), (∀ j ∈ s, (C.b j) (g m) = w j • g (m - 1) - τ j • (C.d j) (g (m - 2))) ∧ (C.num s) (g m) = (↑m - 1) • g m
  have nb (m : ℕ) : ∑ j ∈ s, ‖C.b j (g m)‖ ^ 2 = (m - 1) * ‖g m‖ ^ 2 := by
    simpa [num_apply, inner_sum, C.adj, inner_smul_right] using congrArg (⟪g m, ·⟫) (B m).2
  have nd (m : ℕ) : ∑ j ∈ s, ‖τ j • C.d j (g m)‖ ^ 2 ≤ 0.16 * ((m + 3) * ‖g m‖ ^ 2) := by
    have (j : ι) (x) : ‖τ j • C.d j x‖ ^ 2 ≤ 0.16 * (‖x‖ ^ 2 + ‖C.b j x‖ ^ 2) := by
      grw [norm_smul, mul_pow, Real.norm_eq_abs, sq_abs, hτ, ← real_inner_self_eq_norm_sq, ← adj']; /-> ⊢ 0.16 * ⟪x, (C.b j) ((C.d j) x)⟫ ≤ 0.16 * (‖x‖ ^ 2 + ‖(C.b j) x‖ ^ 2) -/ simp [C.bd, inner_add_right, C.adj]
    grw [sum_le_sum fun j _ => this j _, ← mul_sum, sum_add_distrib, nb]; simp [hs]; /-> ⊢ 0.16 * (4 * ‖g m‖ ^ 2 + (↑m - 1) * ‖g m‖ ^ 2) ≤ 0.16 * ((↑m + 3) * ‖g m‖ ^ 2) -/ linarith
  have ny (m : ℕ) : ∑ j ∈ s, ‖C.b j (g (m + 2))‖ ^ 2 ≤ 16 * ‖g (m + 1)‖ ^ 2 + 0.32 * ((m + 3) * ‖g m‖ ^ 2) := by
    trans ∑ j ∈ s, 2 * (2 * ‖g (m + 1)‖ ^ 2 + ‖τ j • C.d j (g m)‖ ^ 2)
    --> ⊢ ∑ j ∈ s, ‖(C.b j) (g (m + 2))‖ ^ 2 ≤ ∑ j ∈ s, 2 * (2 * ‖g (m + 1)‖ ^ 2 + ‖τ j • (C.d j) (g m)‖ ^ 2)
    · refine sum_le_sum fun j h => ?_
      --> j : ι;  h : j ∈ s
      --> ⊢ ‖(C.b j) (g (m + 2))‖ ^ 2 ≤ 2 * (2 * ‖g (m + 1)‖ ^ 2 + ‖τ j • (C.d j) (g m)‖ ^ 2)
      grw [(B _).1 j h, norm_sub_le, add_sq_le, norm_smul, mul_pow, Real.norm_eq_abs, sq_abs, hw]; /-> ⊢ 2 * (2 * ‖g (m + 2 - 1)‖ ^ 2 + ‖τ j • (C.d j) (g (m + 2 - 2))‖ ^ 2) ≤ … -/ rfl
    --> ⊢ ∑ j ∈ s, 2 * (2 * ‖g (m + 1)‖ ^ 2 + ‖τ j • (C.d j) (g m)‖ ^ 2) ≤ …
    · rw [← mul_sum, sum_add_distrib]; simp [hs]; /-> ⊢ 2 * (4 * (2 * ‖g (m + 1)‖ ^ 2) + ∑ x ∈ s, ‖τ x • (C.d x) (g m)‖ ^ 2) ≤ … -/ linarith [nd m]
  let E (m : ℕ) := (m + 4) * ‖g (m + 1)‖ ^ 2 + (m + 3) * ‖g m‖ ^ 2 / 2
  obtain ⟨m, hm⟩ : ∃ m, E m ≤ 0.00001 := by
    by_contra! h
    --> h : ∀ (m : ℕ), 1e-5 < E m  ⊢ False
    have (k : ℕ) : E (k + 100) ≤ E 100 - k * 0.000003 := by
      induction k with
      --> ⊢ E (0 + 100) ≤ E 100 - ↑0 * 3e-6
      | zero => simp
      | succ k ih =>
        --> ih : E (k + 100) ≤ E 100 - ↑k * 3e-6  ⊢ E (k + 1 + 100) ≤ E 100 - ↑(k + 1) * 3e-6
        have a := ny (k + 100); have b := h (k + 100)
        --> a : ∑ j ∈ s, ‖(C.b j) (g (k + 100 + 2))‖ ^ 2 ≤ 16 * ‖g (k + 100 + 1)‖ ^ 2 + 0.32 * ((↑(k + 100) + 3) * ‖g (k + 100)‖ ^ 2)
        --> b : 1e-5 < E (k + 100)
        simp only [nb, E, add_assoc, Nat.reduceAdd] at a b ih ⊢; push_cast at a b ih ⊢
        --> a : (↑k + 102 - 1) * ‖g (k + 102)‖ ^ 2 ≤ 16 * ‖g (k + 101)‖ ^ 2 + 0.32 * ((↑k + 100 + 3) * ‖g (k + 100)‖ ^ 2)
        --> b : 1e-5 < (↑k + 100 + 4) * ‖g (k + 101)‖ ^ 2 + (↑k + 100 + 3) * ‖g (k + 100)‖ ^ 2 / 2
        --> ih : (↑k + 100 + 4) * ‖g (k + 101)‖ ^ 2 + (↑k + 100 + 3) * ‖g (k + 100)‖ ^ 2 / 2 ≤ (100 + 4) * ‖g 101‖ ^ 2 + (100 + 3) * ‖g 100‖ ^ 2 / 2 - ↑k * 3e-6
        --> ⊢ (↑k + 101 + 4) * ‖g (k + 102)‖ ^ 2 + (↑k + 101 + 3) * ‖g (k + 101)‖ ^ 2 / 2 ≤ (100 + 4) * ‖g 101‖ ^ 2 + (100 + 3) * ‖g 100‖ ^ 2 / 2 - (↑k + 1) * 3e-6
        have p (m) : 0 ≤ k * ‖g m‖ ^ 2 ∧ 0 ≤ ‖g m‖ ^ 2 := by constructor <;> positivity
        linarith [p (k + 100), p (k + 101), p (k + 102)]
    obtain ⟨k, l⟩ := exists_nat_gt (E 100 * 1000000)
    --> k : ℕ;  l : E 100 * 1000000 < ↑k
    linarith [this k, h (k + 100)]
  refine ⟨∑ k ∈ range (m + 2), g k, sum_mem fun k _ => ?_, ?_, ?_⟩
  --> k : ℕ;  x✝ : k ∈ range (m + 2)  ⊢ g k ∈ U
  · subst e; exact Nat.twoStepInduction (motive := (C.gauss s τ w o · ∈ U)) U.zero_mem u (fun _ a b => U.smul_mem _ (hU _ b _ a)) k
  --> ⊢ 1 ≤ ‖∑ k ∈ range (m + 2), g k‖
  · grw [← one_mul ‖_‖]; nth_rw 2 [← no]; grw [← real_inner_le_norm]
    --> ⊢ 1 ≤ ⟪o, ∑ k ∈ range (m + 2), g k⟫
    simp [sum_range_succ', ← e, gauss, inner_add_right, inner_sum, inner_smul_right, C.adj, ho, no, -map_sub]
  --> ⊢ ∑ j ∈ s, ‖(C.b j) (∑ k ∈ range (m + 2), g k) + τ j • (C.d j) (∑ k ∈ range (m + 2), g k) - w j • ∑ k ∈ range (m + 2), g k‖ ^ 2 ≤ 1e-3
  trans ∑ j ∈ s, 2 * (‖τ j • C.d j (g (m + 1))‖ ^ 2 + ‖C.b j (g (m + 2))‖ ^ 2)
  --> ⊢ … ≤ ∑ j ∈ s, 2 * (‖τ j • (C.d j) (g (m + 1))‖ ^ 2 + ‖(C.b j) (g (m + 2))‖ ^ 2)
  · refine sum_le_sum fun j h => ?_
    --> j : ι;  h : j ∈ s
    --> ⊢ ‖(C.b j) (∑ k ∈ range (m + 2), g k) + τ j • (C.d j) (∑ k ∈ range (m + 2), g k) - w j • ∑ k ∈ range (m + 2), g k‖ ^ 2 ≤ 2 * (‖τ j • (C.d j) (g (m + 1))‖ ^ 2 + ‖(C.b j) (g (m + 2))‖ ^ 2)
    grw [← add_sq_le, ← norm_sub_le]
    --> ⊢ … ≤ ‖τ j • (C.d j) (g (m + 1)) - (C.b j) (g (m + 2))‖ ^ 2
    refine (congrArg (‖·‖ ^ 2) ?_).le
    --> ⊢ (C.b j) (∑ k ∈ range (m + 2), g k) + τ j • (C.d j) (∑ k ∈ range (m + 2), g k) - w j • ∑ k ∈ range (m + 2), g k = τ j • (C.d j) (g (m + 1)) - (C.b j) (g (m + 2))
    clear hm
    induction m with
    --> ⊢ (C.b j) (∑ k ∈ range (0 + 2), g k) + τ j • (C.d j) (∑ k ∈ range (0 + 2), g k) - w j • ∑ k ∈ range (0 + 2), g k = τ j • (C.d j) (g (0 + 1)) - (C.b j) (g (0 + 2))
    | zero => simp [sum_range_succ, (B _).1 j h, show g 0 = 0 from e ▸ rfl]
    --> ih : (C.b j) (∑ k ∈ range (m + 2), g k) + τ j • (C.d j) (∑ k ∈ range (m + 2), g k) - w j • ∑ k ∈ range (m + 2), g k = τ j • (C.d j) (g (m + 1)) - (C.b j) (g (m + 2))
    --> ⊢ (C.b j) (∑ k ∈ range (m + 1 + 2), g k) + τ j • (C.d j) (∑ k ∈ range (m + 1 + 2), g k) - w j • ∑ k ∈ range (m + 1 + 2), g k = τ j • (C.d j) (g (m + 1 + 1)) - (C.b j) (g (m + 1 + 2))
    | succ m ih => rw [sum_range_succ]; simp [(B _).1 j h, -map_sum] at ih ⊢; /-> ih : … = τ j • (C.d j) (g (m + 1)) - (w j • g (m + 1) - τ j • (C.d j) (g m))  ⊢ (C.b j) (∑ x ∈ range (m + 2), g x) + (w j • g (m + 1) - τ j • (C.d j) (g m)) + (τ j • (C.d j) (∑ x ∈ range (m + 2), g x) + τ j • (C.d j) (g (m + 2))) - (w j • ∑ x ∈ range (m + 2), g x + w j • g (m + 2)) = τ j • (C.d j) (g (m + 1 + 1)) - (w j • g (m + 2) - τ j • (C.d j) (g (m + 1))) -/ linear_combination (norm := module) ih
  --> ⊢ ∑ j ∈ s, 2 * (‖τ j • (C.d j) (g (m + 1))‖ ^ 2 + ‖(C.b j) (g (m + 2))‖ ^ 2) ≤ 1e-3
  · grw [← mul_sum, sum_add_distrib, nd, ny]
    --> ⊢ 2 * (0.16 * ((↑(m + 1) + 3) * ‖g (m + 1)‖ ^ 2) + (16 * ‖g (m + 1)‖ ^ 2 + 0.32 * ((↑m + 3) * ‖g m‖ ^ 2))) ≤ 1e-3
    have p (k) : 0 ≤ m * ‖g k‖ ^ 2 ∧ 0 ≤ ‖g k‖ ^ 2 := by constructor <;> positivity
    push_cast [E] at hm ⊢; /-> hm : (↑m + 4) * ‖g (m + 1)‖ ^ 2 + (↑m + 3) * ‖g m‖ ^ 2 / 2 ≤ 1e-5  ⊢ 2 * (0.16 * ((↑m + 1 + 3) * ‖g (m + 1)‖ ^ 2) + (16 * ‖g (m + 1)‖ ^ 2 + 0.32 * ((↑m + 3) * ‖g m‖ ^ 2))) ≤ 1e-3 -/ linarith [p m, p (m + 1)]

variable {C} {N R A : F →ₗ[ℝ] F} {ω : ℝ} {Ω : ℂ →ₗ[ℝ] F} (hω : 0.4 ≤ ω) (hΩ : ∀ c, R (Ω c) = Ω c ∧ ‖c‖ ≤ ‖Ω c‖ ∧ ⟪Ω c, A (Ω c)⟫ ≤ 0.001 * ‖Ω c‖ ^ 2)
include hΩ hω

theorem Good.lift (G : C.Good R A ω (s \ s)) (pos : ∀ x, 0 ≤ ⟪x, A x⟫) {x y e : F} (p : R x = x ∨ R x = -x) (h : ∀ c, ⟪Ω c, y - e⟫ = 0) :
    2 * ⟪x, y⟫ ≤ ⟪x, A x⟫ + 0.44 * ⟪x, x⟫ + 1.3 * ⟪y, y⟫ + 16 * ⟪e, e⟫ := by
  have q (a b : ℝ) (x y : F) := (sq_nonneg _).trans_eq (norm_lin a b x y)
  --> q : ∀ (a b : ℝ) (x y : F), 0 ≤ a ^ 2 * ‖x‖ ^ 2 + 2 * a * b * ⟪x, y⟫ + b ^ 2 * ‖y‖ ^ 2
  simp only [real_inner_self_eq_norm_sq]
  --> ⊢ 2 * ⟪x, y⟫ ≤ ⟪x, A x⟫ + 0.44 * ‖x‖ ^ 2 + 1.3 * ‖y‖ ^ 2 + 16 * ‖e‖ ^ 2
  rcases p with p | p
  swap
  --> p : R x = -x
  · have := G.odd x (by simp) p
    --> this : ω * ‖x‖ ^ 2 ≤ ⟪x, A x⟫
    grw [← hω] at this
    --> this : 0.4 * ‖x‖ ^ 2 ≤ ⟪x, A x⟫
    linarith [q 4 (-5) x y, sq_nonneg ‖x‖, sq_nonneg ‖y‖, sq_nonneg ‖e‖]
  --> p : R x = x
  obtain ⟨⟨c, t⟩, z, k⟩ := G.even (Ω.coprod (.toSpanSingleton ℝ _ x)) (by simp [hΩ, p])
  --> c : ℂ;  t : ℝ;  z : (c, t) ≠ 0
  --> k : 2 * ω * ‖(Ω.coprod (LinearMap.toSpanSingleton ℝ F x)) (c, t)‖ ^ 2 ≤ ⟪(Ω.coprod (LinearMap.toSpanSingleton ℝ F x)) (c, t), A ((Ω.coprod (LinearMap.toSpanSingleton ℝ F x)) (c, t))⟫
  grw [← hω] at k
  --> k : 2 * 0.4 * … ≤ …
  simp only [LinearMap.coprod_apply, LinearMap.toSpanSingleton_apply] at k
  --> k : 2 * 0.4 * ‖Ω c + t • x‖ ^ 2 ≤ ⟪Ω c + t • x, A (Ω c + t • x)⟫
  rcases eq_or_ne t 0 with rfl | t0
  --> z : (c, 0) ≠ 0;  k : 2 * 0.4 * ‖Ω c + 0 • x‖ ^ 2 ≤ ⟪Ω c + 0 • x, A (Ω c + 0 • x)⟫
  · simp at z k
    --> z : ¬c = 0;  k : 2 * 0.4 * ‖Ω c‖ ^ 2 ≤ ⟪Ω c, A (Ω c)⟫
    linarith [(hΩ c).2.2, pow_pos ((norm_pos_iff.2 z).trans_le (hΩ c).2.1) 2]
  --> t0 : t ≠ 0
  obtain ⟨c, rfl⟩ : ∃ d, t • d = c := ⟨_, smul_inv_smul₀ t0 c⟩
  simp only [map_smul, ← smul_add, norm_smul, mul_pow, Real.norm_eq_abs, sq_abs, real_inner_smul_left, inner_smul_right] at k
  --> k : 2 * 0.4 * (t ^ 2 * ‖Ω c + x‖ ^ 2) ≤ t * (t * ⟪Ω c + x, A (Ω c + x)⟫)
  replace k : 0.8 * ‖Ω c + x‖ ^ 2 ≤ ⟪Ω c + x, A (Ω c + x)⟫ := le_of_mul_le_mul_left (a := t ^ 2) (by linarith) (by positivity)
  have a := pos (x - Ω c - Ω c); have b := q 1 (-1) (Ω c + x) y; have d := h c
  --> a : 0 ≤ ⟪x - Ω c - Ω c, A (x - Ω c - Ω c)⟫
  --> b : 0 ≤ 1 ^ 2 * ‖Ω c + x‖ ^ 2 + 2 * 1 * -1 * ⟪Ω c + x, y⟫ + (-1) ^ 2 * ‖y‖ ^ 2;  d : ⟪Ω c, y - e⟫ = 0
  simp only [map_add, map_sub, inner_add_left, inner_add_right, inner_sub_left, inner_sub_right, norm_add_sq_real] at a b d k
  --> a : 0 ≤ ⟪x, A x⟫ - ⟪Ω c, A x⟫ - ⟪Ω c, A x⟫ - (⟪x, A (Ω c)⟫ - ⟪Ω c, A (Ω c)⟫ - ⟪Ω c, A (Ω c)⟫) - (⟪x, A (Ω c)⟫ - ⟪Ω c, A (Ω c)⟫ - ⟪Ω c, A (Ω c)⟫)
  --> b : 0 ≤ 1 ^ 2 * (‖Ω c‖ ^ 2 + 2 * ⟪Ω c, x⟫ + ‖x‖ ^ 2) + 2 * 1 * -1 * (⟪Ω c, y⟫ + ⟪x, y⟫) + (-1) ^ 2 * ‖y‖ ^ 2
  --> d : ⟪Ω c, y⟫ - ⟪Ω c, e⟫ = 0
  --> k : 0.8 * (‖Ω c‖ ^ 2 + 2 * ⟪Ω c, x⟫ + ‖x‖ ^ 2) ≤ ⟪Ω c, A (Ω c)⟫ + ⟪x, A (Ω c)⟫ + (⟪Ω c, A x⟫ + ⟪x, A x⟫)
  linarith [(hΩ c).2.2, q 2 (-3) x y, q 1 40 (Ω c) e, q 1 2 (Ω c) x, q 1 1 (Ω c) x, sq_nonneg ‖x‖]

theorem Count.resolvent {ℓ t} {κ ε : ι → ℝ} (H : C.Count N R ℓ) (hκ : ∀ i, 0 ≤ κ i) (hR : ∀ i, C.Comm i R (ε i)) (G : C.Good R A ω (s \ s))
    (hd : Disjoint s t) (hA : A = N - C.num s + ∑ i ∈ s, C.osc i (κ i) (τ i) (w i)) (h0 : ∀ c, C.num t (Ω c) = 0) {γ : ℝ} {g : ℕ → ℝ}
    (hγ : γ ≤ 0.56) (g0 : (2 * ω - γ)⁻¹ ≤ g 0) (g1 : 1.3 ≤ g 1) (g2 : ∀ n : ℕ, (n + 2 - γ)⁻¹ ≤ g (n + 2))
    (Φ : ℂ × ℝ →ₗ[ℝ] F) (hΦ : ∀ v, R (Φ v) = Φ v) : ∃ v ≠ 0, ∀ r e, (∀ c, ∀ i ∈ t, ⟪Ω c, C.b i (r - e)⟫ = 0) →
      2 * ⟪Φ v, r⟫ + γ * ‖Φ v‖ ^ 2 ≤ ⟪Φ v, A (Φ v)⟫ + ⟪r, C.fc t g r⟫ + 16 * ‖e‖ ^ 2 := by
  have pR (x) := C.p0_comm t x fun i _ => ⟨_, hR i⟩
  --> pR : ∀ (x : F), (C.p0 t) (R x) = R ((C.p0 t) x)
  obtain ⟨v, a, b⟩ := G.even (C.p0 t ∘ₗ Φ) (by simp [← pR, hΦ])
  --> v : ℂ × ℝ;  a : v ≠ 0;  b : 2 * ω * ‖(C.p0 t ∘ₗ Φ) v‖ ^ 2 ≤ ⟪(C.p0 t ∘ₗ Φ) v, A ((C.p0 t ∘ₗ Φ) v)⟫
  refine ⟨v, a, fun r e h => ?_⟩
  --> r e : F;  h : ∀ (c : ℂ), ∀ i ∈ t, ⟪Ω c, (C.b i) (r - e)⟫ = 0
  obtain ⟨B, eB, pos, hB⟩ : ∃ B, A = B + C.num t ∧ (∀ x, 0 ≤ ⟪x, B x⟫) ∧ ∀ i ∈ t, C.Comm i B 1 :=
    ⟨_, by simp only [hA, num, sum_union hd]; abel, H.rest' (τ := τ) (w := w) hκ (s ∪ t) s, fun i hi =>
      (H.comm (by simp [hi])).add (.sum fun j hj => comm_osc (hd.symm.forall_ne_finset hi hj) ..)⟩
  have cB (x f) := C.fc_comm t x f B fun x => by
    --> f : ℕ → ℝ;  x : F  ⊢ (C.num t) (B x) = B ((C.num t) x)
    rw [num_apply, num_apply, map_sum]; /-> ⊢ ∑ i ∈ t, (C.d i) ((C.b i) (B x)) = ∑ x_1 ∈ t, B ((C.d x_1) ((C.b x_1) x)) -/ exact sum_congr rfl fun i hi => by simp [(hB i hi).b, (hB i hi).d]
  --> cB : ∀ (x : F) (f : ℕ → ℝ), (C.fc t f) (B x) = B ((C.fc t f) x)
  have cA (x) : A (C.p0 t x) = C.p0 t (B x) := by simp [eB, num_p0]; /-> ⊢ B ((C.p0 t) x) = (C.p0 t) (B x) -/ exact (cB ..).symm
  replace hΦ := hΦ v
  --> hΦ : R (Φ v) = Φ v
  rw [LinearMap.comp_apply, cA, ← real_inner_self_eq_norm_sq, ← p0_inner, ← p0_inner, p0] at b
  --> b : 2 * ω * ⟪Φ v, (C.fc t fun n => if n = 0 then 1 else 0) (Φ v)⟫ ≤ ⟪Φ v, (C.fc t fun n => if n = 0 then 1 else 0) (B (Φ v))⟫
  generalize Φ v = x at b hΦ
  --> x : F
  --> b : 2 * ω * ⟪x, (C.fc t fun n => if n = 0 then 1 else 0) x⟫ ≤ ⟪x, (C.fc t fun n => if n = 0 then 1 else 0) (B x)⟫
  --> hΦ : R x = x  ⊢ 2 * ⟪x, r⟫ + γ * ‖x‖ ^ 2 ≤ ⟪x, A x⟫ + ⟪r, (C.fc t g) r⟫ + 16 * ‖e‖ ^ 2
  let δ (k n : ℕ) : ℝ := if n = k then 1 else 0
  have p1 (x y : F) : ∑ i ∈ t, ⟪C.p0 t (C.b i x), C.p0 t (C.b i y)⟫ = ⟪x, C.fc t (δ 1) y⟫ := by
    rw [show δ 1 = fun n => δ 1 n * n by simp +contextual [δ], ← fc_fc, fc_id, num_apply, map_sum, inner_sum]
    --> ⊢ ∑ i ∈ t, ⟪(C.p0 t) ((C.b i) x), (C.p0 t) ((C.b i) y)⟫ = ∑ i ∈ t, ⟪x, (C.fc t (δ 1)) ((C.d i) ((C.b i) y))⟫
    exact sum_congr rfl fun i hi => by rw [← p0_inner]; /-> i : ι;  hi : i ∈ t  ⊢ ⟪(C.b i) x, (C.p0 t) ((C.b i) y)⟫ = ⟪x, (C.fc t (δ 1)) ((C.d i) ((C.b i) y))⟫ -/ simp [fc_d, hi, C.adj, δ, p0]
  have c := sum_le_sum fun i (hi : i ∈ t) => G.lift hω hΩ (hA ▸ H.rest' hκ s s) (x := C.p0 t (C.b i x)) (y := C.p0 t (C.b i r)) (e := C.p0 t (C.b i e))
    (by have := hΦ ▸ (hR i).b x
        --> i : ι;  hi : i ∈ t;  this : (C.b i) x = ε i • R ((C.b i) x)
        --> ⊢ R ((C.p0 t) ((C.b i) x)) = (C.p0 t) ((C.b i) x) ∨ R ((C.p0 t) ((C.b i) x)) = -(C.p0 t) ((C.b i) x)
        refine (mul_self_eq_one_iff.1 (hR i).sq).imp ?_ ?_ <;> intro e <;> nth_rw 2 [this] <;> simp [e, pR])
    fun c => by rw [← map_sub, ← map_sub, p0, fc_symm, C.fc_eig (n := 0) (by simp [h0])]; /-> i : ι;  hi : i ∈ t;  c : ℂ  ⊢ ⟪(if 0 = 0 then 1 else 0) • Ω c, (C.b i) (r - e)⟫ = 0 -/ simpa using h c i hi
  --> c : ∑ i ∈ t, 2 * ⟪(C.p0 t) ((C.b i) x), (C.p0 t) ((C.b i) r)⟫ ≤ ∑ i ∈ t, (⟪(C.p0 t) ((C.b i) x), A ((C.p0 t) ((C.b i) x))⟫ + 0.44 * ⟪(C.p0 t) ((C.b i) x), (C.p0 t) ((C.b i) x)⟫ + 1.3 * ⟪(C.p0 t) ((C.b i) r), (C.p0 t) ((C.b i) r)⟫ + 16 * ⟪(C.p0 t) ((C.b i) e), (C.p0 t) ((C.b i) e)⟫)
  have cb : ∀ i ∈ t, B (C.b i x) = C.b i (B x) := fun i hi => by simp [(hB i hi).b]
  simp +contextual only [cA, cb, sum_add_distrib, ← mul_sum, p1] at c
  --> c : 2 * ⟪x, (C.fc t (δ 1)) r⟫ ≤ ⟪x, (C.fc t (δ 1)) (B x)⟫ + 0.44 * ⟪x, (C.fc t (δ 1)) x⟫ + 1.3 * ⟪r, (C.fc t (δ 1)) r⟫ + 16 * ⟪e, (C.fc t (δ 1)) e⟫
  have lin (x y : F) (a b c : ℝ) (f) : ⟪x, C.fc t (fun n => a * δ 0 n + b * δ 1 n + c + f n) y⟫ =
      a * ⟪x, C.fc t (δ 0) y⟫ + b * ⟪x, C.fc t (δ 1) y⟫ + c * ⟪x, y⟫ + ⟪x, C.fc t f y⟫ := by
    simp only [fc_add, ← fc_fc, fc_const, inner_add_right, inner_smul_right]
  have d := pos (C.fc t (fun n => 1 - δ 0 n - δ 1 n) x)
  --> d : 0 ≤ ⟪(C.fc t fun n => 1 - δ 0 n - δ 1 n) x, B ((C.fc t fun n => 1 - δ 0 n - δ 1 n) x)⟫
  rw [← cB, ← fc_symm, fc_fc] at d
  --> d : 0 ≤ ⟪x, (C.fc t fun n => (1 - δ 0 n - δ 1 n) * (1 - δ 0 n - δ 1 n)) (B x)⟫
  replace d := d.trans_eq (.trans (by congr! 3; grind) (lin x (B x) (-1) (-1) 1 fun _ => 0))
  --> d : 0 ≤ -1 * ⟪x, (C.fc t (δ 0)) (B x)⟫ + -1 * ⟪x, (C.fc t (δ 1)) (B x)⟫ + 1 * ⟪x, B x⟫ + ⟪x, (C.fc t fun x => 0) (B x)⟫
  have k := C.fc_amgm t (C.fc t (1 - δ 1 ·) x) (C.fc t (1 - δ 1 ·) r) (f := fun n => n + 2 * ω * δ 0 n - γ) (g := fun n => g n + δ 1 n * (1 - γ)⁻¹)
    (fun n => by rcases n with _ | n <;> simp [δ]; linarith; /-> n : ℕ  ⊢ γ < ↑n + 1 -/ linarith [n.cast_nonneg (α := ℝ)])
    (by rintro (_ | _ | n) <;> simp [δ, g0, add_assoc, one_add_one_eq_two, g2]; /-> ⊢ 0 ≤ g 1 -/ linarith)
  --> k : 2 * ⟪(C.fc t fun x => 1 - δ 1 x) x, (C.fc t fun x => 1 - δ 1 x) r⟫ ≤ ⟪(C.fc t fun x => 1 - δ 1 x) x, (C.fc t fun n => ↑n + 2 * ω * δ 0 n - γ) ((C.fc t fun x => 1 - δ 1 x) x)⟫ + ⟪(C.fc t fun x => 1 - δ 1 x) r, (C.fc t fun n => g n + δ 1 n * (1 - γ)⁻¹) ((C.fc t fun x => 1 - δ 1 x) r)⟫
  simp only [← fc_symm] at k; simp only [fc_fc] at k
  --> k : 2 * ⟪x, (C.fc t fun n => (1 - δ 1 n) * (1 - δ 1 n)) r⟫ ≤ ⟪x, (C.fc t fun n => (1 - δ 1 n) * ((↑n + 2 * ω * δ 0 n - γ) * (1 - δ 1 n))) x⟫ + ⟪r, (C.fc t fun n => (1 - δ 1 n) * ((g n + δ 1 n * (1 - γ)⁻¹) * (1 - δ 1 n))) r⟫
  grw [C.fc_mono t x (g := fun n => 2 * ω * δ 0 n + -0.44 * δ 1 n + -γ + n) (by rintro (_ | _ | n) <;> simp [δ] <;> linarith),
    C.fc_mono t r (g := fun n => 0 * δ 0 n + -1.3 * δ 1 n + 0 + g n) (by rintro (_ | _ | n) <;> simp [δ, g1]),
    show (fun n => (1 - δ 1 n) * (1 - δ 1 n)) = fun n => 0 * δ 0 n + -1 * δ 1 n + 1 + 0 by grind] at k
  --> k : 2 * ⟪x, (C.fc t fun n => 0 * δ 0 n + -1 * δ 1 n + 1 + 0) r⟫ ≤ ⟪x, (C.fc t fun n => 2 * ω * δ 0 n + -0.44 * δ 1 n + -γ + ↑n) x⟫ + ⟪r, (C.fc t fun n => 0 * δ 0 n + -1.3 * δ 1 n + 0 + g n) r⟫
  have l := C.fc_mono t e (f := δ 1) (g := fun _ => 1) (by grind)
  --> l : ⟪e, (C.fc t (δ 1)) e⟫ ≤ ⟪e, (C.fc t fun x => 1) e⟫
  simp only [lin, fc_const, fc_id, inner_smul_right, real_inner_self_eq_norm_sq, eB, LinearMap.add_apply, inner_add_right] at d k l ⊢
  --> d : 0 ≤ -1 * ⟪x, (C.fc t (δ 0)) (B x)⟫ + -1 * ⟪x, (C.fc t (δ 1)) (B x)⟫ + 1 * ⟪x, B x⟫ + 0 * ⟪x, B x⟫
  --> k : 2 * (0 * ⟪x, (C.fc t (δ 0)) r⟫ + -1 * ⟪x, (C.fc t (δ 1)) r⟫ + 1 * ⟪x, r⟫ + 0 * ⟪x, r⟫) ≤ 2 * ω * ⟪x, (C.fc t (δ 0)) x⟫ + -0.44 * ⟪x, (C.fc t (δ 1)) x⟫ + -γ * ‖x‖ ^ 2 + ⟪x, (C.num t) x⟫ + (0 * ⟪r, (C.fc t (δ 0)) r⟫ + -1.3 * ⟪r, (C.fc t (δ 1)) r⟫ + 0 * ‖r‖ ^ 2 + ⟪r, (C.fc t g) r⟫)
  --> l : ⟪e, (C.fc t (δ 1)) e⟫ ≤ 1 * ‖e‖ ^ 2
  --> ⊢ 2 * ⟪x, r⟫ + γ * ‖x‖ ^ 2 ≤ ⟪x, B x⟫ + ⟪x, (C.num t) x⟫ + ⟪r, (C.fc t g) r⟫ + 16 * ‖e‖ ^ 2
  linarith only [b, c, d, k, l]

end CCR
end P
end
end

section -- P.Gap


/-! The Lieb–Yamazaki bound, and the gap above it. -/
open MeasureTheory ComplexConjugate Finset Filter Topology
open scoped RealInnerProductSpace
noncomputable section
set_option maxHeartbeats 400000
set_option autoImplicit false
namespace P
variable {Λ : ℝ}

def low : Fin 4 → Fn Sph := ![1, om 0, om 1, om 2]
def lowq : Fin 4 → V := ![mono 0 0, mono 2 0 - mono 0 2, mono 2 0 + mono 0 2, mono 1 1]
def lowc : Fin 4 → ℂ := ![1, 1 / 2, -.I / 2, 1]
theorem low_eq (j) : low j = cst (lowc j) * harm (lowq j) := by
  ext; fin_cases j <;> simp [low, lowc, lowq, harm_mono, wick, ww] <;> ring_nf; /-> x✝ : Sph  ⊢ ↑((↑x✝).ofLp 1) = -(Complex.I ^ 2 * ↑((↑x✝).ofLp 1)) -/ simp
@[simp] theorem cj_low (j) : cj (low j) = low j := by fin_cases j <;> simp [low]
theorem lowq_hom (j : Fin 4) : lowq j ∈ Hom (2 * (min j 1 : ℕ)) := by
  fin_cases j
  --> ⊢ lowq ((fun i => i) ⟨0, ⋯⟩) ∈ Hom (2 * ↑(min (↑((fun i => i) ⟨0, ⋯⟩)) 1))
  exacts [hom_mono 0 0, sub_mem (hom_mono 2 0) (hom_mono 0 2), add_mem (hom_mono 2 0) (hom_mono 0 2), hom_mono 1 1]
theorem sav_cst (c f) : sav (cst c * f) = c * sav f := by simp [sav, av_apply, integral_const_mul]; /-> ⊢ (↑Real.pi)⁻¹ * 4⁻¹ * (c * ∫ (a : Sph), f a ∂sig) = c * ((↑Real.pi)⁻¹ * 4⁻¹ * ∫ (a : Sph), f a ∂sig) -/ ring
theorem sav_low {q n} (h : q ∈ Hom n) (j) : sav (low j * harm q) = conj (lowc j) * (ip (lowq j) q / (2 * (min j 1 : ℕ) + 1) : ℝ) := by
  rw [← harm_orth (lowq_hom j) h, ← sav_cst, ← cj_low, low_eq, map_mul cj, mul_assoc]; /-> ⊢ sav (cj (cst (lowc j)) * (cj (harm (lowq j)) * harm q)) = sav (cst ((starRingEnd ℂ) (lowc j)) * (cj (harm (lowq j)) * harm q)) -/ rfl
theorem low_orth (i j) : sav (low i * low j) = if i = j then (if i = 0 then 1 else 1 / 3) else 0 := by
  rw [low_eq j, mul_left_comm, sav_cst, sav_low (lowq_hom j)]
  --> ⊢ lowc j * ((starRingEnd ℂ) (lowc i) * ↑((ip (lowq i)) (lowq j) / (2 * ↑(min (↑i) 1) + 1))) = …
  fin_cases i <;> fin_cases j <;> simp [lowc, lowq, ip_mono, map_ofNat] <;> ring_nf; /-> ⊢ Complex.I ^ 2 * (-1 / 3) = 1 / 3 -/ norm_num

variable (Λ) in
def fu : Fn ℝ := cut 0 Λ (fun r => r / (r ^ 2 + 1.81 ^ 2)) (by fun_prop (disch := intro; /-> ⊢ x✝ ^ 2 + 1.81 ^ 2 ≠ 0 -/ positivity))
variable (Λ) in
def fw : Fn ℝ := 1 - cut 0 Λ id * fu Λ
variable (Λ) in
def lyf (j : Fin 4) : Fn Pt := upS (low j) * upR (if j = 0 then fw Λ else fu Λ)
@[simp] theorem cj_lyf (j) : cj (lyf Λ j) = lyf Λ j := by simp [lyf, fw, fu, apply_ite cj]

theorem lyf_orth (h : 10 ^ 9 ≤ Λ) : ∃ n : Fin 4 → ℝ, (∀ j, 0 < n j ∧ n j ≤ if j = 0 then 1.9849 else 0.201957) ∧
    ∀ i j, av (mu Λ) (lyf Λ i * lyf Λ j) = if i = j then (n i : ℂ) else 0 := by
  have p : 0 < Λ := by linarith
  have := g2_pos
  --> this : 0 < g2
  have key (c : ℝ) (hc : c = 1 ∨ c = -1) : ∃ n : ℝ, (0 < n ∧ n ≤ 0.60587) ∧
      n = g2 * ∫ r in 0..Λ, ((1 - c) / 2 * r ^ 2 + (1 + c) / 2 * 1.81 ^ 2) / (r ^ 2 + 1.81 ^ 2) ^ 2 := by
    refine ⟨_, ⟨mul_pos g2_pos (intervalIntegral.intervalIntegral_pos_of_pos_on (Continuous.intervalIntegrable
      (by fun_prop (disch := intro; positivity)) ..) (fun r ⟨h, _⟩ => by rcases hc with rfl | rfl <;> positivity) p), ?_⟩, rfl⟩
    --> ⊢ g2 * ∫ (x : ℝ) in 0..Λ, ((1 - c) / 2 * x ^ 2 + (1 + c) / 2 * 1.81 ^ 2) / (x ^ 2 + 1.81 ^ 2) ^ 2 ≤ 0.60587
    rw [intervalIntegral.integral_eq_sub_of_hasDerivAt (f := fun r => (Real.arctan (r / 1.81) / 1.81 + c * (r / (r ^ 2 + 1.81 ^ 2))) / 2)
      (fun r _ => ((((hasDerivAt_id r).div_const _).arctan.div_const _).add (((hasDerivAt_id r).div ((hasDerivAt_pow 2 r).add_const _)
        (by positivity)).const_mul c)).div_const 2 |>.congr_deriv (by simp; /-> r : ℝ;  x✝ : r ∈ Set.uIcc 0 Λ  ⊢ ((1 + (r / 1.81) ^ 2)⁻¹ * 1.81⁻¹ / 1.81 + c * ((r ^ 2 + 1.81 ^ 2 - r * (2 * r)) / (r ^ 2 + 1.81 ^ 2) ^ 2)) / 2 = ((1 - c) / 2 * r ^ 2 + (1 + c) / 2 * 1.81 ^ 2) / (r ^ 2 + 1.81 ^ 2) ^ 2 -/ field))
      (Continuous.intervalIntegrable (by fun_prop (disch := intro; positivity)) ..)]
    --> ⊢ g2 * ((Real.arctan (Λ / 1.81) / 1.81 + c * (Λ / (Λ ^ 2 + 1.81 ^ 2))) / 2 - (Real.arctan (0 / 1.81) / 1.81 + c * (0 / (0 ^ 2 + 1.81 ^ 2))) / 2) ≤ 0.60587
    grw [Real.arctan_lt_pi_div_two (Λ / _), show c * (Λ / _) ≤ 1 * (1 / 10 ^ 9) from
      mul_le_mul (by grind) (by rw [div_le_iff₀ (by positivity)]; nlinarith) (by positivity) zero_le_one]
    --> ⊢ g2 * ((Real.pi / 2 / 1.81 + 1 * (1 / 10 ^ 9)) / 2 - …) ≤ 0.60587
    norm_num [g2]; /-> ⊢ 4 * Real.pi / 9 * ((Real.pi / 2 / (181 / 100) + 1 / 1000000000) / 2) ≤ 60587 / 100000 -/ nlinarith [Real.pi_lt_d6, Real.pi_pos]
  obtain ⟨a, ha, ea⟩ := key 1 (by simp)
  --> a : ℝ;  ha : 0 < a ∧ a ≤ 0.60587
  --> ea : a = g2 * ∫ (r : ℝ) in 0..Λ, ((1 - 1) / 2 * r ^ 2 + (1 + 1) / 2 * 1.81 ^ 2) / (r ^ 2 + 1.81 ^ 2) ^ 2
  obtain ⟨b, hb, eb⟩ := key (-1) (by simp)
  --> b : ℝ;  hb : 0 < b ∧ b ≤ 0.60587
  --> eb : b = g2 * ∫ (r : ℝ) in 0..Λ, ((1 - -1) / 2 * r ^ 2 + (1 + -1) / 2 * 1.81 ^ 2) / (r ^ 2 + 1.81 ^ 2) ^ 2
  have u : rav Λ (fu Λ * fu Λ) = b := eb ▸ rav_eq _ le_rfl p.le le_rfl fun r a b => by simp [fu, a, b, ← sq, div_pow]
  have w : rav Λ (fw Λ * fw Λ) = (1.81 ^ 2 * a : ℝ) := by
    rw [ea, mul_left_comm, ← intervalIntegral.integral_const_mul]
    --> ⊢ rav Λ (fw Λ * fw Λ) = ↑(g2 * ∫ (x : ℝ) in 0..Λ, 1.81 ^ 2 * (((1 - 1) / 2 * x ^ 2 + (1 + 1) / 2 * 1.81 ^ 2) / (x ^ 2 + 1.81 ^ 2) ^ 2))
    refine rav_eq _ le_rfl p.le le_rfl fun r a b => ?_
    --> ha : 0 < a✝ ∧ a✝ ≤ 0.60587
    --> ea : a✝ = g2 * ∫ (r : ℝ) in 0..Λ, ((1 - 1) / 2 * r ^ 2 + (1 + 1) / 2 * 1.81 ^ 2) / (r ^ 2 + 1.81 ^ 2) ^ 2
    --> hb : 0 < b✝ ∧ b✝ ≤ 0.60587
    --> eb : b✝ = g2 * ∫ (r : ℝ) in 0..Λ, ((1 - -1) / 2 * r ^ 2 + (1 + -1) / 2 * 1.81 ^ 2) / (r ^ 2 + 1.81 ^ 2) ^ 2
    --> u : rav Λ (fu Λ * fu Λ) = ↑b✝;  r : ℝ;  a : 0 ≤ r;  b : r < Λ
    --> ⊢ (fw Λ * fw Λ) r = if 0 ≤ r ∧ r < Λ then ↑(1.81 ^ 2 * (((1 - 1) / 2 * r ^ 2 + (1 + 1) / 2 * 1.81 ^ 2) / (r ^ 2 + 1.81 ^ 2) ^ 2)) else 0
    have : ((r ^ 2 + 1.81 ^ 2 : ℝ) : ℂ) ≠ 0 := Complex.ofReal_ne_zero.2 (by positivity)
    push_cast at this
    --> this : ↑r ^ 2 + 1.81 ^ 2 ≠ 0
    simp [fw, fu, a, b]; /-> ⊢ (1 - ↑r * (↑r / (↑r ^ 2 + 1.81 ^ 2))) * (1 - ↑r * (↑r / (↑r ^ 2 + 1.81 ^ 2))) = 1.81 ^ 2 * (1.81 ^ 2 / (↑r ^ 2 + 1.81 ^ 2) ^ 2) -/ field
  refine ⟨fun j => if j = 0 then 1.81 ^ 2 * a else b / 3, fun j => by beta_reduce; split_ifs <;> constructor <;> linarith, fun i j => ?_⟩
  --> i j : Fin 4
  --> ⊢ (av (mu Λ)) (lyf Λ i * lyf Λ j) = if i = j then ↑((fun j => if j = 0 then 1.81 ^ 2 * a else b / 3) i) else 0
  rw [lyf, lyf, mul_mul_mul_comm, ← map_mul, ← map_mul, av_prod', low_orth]
  --> ⊢ (if i = j then if i = 0 then 1 else 1 / 3 else 0) * rav Λ ((if i = 0 then fw Λ else fu Λ) * if j = 0 then fw Λ else fu Λ) = …
  by_cases e : i = j <;> by_cases z : j = 0 <;> simp [e, z, u, w] <;> grind

theorem lieb_yamazaki {t : ℝ} (ht : 0 < t) (χ : FS Λ) : (1 - t) * ⟪χ, Psq Λ χ⟫ + ⟪χ, dG 1 χ⟫ - 2 * ⟪χ, ann (lyf Λ 0) χ⟫ -
    ∑ i : Fin 3, ‖ann (lyf Λ i.succ) χ - cre (lyf Λ i.succ) χ‖ ^ 2 / t ≤ ⟪χ, Ham Λ 1 χ⟫ := by
  have e : lyf Λ 0 = 1 - ∑ i, kk Λ i * lyf Λ i.succ := by
    ext x; simp [Fin.sum_univ_three, lyf, low, fw, kk, rr, -cut_apply]; /-> x : Pt  ⊢ (cut 0 Λ id rr._proof_1) x.1.2 * (fu Λ) x.1.2 = (cut 0 Λ id rr._proof_1) x.1.2 * ↑((↑x.1.1).ofLp 0) * (↑((↑x.1.1).ofLp 0) * (fu Λ) x.1.2) + (cut 0 Λ id rr._proof_1) x.1.2 * ↑((↑x.1.1).ofLp 1) * (↑((↑x.1.1).ofLp 1) * (fu Λ) x.1.2) + (cut 0 Λ id rr._proof_1) x.1.2 * ↑((↑x.1.1).ofLp 2) * (↑((↑x.1.1).ofLp 2) * (fu Λ) x.1.2) -/ linear_combination -(cut 0 Λ id) x.1.2 * fu Λ x.1.2 * om_sq x.1.1
  have (i : Fin 3) (u) (h : cj u = u) : 2 * ⟪χ, ann (kk Λ i * u) χ⟫ ≤ t * ‖dG (kk Λ i) χ‖ ^ 2 + ‖ann u χ - cre u χ‖ ^ 2 / t := by
    have : ⟪χ, ann (kk Λ i * u) χ⟫ = ⟪cre u χ - ann u χ, dG (kk Λ i) χ⟫ := by
      rw [inner_sub_left, cre_inner, h, ann_dG, inner_add_right, inner_dG, cj_kk, real_inner_comm (ann u χ), add_sub_cancel_right]
    grw [this, real_inner_le_norm, norm_sub_rev]
    --> ⊢ 2 * (‖(ann u) χ - (cre u) χ‖ * ‖(dG (kk Λ i)) χ‖) ≤ …
    exact two_mul_le_add_of_sq_le_mul (by positivity) (by positivity) (le_of_eq (by field))
  have := sum_le_sum fun i (_ : i ∈ univ) => this i _ (cj_lyf (Λ := Λ) i.succ)
  --> this : ∑ i, 2 * ⟪χ, (ann (kk Λ i * lyf Λ i.succ)) χ⟫ ≤ ∑ i, (t * ‖(dG (kk Λ i)) χ‖ ^ 2 + ‖(ann (lyf Λ i.succ)) χ - (cre (lyf Λ i.succ)) χ‖ ^ 2 / t)
  simp only [sum_add_distrib, ← mul_sum] at this
  --> this : 2 * ∑ i, … ≤ t * ∑ i, ‖(dG (kk Λ i)) χ‖ ^ 2 + ∑ x, ‖(ann (lyf Λ x.succ)) χ - (cre (lyf Λ x.succ)) χ‖ ^ 2 / t
  have c := inner_ann χ χ 1
  --> c : ⟪χ, (ann 1) χ⟫ = ⟪χ, (cre (cj 1)) χ⟫
  rw [map_one cj] at c
  --> c : ⟪χ, (ann 1) χ⟫ = ⟪χ, (cre 1) χ⟫
  simp only [e, Ham, map_sub, map_sum, LinearMap.sub_apply, LinearMap.add_apply, LinearMap.sum_apply, inner_sub_right, inner_add_right, inner_sum,
    inner_Psq, real_inner_self_eq_norm_sq]
  --> ⊢ (1 - t) * ∑ x, ‖(dG (kk Λ x)) χ‖ ^ 2 + ⟪χ, (dG 1) χ⟫ - 2 * (⟪χ, (ann 1) χ⟫ - ∑ i, ⟪χ, (ann (kk Λ i * lyf Λ i.succ)) χ⟫) - … ≤ ∑ x, ‖(dG (kk Λ x)) χ‖ ^ 2 + ⟪χ, (dG 1) χ⟫ - ⟪χ, (ann 1) χ⟫ - ⟪χ, (cre 1) χ⟫
  linarith

variable (Λ) in
/-- Outside one even direction, `(H - E)⁻¹ ≤ a + b Z²` on invariant vectors, with some kinetic energy to spare. -/
def Temple (Z : FS Λ →ₗ[ℝ] FS Λ) : Prop := ∀ Φ : ℂ × ℝ →ₗ[ℝ] FS Λ, (∀ v, Par Λ (Φ v) = Φ v) → ∃ v ≠ 0, ∀ r e, r - e ∈ Invariant Λ →
  2 * ⟪Φ v, r⟫ + 0.004 * ⟪(0.05 : ℝ) • Φ v + Psq Λ (Φ v), Φ v⟫ ≤
    ⟪Φ v, Ham Λ 1 (Φ v)⟫ + 2.2797 * ‖Φ v‖ ^ 2 + 0.22022 * ‖r‖ ^ 2 + 2.9457 * ‖Z r‖ ^ 2 + 16 * ‖e‖ ^ 2

theorem gap (hΛ : 10 ^ 9 ≤ Λ) {ι : Type} [Fintype ι] [DecidableEq ι] (f : ι → Fn Pt) (n : ι → ℝ) (pos : ∀ i, 0 < n i)
    (orth : ∀ i j, av (mu Λ) (cj (f i) * f j) = if i = j then (n i : ℂ) else 0) (hi : ∀ i j, av (mu Λ) (lyf Λ j * f i) = 0)
    (hp : ∀ i, ∃ l : ℕ, par (f i) = (-1 : ℝ) ^ l • f i) (hz : ∀ i (c : ℂ), ∀ z ∈ Invariant Λ, ∀ x ∈ Invariant Λ, ⟪c • z, ann (cj (f i)) x⟫ = 0) :
    (∀ χ, 0.18 * ⟪χ, Psq Λ χ⟫ ≤ ⟪χ, Ham Λ 1 χ⟫ + 3.31 * ‖χ‖ ^ 2) ∧ ∃ Z, Temple Λ Z ∧ Z vac = vac ∧ (∀ φ, ‖Z φ‖ ≤ ‖φ‖) ∧
      (∀ i φ, Z (cre (f i) φ) = (√0.4 : ℝ) • cre (f i) (Z φ)) ∧ ∀ g, (∀ i, av (mu Λ) (cj (f i) * g) = 0) → ∀ φ, Z (cre g φ) = cre g (Z φ) := by
  obtain ⟨m, hm, om⟩ := lyf_orth hΛ
  --> m : Fin 4 → ℝ;  hm : ∀ (j : Fin 4), 0 < m j ∧ m j ≤ if j = 0 then 1.9849 else 0.201957
  --> om : ∀ (i j : Fin 4), (av (mu Λ)) (lyf Λ i * lyf Λ j) = if i = j then ↑(m i) else 0
  let e (i : Fin 4 ⊕ ι) := (√(i.elim m n))⁻¹ • i.elim (lyf Λ) f
  have o (i j) : av (mu Λ) (cj (e i) * e j) = if i = j then 1 else 0 := by
    have a (i j) : av (mu Λ) (cj (f i) * lyf Λ j) = 0 := by
      rw [mul_comm, ← cj_lyf, ← map_mul, ← map_zero (starRingEnd ℂ), ← hi i j]; /-> ⊢ (av (mu Λ)) (cj (lyf Λ j * f i)) = (starRingEnd ℂ) ((av (mu Λ)) (lyf Λ j * f i)) -/ exact integral_conj
    have b {x : ℝ} (h : 0 < x) : (√x)⁻¹ • (√x)⁻¹ • (x : ℂ) = 1 := by rw [smul_smul, ← mul_inv, Real.mul_self_sqrt h.le]; /-> ⊢ x⁻¹ • ↑x = 1 -/ simp [h.ne']
    rcases i with i | i <;> rcases j with j | j <;> simp +contextual [e, om, orth, hi, a, -Complex.real_smul, b, pos, hm]
  let C : CCR (Fin 4 ⊕ ι) (FS Λ) :=
    { b i := ann (cj (e i)), d i := cre (e i), adj _ _ _ := inner_cre .., bd i j x := by simp [ann_cre, o]
      bb _ _ _ := ann_ann .., dd _ _ _ := cre_cre ..
      ind Q z s x := x.few.elim fun N => by
        --> Q : FS Λ → Prop;  z : Q 0;  s : ∀ (x : FS Λ), (∀ (i : Fin 4 ⊕ ι), Q ((ann (cj (e i))) x)) → Q x
        --> x : FS Λ;  N : ℕ  ⊢ Few N ⇑x → Q x
        induction N generalizing x with
        --> ⊢ Few 0 ⇑x → Q x
        | zero => exact fun h => Fock.ext x 0 (fun σ => h σ (by simp)) ▸ z
        --> ih : ∀ (x : FS Λ), Few N ⇑x → Q x  ⊢ Few (N + 1) ⇑x → Q x
        | succ N ih => exact fun h => s x fun i => ih _ (h.ann _) }
  have H : C.Count (dG 1) (Par Λ) ⟨⟨(· 0), fun _ _ => rfl⟩, by simp⟩ :=
    ⟨by simp [C, ann_dG], by simp [C, dG_cre], fun x => by simpa using number_ge x 0 (by simp),
      fun x h => by simpa using number_ge x 1 (Multiset.induction (.inl h) (by simp)), fun _ => rfl⟩
  --> H : C.Count (dG 1) (Par Λ) { toFun := fun x => x 0, map_add' := ⋯, map_smul' := ⋯ }
  let s : Finset (Fin 4 ⊕ ι) := univ.map .inl
  let t : Finset (Fin 4 ⊕ ι) := univ.map .inr
  let κ (ω : ℝ) (i : Fin 4 ⊕ ι) := if i = .inl 0 then 1 else (1 + ω) ^ 2 / 4
  let A (ω : ℝ) := dG 1 - C.num s + ∑ i ∈ s, C.osc i (κ ω i) (if i = .inl 0 then 0 else (1 - ω) / (1 + ω)) (if i = .inl 0 then √(m 0) else 0)
  have hκ (ω i) : 0 ≤ κ ω i := by positivity
  have ly (t ω : ℝ) (ht : 0 < t) (hω : 0 ≤ ω) (h : 0.201957 / t ≤ (1 - ω ^ 2) / 4) (χ) :
      (1 - t) * ⟪χ, Psq Λ χ⟫ + ⟪χ, A ω χ⟫ - (1.9849 + 1.5 * (1 - ω)) * ‖χ‖ ^ 2 ≤ ⟪χ, Ham Λ 1 χ⟫ := by
    have e (j) : ann (lyf Λ j) χ = √(m j) • C.b (.inl j) χ ∧ cre (lyf Λ j) χ = √(m j) • C.d (.inl j) χ := by
      simp [C, e, (Real.sqrt_pos.2 (hm j).1).ne']
    have a (j) (hj : j ≠ 0) : (1 + ω) ^ 2 / 4 * ‖C.b (.inl j) χ + ((1 - ω) / (1 + ω)) • C.d (.inl j) χ‖ ^ 2 +
        ‖ann (lyf Λ j) χ - cre (lyf Λ j) χ‖ ^ 2 / t ≤ ‖C.b (.inl j) χ‖ ^ 2 + (1 - ω) / 2 * ‖χ‖ ^ 2 := by
      have := C.adj' (.inl j) χ (C.d (.inl j) χ)
      --> this : ⟪χ, (C.b (Sum.inl j)) ((C.d (Sum.inl j)) χ)⟫ = ⟪(C.d (Sum.inl j)) χ, (C.d (Sum.inl j)) χ⟫
      simp only [C.bd, if_true, inner_add_right, C.adj _ χ, real_inner_self_eq_norm_sq] at this
      --> this : ‖χ‖ ^ 2 + ‖(C.b (Sum.inl j)) χ‖ ^ 2 = ‖(C.d (Sum.inl j)) χ‖ ^ 2
      grw [(e j).1, (e j).2, ← smul_sub, norm_smul, mul_pow, Real.norm_eq_abs, sq_abs, Real.sq_sqrt (hm j).1.le, (hm j).2, if_neg hj, mul_div_right_comm, h]
      --> ⊢ … + (1 - ω ^ 2) / 4 * ‖(C.b (Sum.inl j)) χ - (C.d (Sum.inl j)) χ‖ ^ 2 ≤ …
      simp only [norm_add_sq_real, norm_sub_sq_real, norm_smul, mul_pow, Real.norm_eq_abs, sq_abs, inner_smul_right, ← this]
      --> ⊢ (1 + ω) ^ 2 / 4 * (‖(C.b (Sum.inl j)) χ‖ ^ 2 + 2 * ((1 - ω) / (1 + ω) * ⟪(C.b (Sum.inl j)) χ, (C.d (Sum.inl j)) χ⟫) + ((1 - ω) / (1 + ω)) ^ 2 * (‖χ‖ ^ 2 + ‖(C.b (Sum.inl j)) χ‖ ^ 2)) + (1 - ω ^ 2) / 4 * (‖(C.b (Sum.inl j)) χ‖ ^ 2 - 2 * ⟪(C.b (Sum.inl j)) χ, (C.d (Sum.inl j)) χ⟫ + (‖χ‖ ^ 2 + ‖(C.b (Sum.inl j)) χ‖ ^ 2)) ≤ …
      exact le_of_eq (by field)
    have b : ‖C.b (.inl 0) χ - √(m 0) • χ‖ ^ 2 ≤ ‖C.b (.inl 0) χ‖ ^ 2 - 2 * ⟪χ, ann (lyf Λ 0) χ⟫ + 1.9849 * ‖χ‖ ^ 2 := by
      simp [norm_sub_sq_real, e, inner_smul_right, real_inner_comm χ, norm_smul, mul_pow, (hm 0).1.le]
      --> ⊢ m 0 * ‖χ‖ ^ 2 ≤ 1.9849 * ‖χ‖ ^ 2
      gcongr; /-> ⊢ m 0 ≤ 1.9849 -/ exact (hm 0).2
    grw [← lieb_yamazaki ht]
    --> ⊢ … ≤ (1 - t) * ⟪χ, (Psq Λ) χ⟫ + ⟪χ, (dG 1) χ⟫ - 2 * ⟪χ, (ann (lyf Λ 0)) χ⟫ - ∑ i, ‖(ann (lyf Λ i.succ)) χ - (cre (lyf Λ i.succ)) χ‖ ^ 2 / t
    simp [A, s, κ, CCR.num_apply, Fin.sum_univ_succ, inner_add_right, inner_sub_right, CCR.inner_osc, C.adj]
    linarith [a 1 (by simp), a 2 (by simp), a 3 (by simp)]
  refine ⟨fun χ => ?_, C.fc t (√0.4 ^ ·), fun Φ hΦ => ?_, ?_, fun φ => ?_, fun i φ => ?_, fun g hg φ => C.fc_comm _ _ _ _ fun x => ?_⟩
  --> χ : FS Λ  ⊢ 0.18 * ⟪χ, (Psq Λ) χ⟫ ≤ ⟪χ, (Ham Λ 1) χ⟫ + 3.31 * ‖χ‖ ^ 2
  · linarith [ly 0.82 0.12 (by norm_num) (by norm_num) (by norm_num) χ, show 0 ≤ ⟪χ, A 0.12 χ⟫ from H.rest' (hκ 0.12) .., sq_nonneg ‖χ‖]
  --> Φ : ℂ × ℝ →ₗ[ℝ] FS Λ;  hΦ : ∀ (v : ℂ × ℝ), (Par Λ) (Φ v) = Φ v
  --> ⊢ ∃ v, v ≠ 0 ∧ ∀ (r e : FS Λ), r - e ∈ Invariant Λ → 2 * ⟪Φ v, r⟫ + 4e-3 * ⟪5e-2 • Φ v + (Psq Λ) (Φ v), Φ v⟫ ≤ ⟪Φ v, (Ham Λ 1) (Φ v)⟫ + 2.2797 * ‖Φ v‖ ^ 2 + 0.22022 * ‖r‖ ^ 2 + 2.9457 * ‖(C.fc t fun x => √0.4 ^ x) r‖ ^ 2 + 16 * ‖e‖ ^ 2
  · choose l hl using hp
    --> l : ι → ℕ;  hl : ∀ (i : ι), par (f i) = (-1) ^ l i • f i
    let ε (i : Fin 4 ⊕ ι) : ℝ := (-1) ^ i.elim (if · = 0 then 0 else 1) l
    have hR (i) : C.Comm i (Par Λ) (ε i) := by
      have a : ε i * ε i = 1 := by simp [ε, ← mul_pow]
      have b : par (e i) = ε i • e i := by
        rw [map_smul, smul_comm]; congr 1
        --> ⊢ par (Sum.elim (lyf Λ) f i) = ε i • Sum.elim (lyf Λ) f i
        rcases i with i | i
        --> i : Fin 4;  a : ε (Sum.inl i) * ε (Sum.inl i) = 1
        --> ⊢ par (Sum.elim (lyf Λ) f (Sum.inl i)) = ε (Sum.inl i) • Sum.elim (lyf Λ) f (Sum.inl i)
        · ext; /-> x✝ : Pt  ⊢ (par (Sum.elim (lyf Λ) f (Sum.inl i))) x✝ = (ε (Sum.inl i) • Sum.elim (lyf Λ) f (Sum.inl i)) x✝ -/ fin_cases i <;> simp [lyf, low, ε, rot]
        --> i : ι;  a : ε (Sum.inr i) * ε (Sum.inr i) = 1
        --> ⊢ par (Sum.elim (lyf Λ) f (Sum.inr i)) = ε (Sum.inr i) • Sum.elim (lyf Λ) f (Sum.inr i)
        · exact hl i
      exact ⟨a, by simp [C, Par_ann, b, smul_smul, a], by simp [C, Par_cre, b, smul_smul, a]⟩
    let τ (i : Fin 4 ⊕ ι) : ℝ := if i = .inl 0 then 0 else (1 - 0.43465) / (1 + 0.43465)
    let w (i : Fin 4 ⊕ ι) := if i = .inl 0 then √(m 0) else 0
    obtain ⟨Ω, ⟨u, u1, u2, u3⟩, l1, l2⟩ : ∃ x, (x ∈ Invariant Λ ∧ Par Λ x = x ∧ dG 1 x = C.num s x ∧ C.num t x = 0) ∧ _ :=
      C.exists_ground (s := s) (τ := τ) (w := w) (o := vac) (by simp [C]) (by rw [norm_eq_sqrt_real_inner, inner_vac]; simp) (by simp [s])
      (fun j => by unfold τ; split_ifs <;> norm_num) (fun j => by have : _ ∧ m 0 ≤ 1.9849 := hm 0; unfold w; split_ifs <;> simp [this.1.le]; /-> j : Fin 4 ⊕ ι;  this : 0 < m 0 ∧ m 0 ≤ 1.9849;  h✝ : j = Sum.inl 0  ⊢ m 0 ≤ 2 -/ linarith)
      (Invariant Λ ⊓ ((Par Λ).eqLocus .id ⊓ ((dG 1).eqLocus (C.num s) ⊓ (C.num t).ker)))
      ⟨mem_inv.2 fun i => by simpa using Der.base 1, pull_vac (flip_mp Λ), by simp [CCR.num_apply, C]⟩ fun x ⟨a, b⟩ y ⟨c, d⟩ => by
      --> x : FS Λ
      --> x✝¹ : x ∈ Invariant Λ ⊓ ((Par Λ).eqLocus LinearMap.id ⊓ ((dG 1).eqLocus (C.num s) ⊓ LinearMap.ker (C.num t)))
      --> y : FS Λ
      --> x✝ : y ∈ Invariant Λ ⊓ ((Par Λ).eqLocus LinearMap.id ⊓ ((dG 1).eqLocus (C.num s) ⊓ LinearMap.ker (C.num t)))
      --> a : x ∈ ↑(Invariant Λ)
      --> b : x ∈ ↑((Par Λ).eqLocus LinearMap.id ⊓ ((dG 1).eqLocus (C.num s) ⊓ LinearMap.ker (C.num t)))
      --> c : y ∈ ↑(Invariant Λ)
      --> d : y ∈ ↑((Par Λ).eqLocus LinearMap.id ⊓ ((dG 1).eqLocus (C.num s) ⊓ LinearMap.ker (C.num t)))
      --> ⊢ ∑ j ∈ s, (C.d j) (w j • x - τ j • (C.d j) y) ∈ Invariant Λ ⊓ ((Par Λ).eqLocus LinearMap.id ⊓ ((dG 1).eqLocus (C.num s) ⊓ LinearMap.ker (C.num t)))
      refine ⟨?_, Submodule.sum_mem _ fun j h => ?_⟩
      --> ⊢ ∑ j ∈ s, (C.d j) (w j • x - τ j • (C.d j) y) ∈ ↑(Invariant Λ)
      · refine Set.mem_of_eq_of_mem ?_ (sub_mem (inv_one (fw Λ) a) (Submodule.smul_mem _ (τ (.inl 1) / √(m 1) / √(m 1)) (inv_two (fu Λ) c)))
        --> ⊢ … = (cre (upR (fw Λ))) x - (τ (Sum.inl 1) / √(m 1) / √(m 1)) • ∑ j, (cre (upS (P.om j) * upR (fu Λ))) ((cre (upS (P.om j) * upR (fu Λ))) y)
        have (j) (h : j ≠ 0) : m j = m 1 := Complex.ofReal_injective <| by
          --> j : Fin 4;  h : j ≠ 0  ⊢ ↑(m j) = ↑(m 1)
          convert (om j j).symm.trans (.trans ?_ (om 1 1)) using 1; simp; /-> ⊢ ↑(m 1) = if 1 = 1 then ↑(m 1) else 0 -/ simp
          --> ⊢ (av (mu Λ)) (lyf Λ j * lyf Λ j) = (av (mu Λ)) (lyf Λ 1 * lyf Λ 1)
          simp only [lyf, mul_mul_mul_comm (upS _) (upR _), ← map_mul, av_prod', low_orth]; /-> ⊢ (if True then if j = 0 then 1 else 1 / 3 else 0) * rav Λ ((if j = 0 then fw Λ else fu Λ) * if j = 0 then fw Λ else fu Λ) = (if True then if 1 = 0 then 1 else 1 / 3 else 0) * rav Λ ((if 1 = 0 then fw Λ else fu Λ) * if 1 = 0 then fw Λ else fu Λ) -/ simp [h]
        simp [s, Fin.sum_univ_succ, C, e, w, τ, lyf, low, this 2, this 3, (Real.sqrt_pos.2 (hm 0).1).ne']; module
      --> j : Fin 4 ⊕ ι;  h : j ∈ s  ⊢ (C.d j) (w j • x - τ j • (C.d j) y) ∈ (Par Λ).eqLocus LinearMap.id ⊓ …
      have p (x) : Par Λ (C.d j x) = ε j • C.d j (Par Λ x) := by simp [(hR j).d, smul_smul, (hR j).sq]
      have : j ∉ t := by obtain ⟨j, -, rfl⟩ := mem_map.1 h; /-> j : Fin 4;  h : Function.Embedding.inl j ∈ s;  p : ∀ (x : FS Λ), (Par Λ) ((C.d (Function.Embedding.inl j)) x) = ε (Function.Embedding.inl j) • (C.d (Function.Embedding.inl j)) ((Par Λ) x)  ⊢ Function.Embedding.inl j ∉ t -/ simp [t]
      simp at b d
      --> b : (Par Λ) x = x ∧ (dG 1) x = (C.num s) x ∧ (C.num t) x = 0
      --> d : (Par Λ) y = y ∧ (dG 1) y = (C.num s) y ∧ (C.num t) y = 0
      simp [p, H.d, CCR.num_d, h, this, b, d]
      --> ⊢ w j • ε j • (C.d j) x - τ j • ε j • ε j • (C.d j) ((C.d j) y) = w j • (C.d j) x - τ j • (C.d j) ((C.d j) y) ∧ w j • (C.d j) x + w j • (C.d j) ((C.num s) x) - (τ j • (C.d j) ((C.d j) y) + (τ j • (C.d j) ((C.d j) y) + τ j • (C.d j) ((C.d j) ((C.num s) y)))) = w j • (C.d j) ((C.num s) x) + w j • (C.d j) x - (τ j • (C.d j) ((C.d j) ((C.num s) y)) + τ j • (C.d j) ((C.d j) y) + τ j • (C.d j) ((C.d j) y))
      refine ⟨?_, by module⟩
      --> ⊢ w j • ε j • (C.d j) x - τ j • ε j • ε j • (C.d j) ((C.d j) y) = w j • (C.d j) x - τ j • (C.d j) ((C.d j) y)
      match_scalars
      --> ⊢ w j * (ε j * 1) = w j * 1
      · simp +contextual [w, ε]
      --> ⊢ -(τ j * (ε j * (ε j * 1))) = -(τ j * 1)
      · linear_combination -τ j * (hR j).sq
    --> Ω : FS Λ;  u : Ω ∈ Invariant Λ;  u1 : (Par Λ) Ω = Ω;  u2 : (dG 1) Ω = (C.num s) Ω
    --> u3 : (C.num t) Ω = 0;  l1 : 1 ≤ ‖Ω‖;  l2 : ∑ j ∈ s, ‖(C.b j) Ω + τ j • (C.d j) Ω - w j • Ω‖ ^ 2 ≤ 1e-3
    have cn (s) (c : ℂ) (x) : C.num s (c • x) = c • C.num s x := by simp only [CCR.num_apply, C, ann_csmul, cre_csmul, smul_sum]
    have G := H.good (ω := 0.43465) (s := s) (τ := τ) (w := w) (by norm_num) (by norm_num) (hκ 0.43465) hR (fun i hi => by
      --> i : Fin 4 ⊕ ι;  hi : i ∈ s  ⊢ C.Gapped i (C.osc i (κ 0.43465 i) (τ i) (w i)) (ε i) 0.43465
      obtain ⟨j, -, rfl⟩ := mem_map.1 hi
      --> j : Fin 4;  hi : Function.Embedding.inl j ∈ s
      --> ⊢ C.Gapped (Function.Embedding.inl j) (C.osc (Function.Embedding.inl j) (κ 0.43465 (Function.Embedding.inl j)) (τ (Function.Embedding.inl j)) (w (Function.Embedding.inl j))) (ε (Function.Embedding.inl j)) 0.43465
      by_cases z : j = 0 <;> simp [κ, ε, τ, w, z]
      --> z : j = 0  ⊢ C.Gapped (Sum.inl 0) (C.osc (Sum.inl 0) 1 0 √(m 0)) 1 0.43465
      · exact C.gapped_shift _ (Real.sqrt_pos.2 (hm 0).1).ne' (by norm_num) (by norm_num)
      --> z : ¬j = 0
      --> ⊢ C.Gapped (Sum.inl j) (C.osc (Sum.inl j) ((1 + 0.43465) ^ 2 / 4) ((1 - 0.43465) / (1 + 0.43465)) 0) (-1) 0.43465
      · convert C.gapped_squeeze _ _ _ _ using 1 <;> norm_num) le_rfl
    --> G : C.Good (Par Λ) (dG 1 - C.num s + ∑ i ∈ s, C.osc i (κ 0.43465 i) (τ i) (w i)) 0.43465 (s \ s)
    obtain ⟨v, z, h⟩ := H.resolvent (τ := τ) (w := w) (s := s) (R := Par Λ) (ω := 0.43465) (Ω := (LinearMap.toSpanSingleton ℂ _ Ω).restrictScalars ℝ) (A := A 0.43465) (t := t) (γ := 0.55343)
      (g := fun n => 0.22022 + 2.9457 * (√0.4 ^ n * √0.4 ^ n)) (by norm_num) (fun c => by
        --> c : ℂ
        --> ⊢ (Par Λ) ((↑ℝ (LinearMap.toSpanSingleton ℂ (FS Λ) Ω)) c) = (↑ℝ (LinearMap.toSpanSingleton ℂ (FS Λ) Ω)) c ∧ ‖c‖ ≤ ‖(↑ℝ (LinearMap.toSpanSingleton ℂ (FS Λ) Ω)) c‖ ∧ ⟪(↑ℝ (LinearMap.toSpanSingleton ℂ (FS Λ) Ω)) c, (A 0.43465) ((↑ℝ (LinearMap.toSpanSingleton ℂ (FS Λ) Ω)) c)⟫ ≤ 1e-3 * ‖(↑ℝ (LinearMap.toSpanSingleton ℂ (FS Λ) Ω)) c‖ ^ 2
        have : ‖c‖ ≤ ‖c • Ω‖ := by grw [Panel.norm_csmul, ← l1, mul_one]
        refine ⟨congr(c • $u1), this, ?_⟩
        --> ⊢ ⟪(↑ℝ (LinearMap.toSpanSingleton ℂ (FS Λ) Ω)) c, (A 0.43465) ((↑ℝ (LinearMap.toSpanSingleton ℂ (FS Λ) Ω)) c)⟫ ≤ 1e-3 * ‖(↑ℝ (LinearMap.toSpanSingleton ℂ (FS Λ) Ω)) c‖ ^ 2
        change ⟪c • Ω, (dG 1 - C.num s + ∑ i ∈ s, C.osc i (κ 0.43465 i) (τ i) (w i) : FS Λ →ₗ[ℝ] FS Λ) (c • Ω)⟫ ≤ _ * ‖c • Ω‖ ^ 2
        --> ⊢ ⟪c • Ω, (dG 1 - C.num s + ∑ i ∈ s, C.osc i (κ 0.43465 i) (τ i) (w i)) (c • Ω)⟫ ≤ 1e-3 * ‖c • Ω‖ ^ 2
        grw [← this, ← l2]
        --> ⊢ … ≤ (∑ j ∈ s, ‖(C.b j) Ω + τ j • (C.d j) Ω - w j • Ω‖ ^ 2) * ‖c‖ ^ 2
        simp only [LinearMap.add_apply, LinearMap.sub_apply, dG_csmul, cn, u2, sub_self, zero_add, LinearMap.sum_apply, inner_sum, CCR.inner_osc, sum_mul]
        --> ⊢ ∑ x ∈ s, κ 0.43465 x * ‖(C.b x) (c • Ω) + τ x • (C.d x) (c • Ω) - w x • c • Ω‖ ^ 2 ≤ ∑ i ∈ s, ‖(C.b i) Ω + τ i • (C.d i) Ω - w i • Ω‖ ^ 2 * ‖c‖ ^ 2
        refine sum_le_sum fun i _ => ?_
        --> i : Fin 4 ⊕ ι;  x✝ : i ∈ s
        --> ⊢ κ 0.43465 i * ‖(C.b i) (c • Ω) + τ i • (C.d i) (c • Ω) - w i • c • Ω‖ ^ 2 ≤ …
        grw [show κ 0.43465 i ≤ 1 by unfold κ; /-> ⊢ (if i = Sum.inl 0 then 1 else (1 + 0.43465) ^ 2 / 4) ≤ 1 -/ split_ifs <;> norm_num]
        --> ⊢ 1 * ‖(C.b i) (c • Ω) + τ i • (C.d i) (c • Ω) - w i • c • Ω‖ ^ 2 ≤ ‖(C.b i) Ω + τ i • (C.d i) Ω - w i • Ω‖ ^ 2 * ‖c‖ ^ 2
        simp only [C, ann_csmul, cre_csmul, smul_comm (_ : ℝ) c, ← smul_add, ← smul_sub, Panel.norm_csmul]; /-> ⊢ 1 * (‖c‖ * ‖(ann (cj (e i))) Ω + τ i • (cre (e i)) Ω - w i • Ω‖) ^ 2 ≤ ‖(ann (cj (e i))) Ω + τ i • (cre (e i)) Ω - w i • Ω‖ ^ 2 * ‖c‖ ^ 2 -/ linarith)
      (hκ 0.43465) hR G (by simp [s, t, disjoint_left]) rfl (by simp [cn, u3]) (by norm_num) (by norm_num) (by norm_num [← sq, div_pow]) (fun n => by
        --> pos : ∀ (i : ι), 0 < n✝ i
        --> orth : ∀ (i j : ι), (av (mu Λ)) (cj (f i) * f j) = if i = j then ↑(n✝ i) else 0;  n : ℕ
        --> ⊢ (↑n + 2 - 0.55343)⁻¹ ≤ 0.22022 + 2.9457 * (√0.4 ^ (n + 2) * √0.4 ^ (n + 2))
        rw [← mul_pow, Real.mul_self_sqrt (by norm_num)]
        --> ⊢ (↑n + 2 - 0.55343)⁻¹ ≤ 0.22022 + 2.9457 * 0.4 ^ (n + 2)
        rcases lt_or_ge n 4 with h | h
        --> h : n < 4
        · interval_cases n <;> norm_num
        --> h : 4 ≤ n
        have : (4 : ℝ) ≤ n := mod_cast h
        exact le_add_of_le_of_nonneg (inv_le_of_inv_le₀ (by norm_num) (by linarith)) (by positivity)) Φ hΦ
    --> v : ℂ × ℝ;  z : v ≠ 0
    --> h : ∀ (r e : FS Λ), (∀ (c : ℂ), ∀ i ∈ t, ⟪(↑ℝ (LinearMap.toSpanSingleton ℂ (FS Λ) Ω)) c, (C.b i) (r - e)⟫ = 0) → 2 * ⟪Φ v, r⟫ + 0.55343 * ‖Φ v‖ ^ 2 ≤ ⟪Φ v, (A 0.43465) (Φ v)⟫ + ⟪r, (C.fc t fun n => 0.22022 + 2.9457 * (√0.4 ^ n * √0.4 ^ n)) r⟫ + 16 * ‖e‖ ^ 2
    refine ⟨v, z, fun r y k => ?_⟩
    --> r y : FS Λ;  k : r - y ∈ Invariant Λ  ⊢ … ≤ … + 16 * ‖y‖ ^ 2
    have := h r y (by simp [t, C, e, inner_smul_right, hz _ _ _ u _ k, -map_sub])
    --> this : 2 * ⟪Φ v, r⟫ + 0.55343 * ‖Φ v‖ ^ 2 ≤ ⟪Φ v, (A 0.43465) (Φ v)⟫ + ⟪r, (C.fc t fun n => 0.22022 + 2.9457 * (√0.4 ^ n * √0.4 ^ n)) r⟫ + 16 * ‖y‖ ^ 2
    generalize Φ v = χ at this
    --> χ : FS Λ;  this : 2 * ⟪χ, r⟫ + 0.55343 * ‖χ‖ ^ 2 ≤ ⟪χ, (A 0.43465) χ⟫ + … + 16 * ‖y‖ ^ 2
    --> ⊢ 2 * ⟪χ, r⟫ + 4e-3 * ⟪5e-2 • χ + (Psq Λ) χ, χ⟫ ≤ ⟪χ, (Ham Λ 1) χ⟫ + 2.2797 * ‖χ‖ ^ 2 + 0.22022 * ‖r‖ ^ 2 + … + 16 * ‖y‖ ^ 2
    rw [C.fc_add, ← C.fc_fc] at this
    --> this : 2 * ⟪χ, r⟫ + 0.55343 * ‖χ‖ ^ 2 ≤ ⟪χ, (A 0.43465) χ⟫ + ⟪r, (C.fc t fun n => 0.22022) r + (C.fc t fun n => 2.9457) ((C.fc t fun n => √0.4 ^ n * √0.4 ^ n) r)⟫ + 16 * ‖y‖ ^ 2
    simp only [CCR.fc_const, inner_add_right, inner_smul_right, ← CCR.fc_sq, real_inner_self_eq_norm_sq, real_inner_comm χ] at this ⊢
    --> this : 2 * ⟪χ, r⟫ + 0.55343 * ‖χ‖ ^ 2 ≤ ⟪χ, (A 0.43465) χ⟫ + (0.22022 * ‖r‖ ^ 2 + 2.9457 * ‖(C.fc t (HPow.hPow √0.4)) r‖ ^ 2) + 16 * ‖y‖ ^ 2
    --> ⊢ 2 * ⟪χ, r⟫ + 4e-3 * (5e-2 * ‖χ‖ ^ 2 + ⟪χ, (Psq Λ) χ⟫) ≤ …
    have l := ly 0.996 0.43465 (by norm_num) (by norm_num) (by norm_num) χ
    --> hl : ∀ (i : ι), par (f i) = (-1) ^ l✝ i • f i
    --> l : (1 - 0.996) * ⟪χ, (Psq Λ) χ⟫ + ⟪χ, (A 0.43465) χ⟫ - (1.9849 + 1.5 * (1 - 0.43465)) * ‖χ‖ ^ 2 ≤ ⟪χ, (Ham Λ 1) χ⟫
    linear_combination this + l + 0.000005 * sq_nonneg ‖χ‖
  --> ⊢ (C.fc t fun x => √0.4 ^ x) vac = vac
  · rw [C.fc_eig (n := 0)] <;> simp [CCR.num_apply, C]
  --> φ : FS Λ  ⊢ ‖(C.fc t fun x => √0.4 ^ x) φ‖ ≤ ‖φ‖
  · refine (sq_le_sq₀ (by simp) (by simp)).1 ?_
    --> ⊢ ‖(C.fc t fun x => √0.4 ^ x) φ‖ ^ 2 ≤ ‖φ‖ ^ 2
    grw [C.fc_sq, C.fc_mono (g := fun _ => 1) _ _ fun n => by rw [← mul_pow]; /-> pos : ∀ (i : ι), 0 < n✝ i;  orth : ∀ (i j : ι), (av (mu Λ)) (cj (f i) * f j) = if i = j then ↑(n✝ i) else 0;  n : ℕ  ⊢ (√0.4 * √0.4) ^ n ≤ 1 -/ apply pow_le_one₀ <;> norm_num [← sq, div_pow]]
    --> ⊢ ⟪φ, (C.fc t fun x => 1) φ⟫ ≤ ‖φ‖ ^ 2
    simp [CCR.fc_const]
  --> i : ι;  φ : Fock (mu Λ)
  --> ⊢ (C.fc t fun x => √0.4 ^ x) ((cre (f i)) φ) = √0.4 • (cre (f i)) ((C.fc t fun x => √0.4 ^ x) φ)
  · have := C.fc_d t φ (√0.4 ^ ·) (i := .inr i) (by simp [t])
    --> this : (C.fc t fun x => √0.4 ^ x) ((C.d (Sum.inr i)) φ) = (C.d (Sum.inr i)) ((C.fc t fun n => √0.4 ^ (n + 1)) φ)
    simp only [pow_succ', ← CCR.fc_fc, CCR.fc_const, map_smul] at this
    --> this : (C.fc t fun x => √0.4 ^ x) ((C.d (Sum.inr i)) φ) = √0.4 • (C.d (Sum.inr i)) ((C.fc t (HPow.hPow √0.4)) φ)
    rw [show cre (f i) = √(n i) • C.d (.inr i) by simp [C, e, (Real.sqrt_pos.2 (pos i)).ne']]
    --> ⊢ (C.fc t fun x => √0.4 ^ x) ((√(n i) • C.d (Sum.inr i)) φ) = √0.4 • (√(n i) • C.d (Sum.inr i)) ((C.fc t fun x => √0.4 ^ x) φ)
    simp only [LinearMap.smul_apply, map_smul, this]; /-> ⊢ √(n i) • √0.4 • (C.d (Sum.inr i)) ((C.fc t (HPow.hPow √0.4)) φ) = √0.4 • √(n i) • (C.d (Sum.inr i)) ((C.fc t fun x => √0.4 ^ x) φ) -/ module
  --> g : Fn Pt;  hg : ∀ (i : ι), (av (mu Λ)) (cj (f i) * g) = 0;  φ : Fock (mu Λ);  x : FS Λ
  --> ⊢ (C.num t) ((cre g) x) = (cre g) ((C.num t) x)
  · simp [CCR.num_apply, t, C, e, ann_cre, hg, cre_cre g]

def zeta (z l : ℕ) : ℝ := if z = 1 ∧ l > 1 then √0.4 else 1

theorem exists_weight (hΛ : 10 ^ 9 ≤ Λ) (S : ℕ → Panel Λ) (ns : ℕ) (h : ∀ j < ns, ∀ i < j, (S i).b ≤ (S j).a) :
    ∃ Z : ℕ → FS Λ →ₗ[ℝ] FS Λ, (∀ M, Temple Λ (Z M)) ∧ (∀ M, Z M vac = vac) ∧ (∀ M φ, ‖Z M φ‖ ≤ ‖φ‖) ∧ ∀ i < ns, (S i).Weight Z (zeta 1) := by
  have o {i j q q' n} {l : ℕ} (hi : i < ns) (hj : j < ns) (a : q ∈ Hom (2 * l)) (b : q' ∈ Hom n) (M p k p' k') :
      av (mu Λ) (cj ((S i).mode p q * (S i).sub M k) * ((S j).mode p' q' * (S j).sub M k')) =
        if (i = j ∧ k = k') ∧ p = p' then ((ip q q' / (2 * l + 1) * hw M k : ℝ) : ℂ) else 0 := by
    by_cases e : i = j ∧ k = k'
    --> e : i = j ∧ k = k'
    · rw [e.1, e.2, Panel.av_mode _ _ _ a b]; /-> ⊢ ↑((if p = p' then (ip q) q' / (2 * ↑l + 1) else 0) * hw M k') = if (j = j ∧ k' = k') ∧ p = p' then ↑((ip q) q' / (2 * ↑l + 1) * hw M k') else 0 -/ simp [apply_ite Complex.ofReal]
    --> e : ¬(i = j ∧ k = k')
    have : (S i).sub M k * (S j).sub M k' = 0 := by
      have := h i hi j; have := h j hj i
      --> this✝ : j < i → (S j).b ≤ (S i).a;  this : i < j → (S i).b ≤ (S j).a
      ext ⟨⟨_, r⟩, t⟩; simp only [Fn.mul_apply, Panel.sub_apply, Fn.zero_apply]; clear h a b; /-> t : ℝ;  fst✝ : Sph;  r : ℝ  ⊢ ((if lab M t = k ∧ (S i).a ≤ r ∧ r < (S i).b then 1 else 0) * if lab M t = k' ∧ (S j).a ≤ r ∧ r < (S j).b then 1 else 0) = 0 -/ grind
    rw [map_mul cj, Panel.cj_sub, mul_mul_mul_comm, this]; /-> ⊢ (av (mu Λ)) (cj (((S i).mode p) q) * ((S j).mode p') q' * 0) = … -/ simp [e]
  let ι := {t : Fin ns × Fin 16 × Fin 256 × Fin 512 // 1 < t.2.2.1.1 ∧ t.2.2.2.1 ≤ 2 * t.2.2.1}
  have hq (t : ι) : mono t.1.2.2.2 (2 * t.1.2.2.1 - t.1.2.2.2) ∈ Hom (2 * t.1.2.2.1.1) := hom_cast (hom_mono _ _) (by have := t.2; /-> t : ι;  this : 1 < ↑(↑t).2.2.1 ∧ ↑(↑t).2.2.2 ≤ 2 * ↑(↑t).2.2.1  ⊢ ↑↑(↑t).2.2.2 + ↑(2 * ↑(↑t).2.2.1 - ↑(↑t).2.2.2) = 2 * ↑↑(↑t).2.2.1 -/ omega)
  have (M : ℕ) := (gap hΛ (ι := Fin (M + 1) × ι) (fun (k, t) => (S t.1.1).mode t.1.2.1 (mono t.1.2.2.2 (2 * t.1.2.2.1 - t.1.2.2.2)) * (S t.1.1).sub M k)
    (fun (k, t) => t.1.2.2.2.1.factorial * (2 * t.1.2.2.1.1 - t.1.2.2.2).factorial / (2 * t.1.2.2.1 + 1) * hw M k)
    (fun (k, t) => by simp only [hw, k.2, if_true]; /-> M : ℕ;  x✝ : Fin (M + 1) × ι;  k : Fin (M + 1);  t : ι  ⊢ 0 < ↑(↑(↑t).2.2.2).factorial * ↑(2 * ↑(↑t).2.2.1 - ↑(↑t).2.2.2).factorial / (2 * ↑↑(↑t).2.2.1 + 1) * (1 / (↑M + 1)) -/ positivity)
    (fun (k, t) (k', t') => by
      --> M : ℕ;  x✝¹ x✝ : Fin (M + 1) × ι;  k : Fin (M + 1);  t : ι;  k' : Fin (M + 1);  t' : ι  ⊢ (long)
      simp only [o t.1.1.2 t'.1.1.2 (hq t) (hq t'), ip_mono, Prod.ext_iff, ι, Subtype.ext_iff, Fin.ext_iff]
      have := t.2; have := t'.2
      --> this✝ : 1 < ↑(↑t).2.2.1 ∧ ↑(↑t).2.2.2 ≤ 2 * ↑(↑t).2.2.1
      --> this : 1 < ↑(↑t').2.2.1 ∧ ↑(↑t').2.2.2 ≤ 2 * ↑(↑t').2.2.1  ⊢ (long)
      split_ifs <;> first | omega | simp)
    (fun (k, t) j => by
      --> M : ℕ;  x✝ : Fin (M + 1) × ι;  j : Fin 4;  k : Fin (M + 1);  t : ι
      --> ⊢ (av (mu Λ)) (lyf Λ j * match (k, t) with | (k, t) => ((S ↑(↑t).1).mode ↑(↑t).2.1) (mono (↑(↑t).2.2.2) (2 * ↑(↑t).2.2.1 - ↑(↑t).2.2.2)) * Panel.sub M (↑k) (S ↑(↑t).1)) = 0
      rw [show _ * _ = upS (low j * harm (mono t.1.2.2.2 (2 * t.1.2.2.1 - t.1.2.2.2))) * upR ((if j = 0 then fw Λ else fu Λ) * (S t.1.1).e t.1.2.1 *
        cut (S t.1.1).a (S t.1.1).b fun _ => 1) * upT (ind M k) by simp only [map_mul, lyf, Panel.mode_eq, Panel.sub, shell]; /-> ⊢ upS (low j) * upR (if j = 0 then fw Λ else fu Λ) * (upS (harm …) * upR ((S ↑(↑t).1).e ↑(↑t).2.1) * (upR (cut (S ↑(↑t).1).a (S ↑(↑t).1).b (fun x => 1) shell._proof_1) * upT (ind M ↑k))) = upS (low j) * upS (harm …) * (upR (if j = 0 then fw Λ else fu Λ) * upR ((S ↑(↑t).1).e ↑(↑t).2.1) * upR (cut (S ↑(↑t).1).a (S ↑(↑t).1).b (fun x => 1) ⋯)) * upT (ind M ↑k) -/ ring,
        av_prod, sav_low (hq t), (ip_hom (lowq_hom j) (hq t)).resolve_left (by have := t.2; /-> this : 1 < ↑(↑t).2.2.1 ∧ ↑(↑t).2.2.2 ≤ 2 * ↑(↑t).2.2.1  ⊢ ¬2 * ↑(min (↑j) 1) = 2 * ↑↑(↑t).2.2.1 -/ omega)]
      --> ⊢ (starRingEnd ℂ) (lowc j) * ↑(0 / (2 * ↑(min (↑j) 1) + 1)) * rav Λ ((if j = 0 then fw Λ else fu Λ) * (S ↑(↑t).1).e ↑(↑t).2.1 * cut (S ↑(↑t).1).a (S ↑(↑t).1).b (fun x => 1) ⋯) * (av labm) (ind M ↑k) = 0
      simp)
    (fun (k, t) => ⟨_, Panel.par_mode _ _ _ (hq t)⟩) fun (k, t) c z a x b => by
      --> M : ℕ;  x✝ : Fin (M + 1) × ι;  c : ℂ;  z : FS Λ;  a : z ∈ Invariant Λ;  x : FS Λ;  b : x ∈ Invariant Λ
      --> k : Fin (M + 1);  t : ι
      --> ⊢ ⟪c • z, (ann (cj (match (k, t) with | (k, t) => ((S ↑(↑t).1).mode ↑(↑t).2.1) (mono (↑(↑t).2.2.2) (2 * ↑(↑t).2.2.1 - ↑(↑t).2.2.2)) * Panel.sub M (↑k) (S ↑(↑t).1)))) x⟫ = 0
      simp only [Panel.mode_eq, Panel.sub, shell, ← mul_assoc]
      --> ⊢ ⟪c • z, (ann (cj (upS (harm …) * upR ((S ↑(↑t).1).e ↑(↑t).2.1) * upR (cut (S ↑(↑t).1).a (S ↑(↑t).1).b (fun x => 1) shell._proof_1) * upT (ind M ↑k)))) x⟫ = 0
      rw [mul_assoc (upS _), ← map_mul upR]
      --> ⊢ ⟪c • z, (ann (cj (… * upR ((S ↑(↑t).1).e ↑(↑t).2.1 * cut (S ↑(↑t).1).a (S ↑(↑t).1).b (fun x => 1) shell._proof_1) * upT (ind M ↑k)))) x⟫ = 0
      exact inv_orth (l := t.1.2.2.1) _ _ c a b (by have := t.2; omega)).2
  choose Z a b c d e using this
  --> Z : ℕ → FS Λ →ₗ[ℝ] FS Λ;  a : ∀ (M : ℕ), Temple Λ (Z M);  b : ∀ (M : ℕ), (Z M) vac = vac
  --> c : ∀ (M : ℕ) (φ : FS Λ), ‖(Z M) φ‖ ≤ ‖φ‖
  --> d : ∀ (M : ℕ) (i : Fin (M + 1) × ι) (φ : Fock (mu Λ)), (Z M) ((cre (match i with | (k, t) => ((S ↑(↑t).1).mode ↑(↑t).2.1) (mono (↑(↑t).2.2.2) (2 * ↑(↑t).2.2.1 - ↑(↑t).2.2.2)) * Panel.sub M (↑k) (S ↑(↑t).1))) φ) = √0.4 • (cre (match i with | (k, t) => ((S ↑(↑t).1).mode ↑(↑t).2.1) (mono (↑(↑t).2.2.2) (2 * ↑(↑t).2.2.1 - ↑(↑t).2.2.2)) * Panel.sub M (↑k) (S ↑(↑t).1))) ((Z M) φ)
  --> e : ∀ (M : ℕ) (g : Fn Pt), (∀ (i : Fin (M + 1) × ι), (av (mu Λ)) (cj (match i with | (k, t) => ((S ↑(↑t).1).mode ↑(↑t).2.1) (mono (↑(↑t).2.2.2) (2 * ↑(↑t).2.2.1 - ↑(↑t).2.2.2)) * Panel.sub M (↑k) (S ↑(↑t).1)) * g) = 0) → ∀ (φ : Fock (mu Λ)), (Z M) ((cre g) φ) = (cre g) ((Z M) φ)
  refine ⟨Z, a, b, c, fun i hi M k p l q hp hl h φ => ?_⟩
  --> i : ℕ;  hi : i < ns;  M k p l : ℕ;  q : V;  hp : p < 16;  hl : l < 256;  h : q ∈ Hom (2 * ↑l)
  --> φ : Fock (mu Λ)
  --> ⊢ (Z M) ((cre (((S i).mode p) q * Panel.sub M k (S i))) φ) = zeta 1 l • (cre (((S i).mode p) q * Panel.sub M k (S i))) ((Z M) φ)
  by_cases hk : k < M + 1
  swap; /-> hk : ¬k < M + 1 -/ · simp [Panel.sub, ind_zero hk]
  --> hk : k < M + 1
  by_cases h1 : 1 < l
  --> h1 : 1 < l
  · refine hom_ind h (by simp) (fun _ _ c a b => by simp [add_mul, a, b, smul_comm c]) fun a b e => ?_
    --> a b : ℕ;  e : ↑a + ↑b = 2 * ↑l
    --> ⊢ (Z M) ((cre (((S i).mode p) (mono a b) * Panel.sub M k (S i))) φ) = zeta 1 l • (cre (((S i).mode p) (mono a b) * Panel.sub M k (S i))) ((Z M) φ)
    rw [zeta, if_pos ⟨rfl, h1⟩, show b = 2 * l - a by omega]
    --> ⊢ (Z M) ((cre (((S i).mode p) (mono a (2 * l - a)) * Panel.sub M k (S i))) φ) = √0.4 • (cre (((S i).mode p) (mono a (2 * l - a)) * Panel.sub M k (S i))) ((Z M) φ)
    exact d M (⟨k, hk⟩, ⟨(⟨i, hi⟩, ⟨p, hp⟩, ⟨l, hl⟩, ⟨a, by omega⟩), h1, show a ≤ 2 * l by omega⟩) φ
  --> h1 : ¬1 < l
  · rw [zeta, if_neg (by omega), one_smul]
    --> ⊢ (Z M) ((cre (((S i).mode p) q * Panel.sub M k (S i))) φ) = (cre (((S i).mode p) q * Panel.sub M k (S i))) ((Z M) φ)
    refine e M _ (fun (k, t) => ?_) φ
    --> hk : k✝ < M + 1;  x✝ : Fin (M + 1) × ι;  k : Fin (M + 1);  t : ι
    --> ⊢ (av (mu Λ)) (cj (match (k, t) with | (k, t) => ((S ↑(↑t).1).mode ↑(↑t).2.1) (mono (↑(↑t).2.2.2) (2 * ↑(↑t).2.2.1 - ↑(↑t).2.2.2)) * Panel.sub M (↑k) (S ↑(↑t).1)) * (((S i).mode p) q * Panel.sub M k✝ (S i))) = 0
    rw [o t.1.1.2 hi (hq t) h, (ip_hom (hq t) h).resolve_left (by have := t.2; omega)]; /-> ⊢ (if (↑(↑t).1 = i ∧ ↑k = k✝) ∧ ↑(↑t).2.1 = p then ↑(0 / (2 * ↑↑(↑t).2.2.1 + 1) * hw M ↑k) else 0) = 0 -/ simp

theorem kinetic (hΛ : 10 ^ 9 ≤ Λ) (χ) : 0.18 * ⟪χ, Psq Λ χ⟫ ≤ ⟪χ, Ham Λ 1 χ⟫ + 3.31 * ‖χ‖ ^ 2 :=
  (gap hΛ (ι := Empty) 0 0 nofun nofun nofun nofun nofun).1 χ

end P
end
end

section -- P.Coef



/-! The network that the tables stand for, and its coefficients. -/
open Finset Numerics
noncomputable section
set_option maxHeartbeats 400000
set_option autoImplicit false
namespace P.En
variable (F : Facts) {z n β x y dl dp a b t s K w e m u : ℕ}

def bv (β b : ℕ) : ℕ →₀ ℝ := lv (ket β b)
theorem bv_out (h : ¬b < dC (BK β)) : bv β b = 0 := by ext; /-> ⊢ (bv β b) a✝ = 0 a✝ -/ simp [bv, ket, h, lv_apply, item, send, dS, slen]
abbrev net : Net := ⟨nsite, nblk, KB, fun β => bT (BK β), fun β => bs (BK β), fun β => bt (BK β), fun β => bl (BK β), fun β => bp (BK β),
  fun β a b => HH (bT (BK β)) * CG (CB (256 * bT (BK β) + bt (BK β)) + b) / 63 * bv β b a⟩

def blk (h : β < nblk) := yes (F.2.2.2.2.1 β h)
def sgm (h : β < nblk) (k : b < dC (BK β)) := yes ( (blk F h).2.2.2.2.1 b k)
def glob := F.2.2.2.2.2.2.2.1
/-- Step `n` uses block `β` at port `y`. -/
structure Use (n y β : ℕ) : Prop where
  lt : β < nblk
  hy : y < 8
  ok : portOK (bT (BK β)) y = 1
  eq : stp (bT (BK β)) y = n
def Use.all (h : Use n y β) := yes (show portB β (BK β) n y = 1 from h.eq ▸ ((blk F h.lt).2.2.2.2.2.1 y h.hy).resolve_left (by simp [h.ok]))
theorem bQ_eq : bQ w = 256 * bT w + bt w := by unfold bQ bT bt; /-> ⊢ w / 1099511627776 = 256 * (w / 281474976710656) + w / 1099511627776 % 256 -/ omega
noncomputable def zd (z l : ℕ) : ℝ := if z = 1 ∧ l > 1 then 5 / 2 else 1
theorem zeta_eq : zeta z a ^ 2 = (zd z a)⁻¹ := by unfold zeta zd; /-> ⊢ (if z = 1 ∧ a > 1 then √0.4 else 1) ^ 2 = (if z = 1 ∧ a > 1 then 5 / 2 else 1)⁻¹ -/ split_ifs <;> norm_num [div_pow]
theorem rad_eq : Numerics.rad n x y dp a = net.rad n x y dp a := by
  have r (k) : invRoot k = (√k)⁻¹ := by simp +contextual [invRoot]
  simp only [rad, Net.rad, r0, r1, r, ite_apply]; rfl

theorem ang_good (ok : AngOK x y dl a t b) (h : angGood e x y dl a t b = 1) :
    |signed e - 2 ^ 63 * (ang x y dl a t b / twice x y)| ≤ 1 := by
  obtain ⟨q, lo, hi, s⟩ := yes h
  --> q : 0 < ↑((twice x y * Numerics.angD y dl t b) ^ 2) * angQ x y dl a t b
  --> lo : ↑(e % 9223372036854775808) * ↑(e % 9223372036854775808) * (↑((twice x y * Numerics.angD y dl t b) ^ 2) * angQ x y dl a t b) ≤ Numerics.angN x y dl a t b * Numerics.angN x y dl a t b * 85070591730234615865843651857942052864 * angP x y dl a t b
  --> hi : Numerics.angN x y dl a t b * Numerics.angN x y dl a t b * 85070591730234615865843651857942052864 * angP x y dl a t b ≤ (↑(e % 9223372036854775808) + 1) * (↑(e % 9223372036854775808) + 1) * (↑((twice x y * Numerics.angD y dl t b) ^ 2) * angQ x y dl a t b)
  --> s : 0 ≤ if e < 9223372036854775808 then Numerics.angN x y dl a t b else -Numerics.angN x y dl a t b
  rw [ang, if_pos ok, mul_div_assoc]
  --> ⊢ |signed e - 2 ^ 63 * (angN x y dl a t b * (nu (spin x a) (t + dl - 1) (spin y b) * tau y b / (↑(angD y dl t b) * nu a t b * tau x a) / ↑(twice x y)))| ≤ 1
  rw [← le_div_iff₀ q] at lo; rw [← div_le_iff₀ q] at hi
  --> lo : … ≤ … / (↑((twice x y * Numerics.angD y dl t b) ^ 2) * angQ x y dl a t b)
  --> hi : … / … ≤ (↑(e % 9223372036854775808) + 1) * (↑(e % 9223372036854775808) + 1)
  generalize hr : _ / (twice x y : ℝ) = r
  --> r : ℝ
  --> hr : nu (spin x a) (t + dl - 1) (spin y b) * tau y b / (↑(angD y dl t b) * nu a t b * tau x a) / ↑(twice x y) = r
  --> ⊢ |signed e - 2 ^ 63 * (angN x y dl a t b * r)| ≤ 1
  have r0 : 0 ≤ r := by rw [← hr]; unfold nu tau; /-> ⊢ 0 ≤ √(theta (spin x a) (t + dl - 1) (spin y b) / (2 * ↑(t + dl - 1) + 1)) * √↑(tnorm y (spin y b)) / (↑(angD y dl t b) * √(theta a t b / (2 * ↑t + 1)) * √↑(tnorm x (spin x a))) / ↑(twice x y) -/ positivity
  have : Numerics.angP x y dl a t b / (((twice x y * Numerics.angD y dl t b) ^ 2 : ℕ) * angQ x y dl a t b) = r ^ 2 := by
    have (a l b : ℕ) : nu a l b ^ 2 = Numerics.theta a l b / (2 * l + 1) := Real.sq_sqrt (by unfold theta; positivity)
    simp only [← hr, div_pow, mul_pow, this, tau, Real.sq_sqrt (Nat.cast_nonneg _), angP, angQ, show Numerics.spin = spin from rfl,
      show Numerics.tnorm = tnorm from rfl, show Numerics.angD = angD from rfl]
    --> ⊢ Numerics.theta (spin x a) (t + dl - 1) (spin y b) * ↑(tnorm y (spin y b) * (2 * t + 1)) / (↑(twice x y ^ 2 * angD y dl t b ^ 2) * (Numerics.theta a t b * ↑(tnorm x (spin x a) * (2 * (t + dl - 1) + 1)))) = Numerics.theta (spin x a) (t + dl - 1) (spin y b) / (2 * ↑(t + dl - 1) + 1) * ↑(tnorm y (spin y b)) / (↑(angD y dl t b) ^ 2 * (Numerics.theta a t b / (2 * ↑t + 1)) * ↑(tnorm x (spin x a))) / ↑(twice x y) ^ 2
    push_cast; simp only [div_eq_mul_inv, mul_inv, inv_inv]; /-> ⊢ … * (↑(tnorm y (spin y b)) * (2 * ↑t + 1)) * ((↑(twice x y) ^ 2)⁻¹ * (↑(angD y dl t b) ^ 2)⁻¹ * ((Numerics.theta a t b)⁻¹ * ((↑(tnorm x (spin x a)))⁻¹ * (2 * ↑(t + dl - 1) + 1)⁻¹))) = … * (2 * ↑(t + dl - 1) + 1)⁻¹ * ↑(tnorm y (spin y b)) * ((↑(angD y dl t b) ^ 2)⁻¹ * ((Numerics.theta a t b)⁻¹ * (2 * ↑t + 1)) * (↑(tnorm x (spin x a)))⁻¹) * (↑(twice x y) ^ 2)⁻¹ -/ ring
  rw [mul_div_assoc, this] at lo hi
  --> hi : Numerics.angN x y dl a t b * Numerics.angN x y dl a t b * 85070591730234615865843651857942052864 * r ^ 2 ≤ (↑(e % 9223372036854775808) + 1) * (↑(e % 9223372036854775808) + 1)
  --> lo : ↑(e % 9223372036854775808) * ↑(e % 9223372036854775808) ≤ Numerics.angN x y dl a t b * Numerics.angN x y dl a t b * 85070591730234615865843651857942052864 * r ^ 2
  rw [show Numerics.angN = angN from rfl] at lo hi s
  --> s : 0 ≤ if e < 9223372036854775808 then angN x y dl a t b else -angN x y dl a t b
  --> hi : angN x y dl a t b * angN x y dl a t b * … * r ^ 2 ≤ …
  --> lo : … ≤ angN x y dl a t b * angN x y dl a t b * … * r ^ 2
  generalize angN x y dl a t b = n at *
  --> n : ℝ;  s : 0 ≤ if e < 9223372036854775808 then n else -n;  hi : n * n * … * r ^ 2 ≤ …
  --> lo : … ≤ n * n * … * r ^ 2  ⊢ |signed e - 2 ^ 63 * (n * r)| ≤ 1
  rw [signed]
  --> ⊢ |(if e < 9223372036854775808 then ↑(e % 9223372036854775808) else -↑(e % 9223372036854775808)) - 2 ^ 63 * (n * r)| ≤ 1
  generalize e % _ = m at *
  --> m : ℕ;  hi : n * n * 85070591730234615865843651857942052864 * r ^ 2 ≤ (↑m + 1) * (↑m + 1)
  --> lo : ↑m * ↑m ≤ n * n * 85070591730234615865843651857942052864 * r ^ 2
  --> ⊢ |(if e < 9223372036854775808 then ↑m else -↑m) - 2 ^ 63 * (n * r)| ≤ 1
  have (v : ℝ) (h : 0 ≤ v) (e : v * v = n * n) : m ≤ 2 ^ 63 * v * r ∧ 2 ^ 63 * v * r ≤ m + 1 := by
    rw [← e] at lo hi
    --> hi : v * v * 85070591730234615865843651857942052864 * r ^ 2 ≤ (↑m + 1) * (↑m + 1)
    --> lo : ↑m * ↑m ≤ v * v * 85070591730234615865843651857942052864 * r ^ 2
    constructor <;> exact (sq_le_sq₀ (by positivity) (by positivity)).1 (by linarith)
  split_ifs at s ⊢ <;> have := this _ s (by simp) <;> exact abs_le.2 ⟨by linarith, by linarith⟩

def cf (n w y x dl dp : ℕ) : ℝ := ang (cls x) (cls y) dl (bs w / 2) (bl w) (bt w / 2) / twice (cls x) (cls y) *
  (if n % 3 = 1 ∧ y ≠ 7 ∨ bl w = 0 ∧ bp w = 0 then radS n x y dp (bp w) else 0) / 2 ^ 63

include F
theorem Use.port (h : Use n y β) : Port n y ∧ ten n y = bT (BK β) := by
  obtain ⟨l, hy, ok, rfl⟩ := h
  --> l : β < nblk;  hy : y < 8;  ok : portOK (bT (BK β)) y = 1
  --> ⊢ Port (stp (bT (BK β)) y) y ∧ ten (stp (bT (BK β)) y) y = bT (BK β)
  have := (blk F l).2.1.2.1; have := yes ok
  --> this✝ : bT (BK β) % 48 < 42;  this : (y ≠ 5 ∨ bT (BK β) % 48 > 2) ∧ (y ≠ 7 ∨ bT (BK β) % 3 < 2)
  clear F ok
  interval_cases y <;> grind [stp, ten]

theorem of_item (h : β < nblk) (k : item (ket β b) a ≠ 0) :
    a < dR (BK β) ∧ rowOf β a < CL (CB (bQ (BK β)) + b) ∧ ROW (row0 (bQ (BK β)) + rowOf β a) = 256 * β + a :=
  ((sgm F h (by_contra fun e => by simpa [ket, if_neg e, send, dS, slen] using item_lt k)).2.2 a (item_lt k)).resolve_left k
theorem sum_bv (h : β < nblk) (f : ℕ → Idx →₀ ℝ) : lc f (bv β b) = ∑ a ∈ range 256, bv β b a • f a := lc_lv fun _ k => (of_item F h k).1.trans (dR_lt _)

theorem flat_id (h : t % 3 = 0) : net.flat t s b = if ident t s ∈ net.blocks t s ∧ b < dC (BK (ident t s)) then un b else 0 := by
  rw [ite_and, ← sum_ite_eq (M := ℕ →₀ ℝ) _ (ident t s) fun β => if b < dC (BK β) then un b else 0, Net.flat, Net.app]
  --> ⊢ (∑ β ∈ net.blocks t s, ∑ a ∈ range 256, net.val β a b • if net.Flat β then un a else 0) = ∑ x ∈ net.blocks t s, if ident t s = x then if b < dC (BK x) then un b else 0 else 0
  refine sum_congr rfl fun β k => ?_
  --> β : ℕ;  k : β ∈ net.blocks t s
  --> ⊢ (∑ a ∈ range 256, …) = if ident t s = β then if b < dC (BK β) then un b else 0 else 0
  obtain ⟨l, rfl, rfl⟩ := Net.mem_blocks.1 k
  --> l : β < net.nb;  h : net.bT β % 3 = 0;  k : β ∈ net.blocks (net.bT β) (net.bt β)
  --> ⊢ … = if ident (net.bT β) (net.bt β) = β then if b < dC (BK β) then un b else 0 else 0
  by_cases k : b < dC (BK β)
  swap; /-> k : ¬b < dC (BK β) -/ · simp [bv_out k, k]
  --> k : b < dC (BK β)
  have s := (sgm F l k).1.resolve_left (· h)
  --> s : slen (ket β b) = 1 ∧ dS (ket β b) = b ∧ NZ (spos (ket β b)) = 2113929216 ∧ CG (CB (bQ (BK β)) + b) = 64
  have this (a) : bv β b a = if a = b then 63 / 64 else 0 := by
    simp only [bv, lv_apply, item, send, s]
    --> ⊢ val (if b ≤ a ∧ a < b + 2 * 1 then half (NZ (spos (ket β b) + (a - b) / 2)) (a - b) else 0) = if a = b then 63 / 64 else 0
    split_ifs with p q <;> first | omega | exact val_zero | skip
    --> p : b ≤ a ∧ a < b + 2 * 1;  q : a = b
    --> ⊢ val (half (NZ (spos (ket β b) + (a - b) / 2)) (a - b)) = 63 / 64
    · norm_num [q, half, s, val, sgn]
    --> p : b ≤ a ∧ a < b + 2 * 1;  q : ¬a = b  ⊢ val (half (NZ (spos (ket β b) + (a - b) / 2)) (a - b)) = 0
    · simp [show a = b + 1 by omega, half, s]
  simp only [this, ← bQ_eq, s]
  --> ⊢ (∑ x ∈ range 256, (HH (bT (BK β)) * ↑64 / 63 * if x = b then 63 / 64 else 0) • if net.Flat β then un x else 0) = if ident (bT (BK β)) (bt (BK β)) = β then if b < dC (BK β) then un b else 0 else 0
  simp [k, Net.Flat, (if_pos h).mp (blk F l).2.2.2.2.2.2, k.trans (dC_lt _)]

theorem net_ok : net.OK :=
  have c {t s k b} (h : covers t s k = 1) (l : t < 48 * nsite ∧ t % 3 = 0 ∧ b < k) : net.flat t s b = un b := by
    have := yes h
    --> this : 48 * nsite ≤ t ∨ ident t s < nblk ∧ bT (BK (ident t s)) = t ∧ bt (BK (ident t s)) = s ∧ k ≤ dC (BK (ident t s))
    rw [flat_id F l.2.1, if_pos]; simp only [Net.mem_blocks]; /-> ⊢ (ident t s < nblk ∧ bT (BK (ident t s)) = t ∧ bt (BK (ident t s)) = s) ∧ b < dC (BK (ident t s)) -/ omega
  have g := glob F
  ⟨g.1, fun i h => (g.2.2.2 i h).1, fun β h => have B := blk F h; ⟨B.1, B.2.1, B.2.2.1⟩, fun t s b h => flat_id F h ▸ ite_eq_or_eq ..,
    c g.2.2.1 (by omega), fun β h t l k a b => by
      --> ⊢ net.val β a b = 0 ∨ net.flat t (net.bt β) b = un b
      refine (le_or_gt (dC (BK β)) b).imp (fun k => by simp [bv_out k.not_gt]) fun m => ?_
      --> m : b < dC (BK β)  ⊢ net.flat t (net.bt β) b = un b
      dsimp only at l k
      --> l : t < 48 * nsite
      --> k : bT (BK β) % 3 = 1 ∧ t = bT (BK β) + 2 ∨ bT (BK β) % 3 = 2 ∧ t = 48 * (bT (BK β) / 48 + 1)
      rw [← c ((if_neg (by omega)).mp (blk F h).2.2.2.2.2.2) (b := b)] <;>
        rw [show 3 * node (bT (BK β)) = t by have := (blk F h).2.1.2.1; unfold node; split_ifs <;> omega]
      --> ⊢ t < 48 * nsite ∧ t % 3 = 0 ∧ b < dC (BK β)
      omega⟩

theorem Use.rad (h : Use n y β) (hx : x < 8) (hp : dp < 5) (l : linked n x y ≠ 0) :
    |signed (RAD n (bp (BK β)) y x dp) - radS n x y dp (bp (BK β))| ≤ 1 ∧ (RAD n (bp (BK β)) y x dp = 0 → radS n x y dp (bp (BK β)) = 0) := by
  have := yes (((F.2.1 n (yes (h.all F).1).1 _ (h.all F).2.1 y h.hy x hx dp hp).resolve_left (no (h.port F).1)).resolve_left l)
  --> this : if RAD n (bp (BK β)) y x dp = 0 then radS n x y dp (bp (BK β)) = 0 else |signed (RAD n (bp (BK β)) y x dp) - radS n x y dp (bp (BK β))| ≤ 1
  split_ifs at this with k <;> simp [k, this]; /-> k : RAD n (bp (BK β)) y x dp = 0;  this : radS n x y dp (bp (BK β)) = 0  ⊢ |signed 0| ≤ 1 -/ simp [signed]

theorem Use.coef (h : Use n y (eb e)) (k : termOK m y u e = 1) : Coef (ecoef z e) (cf n (BK (eb e)) y (ex e) (el e) (ep e) / zd z (bl (BK (eb e)) + el e - 1)) := by
  obtain ⟨-, hy, hl, hp, lv, -⟩ := yes k
  --> hy : ey e = y;  hl : el e < 3;  hp : ep e < 5;  lv : live (BK (eb e)) (ex e) y (el e) (ep e) = 1
  obtain ⟨-, l, A, R⟩ := yes lv
  --> l : linked (Numerics.stp (bT (BK (eb e))) y) (ex e) y = 1;  A : liveA (BK (eb e)) (ex e) y (el e) = 1
  --> R : liveR (BK (eb e)) (ex e) y (ep e) = 1
  have r := (h.rad F (x := ex e) (Nat.mod_lt _ (by simp)) hp (h.eq ▸ no (yes l))).1
  --> r : |signed (RAD n (bp (BK (eb e))) y (ex e) (ep e)) - radS n (ex e) y (ep e) (bp (BK (eb e)))| ≤ 1
  obtain ⟨t, T⟩ := (blk F h.lt).2.2.2.1
  --> t : triple (bs (BK (eb e)) / 2) (bl (BK (eb e))) (bt (BK (eb e)) / 2) < ntriple
  --> T : ta (triple (bs (BK (eb e)) / 2) (bl (BK (eb e))) (bt (BK (eb e)) / 2)) = bs (BK (eb e)) / 2 ∧ tl (triple (bs (BK (eb e)) / 2) (bl (BK (eb e))) (bt (BK (eb e)) / 2)) = bl (BK (eb e)) ∧ tb (triple (bs (BK (eb e)) / 2) (bl (BK (eb e))) (bt (BK (eb e)) / 2)) = bt (BK (eb e)) / 2
  have a := F.1 _ t _ (cls_lt (ex e)) _ (cls_lt y) _ hl
  simp only [T] at a
  --> a : angOK (cls (ex e)) (cls y) (el e) (bs (BK (eb e)) / 2) (bl (BK (eb e))) (bt (BK (eb e)) / 2) = 0 ∨ angGood (ANG (triple (bs (BK (eb e)) / 2) (bl (BK (eb e))) (bt (BK (eb e)) / 2)) (cls (ex e)) (cls y) (el e)) (cls (ex e)) (cls y) (el e) (bs (BK (eb e)) / 2) (bl (BK (eb e))) (bt (BK (eb e)) / 2) = 1
  replace a := ang_good (yes A) (a.resolve_left (no (yes A)))
  --> a : |signed … - 2 ^ 63 * (ang (Numerics.cls (ex e)) (Numerics.cls y) (el e) (bs (BK (eb e)) / 2) (bl (BK (eb e))) (bt (BK (eb e)) / 2) / ↑(twice (Numerics.cls (ex e)) (Numerics.cls y)))| ≤ 1
  replace R := (yes R).1
  --> R : Numerics.stp (bT (BK (eb e))) y % 3 = 1 ∧ y ≠ 7 ∨ bl (BK (eb e)) = 0 ∧ bp (BK (eb e)) = 0
  simp only [stp_eq, cls_eq, h.eq] at R a
  --> a : |… - 2 ^ 63 * (ang (cls (ex e)) (cls y) (el e) (bs (BK (eb e)) / 2) (bl (BK (eb e))) (bt (BK (eb e)) / 2) / ↑(twice (cls (ex e)) (cls y)))| ≤ 1
  --> R : n % 3 = 1 ∧ y ≠ 7 ∨ bl (BK (eb e)) = 0 ∧ bp (BK (eb e)) = 0
  simp only [Coef, cf, if_pos R, ecoef, Numerics.coef, hy, stp_eq, cls_eq, h.eq]
  clear * - a r
  generalize ANG _ _ _ _ = A at *
  --> A : ℕ;  a : |signed A - …| ≤ 1  ⊢ (long)
  generalize RAD _ _ _ _ _ = R at *
  --> R : ℕ;  r : |signed R - radS n (ex e) y (ep e) (bp (BK (eb e)))| ≤ 1  ⊢ (long)
  generalize _ / (twice _ _ : ℝ) = α at *
  --> α : ℝ;  a : |signed A - 2 ^ 63 * α| ≤ 1
  --> ⊢ |signed ((if A < 9223372036854775808 ∧ R < 9223372036854775808 ∨ A ≥ 9223372036854775808 ∧ R ≥ 9223372036854775808 then 0 else 9223372036854775808) + mulF (damp z (bl (BK (eb e)) + el e - 1) (R % 9223372036854775808)) (A % 9223372036854775808)) - 2 ^ 63 * (α * radS n (ex e) y (ep e) (bp (BK (eb e))) / 2 ^ 63 / zd z (bl (BK (eb e)) + el e - 1))| ≤ 6.01
  generalize radS _ _ _ _ _ = ρ, bl _ + _ - 1 = l at *
  --> ρ : ℝ;  l : ℕ;  r : |signed R - ρ| ≤ 1
  --> ⊢ |signed (… + mulF (damp z l (R % 9223372036854775808)) (A % 9223372036854775808)) - 2 ^ 63 * (α * ρ / 2 ^ 63 / zd z l)| ≤ 6.01
  simp only [signed] at a r
  --> a : |(if A < 9223372036854775808 then ↑(A % 9223372036854775808) else -↑(A % 9223372036854775808)) - 2 ^ 63 * α| ≤ 1
  --> r : |(if R < 9223372036854775808 then ↑(R % 9223372036854775808) else -↑(R % 9223372036854775808)) - ρ| ≤ 1
  have lA := A.mod_lt (y := 9223372036854775808) (by simp)
  --> lA : A % 9223372036854775808 < 9223372036854775808
  have lR := R.mod_lt (y := 9223372036854775808) (by simp)
  --> lR : R % 9223372036854775808 < 9223372036854775808
  generalize A % _ = p, R % _ = q at *
  --> p q : ℕ;  a : |(if A < 9223372036854775808 then ↑p else -↑p) - 2 ^ 63 * α| ≤ 1
  --> r : |(if R < 9223372036854775808 then ↑q else -↑q) - ρ| ≤ 1;  lA : p < 9223372036854775808
  --> lR : q < 9223372036854775808
  --> ⊢ |signed (… + mulF (damp z l q) p) - 2 ^ 63 * (α * ρ / 2 ^ 63 / zd z l)| ≤ 6.01
  generalize hv : damp _ _ _ = v
  --> v : ℕ;  hv : damp z l q = v  ⊢ |signed (… + mulF v p) - 2 ^ 63 * (α * ρ / 2 ^ 63 / zd z l)| ≤ 6.01
  have key (α ρ : ℝ) (a : |p - 2 ^ 63 * α| ≤ 1) (r : |q - ρ| ≤ 1) : mulF v p < 2 ^ 63 ∧ |mulF v p - α * (ρ / zd z l)| ≤ 6 := by
    obtain ⟨lv, d⟩ : v < 2 ^ 63 ∧ |v - ρ / zd z l| ≤ 2 := by
      have := cast_div (2 * q) 5
      --> this : ↑(2 * q / 5) ≤ ↑(2 * q) / ↑5 ∧ ↑(2 * q) / ↑5 ≤ ↑(2 * q / 5) + 1
      rw [abs_le] at r ⊢
      --> r : -1 ≤ ↑q - ρ ∧ ↑q - ρ ≤ 1  ⊢ v < 2 ^ 63 ∧ -2 ≤ ↑v - ρ / zd z l ∧ ↑v - ρ / zd z l ≤ 2
      rw [← hv, zd, damp]
      --> ⊢ (if z = 1 ∧ l > 1 then 2 * q / 5 else q) < 2 ^ 63 ∧ (-2 ≤ ↑(if z = 1 ∧ l > 1 then 2 * q / 5 else q) - ρ / if z = 1 ∧ l > 1 then 5 / 2 else 1) ∧ (↑(if z = 1 ∧ l > 1 then 2 * q / 5 else q) - ρ / if z = 1 ∧ l > 1 then 5 / 2 else 1) ≤ 2
      split_ifs <;> push_cast at this <;> exact ⟨by omega, by linarith, by linarith⟩
    obtain ⟨l1, l2⟩ : (v : ℝ) ≤ 2 ^ 63 ∧ (p + 1 : ℝ) ≤ 2 ^ 63 := mod_cast ⟨lv.le, lA⟩
    have m := mulF_le v p
    --> m : ↑(mulF v p) ≤ ↑p / 2 ^ 63 * ↑v ∧ ↑p / 2 ^ 63 * ↑v ≤ ↑(mulF v p) + 3
    have := p.cast_nonneg (α := ℝ)
    --> this : 0 ≤ ↑p
    have a' := abs_le.1 a
    --> a' : -1 ≤ ↑p - 2 ^ 63 * α ∧ ↑p - 2 ^ 63 * α ≤ 1
    have := abs_le.1 ((abs_mul α _).trans_le (mul_le_mul (abs_le.2 ⟨by linarith, by linarith⟩) d (abs_nonneg _) zero_le_one))
    --> this : -(1 * 2) ≤ α * (↑v - ρ / zd z l) ∧ α * (↑v - ρ / zd z l) ≤ 1 * 2
    exact ⟨by rify; linear_combination m.1 + p / 2 ^ 63 * l1 + l2, abs_le.2
      ⟨by linear_combination m.2 + this.1 + v / 2 ^ 63 * a'.1 + l1 / 2 ^ 63, by linear_combination m.1 + this.2 + v / 2 ^ 63 * a'.2 + l1 / 2 ^ 63⟩⟩
  obtain ⟨lt, k⟩ := key (if A < 9223372036854775808 then α else -α) (if R < 9223372036854775808 then ρ else -ρ)
    (by clear * - a; grind) (by clear * - r; /-> ⊢ |↑q - if R < 9223372036854775808 then ρ else -ρ| ≤ 1 -/ grind)
  --> lt : mulF v p < 2 ^ 63
  --> k : |↑(mulF v p) - (if A < 9223372036854775808 then α else -α) * ((if R < 9223372036854775808 then ρ else -ρ) / zd z l)| ≤ 6
  clear * - lt k
  generalize mulF v p = m at *
  --> lt : m < 2 ^ 63;  k : |↑m - …| ≤ 6  ⊢ |signed (… + m) - 2 ^ 63 * (α * ρ / 2 ^ 63 / zd z l)| ≤ 6.01
  replace k := k.trans (by norm_num : (6 : ℝ) ≤ 6.01)
  --> k : |↑m - (if A < 9223372036854775808 then α else -α) * ((if R < 9223372036854775808 then ρ else -ρ) / zd z l)| ≤ 6.01
  norm_num at lt
  --> lt : m < 9223372036854775808
  by_cases a : A < 9223372036854775808 <;> by_cases r : R < 9223372036854775808 <;>
    simp [signed, a, r, lt, Nat.mod_eq_of_lt, ← Nat.not_lt, -not_lt] at k ⊢ <;> refine le_of_eq_of_le (abs_eq_abs.2 ?_) k <;> first | left; ring1 | right; ring1

theorem Use.listed (h : Use n y β) (hx : x < 8) (hl : dl < 3) (hp : dp < 5) (k : cf n (BK β) y x dl dp ≠ 0) :
    listed (LM (8 * β + y)) (β * 1024 + x * 128 + y * 16 + dl * 5 + dp) = 1 := by
  have l : linked n x y ≠ 0 := no <| by
    --> ⊢ x = y ∨ n % 3 = 1 ∧ x < 4 ∧ 0 < y ∧ y < 5
    contrapose! k
    --> k : x ≠ y ∧ (n % 3 = 1 → x < 4 → 0 < y → 5 ≤ y)  ⊢ cf n (BK β) y x dl dp = 0
    simp [cf, radS, show ∀ p, Numerics.rad n x y dp p = 0 by clear * - k; grind [Numerics.rad, Numerics.cls]]
  refine ((((yes (h.all F).2.2.2.1).2.2 x hx).resolve_left l dp hp).resolve_left (no ?_) dl hl).resolve_left (no ?_)
  --> ⊢ (Numerics.stp (bT (BK β)) y % 3 = 1 ∧ y ≠ 7 ∨ bl (BK β) = 0 ∧ bp (BK β) = 0) ∧ RAD (Numerics.stp (bT (BK β)) y) (bp (BK β)) y x dp ≠ 0
  · rw [stp_eq, h.eq]
    --> ⊢ (n % 3 = 1 ∧ y ≠ 7 ∨ bl (BK β) = 0 ∧ bp (BK β) = 0) ∧ RAD n (bp (BK β)) y x dp ≠ 0
    exact ⟨by_contra fun e => k (by simp only [cf, if_neg e]; simp), fun e => k (by simp [cf, (h.rad F hx hp l).2 e])⟩
  · exact by_contra fun e => k (by simp [cf, show ang (cls x) (cls y) dl (bs (BK β) / 2) (bl (BK β)) (bt (BK β) / 2) = 0 from if_neg e])

end En
end P
end
end

section -- P.Terms

/-! What the tables Y, Z, X and O of a step stand for. -/
open Finset Numerics
noncomputable section
set_option maxHeartbeats 400000
set_option autoImplicit false
namespace P.En
variable (F : Facts) {z n β x y dl dp a b t s J K w e m u c i : ℕ} {A G : ℕ → ℕ} {M : ℕ → ℕ → ℕ} {ε : ℝ}

def gf (n : ℕ) (G : ℕ → ℕ) : Form := fun J x a w b =>
  if a < dimension 1 n J x ∧ b < dimension 1 n J w then G (atG n J x a w b) - 2 ^ 63 else 0
def Shape (n : ℕ) : Prop := ∀ J < ng n, ∀ x < 8, shapeOK n J x = 1
def Words (n : ℕ) (G : ℕ → ℕ) : Prop := ∀ ⦃J x a w b⦄, a < dimension 1 n J x → b < dimension 1 n J w →
  G (atG n J x a w b) ≤ 18446744073709551615 ∧ G (atG n J x a w b) = G (atG n J w b x a)
theorem of_dim (h : a < dimension t n J x) : J < ng n ∧ x < 8 ∧ a < 255 := by unfold dimension byte at h; /-> h : a < if J < ng n ∧ x + t < 8 then DM (NO n + J) t / P2 (8 * x) % 256 else 0 -/ split_ifs at h <;> omega
theorem Words.at (W : Words n G) (ha : a < dimension 1 n J x) (hb : b < dimension 1 n J w) : Ap (G (atG n J x a w b)) 1 (gf n G J x a w b) 0 :=
  ⟨by grw [(W ha hb).1]; norm_num, by simp [gf, ha, hb]⟩
theorem Shape.at (S : Shape n) (h : a < dimension 1 n J x) : let g := slotG n J 0; let u := colG (slotG n J x) a
    u < side g ∧ rowG (slotG n J x) a = spos g + u * side g := by
  obtain ⟨e, l, -⟩ := yes (S J (of_dim h).1 x (of_dim h).2.1)
  --> e : slotG n J x / 4096 = slotG n J 0 / 4096
  --> l : colG (slotG n J x) (dimension 1 n J x) ≤ side (slotG n J x)
  simp only [rowG, colG, side, e, spos] at l ⊢; /-> l : slotG n J x % 4096 + dimension 1 n J x ≤ slotG n J 0 / 4096 % 4096  ⊢ slotG n J x % 4096 + a < slotG n J 0 / 4096 % 4096 ∧ slotG n J x / 16777216 + (slotG n J x % 4096 + a) * (slotG n J 0 / 4096 % 4096) = slotG n J 0 / 16777216 + (slotG n J x % 4096 + a) * (slotG n J 0 / 4096 % 4096) -/ omega

structure Feed (n K y β : ℕ) : Prop extends Use n y β where
  tgt : fat y (bt (BK β)) = K
  pos : bt (BK β) / 2 > 0 ∨ cls y % 3 = 0
open Classical in def feed (n K y : ℕ) : Finset ℕ := {β ∈ range nblk | Feed n K y β}
theorem mem_feed : β ∈ feed n K y ↔ Feed n K y β := by simpa [feed] using (·.lt)
def ix (β x dl dp a : ℕ) : Idx := ⟨fat x (bs (BK β)), bl (BK β) + dl - 1, bp (BK β) + dp - 2, x % 7, a⟩
@[irreducible] def LK : Finset (ℕ × ℕ × ℕ) := range 8 ×ˢ range 3 ×ˢ range 5
def lk (n y β a : ℕ) : Idx →₀ ℝ := ∑ k ∈ LK, cf n (BK β) y k.1 k.2.1 k.2.2 • un (ix β k.1 k.2.1 k.2.2 a)
def mx (n K y b : ℕ) : Idx →₀ ℝ := ∑ β ∈ feed n K y, lc (lk n y β) (bv β b)
theorem lc_mx (f : Idx → ℝ) : lc f (mx n K y b) =
    ∑ β ∈ feed n K y, ∑ k ∈ LK, cf n (BK β) y k.1 k.2.1 k.2.2 * lc (fun a => f (ix β k.1 k.2.1 k.2.2 a)) (bv β b) := by
  simp [mx, lc_eq _ (bv ..), lk, mul_sum, sum_comm (s := LK), mul_left_comm]
def tZ (n K : ℕ) (G : ℕ → ℕ) (w b : ℕ) (e : Idx) : ℝ := lc (Net.kern 1 (gf (source n) G) e) (mx n K w b)

theorem of_listed (h : listed m (β * 1024 + x * 128 + y * 16 + dl * 5 + dp) = 1) (l : y < 8 ∧ x < 8 ∧ dl < 3 ∧ dp < 5) :
    ∃ u < bl m, term m u / 17179869184 = β * 1024 + x * 128 + y * 16 + dl * 5 + dp ∧
      eb (term m u) = β ∧ ex (term m u) = x ∧ ey (term m u) = y ∧ el (term m u) = dl ∧ ep (term m u) = dp :=
  ⟨_, (yes h).1, (yes h).2, by
    --> ⊢ eb (term m (index m (β * 1024 + x * 128 + y * 16 + dl * 5 + dp))) = β ∧ ex (term m (index m (β * 1024 + x * 128 + y * 16 + dl * 5 + dp))) = x ∧ ey (term m (index m (β * 1024 + x * 128 + y * 16 + dl * 5 + dp))) = y ∧ el (term m (index m (β * 1024 + x * 128 + y * 16 + dl * 5 + dp))) = dl ∧ ep (term m (index m (β * 1024 + x * 128 + y * 16 + dl * 5 + dp))) = dp
    have k : term m _ / _ = _ := (yes h).2
    --> k : term m (index m (β * 1024 + x * 128 + y * 16 + dl * 5 + dp)) / 17179869184 = β * 1024 + x * 128 + y * 16 + dl * 5 + dp
    generalize term m _ = e at k
    --> e : ℕ;  k : e / 17179869184 = β * 1024 + x * 128 + y * 16 + dl * 5 + dp
    --> ⊢ eb e = β ∧ ex e = x ∧ ey e = y ∧ el e = dl ∧ ep e = dp
    have : e / 17179869184 % 16 = dl * 5 + dp ∧ e / 274877906944 = β * 64 + x * 8 + y ∧ e / 2199023255552 = β * 8 + x ∧ e / 17592186044416 = β := by refine ⟨?_, ?_, ?_, ?_⟩ <;> omega
    simp only [eb, ex, ey, el, ep, this, true_and]; clear this k; /-> ⊢ (β * 8 + x) % 8 = x ∧ (β * 64 + x * 8 + y) % 8 = y ∧ (dl * 5 + dp) / 5 = dl ∧ (dl * 5 + dp) % 5 = dp -/ omega⟩
theorem sum_terms (S : Finset ℕ) (hy : y < 8) (f : ℕ → ℕ × ℕ × ℕ → ℝ) (h : ∀ u < bl m, termOK m y u (term m u) = 1 ∧ eb (term m u) ∈ S)
    (k : ∀ β ∈ S, ∀ x < 8, ∀ dl < 3, ∀ dp < 5, f β (x, dl, dp) ≠ 0 → listed m (β * 1024 + x * 128 + y * 16 + dl * 5 + dp) = 1) :
    ∑ β ∈ S, ∑ k ∈ LK, f β k = ∑ u ∈ range (bl m), f (eb (term m u)) (ex (term m u), el (term m u), ep (term m u)) := by
  rw [← sum_product', LK]
  --> ⊢ ∑ x ∈ S ×ˢ range 8 ×ˢ range 3 ×ˢ range 5, f x.1 x.2 = …
  have T {u} (a : u ∈ range (bl m)) := yes (h u (mem_range.1 a)).1
  --> T : ∀ {u : ℕ}, u ∈ range (bl m) → eb (term m u) < nblk ∧ ey (term m u) = y ∧ el (term m u) < 3 ∧ ep (term m u) < 5 ∧ live (BK (eb (term m u))) (ex (term m u)) y (el (term m u)) (ep (term m u)) = 1 ∧ index m (term m u / 17179869184) = u
  refine (sum_of_injOn (fun u => let e := term m u; (eb e, ex e, el e, ep e)) (fun u a v b e => ?_) (fun u a => ?_) ?_ fun _ _ => by rfl).symm
  --> u : ℕ;  a : u ∈ ↑(range (bl m));  v : ℕ;  b : v ∈ ↑(range (bl m))
  --> e : (fun u => let e := term m u; (eb e, ex e, el e, ep e)) u = (fun u => let e := term m u; (eb e, ex e, el e, ep e)) v
  --> ⊢ u = v
  · refine (T a).2.2.2.2.2.symm.trans (.trans (congrArg _ ?_) (T b).2.2.2.2.2)
    --> ⊢ term m u / 17179869184 = term m v / 17179869184
    have := (T a).2.1.trans (T b).2.1.symm
    --> this : ey (term m u) = ey (term m v)
    simp only [Prod.mk.injEq, eb, ex, ey, el, ep] at e this; /-> this : term m u / 274877906944 % 8 = term m v / 274877906944 % 8;  e : term m u / 17592186044416 = term m v / 17592186044416 ∧ term m u / 2199023255552 % 8 = term m v / 2199023255552 % 8 ∧ term m u / 17179869184 % 16 / 5 = term m v / 17179869184 % 16 / 5 ∧ term m u / 17179869184 % 16 % 5 = term m v / 17179869184 % 16 % 5 -/ omega
  --> u : ℕ;  a : u ∈ ↑(range (bl m))
  --> ⊢ (fun u => let e := term m u; (eb e, ex e, el e, ep e)) u ∈ ↑(S ×ˢ range 8 ×ˢ range 3 ×ˢ range 5)
  · simp [T a, h u (mem_range.1 a), ex, Nat.mod_lt]
  --> ⊢ ∀ i ∈ S ×ˢ range 8 ×ˢ range 3 ×ˢ range 5, i ∉ (fun u => let e := term m u; (eb e, ex e, el e, ep e)) '' ↑(range (bl m)) → f i.1 i.2 = 0
  rintro ⟨β, x, dl, dp⟩ m n
  --> h : ∀ u < bl m✝, termOK m✝ y u (term m✝ u) = 1 ∧ eb (term m✝ u) ∈ S
  --> k : ∀ β ∈ S, ∀ x < 8, ∀ dl < 3, ∀ dp < 5, f β (x, dl, dp) ≠ 0 → listed m✝ … = 1
  --> T : ∀ {u : ℕ}, u ∈ range (bl m✝) → eb (term m✝ u) < nblk ∧ ey (term m✝ u) = y ∧ el (term m✝ u) < 3 ∧ ep (term m✝ u) < 5 ∧ live (BK (eb (term m✝ u))) (ex (term m✝ u)) y (el (term m✝ u)) (ep (term m✝ u)) = 1 ∧ index m✝ (term m✝ u / 17179869184) = u
  --> β x dl dp : ℕ;  m : (β, x, dl, dp) ∈ S ×ˢ range 8 ×ˢ range 3 ×ˢ range 5
  --> n : (β, x, dl, dp) ∉ (fun u => let e := term m✝ u; (eb e, ex e, el e, ep e)) '' ↑(range (bl m✝))
  --> ⊢ f (β, x, dl, dp).1 (β, x, dl, dp).2 = 0
  simp at m; contrapose! n
  --> m : β ∈ S ∧ x < 8 ∧ dl < 3 ∧ dp < 5;  n : f (β, x, dl, dp).1 (β, x, dl, dp).2 ≠ 0
  --> ⊢ (β, x, dl, dp) ∈ (fun a => have e := term m✝ a; (eb e, ex e, el e, ep e)) '' ↑(range (bl m✝))
  obtain ⟨u, a, e⟩ := of_listed (k β m.1 x m.2.1 dl m.2.2.1 dp m.2.2.2 n) ⟨hy, m.2⟩
  --> u : ℕ;  a : u < bl m✝
  --> e : term m✝ u / 17179869184 = β * 1024 + x * 128 + y * 16 + dl * 5 + dp ∧ eb (term m✝ u) = β ∧ ex (term m✝ u) = x ∧ ey (term m✝ u) = y ∧ el (term m✝ u) = dl ∧ ep (term m✝ u) = dp
  exact ⟨u, by simp [a, e]⟩

def Use.termX (h : Use n y β) (l : u < bl (LM (8 * β + y))) :=
  yes (show Numerics.termX _ _ _ _ (term (LM (8 * β + y)) u) = 1 from (yes (h.all F).2.2.2.1).2.1 u l)
structure Run (z t n : ℕ) (A G : ℕ → ℕ) (M : ℕ → ℕ → ℕ) : Prop extends Phase z t A G M where
  org : ∀ s < 5, OR (t + s) = TB (phase n) s
  lw : ∀ o < nterm + 1, 0 < lw z o
  W : Words (source n) G
  out : ∀ q < extentG n, inRange (M 4 q) = 1

def act (h : active n = 1) := (F.2.2.2.2.2.2.1 n (yes h).1).resolve_left (by omega)
def outs (h : active n = 1) (k : K < ng n) (l : y < 8) := yes ((act F h).2.2.2.2 K k y l)
def kets (h : active n = 1) (k : b < dimension 0 n K w) := yes ((outs F h (of_dim k).1 (of_dim k).2.1).2.2.2.2.1 b k)
theorem fields (h : u < 256 ∧ s < 8 ∧ b < 256 ∧ i < 256) (k : e = m * 4294967296 + u * 16777216 + s * 65536 + b * 256 + i) :
    (e / 4294967296 = m ∧ bl e = u) ∧ dS e = s ∧ dC e = b ∧ dR e = i := by unfold bl dS dC dR; /-> ⊢ (e / 4294967296 = m ∧ e / 16777216 % 256 = u) ∧ e / 65536 % 256 = s ∧ e / 256 % 256 = b ∧ e % 256 = i -/ omega

include F
theorem KL_le (h : active n = 1) : KL n ≤ 255 := (act F h).2.1
theorem act_lt (h : active n = 1) : n < 48 * nsite ∧ n % 48 < 45 := by have := yes h; have := ((glob F).2.2.2 (n / 48) (by omega)).2; /-> this✝ : n < 48 * nsite ∧ n % 48 < 3 * NLEV (n / 48);  this : 0 < NLEV (n / 48) ∧ NLEV (n / 48) ≤ 15 -/ omega
theorem Feed.sec (h : Feed n K y β) : sec y K = bt (BK β) := by have := h.tgt ▸ sec_fat h.pos; have := (blk F h.lt).2.1; /-> this✝ : min 255 (P.sec y K) = min 255 (bt (BK β));  this : bT (BK β) < 48 * nsite ∧ bT (BK β) % 48 < 42 ∧ bs (BK β) < 254 ∧ bt (BK β) < 254 ∧ bp (BK β) < 14 -/ omega
theorem Feed.out (h : Feed n K y β) : dC (BK β) ≤ dimension 0 n K y := by simpa [h.tgt, h.sec F] using (h.all F).2.2.1
theorem feed_eq (h : n % 48 < 45) (hy : y < 8) : feed n K y = if Port n y then net.blocks (ten n y) (sec y K) else ∅ := by
  ext β
  --> β : ℕ  ⊢ β ∈ feed n K y ↔ β ∈ if Port n y then net.blocks (ten n y) (sec y K) else ∅
  split_ifs with p <;> simp only [mem_feed, Net.mem_blocks, notMem_empty, iff_false]
  swap; /-> p : ¬Port n y  ⊢ ¬Feed n K y β -/ · exact fun k => p (k.port F).1
  --> p : Port n y  ⊢ Feed n K y β ↔ β < nblk ∧ bT (BK β) = ten n y ∧ bt (BK β) = sec y K
  refine ⟨fun k => ⟨k.lt, (k.port F).2.symm, (k.sec F).symm⟩, fun ⟨l, a, b⟩ => ?_⟩
  --> x✝ : β < nblk ∧ bT (BK β) = ten n y ∧ bt (BK β) = sec y K;  l : β < nblk;  a : bT (BK β) = ten n y
  --> b : bt (BK β) = sec y K  ⊢ Feed n K y β
  have s := b ▸ fat_sec (x := y) (K := K) (by have := (blk F l).2.1; /-> this : bT (BK β) < 48 * nsite ∧ bT (BK β) % 48 < 42 ∧ bs (BK β) < 254 ∧ bt (BK β) < 254 ∧ bp (BK β) < 14  ⊢ sec y K < 255 -/ omega)
  --> s : fat y (bt (BK β)) = K ∧ (bt (BK β) / 2 > 0 ∨ cls y % 3 = 0)
  refine ⟨⟨l, hy, a ▸ if_pos ?_, a ▸ ?_⟩, s.1, s.2⟩ <;> clear * - h p hy <;> interval_cases y <;> grind [ten, stp]
theorem bras (hn : active n = 1) (ha : a < dimension 0 n K y) : columnOK (column n K y) a = 1 ∧ ∀ β, Feed n K y β ↔ β < nblk ∧ bQ (BK β) = column n K y := by
  obtain ⟨hK, hy, -⟩ := of_dim ha
  --> hK : K < ng n;  hy : y < 8
  obtain ⟨-, p, -, col, -⟩ := outs F hn hK hy
  --> p : hasPort n y = 1 ∨ dimension 0 n K y = 0
  --> col : dimension 0 n K y ≤ CB (column n K y + 1) - CB (column n K y)
  have ls : sec y K < 256 := by have := (act F hn).1; unfold sec; /-> this : ng n < 256  ⊢ (if cls y = 0 then K else if K < 2 ∧ y > 1 then 255 else min 255 (fat (4 - y) K)) < 256 -/ split_ifs <;> omega
  have := act_lt F hn
  --> this : n < 48 * nsite ∧ n % 48 < 45
  refine ⟨F.2.2.2.2.2.1 _ (by clear * - this ls; simp only [column, ten_eq, sec_eq]; grind [ten, stp]) a (by omega), fun β => ?_⟩
  --> β : ℕ
  rw [← mem_feed, feed_eq F this.2 hy, if_pos (yes (p.resolve_right (by omega))), Net.mem_blocks]
  --> ⊢ β < net.nb ∧ net.bT β = ten n y ∧ net.bt β = sec y K ↔ β < nblk ∧ bQ (BK β) = column n K y
  simp only [column, ten_eq, sec_eq, bQ_eq, bt]; /-> ⊢ β < nblk ∧ bT (BK β) = ten n y ∧ BK β / 1099511627776 % 256 = sec y K ↔ β < nblk ∧ 256 * bT (BK β) + BK β / 1099511627776 % 256 = 256 * ten n y + sec y K -/ omega
theorem sum_bra (hn : active n = 1) (ha : a < dimension 0 n K y) (f : ℕ → ℕ → ℝ) : ∑ β ∈ feed n K y, lc (f β) (bv β a) =
    lc (fun r => let v := ROW (row0 (column n K y) + r); f (v / 256) (dR v)) (lv (bra (CB (column n K y) + a))) := by
  obtain ⟨C, e⟩ := bras F hn ha
  --> C : columnOK (column n K y) a = 1;  e : ∀ (β : ℕ), Feed n K y β ↔ β < nblk ∧ bQ (BK β) = column n K y
  obtain ⟨-, -, z, R⟩ := yes C
  --> z : ∀ r < send (bra (CB (column n K y) + a)), r < CL (CB (column n K y) + a) ∨ item (bra (CB (column n K y) + a)) r = 0
  --> R : ∀ r < CL (CB (column n K y) + a), rowOK (column n K y) a (bra (CB (column n K y) + a)) r (ROW (row0 (column n K y) + r)) = 1
  replace R {r} (h) := yes (R r (mem_range.1 h))
  rw [lc_lv fun r k => (z r (item_lt k)).resolve_right k, sum_congr rfl fun β h => show lc _ (bv β a) = _ from
    lc_lv fun _ k => (of_item F (mem_feed.1 h).lt k).1.trans (dR_lt _), ← sum_product']
  --> ⊢ ∑ x ∈ feed n K y ×ˢ range 256, val (item (ket x.1 a) x.2) • f x.1 x.2 = ∑ i ∈ range (CL (CB (column n K y) + a)), val (item (bra (CB (column n K y) + a)) i) • let v := ROW (row0 (column n K y) + i); f (v / 256) (dR v)
  refine (sum_of_injOn (fun r => let v := ROW (row0 (column n K y) + r); (v / 256, dR v)) (fun r h s k e => ?_) (fun r h => ?_) (fun p h k => ?_) fun r h => ?_).symm
  --> r : ℕ;  h : r ∈ ↑(range (CL (CB (column n K y) + a)));  s : ℕ
  --> k : s ∈ ↑(range (CL (CB (column n K y) + a)))
  --> e : (fun r => let v := ROW (row0 (column n K y) + r); (v / 256, dR v)) r = (fun r => let v := ROW (row0 (column n K y) + r); (v / 256, dR v)) s
  --> ⊢ r = s
  · exact (R h).2.2.2.1.symm.trans ((congrArg (Function.uncurry rowOf) e).trans (R k).2.2.2.1)
  --> r : ℕ;  h : r ∈ ↑(range (CL (CB (column n K y) + a)))
  --> ⊢ (fun r => let v := ROW (row0 (column n K y) + r); (v / 256, dR v)) r ∈ ↑(feed n K y ×ˢ range 256)
  · simp [mem_feed, e, R h, dR_lt]
  --> p : ℕ × ℕ;  h : p ∈ feed n K y ×ˢ range 256
  --> k : p ∉ (fun r => let v := ROW (row0 (column n K y) + r); (v / 256, dR v)) '' ↑(range (CL (CB (column n K y) + a)))
  --> ⊢ val (item (ket p.1 a) p.2) • f p.1 p.2 = 0
  · simp only [mem_product, mem_feed, e, mem_range] at h
    --> h : (p.1 < nblk ∧ bQ (BK p.1) = column n K y) ∧ p.2 < 256
    contrapose! k
    --> k : val (item (ket p.1 a) p.2) • f p.1 p.2 ≠ 0
    --> ⊢ p ∈ (fun a => have v := ROW (row0 (column n K y) + a); (v / 256, dR v)) '' ↑(range (CL (CB (column n K y) + a)))
    have := of_item F h.1.1 (a := p.2) (b := a) fun e => k (by simp [e])
    --> this : p.2 < dR (BK p.1) ∧ rowOf p.1 p.2 < CL (CB (bQ (BK p.1)) + a) ∧ ROW (row0 (bQ (BK p.1)) + rowOf p.1 p.2) = 256 * p.1 + p.2
    rw [h.1.2] at this
    --> this : p.2 < dR (BK p.1) ∧ rowOf p.1 p.2 < CL (CB (column n K y) + a) ∧ ROW (row0 (column n K y) + rowOf p.1 p.2) = 256 * p.1 + p.2
    exact ⟨_, mem_range.2 this.2.1, by ext <;> simp only [this, dR] <;> omega⟩
  --> r : ℕ;  h : r ∈ range (CL (CB (column n K y) + a))
  --> ⊢ (val (item (bra (CB (column n K y) + a)) r) • let v := ROW (row0 (column n K y) + r); f (v / 256) (dR v)) = val (item (ket (let v := ROW (row0 (column n K y) + r); (v / 256, dR v)).1 a) (let v := ROW (row0 (column n K y) + r); (v / 256, dR v)).2) • f (let v := ROW (row0 (column n K y) + r); (v / 256, dR v)).1 (let v := ROW (row0 (column n K y) + r); (v / 256, dR v)).2
  · rw [(R h).2.2.2.2]

theorem key_dec (h : β < nblk) (hl : dl < 3) (hp : dp < 5) (e : m = keyOf (BK β) x y dl dp) : bT m = stp (bT (BK β)) y ∧
    bt m = fat y (bt (BK β)) ∧ bs m = fat x (bs (BK β)) ∧ bl m = bl (BK β) + dl - 1 ∧ bp m = bp (BK β) + dp - 2 := by
  obtain ⟨⟨-, t, -⟩, ⟨-, -, s⟩, -⟩ := blk F h
  --> t : bl (BK β) ≤ bs (BK β) / 2 + bt (BK β) / 2;  s : bs (BK β) < 254 ∧ bt (BK β) < 254 ∧ bp (BK β) < 14
  have f (x s) (h : s < 254) : fat x s < 256 := by unfold fat cls; /-> ⊢ (if (if x < 4 then x else 0) = 0 then s else 2 * (s / 2 + x - 2) + (s + 1) % 2) < 256 -/ split_ifs <;> omega
  suffices ∀ n K J l p, m = ((((n * 256 + K) * 256 + J) * 256 + l) * 256 + p) * 65536 → K < 256 → J < 256 → l < 256 ∧ p < 256 →
    bT m = n ∧ bt m = K ∧ bs m = J ∧ bl m = l ∧ bp m = p from this _ _ _ _ _ e (f _ _ s.2.1) (f _ _ s.1) (by omega)
  --> ⊢ ∀ (n K J l p : ℕ), m = ((((n * 256 + K) * 256 + J) * 256 + l) * 256 + p) * 65536 → K < 256 → J < 256 → l < 256 ∧ p < 256 → bT m = n ∧ bt m = K ∧ bs m = J ∧ bl m = l ∧ bp m = p
  clear * -; unfold bT bt bs bl bp; /-> ⊢ ∀ (n K J l p : ℕ), … → K < 256 → J < 256 → l < 256 ∧ p < 256 → m / 281474976710656 = n ∧ m / 1099511627776 % 256 = K ∧ m / 4294967296 % 256 = J ∧ m / 16777216 % 256 = l ∧ m / 65536 % 256 = p -/ omega

variable (R : Run z t n A G M)
include R
theorem valid_Y (h : Use n x β) (hb : b < dR (runsY β x)) (lb : b < dC (BK β)) (hs : s < 7) (hi : i < byte (EX (runsY β x / 256 + b)) s) :
    Ap (M 0 (adr (runsY β x / 256 + b) s + i)) 1 (lc (gf (source n) G (fat x (bs (BK β))) s i (x % 7)) (bv β b)) (2 * KL n + 1) := by
  obtain ⟨O, m, e, hJ, W, d, l, p⟩ := yes (yes (h.all F).2.2.2.2 b hb)
  --> O : runOK (TB (phase n) 0) (runsY β x / 256 + b) (EX (runsY β x / 256 + b)) = 1
  --> m : LY (info (RL (runsY β x / 256 + b))) / 4294967296 = 8 * (NO (source n) + Numerics.fat x (bs (BK β))) + x % 7
  --> e : SG ((LY (info (RL (runsY β x / 256 + b))) + (runsY β x / 256 + b)) % 268435456) = ket β b
  --> hJ : Numerics.fat x (bs (BK β)) < ng (source n)
  --> W : within (EX (runsY β x / 256 + b)) (DM (NO (source n) + Numerics.fat x (bs (BK β))) 1) = 1
  --> d : dR (BK β) ≤ byte (DM (NO (source n) + Numerics.fat x (bs (BK β))) 1) (x % 7)
  --> l : slen (ket β b) ≤ KL n;  p : spos (ket β b) < 268435456
  obtain ⟨r, c⟩ := run_cell F O hs hi
  --> r : runOf (TB (phase n) 0 + (adr (runsY β x / 256 + b) s + i)) = runsY β x / 256 + b
  --> c : cell (runsY β x / 256 + b) (adr (runsY β x / 256 + b) s + i) = s * 65536 + i
  replace W := hi.trans_le (of_within W hs)
  --> W : i < byte (DM (NO (source n) + Numerics.fat x (bs (BK β))) 1) s
  simp only [runOf, never, fat_eq, ← R.org 0 (by simp), add_zero] at r m hJ W d
  --> m : LY (info (RL (runsY β x / 256 + b))) / 4294967296 = 8 * (NO (source n) + fat x (bs (BK β))) + x % 7
  --> hJ : fat x (bs (BK β)) < ng (source n)
  --> d : dR (BK β) ≤ byte (DM (NO (source n) + fat x (bs (BK β))) 1) (x % 7)
  --> W : i < byte (DM (NO (source n) + fat x (bs (BK β))) 1) s
  generalize fat x _ = J at *
  --> J : ℕ;  m : LY (info (RL (runsY β x / 256 + b))) / 4294967296 = 8 * (NO (source n) + J) + x % 7
  --> hJ : J < ng (source n);  d : dR (BK β) ≤ byte (DM (NO (source n) + J) 1) (x % 7)
  --> W : i < byte (DM (NO (source n) + J) 1) s
  --> ⊢ Ap … 1 ((lc (gf (source n) G J s i (x % 7))) (bv β b)) (2 * ↑(KL n) + 1)
  have f := (fields (m := 0) (u := 0) (b := 0) (e := s * 65536 + i) (s := s) ⟨by simp, by omega, by simp, hi.trans (byte_lt ..)⟩ (by simp)).2
  --> f : dS (s * 65536 + i) = s ∧ dC (s * 65536 + i) = 0 ∧ dR (s * 65536 + i) = i
  have H : headY t (adr (runsY β x / 256 + b) s + i) = (atG (source n) J s i (x % 7) 0 + 1 * dS (ket β b)) * 68719476736 + spos (ket β b) * 256 + slen (ket β b) := by
    simp only [headY, never, r, c, e, m, f, show LY (info (RL (runsY β x / 256 + b))) / 34359738368 * 8 = 8 * (NO (source n) + J) by clear * - m; omega]
    --> ⊢ (GA (8 * (NO (source n) + J) + s) / 16777216 + (GA (8 * (NO (source n) + J) + s) % 4096 + i) * side (GA (8 * (NO (source n) + J) + s)) + (GA (8 * (NO (source n) + J) + x % 7) % 4096 + dS (ket β b))) * 68719476736 + spos (ket β b) * 256 + slen (ket β b) = …
    simp [atG, rowG, colG, slotG, add_assoc]
  have K := l.trans (KL_le F (h.all F).1)
  --> K : slen (ket β b) ≤ 255
  refine Ap.mono (ε := slen (ket β b) * 2 + (0 + 1)) ?_ (by grw [l]; /-> ⊢ ↑(KL n) * 2 + (0 + 1) ≤ 2 * ↑(KL n) + 1 -/ linarith)
  --> ⊢ Ap … 1 … (↑(slen (ket β b)) * 2 + (0 + 1))
  convert ap_dot (T := G) (q := atG (source n) J s i (x % 7) 0) (e := 1) (sgm F h.lt lb).2.1 le_rfl fun a k => ?_ using 2
  --> ⊢ M 0 (adr (runsY β x / 256 + b) s + i) = dotN (spos (ket β b)) (slen (ket β b)) (atG (source n) J s i (x % 7) 0 + 1 * dS (ket β b)) (2 * 1) 1 G
  · rw [R.Y, cellY, H]; congr 1 <;> clear * - K p <;> (try unfold dR) <;> omega
  --> ⊢ bv β b = lv (ket β b)
  · rfl
  --> a : ℕ;  k : item (ket β b) a ≠ 0
  --> ⊢ Ap (↑(G (atG (source n) J s i (x % 7) 0 + 1 * a))) 1 (gf (source n) G J s i (x % 7) a) 0
  convert R.W.at (J := J) (x := s) (a := i) (w := x % 7) (b := a) ?_ ?_ using 3
  --> ⊢ atG (source n) J s i (x % 7) 0 + 1 * a = atG (source n) J s i (x % 7) a
  · simp [atG, colG, add_assoc]
  --> ⊢ i < dimension 1 (source n) J s
  all_goals rw [dimension, if_pos ⟨hJ, by omega⟩]
  --> ⊢ i < byte (DM (NO (source n) + J) 1) s
  exacts [W, (of_item F h.lt k).1.trans_le d]

theorem valid_Z (h : Feed n K y β) (hl : dl < 3) (hp : dp < 5) (hc : c < nkey) (zc : zkey (KEY c) = c) (e : KEY c = keyOf (BK β) x y dl dp) (hw : w < 8)
    (hi : ∀ j < NQ (c + 1) - NQ c, quad0 c + j = rank n K w b / 4 → i < byte (NE (NQ c + j)) (x % 7)) :
    let ln := LN (8 * c + w); Ap (if b < dR ln then word (M 0) (M 1) ln (adr (ln / 256 + b) (x % 7) + i) else 9223372036854775808 : ℕ) 1
      (tZ n K G w b (ix β x dl dp i)) (2 * KL n + 1 + (9 * limit n K + 2)) := by
  obtain ⟨L, T, S⟩ := yes (F.2.2.2.1 c hc w hw)
  --> L : bl (LM (8 * nblk + (8 * c + w))) ≤ limit (bT (KEY c)) (bt (KEY c))
  --> T : ∀ u < bl (LM (8 * nblk + (8 * c + w))), termZ c (LM (8 * nblk + (8 * c + w))) w u (TE (LM (8 * nblk + (8 * c + w)) / 4294967296 + u)) = 1
  --> S : ∀ k < dR (LN (8 * c + w)), serves c (rank (bT (KEY c)) (bt (KEY c)) w k / 4) (EX (LN (8 * c + w) / 256 + k)) = 1 ∧ if LN (8 * c + w) < splitZ then copy (LM (8 * nblk + (8 * c + w))) = 1 ∧ LN (8 * c + w) = TE (LM (8 * nblk + (8 * c + w)) / 4294967296) % 17179869184 else mixOK (TB (phase (bT (KEY c))) 1) (8 * c + w) (LM (8 * nblk + (8 * c + w))) k (LN (8 * c + w) / 256 + k) = 1
  have d := key_dec F h.lt hl hp e
  --> d : bT (KEY c) = stp (bT (BK β)) y ∧ bt (KEY c) = fat y (bt (BK β)) ∧ bs (KEY c) = fat x (bs (BK β)) ∧ bl (KEY c) = bl (BK β) + dl - 1 ∧ bp (KEY c) = bp (BK β) + dp - 2
  rw [h.eq, h.tgt] at d
  --> d : bT (KEY c) = n ∧ bt (KEY c) = K ∧ …
  simp only [d] at L S ⊢
  --> L : bl (LM (8 * nblk + (8 * c + w))) ≤ limit n K
  --> S : ∀ k < dR (LN (8 * c + w)), serves c (rank n K w k / 4) (EX (LN (8 * c + w) / 256 + k)) = 1 ∧ if LN (8 * c + w) < splitZ then … else mixOK (TB (phase n) 1) (8 * c + w) (LM (8 * nblk + (8 * c + w))) k (LN (8 * c + w) / 256 + k) = 1
  --> ⊢ Ap (↑(if b < dR (LN (8 * c + w)) then word (M 0) (M 1) (LN (8 * c + w)) (adr (LN (8 * c + w) / 256 + b) (x % 7) + i) else 9223372036854775808)) 1 (tZ n K G w b (ix β x dl dp i)) …
  generalize hm : LM (8 * nblk + _) = m at L T S
  --> m : ℕ;  hm : LM (8 * nblk + (8 * c + w)) = m;  L : bl m ≤ limit n K
  --> T : ∀ u < bl m, termZ c m w u (TE (m / 4294967296 + u)) = 1
  --> S : ∀ k < dR (LN (8 * c + w)), … ∧ if LN (8 * c + w) < splitZ then copy m = 1 ∧ LN (8 * c + w) = TE (m / 4294967296) % 17179869184 else mixOK (TB (phase n) 1) (8 * c + w) m k (LN (8 * c + w) / 256 + k) = 1
  replace T {u} (l) := yes (show termZ _ _ _ _ (term m u) = 1 from T u l)
  --> T : ∀ {u : ℕ}, u < bl m → termOK m w u (term m u) = 1 ∧ ekey (term m u) = KEY c ∧ term m u % 17179869184 = runsY (eb (term m u)) (ex (term m u)) ∧ dC (BK (eb (term m u))) = dR (term m u) ∧ dR (term m u) ≤ dR (LN (8 * c + w)) ∧ nX ≤ m / 4294967296
  have k {u} (l) := have t := yes (@T u l).1; key_dec F t.1 t.2.2.1 t.2.2.2.1 (m := KEY c) (x := ex (term m u)) (y := w) (by rw [← (T l).2.1, ekey, t.2.1])
  --> k : ∀ {u : ℕ}, u < bl m → bT (KEY c) = stp (bT (BK (eb (term m u)))) w ∧ bt (KEY c) = fat w (bt (BK (eb (term m u)))) ∧ bs (KEY c) = fat (ex (term m u)) (bs (BK (eb (term m u)))) ∧ bl (KEY c) = bl (BK (eb (term m u))) + el (term m u) - 1 ∧ bp (KEY c) = bp (BK (eb (term m u))) + ep (term m u) - 2
  simp only [d] at k
  --> k : ∀ {u : ℕ}, u < bl m → n = stp (bT (BK (eb (term m u)))) w ∧ K = fat w (bt (BK (eb (term m u)))) ∧ fat x (bs (BK β)) = … ∧ bl (BK β) + dl - 1 = … ∧ bp (BK β) + dp - 2 = …
  have U {u} (l) : Feed n K w _ := have t := yes (@T u l).1; have v := yes t.2.2.2.2.1; ⟨⟨t.1, hw, v.1, (k l).1.symm⟩, (k l).2.1.symm, (yes v.2.2.1).2.1⟩
  --> U : ∀ {u : ℕ}, u < bl m → Feed n K w (eb (term m u))
  have V {u} (l : u < bl m) : Use n (ex (term m u)) (eb (term m u)) := by
    rcases yes (yes (yes (T l).1).2.2.2.2.1).2.1 with e | ⟨-, a, -, b⟩
    --> e : ex (term m u) = w
    · rw [e]; /-> ⊢ Use n w (eb (term m u)) -/ exact (U l).1
    --> hi : ∀ j < NQ (c + 1) - NQ c, quad0 c + j = rank n K w b✝ / 4 → i < byte (NE (NQ c + j)) (x % 7)
    --> a : ex (term m u) < 4;  b : w < 5
    exact ⟨(U l).lt, by omega, if_pos (by omega), (if_pos (by omega)).trans ((if_pos b).symm.trans (U l).eq)⟩
  have E (N) (l : N ≤ bl m) (z : ∀ u < bl m, N ≤ u → dR (term m u) ≤ b) : tZ n K G w b (ix β x dl dp i) = ∑ u ∈ range N, let e := term m u
      cf n (BK (eb e)) w (ex e) (el e) (ep e) * lc (gf (source n) G (fat (ex e) (bs (BK (eb e)))) (x % 7) i (ex e % 7)) (bv (eb e) b) := by
    rw [sum_subset (range_mono l) fun u p q => by
      --> u : ℕ;  p : u ∈ range (bl m);  q : u ∉ range N  ⊢ (let e := term m u; …) = 0
      rw [mem_range] at p q; simp [bv_out ((T p).2.2.2.1.trans_le (z u p (not_lt.1 q))).not_gt], tZ, lc_mx, sum_terms _ hw _ fun u l => ⟨(T l).1, mem_feed.2 (U l)⟩]
    · exact sum_congr rfl fun u l => by simp [Net.kern, ix, (k (mem_range.1 l)).2.2]
    --> ⊢ ∀ β_1 ∈ feed n K w, ∀ x_1 < 8, ∀ dl_1 < 3, ∀ dp_1 < 5, cf n (BK β_1) w (x_1, dl_1, dp_1).1 (x_1, dl_1, dp_1).2.1 (x_1, dl_1, dp_1).2.2 * (lc fun a => Net.kern 1 (gf (source n) G) (ix β x dl dp i) (ix β_1 (x_1, dl_1, dp_1).1 (x_1, dl_1, dp_1).2.1 (x_1, dl_1, dp_1).2.2 a)) (bv β_1 b) ≠ 0 → listed m (β_1 * 1024 + x_1 * 128 + w * 16 + dl_1 * 5 + dp_1) = 1
    intro γ m x' hx dl' hl dp' hp o
    --> hm : LM (8 * nblk + (8 * c + w)) = m✝;  L : bl m✝ ≤ limit n K
    --> S : ∀ k < dR (LN (8 * c + w)), … ∧ if LN (8 * c + w) < splitZ then copy m✝ = 1 ∧ LN (8 * c + w) = TE (m✝ / 4294967296) % 17179869184 else mixOK (TB (phase n) 1) (8 * c + w) m✝ k (LN (8 * c + w) / 256 + k) = 1
    --> T : ∀ {u : ℕ}, u < bl m✝ → termOK m✝ w u (term m✝ u) = 1 ∧ ekey (term m✝ u) = KEY c ∧ term m✝ u % 17179869184 = runsY (eb (term m✝ u)) (ex (term m✝ u)) ∧ dC (BK (eb (term m✝ u))) = dR (term m✝ u) ∧ dR (term m✝ u) ≤ dR (LN (8 * c + w)) ∧ nX ≤ m✝ / 4294967296
    --> k : ∀ {u : ℕ}, u < bl m✝ → n = stp (bT (BK (eb (term m✝ u)))) w ∧ K = fat w (bt (BK (eb (term m✝ u)))) ∧ fat x (bs (BK β)) = fat (ex (term m✝ u)) (bs (BK (eb (term m✝ u)))) ∧ bl (BK β) + dl - 1 = bl (BK (eb (term m✝ u))) + el (term m✝ u) - 1 ∧ bp (BK β) + dp - 2 = bp (BK (eb (term m✝ u))) + ep (term m✝ u) - 2
    --> U : ∀ {u : ℕ}, u < bl m✝ → Feed n K w (eb (term m✝ u))
    --> V : ∀ {u : ℕ}, u < bl m✝ → Use n (ex (term m✝ u)) (eb (term m✝ u));  l : N ≤ bl m✝
    --> z : ∀ u < bl m✝, N ≤ u → dR (term m✝ u) ≤ b;  γ : ℕ;  m : γ ∈ feed n K w;  x' : ℕ;  hx : x' < 8
    --> dl' : ℕ;  hl : dl' < 3;  dp' : ℕ;  hp : dp' < 5
    --> o : cf n (BK γ) w (x', dl', dp').1 (x', dl', dp').2.1 (x', dl', dp').2.2 * (lc fun a => Net.kern 1 (gf (source n) G) (ix β x dl dp i) (ix γ (x', dl', dp').1 (x', dl', dp').2.1 (x', dl', dp').2.2 a)) (bv γ b) ≠ 0
    --> ⊢ listed m✝ (γ * 1024 + x' * 128 + w * 16 + dl' * 5 + dp') = 1
    rw [mem_feed] at m
    --> m : Feed n K w γ
    obtain ⟨u, l, t⟩ := of_listed (m.listed F hx hl hp (left_ne_zero_of_mul o)) ⟨hw, hx, hl, hp⟩
    --> R : Run z✝ t✝ n A G M;  u : ℕ;  l : u < bl (LM (8 * γ + w))
    --> t : term (LM (8 * γ + w)) u / 17179869184 = γ * 1024 + x' * 128 + w * 16 + dl' * 5 + dp' ∧ eb (term (LM (8 * γ + w)) u) = γ ∧ ex (term (LM (8 * γ + w)) u) = x' ∧ ey (term (LM (8 * γ + w)) u) = w ∧ el (term (LM (8 * γ + w)) u) = dl' ∧ ep (term (LM (8 * γ + w)) u) = dp'
    rw [← t.1, ← hm, ← zc, show KEY c = ekey (term (LM (8 * γ + w)) u) from ?_]
    --> ⊢ listed (LM (8 * nblk + (8 * zkey (ekey (term (LM (8 * γ + w)) u)) + w))) (term (LM (8 * γ + w)) u / 17179869184) = 1
    · exact (m.termX F l).2.2.2.2.2.1
    --> ⊢ KEY c = ekey (term (LM (8 * γ + w)) u)
    have q : _ := by_contra fun q => o (mul_eq_zero_of_right _ ((lc_congr fun _ _ => by simp only [Net.kern, ix]; exact if_neg q).trans (lc_zero _)))
    --> q : fat x (bs (BK β)) = fat x' (bs (BK γ)) ∧ bl (BK β) + dl - 1 = bl (BK γ) + dl' - 1 ∧ bp (BK β) + dp - 2 = bp (BK γ) + dp' - 2
    simp [e, ekey, t, keyOf, q, h.eq, h.tgt, m.eq, m.tgt]
  split_ifs with hb
  swap; /-> hb : ¬b < dR (LN (8 * c + w))  ⊢ Ap (↑9223372036854775808) 1 (tZ n K G w b (ix β x dl dp i)) (2 * ↑(KL n) + 1 + (9 * ↑(limit n K) + 2)) -/ · rw [E 0 (by simp) fun u l _ => (T l).2.2.2.2.1.trans (not_lt.1 hb)]; /-> ⊢ Ap (↑9223372036854775808) 1 (∑ u ∈ range 0, let e := term m u; cf n (BK (eb e)) w (ex e) (el e) (ep e) * (lc (gf (source n) G (fat (ex e) (bs (BK (eb e)))) (x % 7) i (ex e % 7))) (bv (eb e) b)) … -/ exact ap_zero (by positivity)
  --> hb : b < dR (LN (8 * c + w))
  --> ⊢ Ap (↑(word (M 0) (M 1) (LN (8 * c + w)) …)) 1 (tZ n K G w b (ix β x dl dp i)) …
  have hs : x % 7 < 7 := by omega
  obtain ⟨s, S⟩ := S b hb
  --> s : serves c (rank n K w b / 4) (EX (LN (8 * c + w) / 256 + b)) = 1
  --> S : if LN (8 * c + w) < splitZ then … else mixOK (TB (phase n) 1) (8 * c + w) m b (LN (8 * c + w) / 256 + b) = 1
  replace hi := (hi _ (yes s).2.1 (yes s).1).trans_le (of_within (yes s).2.2 hs)
  --> hi : i < byte (EX (LN (8 * c + w) / 256 + b)) (x % 7)
  have mod (e) : dR (e % 17179869184) = dR e := by simp [dR]
  have Y {u} (l : u < bl m) (p : b < dR (term m u)) := (T l).2.2.1 ▸ valid_Y F R (i := i) (V l) (by rwa [← (T l).2.2.1, mod]) ((T l).2.2.2.1 ▸ p) hs
  --> Y : ∀ {u : ℕ}, u < bl m → b < dR (term m u) → i < byte (EX (term m u % 17179869184 / 256 + b)) (x % 7) → Ap (↑(M 0 (adr (term m u % 17179869184 / 256 + b) (x % 7) + i))) 1 ((lc (gf (source n) G (fat (ex (term m u)) (bs (BK (eb (term m u))))) (x % 7) i (ex (term m u) % 7))) (bv (eb (term m u)) b)) (2 * ↑(KL n) + 1)
  have C {u} (l) := (@U u l).coef F (z := 0) (T l).1
  --> C : ∀ {u : ℕ}, u < bl m → Coef (ecoef 0 (term m u)) (cf n (BK (eb (term m u))) w (ex (term m u)) (el (term m u)) (ep (term m u)) / zd 0 (bl (BK (eb (term m u))) + el (term m u) - 1))
  simp only [zd, zero_ne_one, false_and, if_false, Nat.cast_one, div_one] at C
  --> C : ∀ {u : ℕ}, u < bl m → Coef (ecoef 0 (term m u)) (cf n (BK (eb (term m u))) w (ex (term m u)) (el (term m u)) (ep (term m u)))
  have q : (2 * KL n + 1 : ℝ) ≤ 2 ^ 50 := by grw [KL_le F (h.all F).1]; /-> ⊢ 2 * ↑255 + 1 ≤ 2 ^ 50 -/ norm_num
  clear k U V s d
  rw [word]; split_ifs at S ⊢
  --> h✝ : LN (8 * c + w) < splitZ;  S : copy m = 1 ∧ LN (8 * c + w) = TE (m / 4294967296) % 17179869184
  --> ⊢ Ap (↑(M 0 …)) 1 (tZ n K G w b (ix β x dl dp i)) …
  · obtain ⟨one, c⟩ := yes S.1
    --> hc : c✝ < nkey;  zc : zkey (KEY c✝) = c✝;  e : KEY c✝ = keyOf (BK β) x y dl dp
    --> hm : LM (8 * nblk + (8 * c✝ + w)) = m
    --> S✝ : ∀ k < dR (LN (8 * c✝ + w)), serves c✝ (rank n K w k / 4) (EX (LN (8 * c✝ + w) / 256 + k)) = 1 ∧ if LN (8 * c✝ + w) < splitZ then copy m = 1 ∧ LN (8 * c✝ + w) = TE (m / 4294967296) % 17179869184 else mixOK (TB (phase n) 1) (8 * c✝ + w) m k (LN (8 * c✝ + w) / 256 + k) = 1
    --> T : ∀ {u : ℕ}, u < bl m → termOK m w u (term m u) = 1 ∧ ekey (term m u) = KEY c✝ ∧ … ∧ … ∧ dR (term m u) ≤ dR (LN (8 * c✝ + w)) ∧ nX ≤ m / 4294967296
    --> hb : b < dR (LN (8 * c✝ + w));  hi : i < byte (EX (LN (8 * c✝ + w) / 256 + b)) (x % 7)
    --> h✝ : LN (8 * c✝ + w) < splitZ;  S : copy m = 1 ∧ LN (8 * c✝ + w) = TE (m / 4294967296) % 17179869184
    --> one : bl m = 1;  c : ecoef 0 (TE (m / 4294967296)) / 8 = 1152921504606846975
    --> ⊢ Ap (↑(M 0 (adr (LN (8 * c✝ + w) / 256 + b) (x % 7) + i))) 1 (tZ n K G w b (ix β x dl dp i)) …
    rw [S.2] at hi hb ⊢
    --> hb : b < dR (TE (m / 4294967296) % 17179869184)
    --> hi : i < byte (EX (TE (m / 4294967296) % 17179869184 / 256 + b)) (x % 7)
    --> ⊢ Ap (↑(M 0 (adr (TE (m / 4294967296) % 17179869184 / 256 + b) (x % 7) + i))) 1 (tZ n K G w b (ix β x dl dp i)) …
    rw [E 1 one.ge (by omega), sum_range_one]
    --> ⊢ Ap … 1 (let e := term m 0; cf n (BK (eb e)) w (ex e) (el e) (ep e) * (lc (gf (source n) G (fat (ex e) (bs (BK (eb e)))) (x % 7) i (ex e % 7))) (bv (eb e) b)) …
    exact ((Y (u := 0) one.ge (mod _ ▸ hb) hi).copy q (C one.ge) c).mono (by grw [← (limit_le n K).1]; /-> ⊢ 2 * ↑(KL n) + 1 + 20 ≤ 2 * ↑(KL n) + 1 + (9 * ↑2 + 2) -/ norm_num)
  --> h✝ : ¬LN (8 * c + w) < splitZ
  --> S : mixOK (TB (phase n) 1) (8 * c + w) m b (LN (8 * c + w) / 256 + b) = 1
  --> ⊢ Ap (↑(M 1 …)) 1 (tZ n K G w b (ix β x dl dp i)) …
  obtain ⟨O, ln, l, B, f⟩ := yes S
  --> O : runOK (TB (phase n) 1) (LN (8 * c + w) / 256 + b) (EX (LN (8 * c + w) / 256 + b)) = 1
  --> ln : info (RL (LN (8 * c + w) / 256 + b)) / 32 = 8 * c + w
  --> l : info (RL (LN (8 * c + w) / 256 + b)) % 32 ≤ bl m
  --> B : biased (m / 4294967296) (info (RL (LN (8 * c + w) / 256 + b)) % 32) = 1
  --> f : ∀ u < bl m, feeds (EX (LN (8 * c + w) / 256 + b)) b (info (RL (LN (8 * c + w) / 256 + b)) % 32 - u) (TE (m / 4294967296 + u)) = 1
  obtain ⟨r, ce⟩ := run_cell F O hs hi
  --> r : runOf (TB (phase n) 1 + (adr (LN (8 * c + w) / 256 + b) (x % 7) + i)) = LN (8 * c + w) / 256 + b
  --> ce : cell (LN (8 * c + w) / 256 + b) (adr (LN (8 * c + w) / 256 + b) (x % 7) + i) = x % 7 * 65536 + i
  simp only [runOf, never, ← R.org 1 (by simp)] at r
  have H := fields (e := headZ t (adr (LN (8 * c + w) / 256 + b) (x % 7) + i)) (m := m / 4294967296) ⟨l.trans_lt (dR_lt _), hs.trans (by simp), hb.trans (dR_lt _), hi.trans (byte_lt ..)⟩
    (by simp only [headZ, never, r, ce, ln, hm]; clear * -; /-> ⊢ m / 4294967296 * 4294967296 + info (RL (LN (8 * c + w) / 256 + b)) % 32 * 16777216 + (LN (8 * c + w) / 256 + b - LN (8 * c + w) / 256) * 256 + (x % 7 * 65536 + i) = m / 4294967296 * 4294967296 + info (RL (LN (8 * c + w) / 256 + b)) % 32 * 16777216 + x % 7 * 65536 + b * 256 + i -/ omega)
  --> H : (headZ t (adr (LN (8 * c + w) / 256 + b) (x % 7) + i) / 4294967296 = m / 4294967296 ∧ bl (headZ t (adr (LN (8 * c + w) / 256 + b) (x % 7) + i)) = info (RL (LN (8 * c + w) / 256 + b)) % 32) ∧ dS (headZ t (adr (LN (8 * c + w) / 256 + b) (x % 7) + i)) = x % 7 ∧ dC (headZ t (adr (LN (8 * c + w) / 256 + b) (x % 7) + i)) = b ∧ dR (headZ t (adr (LN (8 * c + w) / 256 + b) (x % 7) + i)) = i
  rw [E _ l fun u p q => (if_neg (by omega)).mp (yes (f u p)), R.Z]
  --> ⊢ Ap (↑(cellZ z (M 0) (headZ t …))) 1 (∑ u ∈ range (info (RL (LN (8 * c + w) / 256 + b)) % 32), let e := term m u; cf n (BK (eb e)) w (ex e) (el e) (ep e) * (lc (gf (source n) G (fat (ex e) (bs (BK (eb e)))) (x % 7) i (ex e % 7))) (bv (eb e) b)) …
  refine ap_mix R.lw B (l.trans L) H.1 (by positivity) q fun u p => ?_
  --> u : ℕ;  p : u < info (RL (LN (8 * c + w) / 256 + b)) % 32  ⊢ (long)
  replace l := p.trans_le l
  --> l : u < bl m  ⊢ (long)
  replace f := (if_pos (by omega)).mp (yes (f u l))
  --> f : b < dR (TE (m / 4294967296 + u)) ∧ within (EX (LN (8 * c + w) / 256 + b)) (EX (TE (m / 4294967296 + u) % 17179869184 / 256 + b)) = 1
  --> ⊢ (long)
  simp only [H.2, weightOf, if_neg (Nat.le_add_right_of_le (T l).2.2.2.2.2).not_gt]
  --> ⊢ Coef (ecoef 0 (TE (m / 4294967296 + u))) (cf n (BK (eb (term m u))) w (ex (term m u)) (el (term m u)) (ep (term m u))) ∧ Ap (↑(M 0 (adr (term m u % 17179869184 / 256 + b) (x % 7) + i))) 1 ((lc (gf (source n) G (fat (ex (term m u)) (bs (BK (eb (term m u))))) (x % 7) i (ex (term m u) % 7))) (bv (eb (term m u)) b)) (2 * ↑(KL n) + 1)
  exact ⟨C l, Y l f.1 (hi.trans_le (of_within f.2 hs))⟩

theorem valid_X (h : Feed n K y β) (hb : b < dimension 0 n K w) (li : i < 256) (hi : i < height β (dR (KA (rank n K w b / 4 * 8 + y)))) :
    Ap (cellX z (M 0) (M 1) (LM (8 * β + y) + (256 * w + b) * 256 + i)) 1 (bil (Net.kern (zeta z) (gf (source n) G)) (lk n y β i) (mx n K w b))
    (2 * KL n + 1 + (9 * limit n K + 2) + (9 * limit n K + 2)) := by
  obtain ⟨L, B, e⟩ := (yes (h.all F).2.2.2.1).1
  --> L : bl (LM (8 * β + y)) ≤ limit n (Numerics.fat y (bt (BK β)))
  --> B : biased (LM (8 * β + y) / 4294967296) (bl (LM (8 * β + y))) = 1;  e : LM (8 * β + y) % 16777216 = 0
  obtain ⟨-, hw, lb⟩ := of_dim hb
  --> hw : w < 8;  lb : b < 255
  rw [fat_eq, h.tgt] at L
  --> L : bl (LM (8 * β + y)) ≤ limit n K
  have T {u} (l) := h.termX F (u := u) l
  generalize hk : LM _ + _ + i = k
  --> k : ℕ;  hk : LM (8 * β + y) + (256 * w + b) * 256 + i = k  ⊢ Ap (↑(cellX z (M 0) (M 1) k)) 1 … …
  have H := fields (e := k) (m := LM (8 * β + y) / 4294967296) (u := bl (LM (8 * β + y))) ⟨dR_lt _, hw, lb.trans (by simp), li⟩ (by clear * - hk e; unfold bl; /-> ⊢ k = LM (8 * β + y) / 4294967296 * 4294967296 + LM (8 * β + y) / 16777216 % 256 * 16777216 + w * 65536 + b * 256 + i -/ omega)
  --> H : (k / 4294967296 = LM (8 * β + y) / 4294967296 ∧ bl k = bl (LM (8 * β + y))) ∧ dS k = w ∧ dC k = b ∧ dR k = i
  rw [lk, map_sum, LinearMap.sum_apply, ← (fun s : ℝ => sum_singleton (fun _ => s) β) (LK.sum _), sum_terms _ h.hy _ fun u l => ⟨(T l).1, mem_singleton.2 (T l).2.1⟩]
  swap; /-> ⊢ ∀ β_1 ∈ {β}, ∀ x < 8, ∀ dl < 3, ∀ dp < 5, (… (cf n (BK β) y (x, dl, dp).1 (x, dl, dp).2.1 (x, dl, dp).2.2 • un (ix β (x, dl, dp).1 (x, dl, dp).2.1 (x, dl, dp).2.2 i))) (mx n K w b) ≠ 0 → listed (LM (8 * β + y)) (β_1 * 1024 + x * 128 + y * 16 + dl * 5 + dp) = 1 -/ · exact fun γ m x hx dl hl dp hp o => mem_singleton.1 m ▸ h.listed F hx hl hp fun e => o (by simp [e])
  have (c : ℝ) (e : Idx) : bil (Net.kern (zeta z) (gf (source n) G)) (c • un e) (mx n K w b) = c / zd z e.l * tZ n K G w b e := by
    simp [bil, tZ, lc_eq _ (mx ..), mul_sum, Net.kern, zeta_eq]; congr! 2; /-> a✝¹ : x✝ ∈ (mx n K w b).support;  a✝ : e.J = x✝.J ∧ e.l = x✝.l ∧ e.p = x✝.p  ⊢ c * ((mx n K w b) x✝ * ((zd z e.l)⁻¹ * gf (source n) G e.J e.x e.a x✝.x x✝.a)) = c / zd z e.l * ((mx n K w b) x✝ * gf (source n) G e.J e.x e.a x✝.x x✝.a) -/ ring
  simp only [this]
  --> ⊢ Ap (↑(cellX z (M 0) (M 1) k)) 1 (∑ x ∈ range (bl (LM (8 * β + y))), cf n (BK β) y (ex (term (LM (8 * β + y)) x)) (el (term (LM (8 * β + y)) x)) (ep (term (LM (8 * β + y)) x)) / zd z (ix β (ex (term (LM (8 * β + y)) x)) (el (term (LM (8 * β + y)) x)) (ep (term (LM (8 * β + y)) x)) i).l * tZ n K G w b (ix β (ex (term (LM (8 * β + y)) x)) (el (term (LM (8 * β + y)) x)) (ep (term (LM (8 * β + y)) x)) i)) …
  refine ap_mix R.lw B L H.1 (by positivity) (by grw [KL_le F (h.all F).1, (limit_le ..).2]; norm_num) fun u l => ?_
  --> u : ℕ;  l : u < bl (LM (8 * β + y))  ⊢ (long)
  obtain ⟨ok, e, hc, key, lo, -, x, d⟩ := T l
  --> ok : termOK (LM (8 * β + y)) y u (term (LM (8 * β + y)) u) = 1;  e : eb (term (LM (8 * β + y)) u) = β
  --> hc : zkey (ekey (term (LM (8 * β + y)) u)) < nkey
  --> key : KEY (zkey (ekey (term (LM (8 * β + y)) u))) = ekey (term (LM (8 * β + y)) u)
  --> lo : term (LM (8 * β + y)) u % 17179869184 = 64 * zkey (ekey (term (LM (8 * β + y)) u)) + ex (term (LM (8 * β + y)) u) % 7
  --> x : LM (8 * β + y) / 4294967296 + u < nX
  --> d : ∀ j < NQ (zkey (ekey (term (LM (8 * β + y)) u)) + 1) - NQ (zkey (ekey (term (LM (8 * β + y)) u))), demand β ((quad0 (zkey (ekey (term (LM (8 * β + y)) u))) + j) * 8 + y) ≤ NE (NQ (zkey (ekey (term (LM (8 * β + y)) u))) + j) / P2 (8 * (ex (term (LM (8 * β + y)) u) % 7)) % 256
  --> ⊢ (long)
  simp only [H.2, weightOf, if_pos x, ← term.eq_1, lo]
  generalize term _ u = v at ok e hc key lo d ⊢
  --> v : ℕ;  ok : termOK (LM (8 * β + y)) y u v = 1;  e : eb v = β;  hc : zkey (ekey v) < nkey
  --> key : KEY (zkey (ekey v)) = ekey v;  lo : v % 17179869184 = 64 * zkey (ekey v) + ex v % 7
  --> d : ∀ j < NQ (zkey (ekey v) + 1) - NQ (zkey (ekey v)), demand β ((quad0 (zkey (ekey v)) + j) * 8 + y) ≤ NE (NQ (zkey (ekey v)) + j) / P2 (8 * (ex v % 7)) % 256
  --> ⊢ (long)
  subst e
  --> h : Feed n K y (eb v);  hi : i < height (eb v) (dR (KA (rank n K w b / 4 * 8 + y)))
  --> L : bl (LM (8 * eb v + y)) ≤ limit n K
  --> B : biased (LM (8 * eb v + y) / 4294967296) (bl (LM (8 * eb v + y))) = 1
  --> e : LM (8 * eb v + y) % 16777216 = 0;  hk : LM (8 * eb v + y) + (256 * w + b) * 256 + i = k
  --> H : (k / 4294967296 = LM (8 * eb v + y) / 4294967296 ∧ bl k = bl (LM (8 * eb v + y))) ∧ dS k = w ∧ dC k = b ∧ dR k = i
  --> l : u < bl (LM (8 * eb v + y));  x : LM (8 * eb v + y) / 4294967296 + u < nX
  --> ok : termOK (LM (8 * eb v + y)) y u v = 1;  d : ∀ j < …, demand (eb v) … ≤ …  ⊢ (long)
  have t := yes ok
  --> R : Run z t✝ n A G M
  --> t : eb v < nblk ∧ ey v = y ∧ el v < 3 ∧ ep v < 5 ∧ live (BK (eb v)) (ex v) y (el v) (ep v) = 1 ∧ index (LM (8 * eb v + y)) (v / 17179869184) = u
  --> ⊢ (long)
  refine ⟨h.coef F ok, ?_⟩
  --> ⊢ Ap (↑(if b < dR (LN ((64 * zkey (ekey v) + ex v % 7) / 8 + w)) then word (M 0) (M 1) (LN ((64 * zkey (ekey v) + ex v % 7) / 8 + w)) (if b < dR (LN ((64 * zkey (ekey v) + ex v % 7) / 8 + w)) then adr (LN ((64 * zkey (ekey v) + ex v % 7) / 8 + w) / 256 + b) v + i else 0) else 9223372036854775808)) 1 (tZ n K G w b (ix (eb v) (ex v) (el v) (ep v) i)) (2 * ↑(KL n) + 1 + (9 * ↑(limit n K) + 2))
  convert valid_Z F R (x := ex v) (i := i) (b := b) h t.2.2.1 t.2.2.2.1 hc (by rw [key]) (by rw [key, ekey, t.2.1]) hw fun j l e =>
    hi.trans_le (by simpa only [demand, never, e, height, byte] using d j l) using 2
  --> ⊢ … = if b < dR (LN (8 * zkey (ekey v) + w)) then word (M 0) (M 1) (LN (8 * zkey (ekey v) + w)) (adr (LN (8 * zkey (ekey v) + w) / 256 + b) (ex v % 7) + i) else 9223372036854775808
  generalize zkey _ = c, ex v = x at lo ⊢
  --> c x : ℕ;  lo : v % 17179869184 = 64 * c + x % 7
  --> ⊢ (if b < dR (LN ((64 * c + x % 7) / 8 + w)) then word (M 0) (M 1) (LN ((64 * c + x % 7) / 8 + w)) (if b < dR (LN ((64 * c + x % 7) / 8 + w)) then adr (LN ((64 * c + x % 7) / 8 + w) / 256 + b) v + i else 0) else 9223372036854775808) = if b < dR (LN (8 * c + w)) then word (M 0) (M 1) (LN (8 * c + w)) (adr (LN (8 * c + w) / 256 + b) (x % 7) + i) else 9223372036854775808
  clear * - lo
  simp +contextual only [adr, if_true, show (64 * c + x % 7) / 8 = 8 * c ∧ v / 4 % 2 = x % 7 / 4 % 2 ∧ v / 2 % 2 = x % 7 / 2 % 2 ∧ v % 2 = x % 7 % 2 by omega]

theorem valid_O (hn : active n = 1) (ha : a < dimension 0 n K y) (hb : b < dimension 0 n K w) (le : rank n K w b ≤ rank n K y a) :
    let q := rank n K w b / 4 * 8 + y
    Ap (M 3 (OS q + (4 * (a - dR (KA q)) + rank n K w b % 4))) 1 (bil (Net.kern (zeta z) (gf (source n) G)) (mx n K y a) (mx n K w b)) (tolerance n K) := by
  obtain ⟨kt, -, -, Q, -⟩ := kets F hn hb
  --> kt : KT (rank n K w b) = 256 * w + b;  Q : ∀ y < 8, quadOK n K y (rank n K w b) = 1
  have hy := (of_dim ha).2.1
  --> hy : y < 8
  obtain ⟨mono, Q⟩ := yes (Q y hy)
  --> mono : ∀ a < dimension 0 n K y, if a < dR (KA (rank n K w b / 4 * 8 + y)) then RK (CI (8 * (NO n + K) + y) + a) < rank n K w b else CL (CB (column n K y) + a) ≤ RB (rank n K w b / 4 * 8 + y) % 4294967296
  have V {β i} (h) := valid_X F R (β := β) (i := i) (y := y) h hb
  --> V : ∀ {β i : ℕ}, Feed n K y β → i < 256 → i < height β (dR (KA (rank n K w b / 4 * 8 + y))) → Ap (↑(cellX z (M 0) (M 1) (LM (8 * β + y) + (256 * w + b) * 256 + i))) 1 (((bil (Net.kern (zeta z) (gf (source n) G))) (lk n y β i)) (mx n K w b)) (2 * ↑(KL n) + 1 + (9 * ↑(limit n K) + 2) + (9 * ↑(limit n K) + 2))
  dsimp only
  --> ⊢ Ap (↑(M 3 (OS (rank n K w b / 4 * 8 + y) + (4 * (a - dR (KA (rank n K w b / 4 * 8 + y))) + rank n K w b % 4)))) 1 … ↑(tolerance n K)
  generalize rank n K w b = r at *
  --> r : ℕ;  le : r ≤ rank n K y a;  kt : KT r = 256 * w + b;  Q✝ : ∀ y < 8, quadOK n K y r = 1
  --> mono : ∀ a < dimension 0 n K y, if a < dR (KA (r / 4 * 8 + y)) then RK (CI (8 * (NO n + K) + y) + a) < r else CL (CB (column n K y) + a) ≤ RB (r / 4 * 8 + y) % 4294967296
  --> V : ∀ {β i : ℕ}, Feed n K y β → i < 256 → i < height β (dR (KA (r / 4 * 8 + y))) → …
  --> ⊢ Ap (↑(M 3 (OS (r / 4 * 8 + y) + (4 * (a - dR (KA (r / 4 * 8 + y))) + r % 4)))) 1 … ↑(tolerance n K)
  obtain ⟨q, hq, q1, q2⟩ : ∃ q, r / 4 * 8 + y = q ∧ q % 8 = y ∧ q / 8 * 4 + r % 4 = r := ⟨_, rfl, by clear * - hy; /-> ⊢ (r / 4 * 8 + y) % 8 = y ∧ (r / 4 * 8 + y) / 8 * 4 + r % 4 = r -/ omega⟩
  simp only [hq, ← R.org 2 (by simp), ← R.org 3 (by simp)] at mono Q V ⊢
  --> mono : ∀ a < dimension 0 n K y, if a < dR (KA q) then … else CL (CB (column n K y) + a) ≤ RB q % 4294967296
  --> Q : dimension 0 n K y ≤ dR (KA q) ∨ RB q % 4294967296 = CL (CB (column n K y) + dR (KA q)) ∧ RB q / 4294967296 = row0 (column n K y) ∧ OC q = CB (column n K y) + dR (KA q) ∧ info (RL (runX + q)) = q ∧ info (RL (runO + q)) = q ∧ owns (runX + q) (OR (t + 2) + XS q) (4 * (RB q % 4294967296)) = 1 ∧ owns (runO + q) (OR (t + 3) + OS q) (4 * (dimension 0 n K y - dR (KA q))) = 1
  --> V : ∀ {β i : ℕ}, Feed n K y β → i < 256 → i < height β (dR (KA q)) → …
  --> ⊢ Ap (↑(M 3 (OS q + (4 * (a - dR (KA q)) + r % 4)))) 1 … ↑(tolerance n K)
  generalize dR (KA q) = k at *
  --> k : ℕ;  mono : ∀ a < dimension 0 n K y, if a < k then … else …
  --> Q : dimension 0 n K y ≤ k ∨ RB q % 4294967296 = CL (CB (column n K y) + k) ∧ … ∧ OC q = CB (column n K y) + k ∧ info (RL (runX + q)) = q ∧ info (RL (runO + q)) = q ∧ … ∧ owns (runO + q) (OR (t + 3) + OS q) (4 * (dimension 0 n K y - k)) = 1
  --> V : ∀ {β i : ℕ}, Feed n K y β → i < 256 → i < height β k → …
  --> ⊢ Ap (↑(M 3 (OS q + (4 * (a - k) + r % 4)))) 1 … ↑(tolerance n K)
  have lk : k ≤ a := not_lt.1 fun l => le.not_gt ((if_pos l).mp (mono a ha))
  replace mono := (if_neg lk.not_gt).mp (mono a ha)
  --> mono : CL (CB (column n K y) + a) ≤ RB q % 4294967296
  obtain ⟨rows, r0, oc, ix, io, X, O⟩ := Q.resolve_left (by omega)
  --> rows : RB q % 4294967296 = CL (CB (column n K y) + k);  r0 : RB q / 4294967296 = row0 (column n K y)
  --> oc : OC q = CB (column n K y) + k;  ix : info (RL (runX + q)) = q;  io : info (RL (runO + q)) = q
  --> X : owns (runX + q) (OR (t + 2) + XS q) (4 * (RB q % 4294967296)) = 1
  --> O : owns (runO + q) (OR (t + 3) + OS q) (4 * (dimension 0 n K y - k)) = 1
  replace O := owns_spot F O (o := 4 * (a - k) + r % 4) (by clear * - ha lk; /-> ⊢ 4 * (a - k) + r % 4 < 4 * (dimension 0 n K y - k) -/ omega)
  --> O : rpos (spot (t + 3) (OS q + (4 * (a - k) + r % 4))) = 4 * (a - k) + r % 4 ∧ info (spot (t + 3) (OS q + (4 * (a - k) + r % 4))) = info (RL (runO + q))
  have d (i) : (4 * i + r % 4) / 4 = i ∧ (4 * i + r % 4) % 4 = r % 4 := by clear * -; omega
  obtain ⟨L, p, Z, -⟩ := yes (bras F hn ha).1
  --> L : listOK (bra (CB (column n K y) + a)) = 1;  p : spos (bra (CB (column n K y) + a)) < 4294967296
  --> Z : ∀ r < send (bra (CB (column n K y) + a)), r < CL (CB (column n K y) + a) ∨ item (bra (CB (column n K y) + a)) r = 0
  obtain ⟨C, fe⟩ := bras F hn (lk.trans_lt ha)
  --> C : columnOK (column n K y) k = 1;  fe : ∀ (β : ℕ), Feed n K y β ↔ β < nblk ∧ bQ (BK β) = column n K y
  have len := (kets F hn ha).2.2.2.2
  --> len : slen (bra (CB (column n K y) + a)) ≤ LEN n K
  rw [R.O, mx]
  --> ⊢ Ap (↑(cellO (M 2) (spot (t + 3) (OS q + (4 * (a - k) + r % 4))))) 1 ((… (∑ β ∈ feed n K y, (lc (En.lk n y β)) (bv β a))) (mx n K w b)) ↑(tolerance n K)
  simp only [map_sum, LinearMap.sum_apply, map_lc (bil _), lc_apply, sum_bra F hn ha, cellO, headO, listO, never, O, io, oc, d,
    add_assoc (CB _), Nat.add_sub_cancel' lk, ← bra.eq_1]
  generalize bra _ = s at L p Z len ⊢
  --> s : ℕ;  L : listOK s = 1;  p : spos s < 4294967296
  --> Z : ∀ r < send s, r < CL (CB (column n K y) + a) ∨ item s r = 0;  len : slen s ≤ LEN n K
  --> ⊢ Ap (↑(dotN (((XS q + r % 4 + 4 * dS s) * 4294967296 + spos s) % 4294967296) (slen s) (((XS q + r % 4 + 4 * dS s) * 4294967296 + spos s) / 4294967296) 8 4 (M 2))) 1 ((lc fun r => (… (En.lk n y (ROW (row0 (column n K y) + r) / 256) (dR (ROW (row0 (column n K y) + r))))) (mx n K w b)) (lv s)) ↑(tolerance n K)
  simp only [show ∀ v, (v * 4294967296 + spos s) % 4294967296 = spos s ∧ (v * 4294967296 + spos s) / 4294967296 = v by clear * - p; omega]
  --> ⊢ Ap (↑(dotN (spos s) (slen s) (XS q + r % 4 + 4 * dS s) 8 4 (M 2))) 1 … ↑(tolerance n K)
  refine (ap_dot (e := 4) L (ε := 2 * KL n + 1 + (9 * limit n K + 2) + (9 * limit n K + 2)) (by positivity) fun i h => ?_).mono
    (by grw [len, tolerance]; push_cast; /-> ⊢ ↑(LEN n K) * 2 + (2 * ↑(KL n) + 1 + (9 * ↑(limit n K) + 2) + (9 * ↑(limit n K) + 2) + 1) ≤ 18 * ↑(limit n K) + 6 + 2 * ↑(KL n) + 2 * ↑(LEN n K) -/ linarith)
  --> i : ℕ;  h : item s i ≠ 0
  --> ⊢ Ap (↑(M 2 (XS q + r % 4 + 4 * i))) 1 ((… (En.lk n y (ROW (row0 (column n K y) + i) / 256) (dR (ROW (row0 (column n K y) + i))))) (mx n K w b)) (2 * ↑(KL n) + 1 + (9 * ↑(limit n K) + 2) + (9 * ↑(limit n K) + 2))
  replace h := ((Z i (item_lt h)).resolve_right h).trans_le mono
  --> h : i < RB q % 4294967296
  replace X := owns_spot F X (o := 4 * i + r % 4) (by clear * - h; /-> ⊢ 4 * i + r % 4 < 4 * (RB q % 4294967296) -/ omega)
  --> X : rpos (spot (t + 2) (XS q + (4 * i + r % 4))) = 4 * i + r % 4 ∧ info (spot (t + 2) (XS q + (4 * i + r % 4))) = info (RL (runX + q))
  obtain ⟨l, e, hi, -⟩ := yes ((yes C).2.2.2 i (rows ▸ h))
  --> l : ROW (row0 (column n K y) + i) / 256 < nblk
  --> e : bQ (BK (ROW (row0 (column n K y) + i) / 256)) = column n K y
  --> hi : dR (ROW (row0 (column n K y) + i)) < height (ROW (row0 (column n K y) + i) / 256) k
  rw [add_assoc (XS q), add_comm (r % 4), R.X]
  --> ⊢ Ap (↑(cellX z (M 0) (M 1) (headX t (XS q + (4 * i + r % 4))))) 1 … …
  simp only [headX, never, X, ix, d, q1, q2, kt, r0, min_eq_left (Nat.le_sub_one_of_lt h)]
  --> ⊢ Ap (↑(cellX z (M 0) (M 1) (LM (8 * … + y) + (256 * w + b) * 256 + dR (ROW (row0 (column n K y) + i))))) 1 (((bil (Net.kern (zeta z) (gf (source n) G))) (En.lk n y (ROW (row0 (column n K y) + i) / 256) …)) (mx n K w b)) …
  exact V ((fe _).2 ⟨l, e⟩) (dR_lt _) hi

end En
end P
end
end

section -- P.Step

/-! A step of the engine bounds the exact step from above. -/
open Finset Numerics
noncomputable section
set_option maxHeartbeats 400000
set_option autoImplicit false
namespace P.En
variable (F : Facts) {z n x y a b t K w g : ℕ} {A G : ℕ → ℕ} {M : ℕ → ℕ → ℕ} (hn : active n = 1)

def cy (n K y b : ℕ) : Idx →₀ ℝ := (gam n K y b / 4032 : ℝ) • mx n K y b
def cx (n K x b : ℕ) : Idx →₀ ℝ := ∑ t ∈ range (nport n x), cy n K (portTo x t) b
def Fm (n : ℕ) (g : Form) : Form := fun J x a w b => SC n x * SC n w * g J x a w b
def Gain (n K x a : ℕ) : ℕ := if a < dimension 1 n K x then spread n K x a else 0
def excess (n : ℕ) (A G' : ℕ → ℕ) : Form := fun K x a w b => gf n G' K x a w b - (if adds n = 1 then gf (n - 3) A K x a w b else 0)
def exact (z n : ℕ) (g : Form) : Form := fun K x a w b => bil (Net.kern (zeta z) g) (cx n K x a) (cx n K w b)
def amp (c v : ℕ) : ℕ := let h := max v 9223372036854775808 - min v 9223372036854775808; let a := h / 260112384 * c + (h % 260112384 * (c / … (a table of numbers)
def share (O : ℕ → ℕ) (a b : ℕ) : ℕ := let u := max a b; let v := min a b; let q := v / 137438953472 * 8 + u / 4294967296 % 8
  amp (a % 16777216 * (b % 16777216)) (O (if v = 0 then 0 else OS q + (4 * (bl u - dR (KA q)) + v / 34359738368 % 4)))
theorem share_comm : share G a b = share G b a := by rw [share, share, max_comm, min_comm, mul_comm]
theorem amplify_eq : amplify g (G (whereO g)) = share G (GP (g / 8589934592)) (GP (g % 8589934592)) := by simp only [amplify, whereO, never, share, amp]

theorem sum_port {M} [AddCommMonoid M] (f : ℕ → M) (h : ¬Port n 7 → f 7 = 0) :
    ∑ t ∈ range (nport n x), f (portTo x t) = ∑ y ∈ range 8, if tslot n y = x then f y else 0 := by
  obtain k | k | k : n % 3 = 0 ∨ n % 3 = 1 ∨ n % 3 = 2 := by omega
  all_goals rcases x with _ | _ | _ | _ | _ | _ | _ | x <;> simp [nport, portTo, tslot, sum_range_succ, Port, k, h, add_assoc, show ∀ x : ℕ, ¬x + 7 < 4 by omega]
theorem port_lt (h : t ∈ range (nport n x)) : portTo x t < 8 ∧ tslot n (portTo x t) = x := by grind [nport, portTo, tslot]
theorem amp_err {c v : ℕ} (h : amp c v < 18446744073709551615) : |(16 * (amp c v - 2 ^ 60) - c / 4032 ^ 2 * (v - 2 ^ 63) : ℝ)| ≤ 8 := by
  have this (h D e) (p : 0 < D) : h / D * c + (h % D * (c / D) + (h % D * (c % D) + e) / D) = (c * h + e) / D := by
    rw [← Nat.mul_add_div p, ← Nat.mul_add_div p]; congr 1
    --> ⊢ D * (h / D * c) + (D * (h % D * (c / D)) + (h % D * (c % D) + e)) = c * h + e
    linear_combination c * h.div_add_mod D + h % D * c.div_add_mod D
  simp (disch := simp) only [amp, this] at h ⊢
  --> h : (if 1152921504606846976 < (c * (max v 9223372036854775808 - min v 9223372036854775808) + 130056192) / 260112384 then 18446744073709551615 else 1152921504606846976 - (c * (max v 9223372036854775808 - min v 9223372036854775808) + 130056192) / 260112384 + min (v / 9223372036854775808) 1 * (2 * ((c * (max v 9223372036854775808 - min v 9223372036854775808) + 130056192) / 260112384))) < 18446744073709551615
  --> ⊢ (long)
  generalize hd : max v _ - _ = d at h ⊢
  --> d : ℕ;  hd : max v 9223372036854775808 - min v 9223372036854775808 = d
  --> h : (if 1152921504606846976 < (c * d + 130056192) / 260112384 then 18446744073709551615 else 1152921504606846976 - (c * d + 130056192) / 260112384 + min (v / 9223372036854775808) 1 * (2 * ((c * d + 130056192) / 260112384))) < 18446744073709551615
  --> ⊢ |16 * (↑(if 1152921504606846976 < (c * d + 130056192) / 260112384 then 18446744073709551615 else 1152921504606846976 - (c * d + 130056192) / 260112384 + min (v / 9223372036854775808) 1 * (2 * ((c * d + 130056192) / 260112384))) - 2 ^ 60) - ↑c / 4032 ^ 2 * (↑v - 2 ^ 63)| ≤ 8
  have a := cast_div (c * d + 130056192) 260112384
  --> a : ↑((c * d + 130056192) / 260112384) ≤ ↑(c * d + 130056192) / ↑260112384 ∧ ↑(c * d + 130056192) / ↑260112384 ≤ ↑((c * d + 130056192) / 260112384) + 1
  generalize (c * d + _) / _ = e at h a ⊢
  --> e : ℕ
  --> h : (if 1152921504606846976 < e then 18446744073709551615 else 1152921504606846976 - e + min (v / 9223372036854775808) 1 * (2 * e)) < 18446744073709551615
  --> a : ↑e ≤ ↑(c * d + 130056192) / ↑260112384 ∧ ↑(c * d + 130056192) / ↑260112384 ≤ ↑e + 1
  --> ⊢ |16 * (↑(if 1152921504606846976 < e then 18446744073709551615 else 1152921504606846976 - e + min (v / 9223372036854775808) 1 * (2 * e)) - 2 ^ 60) - ↑c / 4032 ^ 2 * (↑v - 2 ^ 63)| ≤ 8
  split_ifs at h ⊢; /-> h✝ : 1152921504606846976 < e;  h : 18446744073709551615 < 18446744073709551615  ⊢ |16 * (↑18446744073709551615 - 2 ^ 60) - ↑c / 4032 ^ 2 * (↑v - 2 ^ 63)| ≤ 8 -/ omega
  --> h✝ : ¬1152921504606846976 < e
  --> h : 1152921504606846976 - e + min (v / 9223372036854775808) 1 * (2 * e) < 18446744073709551615
  --> ⊢ |16 * (↑(1152921504606846976 - e + …) - 2 ^ 60) - ↑c / 4032 ^ 2 * (↑v - 2 ^ 63)| ≤ 8
  generalize hr : _ - e + _ = r
  --> r : ℕ;  hr : 1152921504606846976 - e + min (v / 9223372036854775808) 1 * (2 * e) = r
  --> ⊢ |16 * (↑r - 2 ^ 60) - ↑c / 4032 ^ 2 * (↑v - 2 ^ 63)| ≤ 8
  obtain ⟨p, q⟩ | ⟨p, q⟩ : v + d = 9223372036854775808 ∧ r + e = 1152921504606846976 ∨ v = 9223372036854775808 + d ∧ r = 1152921504606846976 + e := by
    obtain k | k : min (v / 9223372036854775808) 1 = 0 ∨ min (v / 9223372036854775808) 1 = 1 := by omega
    all_goals rw [k] at hr; omega
  all_goals rify at p q a; exact abs_le.2 ⟨by linarith only [a, q, congr(c * $p)], by linarith only [a, q, congr(c * $p)]⟩
theorem share_zero : share G a 0 = 2 ^ 60 := by simp [share, amp]
theorem Words.symm (W : Words n G) {ζ} (u v) : bil (Net.kern ζ (gf n G)) u v = bil (Net.kern ζ (gf n G)) v u := by
  rw [bil_swap, bil, lc_apply]
  --> ⊢ (lc fun j => (lc fun x => Net.kern ζ (gf n G) x j) u) v = (lc fun x => (lc (Net.kern ζ (gf n G) x)) u) v
  refine lc_congr fun e _ => lc_congr fun f _ => ?_
  --> e : Idx;  x✝¹ : e ∈ v.support;  f : Idx;  x✝ : f ∈ u.support
  --> ⊢ Net.kern ζ (gf n G) f e = Net.kern ζ (gf n G) e f
  refine ite_congr (propext (by omega)) (fun h => ?_) fun _ => rfl
  --> h : e.J = f.J ∧ e.l = f.l ∧ e.p = f.p
  --> ⊢ ζ f.l ^ 2 * gf n G f.J f.x f.a e.x e.a = ζ e.l ^ 2 * gf n G e.J e.x e.a f.x f.a
  simp only [h, gf]
  --> ⊢ (ζ f.l ^ 2 * if f.a < dimension 1 n f.J f.x ∧ e.a < dimension 1 n f.J e.x then ↑(G (atG n f.J f.x f.a e.x e.a)) - 2 ^ 63 else 0) = ζ f.l ^ 2 * if e.a < dimension 1 n f.J e.x ∧ f.a < dimension 1 n f.J f.x then ↑(G (atG n f.J e.x e.a f.x f.a)) - 2 ^ 63 else 0
  exact congrArg _ (ite_congr (propext and_comm) (fun h => by rw [(W h.1 h.2).2]) fun _ => rfl)

set_option allowUnsafeReducibility true in
attribute [irreducible] amplify amp share GP
include F
theorem mx_zero (h : ¬b < dimension 0 n K y) : mx n K y b = 0 :=
  sum_eq_zero fun β k => by simp [bv_out fun l => h (l.trans_le ((mem_feed.1 k).out F))]
theorem push_idle {ζ g} (h : active n ≠ 1) (l : n % 48 < 45) : net.push ζ n g = 0 := by
  have this (K x b) : net.col n K x b = 0 := sum_eq_zero fun y k => by
    --> K x b y : ℕ;  k : y ∈ Net.ports n x  ⊢ net.mix n K y b = 0
    obtain ⟨hy, -, p⟩ := mem_filter.1 k
    --> hy : y ∈ range 8;  p : Port n y
    rw [Net.mix, Net.app, ← (feed_eq F l (mem_range.1 hy)).trans (if_pos p)]
    --> ⊢ ∑ β ∈ feed n K y, ∑ a ∈ range 256, net.val β a b • net.links n y β a = 0
    exact sum_eq_zero fun β k => (h ((mem_feed.1 k).all F).1).elim
  ext; /-> ⊢ net.push ζ n g x✝⁴ x✝³ x✝² x✝¹ x✝ = 0 x✝⁴ x✝³ x✝² x✝¹ x✝ -/ simp [Net.push, this]

include hn
theorem push_Fm (g : Form) : net.push (zeta z) n (Fm (source n) g) = Fm n (exact z n g) := by
  let S := lc fun e : Idx => SC (source n) e.x • un e
  have fe {K y} := feed_eq F (K := K) (y := y) (act_lt F hn).2
  --> fe : ∀ {K y : ℕ}, y < 8 → feed n K y = if Port n y then net.blocks (ten n y) (sec y K) else ∅
  suffices ∀ K x b, S (net.col n K x b) = SC n x • cx n K x b by
    --> this : ∀ (K x b : ℕ), S (net.col n K x b) = SC n x • cx n K x b
    ext K x a w b
    --> K x a w b : ℕ  ⊢ net.push (zeta z) n (Fm (source n) g) K x a w b = Fm n (exact z n g) K x a w b
    convert congr(bil (Net.kern (zeta z) g) $(this K x a) $(this K w b)) using 1
    --> ⊢ … = ((bil (Net.kern (zeta z) g)) (S (net.col n K x a))) (S (net.col n K w b))
    · rw [bil_pull, Net.push]; congr 3; ext e e'
      --> e e' : Idx
      --> ⊢ Net.kern (zeta z) (Fm (source n) g) e e' = ((bil (Net.kern (zeta z) g)) (SC (source n) e.x • un e)) (SC (source n) e'.x • un e')
      simp [Net.kern, Fm]; split_ifs with h; swap; /-> h : ¬(e.J = e'.J ∧ e.l = e'.l ∧ e.p = e'.p)  ⊢ 0 = 0 -/ rfl
      --> h : e.J = e'.J ∧ e.l = e'.l ∧ e.p = e'.p
      --> ⊢ zeta z e.l ^ 2 * (SC (source n) e.x * SC (source n) e'.x * g e.J e.x e.a e'.x e'.a) = SC (source n) e'.x * (SC (source n) e.x * (zeta z e.l ^ 2 * g e.J e.x e.a e'.x e'.a))
      ring
    --> ⊢ Fm n (exact z n g) K x a w b = ((bil (Net.kern (zeta z) g)) (SC n x • cx n K x a)) (SC n w • cx n K w b)
    · simp [Fm, exact]; /-> ⊢ SC n x * SC n w * ((bil (Net.kern (zeta z) g)) (cx n K x a)) (cx n K w b) = SC n w * (SC n x * ((bil (Net.kern (zeta z) g)) (cx n K x a)) (cx n K w b)) -/ ring
  intro K x b
  --> K x b : ℕ
  rw [cx, sum_port (cy n K · b) fun h => by rw [cy, mx, fe, if_neg h] <;> simp, Net.col, map_sum, Net.ports, sum_filter, smul_sum]
  --> ⊢ (∑ a ∈ range 8, if tslot n a = x ∧ Port n a then S (net.mix n K a b) else 0) = ∑ x_1 ∈ range 8, SC n x • if tslot n x_1 = x then cy n K x_1 b else 0
  refine sum_congr rfl fun y hy => ?_
  --> y : ℕ;  hy : y ∈ range 8
  --> ⊢ (if tslot n y = x ∧ Port n y then S (net.mix n K y b) else 0) = SC n x • if tslot n y = x then cy n K y b else 0
  rw [mem_range] at hy
  --> hy : y < 8
  rw [ite_and]
  --> ⊢ (if tslot n y = x then if Port n y then S (net.mix n K y b) else 0 else 0) = …
  split_ifs with e p
  rotate_left; /-> e : tslot n y = x;  p : ¬Port n y  ⊢ 0 = SC n x • cy n K y b -/ · rw [cy, mx, fe hy, if_neg p]; /-> ⊢ 0 = SC n x • (↑(gam n K y b) / 4032) • ∑ β ∈ ∅, (lc (lk n y β)) (bv β b) -/ simp
  --> e : ¬tslot n y = x  ⊢ 0 = SC n x • 0
  · simp
  --> e : tslot n y = x;  p : Port n y  ⊢ S (net.mix n K y b) = SC n x • cy n K y b
  simp only [Net.mix, Net.app, ← (fe hy).trans (if_pos p), cy, mx, map_sum, smul_sum]
  --> ⊢ ∑ x ∈ feed n K y, ∑ x_1 ∈ range 256, S ((HH (bT (BK x)) * ↑(CG (CB (256 * bT (BK x) + bt (BK x)) + b)) / 63 * (bv x b) x_1) • net.links n y x x_1) = ∑ x_1 ∈ feed n K y, SC n x • (↑(gam n K y b) / 4032) • (lc (lk n y x_1)) (bv x_1 b)
  refine sum_congr rfl fun β h => ?_
  --> β : ℕ;  h : β ∈ feed n K y
  --> ⊢ ∑ x ∈ range 256, S ((HH (bT (BK β)) * ↑(CG (CB (256 * bT (BK β) + bt (BK β)) + b)) / 63 * (bv β b) x) • net.links n y β x) = SC n x • (↑(gam n K y b) / 4032) • (lc (lk n y β)) (bv β b)
  rw [mem_feed] at h
  --> h : Feed n K y β
  by_cases l : b < dC (BK β)
  swap; /-> l : ¬b < dC (BK β) -/ · simp [bv_out l]
  --> l : b < dC (BK β)
  simp only [sum_bv F h.lt, lk, LK, sum_product, Net.links, S, map_smul, map_sum, lc_un, smul_sum, smul_smul, ix]
  congr! 5 with a - u - dl - dp
  --> a u dl dp : ℕ;  a✝ : dp ∈ range 5
  --> ⊢ … * (bv β b) a * net.wt n β u y dl dp * SC (source n) (u % 7) = SC n x * (↑(gam n K y b) / 4032 * ((bv β b) a * cf n (BK β) y u dl dp))
  obtain ⟨s, g⟩ := (act F hn).2.2.2.1 y hy
  --> s : 0 < SC n (Numerics.tslot n y);  g : 0 < GAIN n y
  have : 0 < twice (cls u) (cls y) := by unfold twice; /-> ⊢ 0 < if cls y < min (cls u) 1 then 2 else 1 -/ split_ifs <;> simp
  simp only [if_pos (l.trans_le (h.out F)), Net.wt, Net.Flat, cf, radS, rad_eq, gam, column, ten_eq, sec_eq, cls_eq, tslot_eq, e, (h.port F).2, h.sec F, zeta_eq] at s ⊢
  --> s : 0 < SC n x  ⊢ (long)
  push_cast; split_ifs <;> field

theorem dim_le (h : a < dimension 0 n K y) : Port n y ∧ a < dimension 1 n K (tslot n y) :=
  have o := (outs F hn (of_dim h).1 (of_dim h).2.1).2
  ⟨yes (o.1.resolve_right (Nat.ne_zero_of_lt h)), h.trans_le o.2.1⟩
theorem outside (h : ¬a < dimension 1 n K x) : cx n K x a = 0 :=
  sum_eq_zero fun t m => by simp [cy, mx_zero F fun l => h ((port_lt m).2 ▸ (dim_le F hn l).2)]
theorem shape : Shape n := fun _ k _ l => (outs F hn k l).1
theorem of_adds (h : adds n = 1) : dimension 1 (n - 3) = dimension 1 n ∧ ∀ y < 7, SC (n - 3) y = SC n y := by
  have r {p} (k : n % 3 < 2 ∨ n % 48 < 3 ∨ p) : p := have := yes h; (k.resolve_left (by omega)).resolve_left (by omega)
  obtain ⟨a, b⟩ := r (act F hn).2.2.1
  --> a : ng (n - 3) = ng n;  b : ∀ y < 7, SC (n - 3) y = SC n y
  refine ⟨funext₂ fun K y => ?_, b⟩
  --> K y : ℕ  ⊢ dimension 1 (n - 3) K y = dimension 1 n K y
  by_cases k : K < ng n ∧ y + 1 < 8
  --> k : K < ng n ∧ y + 1 < 8
  · exact r (outs F hn k.1 (by omega)).2.2.2.2.2.2.2.2
  --> k : ¬(K < ng n ∧ y + 1 < 8)
  · simp only [dimension, a, if_neg k]

theorem of_state (h : a < dimension 1 n K x) : let f := stateOf n K x a
    f < 1073741824 ∧ (bs (FK f) = x ∧ dR (FK f) = a) ∧ ∀ t < 8, GP (f * 8 + t) = about n K x a t := by
  have := yes ((outs F hn (of_dim h).1 (of_dim h).2.1).2.2.2.2.2.1 a h)
  --> this : stateOf n K x a < 1073741824 ∧ bT (FK (stateOf n K x a)) = n ∧ bt (FK (stateOf n K x a)) = K ∧ bs (FK (stateOf n K x a)) = x ∧ dR (FK (stateOf n K x a)) = a
  refine ⟨this.1, this.2.2.2, fun t l => ?_⟩
  --> t : ℕ;  l : t < 8  ⊢ GP (stateOf n K x a * 8 + t) = about n K x a t
  simp only [GP, show ∀ f, (f * 8 + t) / 8 = f ∧ (f * 8 + t) % 8 = t by omega, this]
theorem of_label (h : gam n K y a ≠ 0) : let l := label n K y a
    a < dimension 0 n K y ∧ l / 34359738368 = rank n K y a ∧ l ≠ 0 ∧ l % 16777216 = gam n K y a ∧ l / 137438953472 = rank n K y a / 4 ∧ l / 4294967296 % 8 = y ∧ bl l = a := by
  have l := (ite_ne_right_iff.1 h).1
  --> l : a < dimension 0 n K y
  have := (of_dim l).2; have := (kets F hn l).2.1
  --> this✝ : y < 8 ∧ a < 255;  this : gam n K y a < 16777216
  simp only [label, if_neg h, bl, l, true_and]; clear l
  refine ⟨?_, ?_, ?_, ?_, ?_, ?_⟩ <;> omega

variable (R : Run z t n A G M)
include R
theorem share_err (hK : K < ng n) (h : share (M 3) (label n K y a) (label n K w b) < 18446744073709551615) :
    |16 * (share (M 3) (label n K y a) (label n K w b) - 2 ^ 60 : ℝ) - bil (Net.kern (zeta z) (gf (source n) G)) (cy n K y a) (cy n K w b)| ≤
      (noise n K y a * noise n K w b / 256 : ℝ) := by
  wlog l : label n K w b ≤ label n K y a generalizing y a w b
  --> this : ∀ {y a b w : ℕ}, share (M 3) (label n K y a) (label n K w b) < 18446744073709551615 → label n K w b ≤ label n K y a → |16 * (↑(share (M 3) (label n K y a) (label n K w b)) - 2 ^ 60) - ((bil (Net.kern (zeta z) (gf (source n) G))) (cy n K y a)) (cy n K w b)| ≤ ↑(noise n K y a) * ↑(noise n K w b) / 256
  --> l : ¬label n K w b ≤ label n K y a
  · rw [share_comm] at h ⊢; rw [Words.symm R.W, mul_comm (noise .. : ℝ)]; /-> h : share (M 3) (label n K w b) (label n K y a) < 18446744073709551615  ⊢ |16 * (↑(share (M 3) (label n K w b) (label n K y a)) - 2 ^ 60) - (… (cy n K w b)) (cy n K y a)| ≤ ↑(noise n K w b) * ↑(noise n K y a) / 256 -/ exact this h (le_of_not_ge l)
  --> l : label n K w b ≤ label n K y a
  by_cases p : gam n K y a = 0
  --> p : gam n K y a = 0
  · norm_num [share_comm (a := 0), share_zero, cy, p, label]; /-> ⊢ 0 ≤ ↑(noise n K y a) * ↑(noise n K w b) / 256 -/ positivity
  --> p : ¬gam n K y a = 0
  by_cases q : gam n K w b = 0
  --> q : gam n K w b = 0
  · norm_num [share_zero, cy, q, label]; positivity
  --> q : ¬gam n K w b = 0
  replace p := of_label F hn p
  --> p : have l := label n K y a; a < dimension 0 n K y ∧ l / 34359738368 = rank n K y a ∧ l ≠ 0 ∧ l % 16777216 = gam n K y a ∧ l / 137438953472 = rank n K y a / 4 ∧ l / 4294967296 % 8 = y ∧ bl l = a
  replace q := of_label F hn q
  --> q : have l := label n K w b; b < dimension 0 n K w ∧ l / 34359738368 = rank n K w b ∧ l ≠ 0 ∧ l % 16777216 = gam n K w b ∧ l / 137438953472 = rank n K w b / 4 ∧ l / 4294967296 % 8 = w ∧ bl l = b
  trans (gam n K y a * gam n K w b / 4032 ^ 2 * tolerance n K + 8 : ℝ)
  swap
  --> ⊢ ↑(gam n K y a) * ↑(gam n K w b) / 4032 ^ 2 * ↑(tolerance n K) + 8 ≤ ↑(noise n K y a) * ↑(noise n K w b) / 256
  · have := Nat.mul_le_mul (kets F hn p.1).2.2.1 (kets F hn q.1).2.2.1
    --> this : (gam n K y a ^ 2 * tolerance n K + 130056192) * (gam n K w b ^ 2 * tolerance n K + 130056192) ≤ (252 * noise n K y a) ^ 2 * (252 * noise n K w b) ^ 2
    rify at this
    --> this : (↑(gam n K y a) ^ 2 * ↑(tolerance n K) + 130056192) * (↑(gam n K w b) ^ 2 * ↑(tolerance n K) + 130056192) ≤ (252 * ↑(noise n K y a)) ^ 2 * (252 * ↑(noise n K w b)) ^ 2
    exact (sq_le_sq₀ (by positivity) (by positivity)).1 (by linear_combination this / 4032 ^ 4 + 8 / 4032 ^ 2 * tolerance n K * sq_nonneg (gam n K y a - gam n K w b : ℝ))
  --> ⊢ … ≤ ↑(gam n K y a) * ↑(gam n K w b) / 4032 ^ 2 * ↑(tolerance n K) + 8
  rw [share] at h ⊢
  replace h := amp_err h
  have v := (valid_O F R hn p.1 q.1 (by grw [← p.2.1, ← q.2.1, l])).2
  --> v : |↑(M 3 (OS (rank n K w b / 4 * 8 + y) + (4 * (a - dR (KA (rank n K w b / 4 * 8 + y))) + rank n K w b % 4))) - 2 ^ 63 * 1 - ((bil (Net.kern (zeta z) (gf (source n) G))) (mx n K y a)) (mx n K w b)| ≤ ↑(tolerance n K)
  --> ⊢ (long)
  simp only [max_eq_left l, min_eq_right l, p, q, if_false, cy, map_smul, LinearMap.smul_apply, smul_eq_mul, abs_le, Nat.cast_mul] at h v ⊢
  --> v : -↑(tolerance n K) ≤ … ∧ ↑(M 3 (OS (rank n K w b / 4 * 8 + y) + (4 * (a - dR (KA (rank n K w b / 4 * 8 + y))) + rank n K w b % 4))) - 2 ^ 63 * 1 - ((bil (Net.kern (zeta z) (gf (source n) G))) (mx n K y a)) (mx n K w b) ≤ ↑(tolerance n K)
  --> ⊢ (long)
  generalize gam n K y a = c, gam n K w b = d at h ⊢
  --> c d : ℕ  ⊢ (long)
  exact ⟨by linear_combination h.1 + c * d / 4032 ^ 2 * v.1, by linear_combination h.2 + c * d / 4032 ^ 2 * v.2⟩

theorem G_eq (ha : a < dimension 1 n K x) (hb : b < dimension 1 n K w) : M 4 (atG n K x a w b) ≤ 18446744073709551615 ∧
    M 4 (atG n K x a w b) + 18446744073709551616 * (nport n x * nport n w) = (if adds n = 1 then A (atG (n - 3) K x a w b) else 9223372036854775808) + 16 * ((if x = w ∧ a = b then slack n K x a else 0) +
      ∑ t ∈ range (nport n x), ∑ u ∈ range (nport n w), share (M 3) (label n K (portTo x t) a) (label n K (portTo w u) b)) := by
  obtain ⟨s, -, -, -, -, -, O, i, -⟩ := outs F hn (y := 0) (of_dim ha).1 (by simp)
  --> s : shapeOK n K 0 = 1
  --> O : owns (runG + (NO n + K)) (TB (phase n) 4 + spos (slotG n K 0)) (side (slotG n K 0) * side (slotG n K 0)) = 1
  --> i : info (RL (runG + (NO n + K))) = NO n + K
  obtain ⟨u, r⟩ := (shape F hn).at ha
  --> u : colG (slotG n K x) a < side (slotG n K 0)
  --> r : rowG (slotG n K x) a = spos (slotG n K 0) + colG (slotG n K x) a * side (slotG n K 0)
  have v := ((shape F hn).at hb).1
  --> v : colG (slotG n K w) b < side (slotG n K 0)
  have l := Nat.lt_of_lt_of_le (Nat.add_lt_add_left v _) ((Nat.succ_mul ..).ge.trans (Nat.mul_le_mul_right _ u))
  --> l : colG (slotG n K x) a * side (slotG n K 0) + colG (slotG n K w) b < side (slotG n K 0) * side (slotG n K 0)
  replace O := owns_spot F (R.org 4 (by simp) ▸ O) l
  --> O : rpos (spot (t + 4) (spos (slotG n K 0) + (colG (slotG n K x) a * side (slotG n K 0) + colG (slotG n K w) b))) = colG (slotG n K x) a * side (slotG n K 0) + colG (slotG n K w) b ∧ info (spot (t + 4) (spos (slotG n K 0) + (colG (slotG n K x) a * side (slotG n K 0) + colG (slotG n K w) b))) = info (RL (runG + (NO n + K)))
  have H : headG t (atG n K x a w b) = stateOf n K x a * 68719476736 + stateOf n K w b * 8 := by
    rw [atG, r, add_assoc]
    --> ⊢ headG t (spos (slotG n K 0) + (colG (slotG n K x) a * side (slotG n K 0) + colG (slotG n K w) b)) = …
    simp only [headG, never, O, i, show GA (8 * (NO n + K)) = slotG n K 0 from rfl, Nat.mul_add_mod_of_lt v, stateOf]
    --> ⊢ (FO (8 * (NO n + K)) + min (… / side (slotG n K 0)) (side (slotG n K 0) - 1)) * 68719476736 + (FO (8 * (NO n + K)) + colG (slotG n K w) b) * 8 = (FO (8 * (NO n + K)) + colG (slotG n K x) a) * 68719476736 + (FO (8 * (NO n + K)) + colG (slotG n K w) b) * 8
    rw [mul_comm (colG ..), Nat.mul_add_div (by omega), Nat.div_eq_of_lt v, add_zero, min_eq_left (by omega)]
  have o := yes (R.out (atG n K x a w b) (by have := (yes s).2.2; rw [atG]; /-> this : spos (slotG n K 0) + side (slotG n K 0) * side (slotG n K 0) ≤ extentG n  ⊢ rowG (slotG n K x) a + colG (slotG n K w) b < extentG n -/ omega))
  --> o : 16 ≤ M 4 (atG n K x a w b) ∧ M 4 (atG n K x a w b) ≤ 18446744073709551615
  refine ⟨o.2, ?_⟩
  --> ⊢ M 4 (atG n K x a w b) + 18446744073709551616 * (nport n x * nport n w) = (if adds n = 1 then A (atG (n - 3) K x a w b) else 9223372036854775808) + 16 * ((if x = w ∧ a = b then slack n K x a else 0) + ∑ t ∈ range (nport n x), ∑ u ∈ range (nport n w), share (M 3) (label n K (portTo x t) a) (label n K (portTo w u) b))
  replace o := o.1
  --> o : 16 ≤ M 4 (atG n K x a w b)
  obtain ⟨-, p, P⟩ := of_state F hn ha
  --> p : bs (FK (stateOf n K x a)) = x ∧ dR (FK (stateOf n K x a)) = a
  --> P : ∀ t < 8, GP (stateOf n K x a * 8 + t) = about n K x a t
  obtain ⟨l, q, Q⟩ := of_state F hn hb
  --> l : stateOf n K w b < 1073741824;  q : bs (FK (stateOf n K w b)) = w ∧ dR (FK (stateOf n K w b)) = b
  --> Q : ∀ t < 8, GP (stateOf n K w b * 8 + t) = about n K w b t
  have e : stateOf n K x a * 8 = stateOf n K w b * 8 ↔ x = w ∧ a = b := by clear * - p q; grind
  rw [R.F] at o ⊢
  --> o : 16 ≤ cellG A (M 3) (headG t (atG n K x a w b))
  --> ⊢ cellG A (M 3) (headG t (atG n K x a w b)) + … = …
  clear * - o e l P Q H hn
  generalize headG _ _ = g, stateOf n K x a = u, stateOf n K w b = v at *
  --> g u v : ℕ;  H : g = u * 68719476736 + v * 8;  o : 16 ≤ cellG A (M 3) g
  --> P : ∀ t < 8, GP (u * 8 + t) = about n K x a t;  l : v < 1073741824
  --> Q : ∀ t < 8, GP (v * 8 + t) = about n K w b t;  e : u * 8 = v * 8 ↔ x = w ∧ a = b
  --> ⊢ cellG A (M 3) g + … = …
  have np (x) : nport n x ≤ 3 := by unfold nport; /-> ⊢ (if x < 4 then 1 else if n % 3 = 2 then if x = 4 then 3 else 0 else if x = 5 + n % 3 then 2 else 1 - x / 7) ≤ 3 -/ split_ifs <;> omega
  have d : g / 8589934592 = u * 8 ∧ g % 8589934592 = v * 8 := by clear * - H l; omega
  have S (t) (p : t ∈ range (nport n x)) (s) (q : s ∈ range (nport n w)) : let e := Numerics.pick g (t * nport n w + s)
      amplify e (M 3 (whereO e)) = share (M 3) (label n K (portTo x t) a) (label n K (portTo w s) b) := by
    rw [mem_range] at p q
    --> p : t < nport n x;  q : s < nport n w
    have a := p.trans_le (np _); have b := q.trans_le (np _)
    --> P : ∀ t < 8, GP (u * 8 + t) = about n K x a✝ t;  Q : ∀ t < 8, GP (v * 8 + t) = about n K w b✝ t
    --> e : u * 8 = v * 8 ↔ x = w ∧ a✝ = b✝;  a : t < 3;  b : s < 3
    --> ⊢ let e := Numerics.pick g (t * nport n w + s); amplify e (M 3 (whereO e)) = share (M 3) (label n K (portTo x t) a✝) (label n K (portTo w s) b✝)
    have : Numerics.pick g (t * nport n w + s) = g + t * 8589934592 + s := by
      simp [Numerics.pick, d, Q, about, mul_comm t (nport ..), Nat.mul_add_div q.pos, Nat.div_eq_of_lt q, Nat.mod_eq_of_lt q]
    simp (disch := omega) only [this, amplify_eq, P, Q, about, if_pos a, if_pos b,
      show (g + t * 8589934592 + s) / 8589934592 = u * 8 + t ∧ (g + t * 8589934592 + s) % 8589934592 = v * 8 + s by clear * - H l a b; omega]
  have E : (if earlier g = 0 then 9223372036854775808 else A (earlier g - 1)) = if adds n = 1 then A (atG (n - 3) K x a w b) else 9223372036854775808 := by
    obtain k | k : adds n = 1 ∨ adds n = 0 := ite_eq_or_eq ..
    all_goals simp [earlier, d, P, Q, about, k, hn, atG]
  simp only [cellG, E, show nparts g = nport n x * nport n w by simp [nparts, d, P, Q, about], finish, d, e, sum_rect,
    sum_congr rfl fun t p => sum_congr rfl (S t p), show GP (u * 8 + 4) = slack n K x a by simp [P, about]] at o ⊢
  --> o : 16 ≤ 16 * ((∑ t ∈ range (nport n x), ∑ x_1 ∈ range (nport n w), share (M 3) (label n K (portTo x t) a) (label n K (portTo w x_1) b) + (if adds n = 1 then A (atG (n - 3) K x a w b) else 9223372036854775808) / 16 + if x = w ∧ a = b then slack n K x a else 0) - nport n x * nport n w * 1152921504606846976) + (if adds n = 1 then A (atG (n - 3) K x a w b) else 9223372036854775808) % 16
  --> ⊢ (long)
  clear * - o; omega

theorem Run.words (W : adds n = 1 → Words (n - 3) A) : Words n (M 4) := fun K x a w b ha hb => by
  --> ⊢ M 4 (atG n K x a w b) ≤ 18446744073709551615 ∧ M 4 (atG n K x a w b) = M 4 (atG n K w b x a)
  refine ⟨(G_eq F hn R ha hb).1, Nat.add_right_cancel ((G_eq F hn R ha hb).2.trans ?_)⟩
  --> ⊢ (if adds n = 1 then A (atG (n - 3) K x a w b) else 9223372036854775808) + 16 * ((if x = w ∧ a = b then slack n K x a else 0) + ∑ t ∈ range (nport n x), ∑ u ∈ range (nport n w), share (M 3) (label n K (portTo x t) a) (label n K (portTo w u) b)) = M 4 (atG n K w b x a) + 18446744073709551616 * (nport n x * nport n w)
  rw [mul_comm (nport ..), (G_eq F hn R hb ha).2, sum_comm]
  --> ⊢ … + 16 * (… + ∑ y ∈ range (nport n w), ∑ x_1 ∈ range (nport n x), share (M 3) (label n K (portTo x x_1) a) (label n K (portTo w y) b)) = (if adds n = 1 then A (atG (n - 3) K w b x a) else 9223372036854775808) + 16 * ((if w = x ∧ b = a then slack n K w b else 0) + ∑ t ∈ range (nport n w), ∑ u ∈ range (nport n x), share (M 3) (label n K (portTo w t) b) (label n K (portTo x u) a))
  refine congr($(ite_congr rfl (fun h => (W h ((of_adds F hn h).1 ▸ ha) ((of_adds F hn h).1 ▸ hb)).2) fun _ => rfl) + 16 * ($(?_) +
    $(sum_congr rfl fun _ _ => sum_congr rfl fun _ _ => share_comm)))
  --> ⊢ (if x = w ∧ a = b then slack n K x a else 0) = if w = x ∧ b = a then slack n K w b else 0
  clear * -; grind

theorem entry_err (K x a w b) : |excess n A (M 4) K x a w b - exact z n (gf (source n) G) K x a w b -
    (if (x, a) = (w, b) then if a < dimension 1 n K x then (16 * slack n K x a : ℝ) else 0 else 0)| ≤ Gain n K x a * Gain n K w b / 256 := by
  have E : excess n A (M 4) K x a w b = if a < dimension 1 n K x ∧ b < dimension 1 n K w then (M 4 (atG n K x a w b) : ℝ) -
      (if adds n = 1 then A (atG (n - 3) K x a w b) else 9223372036854775808 : ℕ) else 0 := by
    by_cases k : adds n = 1 <;> simp only [excess, gf, k, of_adds F hn, if_true, if_false] <;> split_ifs <;> norm_num
  by_cases ha : a < dimension 1 n K x
  swap; /-> ha : ¬a < dimension 1 n K x -/ · simp [E, ha, Gain, exact, outside F hn ha]
  --> ha : a < dimension 1 n K x
  by_cases hb : b < dimension 1 n K w
  swap; /-> hb : ¬b < dimension 1 n K w -/ · simp +contextual [E, hb, Gain, exact, outside F hn hb]
  --> hb : b < dimension 1 n K w
  have e := G_eq F hn R ha hb
  --> e : M 4 (atG n K x a w b) ≤ 18446744073709551615 ∧ M 4 (atG n K x a w b) + 18446744073709551616 * (nport n x * nport n w) = (if adds n = 1 then A (atG (n - 3) K x a w b) else 9223372036854775808) + 16 * ((if x = w ∧ a = b then slack n K x a else 0) + ∑ t ∈ range (nport n x), ∑ u ∈ range (nport n w), share (M 3) (label n K (portTo x t) a) (label n K (portTo w u) b))
  have np (x) : nport n x ≤ 3 := by clear * -; unfold nport; split_ifs <;> omega
  have := (abs_sum_le_sum_abs _ _).trans <| sum_le_sum (s := range (nport n x)) fun t k => (abs_sum_le_sum_abs _ _).trans <|
    sum_le_sum (s := range (nport n w)) fun u l => share_err F hn R (y := portTo x t) (w := portTo w u) (a := a) (b := b) (of_dim ha).1 <| by
      --> R : Run z t✝ n A G M;  k : t ∈ range (nport n x);  u : ℕ;  l : u ∈ range (nport n w)
      --> ⊢ share (M 3) (label n K (portTo x t) a) (label n K (portTo w u) b) < 18446744073709551615
      have h := e.2.ge
      --> h : (if adds n = 1 then A (atG (n - 3) K x a w b) else 9223372036854775808) + 16 * ((if x = w ∧ a = b then slack n K x a else 0) + ∑ t ∈ range (nport n x), ∑ u ∈ range (nport n w), share (M 3) (label n K (portTo x t) a) (label n K (portTo w u) b)) ≤ M 4 (atG n K x a w b) + 18446744073709551616 * (nport n x * nport n w)
      grw [← single_le_sum (by simp) k, ← single_le_sum (by simp) l, np, np, e.1] at h
      --> h : … + 16 * (… + …) ≤ 18446744073709551615 + 18446744073709551616 * (3 * 3)
      clear * - h; omega
  --> this : |∑ i ∈ range (nport n x), ∑ i_1 ∈ range (nport n w), (16 * (↑(share (M 3) (label n K (portTo x i) a) (label n K (portTo w i_1) b)) - 2 ^ 60) - ((bil (Net.kern (zeta z) (gf (source n) G))) (cy n K (portTo x i) a)) (cy n K (portTo w i_1) b))| ≤ ∑ i ∈ range (nport n x), ∑ i_1 ∈ range (nport n w), ↑(noise n K (portTo x i) a) * ↑(noise n K (portTo w i_1) b) / 256
  simp only [sum_sub_distrib, ← sum_div, ← mul_sum, ← sum_mul, ← LinearMap.sum_apply, ← map_sum, ← cx.eq_1, ← Nat.cast_sum, ← spread.eq_1] at this
  --> this : |16 * (↑(∑ x_1 ∈ range (nport n x), ∑ x_2 ∈ range (nport n w), share (M 3) (label n K (portTo x x_1) a) (label n K (portTo w x_2) b)) - ∑ x ∈ range (nport n x), ∑ x ∈ range (nport n w), 2 ^ 60) - (… (cx n K x a)) (cx n K w b)| ≤ ↑(spread n K x a) * ↑(spread n K w b) / 256
  simp only [E, Gain, ha, hb, and_self, if_true, Prod.mk.injEq, exact]
  --> ⊢ |↑(M 4 (atG n K x a w b)) - ↑(if adds n = 1 then A (atG (n - 3) K x a w b) else 9223372036854775808) - ((bil (Net.kern (zeta z) (gf (source n) G))) (cx n K x a)) (cx n K w b) - if x = w ∧ a = b then 16 * ↑(slack n K x a) else 0| ≤ ↑(spread n K x a) * ↑(spread n K w b) / 256
  replace e := congr(($(e.2) : ℝ))
  --> e : ↑(M 4 (atG n K x a w b) + …) = ↑(… + …)
  refine le_of_eq_of_le (congrArg _ ?_) this
  --> ⊢ (… - …) = 16 * (↑(∑ x_1 ∈ range (nport n x), ∑ x_2 ∈ range (nport n w), share (M 3) (label n K (portTo x x_1) a) (label n K (portTo w x_2) b)) - ∑ x ∈ range (nport n x), ∑ x ∈ range (nport n w), 2 ^ 60) - ((bil (Net.kern (zeta z) (gf (source n) G))) (cx n K x a)) (cx n K w b)
  clear * - e
  generalize (if adds n = 1 then _ else _ : ℕ) = v at *
  --> v : ℕ
  --> e : ↑(M 4 (atG n K x a w b) + 18446744073709551616 * (nport n x * nport n w)) = ↑(v + 16 * ((if x = w ∧ a = b then slack n K x a else 0) + ∑ t ∈ range (nport n x), ∑ u ∈ range (nport n w), share (M 3) (label n K (portTo x t) a) (label n K (portTo w u) b)))
  --> ⊢ (↑(M 4 (atG n K x a w b)) - ↑v - … - …) = …
  split_ifs at e ⊢ <;> simp only [sum_const, card_range, nsmul_eq_mul] <;> push_cast at e ⊢ <;> linarith

theorem step_le : PF (Fm n (gf n (M 4)) - (net.push (zeta z) n (Fm (source n) (gf (source n) G)) + if adds n = 1 then Fm (n - 3) (gf (n - 3) A) else 0)) := fun K => by
  --> ⊢ Pos fun p q => (Fm n (gf n (M 4)) - (net.push (zeta z) n (Fm (source n) (gf (source n) G)) + if adds n = 1 then Fm (n - 3) (gf (n - 3) A) else 0)) K p.1 p.2 q.1 q.2
  let Δ := excess n A (M 4) K - exact z n (gf (source n) G) K
  refine ((pos_dom (E := fun p q => Δ p.1 p.2 q.1 q.2) (range 8 ×ˢ range 255) _
    (fun p => (rho n K p.1 p.2 + 1 : ℕ)) (fun p q => Gain n K p.1 p.2 * Gain n K q.1 q.2 / 256) (by intro; /-> i✝ : ℕ × ℕ  ⊢ 0 < ↑(rho n K i✝.1 i✝.2 + 1) -/ positivity)
    (by intros; ring) (fun p q h => ?_) (fun p q => entry_err F hn R K p.1 p.2 q.1 q.2) fun p => ?_).scale (SC n ·.1) id).sym 1 zero_le_one fun p q => ?_
  --> p q : ℕ × ℕ;  h : q ∉ range 8 ×ˢ range 255  ⊢ ↑(Gain n K p.1 p.2) * ↑(Gain n K q.1 q.2) / 256 = 0
  · simp [show Gain n K q.1 q.2 = 0 from if_neg fun l => h (by simp [of_dim l])]
  --> p : ℕ × ℕ
  --> ⊢ ∑ j ∈ range 8 ×ˢ range 255, ↑(Gain n K p.1 p.2) * ↑(Gain n K j.1 j.2) / 256 * ↑(rho n K j.1 j.2 + 1) ≤ (if p.2 < dimension 1 n K p.1 then 16 * ↑(slack n K p.1 p.2) else 0) * ↑(rho n K p.1 p.2 + 1)
  · have : ∑ q ∈ range 8 ×ˢ range 255, Gain n K q.1 q.2 * (rho n K q.1 q.2 + 1) = TOT n K := by
      simp only [Gain, ite_mul, zero_mul, ← sum_filter]
      --> ⊢ ∑ a ∈ range 8 ×ˢ range 255 with a.2 < dimension 1 n K a.1, spread n K a.1 a.2 * (rho n K a.1 a.2 + 1) = TOT n K
      exact sum_finset_product _ _ _ (by simpa using fun _ _ h _ => (of_dim h).2.2)
    simp only [div_mul_eq_mul_div, ← sum_div, mul_assoc, ← mul_sum, ← Nat.cast_mul, ← Nat.cast_sum, this, slack]
    --> ⊢ ↑(Gain n K p.1 p.2 * TOT n K) / 256 ≤ (if p.2 < dimension 1 n K p.1 then 16 * ↑(spread n K p.1 p.2 * (TOT n K / (rho n K p.1 p.2 + 1) + 1) / 4096 + 1) else 0) * ↑(rho n K p.1 p.2 + 1)
    rw [Gain]; split_ifs; swap; /-> h✝ : ¬p.2 < dimension 1 n K p.1  ⊢ ↑(0 * TOT n K) / 256 ≤ 0 * ↑(rho n K p.1 p.2 + 1) -/ · simp
    --> h✝ : p.2 < dimension 1 n K p.1  ⊢ ↑(spread n K p.1 p.2 * TOT n K) / 256 ≤ … * ↑(rho n K p.1 p.2 + 1)
    rw [div_le_iff₀ (by simp)]
    --> ⊢ ↑(spread n K p.1 p.2 * TOT n K) ≤ … * 256
    generalize spread _ _ _ _ = g, rho _ _ _ _ = r, TOT _ _ = S
    --> g r S : ℕ  ⊢ ↑(g * S) ≤ 16 * ↑(g * (S / (r + 1) + 1) / 4096 + 1) * ↑(r + 1) * 256
    have a := S.lt_mul_div_succ (b := r + 1) (by simp)
    --> a : S < (r + 1) * (S / (r + 1) + 1)
    generalize S / _ + 1 = u at a ⊢
    --> u : ℕ;  a : S < (r + 1) * u  ⊢ ↑(g * S) ≤ 16 * ↑(g * u / 4096 + 1) * ↑(r + 1) * 256
    have b : g * u ≤ 4096 * (g * u / 4096 + 1) := by omega
    generalize g * u / _ + 1 = v at b ⊢
    --> v : ℕ;  b : g * u ≤ 4096 * v  ⊢ ↑(g * S) ≤ 16 * ↑v * ↑(r + 1) * 256
    clear * - a b; rify at a b ⊢
    --> a : ↑S < (↑r + 1) * ↑u;  b : ↑g * ↑u ≤ 4096 * ↑v  ⊢ ↑g * ↑S ≤ 16 * ↑v * (↑r + 1) * 256
    linear_combination (g : ℝ) * a.le + (r + 1 : ℝ) * b
  --> p q : ℕ × ℕ
  --> ⊢ … + (Fm n (gf n (M 4)) - (net.push (zeta z) n (Fm (source n) (gf (source n) G)) + if adds n = 1 then Fm (n - 3) (gf (n - 3) A) else 0)) K q.1 q.2 p.1 p.2 = 1 * (SC n p.1 * SC n q.1 * Δ (id p).1 (id p).2 (id q).1 (id q).2 + SC n q.1 * SC n p.1 * Δ (id q).1 (id q).2 (id p).1 (id p).2)
  have (h : adds n = 1) (x a w b) : Fm (n - 3) (gf (n - 3) A) K x a w b = Fm n (gf (n - 3) A) K x a w b := by
    simp only [Fm, gf]; split_ifs with k; swap; /-> k : ¬(a < dimension 1 (n - 3) K x ∧ b < dimension 1 (n - 3) K w)  ⊢ SC (n - 3) x * SC (n - 3) w * 0 = SC n x * SC n w * 0 -/ · simp
    --> k : a < dimension 1 (n - 3) K x ∧ b < dimension 1 (n - 3) K w
    --> ⊢ SC (n - 3) x * SC (n - 3) w * (↑(A (atG (n - 3) K x a w b)) - 2 ^ 63) = SC n x * SC n w * (↑(A (atG (n - 3) K x a w b)) - 2 ^ 63)
    have {x a} (h : a < dimension 1 (n - 3) K x) : x < 7 := by have := (ite_ne_right_iff.1 h.pos.ne').1; /-> this : K < ng (n - 3) ∧ x + 1 < 8 -/ omega
    simp [of_adds F hn h, this k.1, this k.2]
  rw [push_Fm F hn]
  --> ⊢ (Fm n (gf n (M 4)) - (Fm n (exact z n (gf (source n) G)) + …)) K p.1 p.2 q.1 q.2 + (Fm n (gf n (M 4)) - (Fm n (exact z n (gf (source n) G)) + …)) K q.1 q.2 p.1 p.2 = …
  split_ifs with h <;> simp only [Pi.sub_apply, Pi.add_apply, this, h] <;> simp [Fm, Δ, excess, h] <;> ring

end En
end P
end
end

section -- P.Site

/-! The trial states of a network. -/
open Finset Filter Topology
open scoped RealInnerProductSpace
noncomputable section
set_option maxHeartbeats 400000
set_option autoImplicit false
namespace P
open Panel Net

abbrev Fam (Λ : ℝ) : Type := ℕ → ℕ → ℕ → V →ₗ[ℝ] PP Λ
abbrev Sec (J : ℕ) : Submodule ℝ V := Hom (2 * (J / 2 : ℕ))
variable {Λ : ℝ} (N : Net) (S : Panel Λ) (ζ : ℕ → ℝ)

def tens (p : ℕ) (Ψ : V →ₗ[ℝ] PP Λ) : W →ₗ[ℝ] PP Λ := W.lift ((S.sg p).flip ∘ₗ Ψ)
@[simp] theorem tens_tm (r Ψ p q) : tens S r Ψ (tm p q) = S.sg r q (Ψ p) := by simp [tens]
theorem norm_vac : ‖(vac : FS Λ)‖ ^ 2 = 1 := by rw [← real_inner_self_eq_norm_sq, inner_vac]
theorem ang_par {x y dl a l b} (h : (min x 1 + min y 1 + dl) % 2 ≠ 1) : ang x y dl a l b = 0 := if_neg fun k => h k.2.2.1
theorem cgm_id (a p) : cgm a 0 a p = tm p 1 := by simp [cgm, nu, theta, uu_apply]

def side (n : ℕ) (T : ℕ → PP Λ →ₗ[ℝ] PP Λ) (Φ : Fam Λ) : Fam Λ := fun K x b =>
  ∑ y ∈ ports n x, lc (fun a => T y ∘ₗ Φ K (y % 7) a) (N.flat (ten n y) (sec y K) b)
theorem side_apply (n T) (Φ : Fam Λ) (K x b p) : side N n T Φ K x b p =
    ∑ y ∈ ports n x, lc (fun a => T y (Φ K (y % 7) a p)) (N.flat (ten n y) (sec y K) b) := by simp [side, lc_apply]
def Teps (y : ℕ) : PP Λ →ₗ[ℝ] PP Λ := if y = 7 then -S.v • cumP else .id
def cexit (j y : ℕ) : ℝ := √(if y = 5 then j + 1 else if y = 6 then j - 1 else j).factorial
def step (n : ℕ) (Φ : Fam Λ) : Fam Λ := fun K x b =>
  lc (fun e : Idx => ζ e.l • tens S e.p (Φ e.J e.x e.a) ∘ₗ cgm (e.J / 2) e.l (K / 2)) (N.col n K x b)
theorem step_apply (n Φ K x b p) : step N S ζ n Φ K x b p =
    lc (fun e : Idx => ζ e.l • tens S e.p (Φ e.J e.x e.a) (cgm (e.J / 2) e.l (K / 2) p)) (N.col n K x b) := lc_apply ..
def pre (i : ℕ) (Φ : Fam Λ) : ℕ → Fam Λ
  | 0 => Φ
  | j + 1 => step N S ζ (48 * i + 3 * j + 1) (side N (48 * i + 3 * j) (Teps S) (pre i Φ j))
def post (i : ℕ) (Φ : Fam Λ) (j : ℕ) : Fam Λ := side N (48 * i + 3 * j) (Teps S) (pre N S ζ i Φ j)
def exit (i : ℕ) (Φ : Fam Λ) (j : ℕ) : Fam Λ := side N (48 * i + 3 * j + 2) (cexit j · • .id) (post N S ζ i Φ j)
def next (i : ℕ) (Φ : Fam Λ) : Fam Λ := fun K x b => finP ∘ₗ ∑ j ∈ range 15, exit N S ζ i Φ j K x b

def Gram (B : PP Λ →ₗ[ℝ] PP Λ →ₗ[ℝ] RR) (w : ℕ → ℕ → RR) (Φ : Fam Λ) (G : Form) : Prop := ∀ J J' x a x' a', ∀ p ∈ Sec J, ∀ p' ∈ Sec J',
  B (Φ J x a p) (Φ J' x' a' p') = G J x a x' a' • (if J = J' then ip p p' else 0) • w x x'
def In (Φ : Fam Λ) (U : Submodule ℝ (PP Λ)) : Prop := ∀ J x a p, Φ J x a p ∈ U
def wgt (j : ℕ) (c : ℝ) (x x' : ℕ) : RR := if x = 5 ∧ x' = 5 then c • tp (j + 2) else if x = 5 ∨ x' = 5 then tp (j + 1) else tp j

variable {N S ζ} {Φ Φ' : Fam Λ} {G : Form} {n i j t s b K x : ℕ} {p : V} {κ : ℝ}

theorem In.side {T : ℕ → PP Λ →ₗ[ℝ] PP Λ} {U U'} (h : In Φ U) (k : ∀ y, ∀ X ∈ U, T y X ∈ (U' : Submodule ℝ _)) : In (side N n T Φ) U' :=
  fun _ _ _ _ => by rw [side_apply]; /-> ⊢ ∑ y ∈ ports n x✝², (lc fun a => (T y) ((Φ x✝³ (y % 7) a) x✝)) (N.flat (ten n y) (sec y x✝³) x✝¹) ∈ U' -/ exact sum_mem fun _ _ => lc_mem fun _ => k _ _ (h _ _ _ _)
theorem In.eps (h : In Φ (S.PS j ⊓ S.Mart)) : In (P.side N n (Teps S) Φ) (S.PS j) := h.side fun y X h => by
  --> ⊢ (Teps S y) X ∈ S.PS j
  unfold Teps; split_ifs
  --> h✝ : y = 7  ⊢ (-S.v • cumP) X ∈ S.PS j
  exacts [Submodule.smul_mem _ _ (ps_cum h.1), h.1]
theorem In.step (h : In Φ (S.PS j)) : In (step N S ζ n Φ) (S.PS (j + 1) ⊓ S.Mart) := fun _ _ _ p => by
  --> ⊢ (P.step N S ζ n Φ x✝² x✝¹ x✝) p ∈ S.PS (j + 1) ⊓ S.Mart
  rw [step_apply]
  --> ⊢ (lc fun e => ζ e.l • (tens S e.p (Φ e.J e.x e.a)) ((cgm (e.J / 2) e.l (x✝² / 2)) p)) (N.col n x✝² x✝¹ x✝) ∈ S.PS (j + 1) ⊓ S.Mart
  exact lc_mem fun _ => Submodule.smul_mem _ _ (W.ind (fun _ _ => by rw [map_add]; /-> x✝² : Idx;  x✝¹ x✝ : W  ⊢ (tens S x✝².p (Φ x✝².J x✝².x x✝².a)) x✝¹ ∈ S.PS (j + 1) ⊓ S.Mart → (tens S x✝².p (Φ x✝².J x✝².x x✝².a)) x✝ ∈ S.PS (j + 1) ⊓ S.Mart → (tens S x✝².p (Φ x✝².J x✝².x x✝².a)) x✝¹ + (tens S x✝².p (Φ x✝².J x✝².x x✝².a)) x✝ ∈ S.PS (j + 1) ⊓ S.Mart -/ exact add_mem)
    (fun _ _ => by rw [tens_tm]; exact ps_sg (h _ _ _ _)) (cgm _ _ _ p))
theorem In.pre (h : In Φ (S.PS 0 ⊓ S.Mart)) : ∀ j, In (pre N S ζ i Φ j) (S.PS j ⊓ S.Mart)
  | 0 => h
  | j + 1 => (h.pre j).eps.step
theorem In.exit (h : In Φ (S.PS 0 ⊓ S.Mart)) (j) : In (exit N S ζ i Φ j) (S.PS j) :=
  (h.pre j).eps.side fun _ _ => Submodule.smul_mem _ _

theorem tp_ne (d) : tp d ≠ 0 := fun h => by
  --> ⊢ False
  have : tp 0 = mkR 0 := by simpa [d.factorial_ne_zero] using congrArg finR h
  obtain ⟨ε, a, b⟩ := mkR_eq.1 this
  --> ε : ℕ → ℝ;  a : Tendsto ε atTop (𝓝 0);  b : ∀ (M m : ℕ), |((⇑cum)^[0] 1 - 0) M m| ≤ ε M
  exact (ge_of_tendsto' (b := |(1 : ℝ) - 0|) a (b · 0)).not_gt (by simp)

theorem step_no (h : j < 15) (i : ℕ) : (48 * i + 3 * j) / 48 = i ∧ (48 * i + 3 * j + 1) / 48 = i ∧ (48 * i + 3 * j) % 3 = 0 ∧
    (48 * i + 3 * j + 1) % 3 = 1 ∧ (48 * i + 3 * j + 2) % 3 = 2 ∧ (48 * i + 3 * j) % 48 / 3 = j ∧ (48 * i + 3 * j + 2) % 48 / 3 = j := by omega

def Tw (Z : ℕ → FS Λ →ₗ[ℝ] FS Λ) (η : ℕ → ℝ) (Φ Φ' : Fam Λ) : Prop := ∀ J x a, ∀ p ∈ Sec J, onP Z (Φ J x a p) = η J • Φ' J x a p
def Cov (N : Net) (n : ℕ) (Φ : Fam Λ) : Prop := ∀ K, ∀ x < 7, ∀ b p, Φ K x b p = 0 ∨ Port n x ∧ N.flat (ten n x) (sec x K) b = un b
def RelP (Φ : Fam Λ) : Prop := ∀ s a μ, ∀ p ∈ Sec s,
  opP μ (Φ s 0 a p) = ∑ x ∈ range 3, Φ (fat (x + 1) s) (x + 1) a (Tn (zs μ) (zt μ) (x + 1) (s / 2) p)
def RelH (A : PP Λ →ₗ[ℝ] PP Λ) (U : Submodule ℝ (PP Λ)) (κ : ℝ) (Φ : Fam Λ) : Prop :=
  ∀ s a, ∀ p ∈ Sec s, A (Φ s 0 a p) + κ • Φ s 0 a p - Φ s 4 a p ∈ U

theorem pair_tens {Ψ Ψ' : V →ₗ[ℝ] PP Λ} {n n' k u u' r} {l : ℕ} (a : ∀ p, Ψ p ∈ S.PS j) (b : ∀ p, Ψ' p ∈ S.PS j)
    (c : Hom2 n (2 * l) u) (d : Hom2 n' k u') (h : ∀ p ∈ Hom n, ∀ p' ∈ Hom n', pair (Ψ p) (Ψ' p') = ip p p' • r) (p p') :
    pair (tens S p Ψ u) (tens S p' Ψ' u') = IP u u' • if 2 * l = k ∧ p = p' then (2 * l + 1 : ℝ)⁻¹ • cumR r else 0 := by
  induction c with
  --> a✝¹ : Hom2 n (2 * ↑l) u✝;  a✝ : Hom2 n (2 * ↑l) v✝
  --> a : (pair ((tens S p Ψ) u✝)) ((tens S p' Ψ') u') = (IP u✝) u' • if 2 * ↑l = k ∧ p = p' then (2 * ↑l + 1)⁻¹ • cumR r else 0
  --> b : (pair ((tens S p Ψ) v✝)) ((tens S p' Ψ') u') = (IP v✝) u' • if 2 * ↑l = k ∧ p = p' then (2 * ↑l + 1)⁻¹ • cumR r else 0
  --> ⊢ (pair ((tens S p Ψ) (u✝ + v✝))) ((tens S p' Ψ') u') = (IP (u✝ + v✝)) u' • …
  | add _ _ a b => simp only [map_add, LinearMap.add_apply, a, b, add_smul]
  --> p✝ q✝ : V;  c : p✝ ∈ Hom n;  c' : q✝ ∈ Hom (2 * ↑l)
  --> ⊢ (pair ((tens S p Ψ) ((tm p✝) q✝))) ((tens S p' Ψ') u') = (IP ((tm p✝) q✝)) u' • …
  | tm c c' => induction d with
    --> a✝¹ : Hom2 n' k u✝;  a✝ : Hom2 n' k v✝
    --> a : (pair ((tens S p Ψ) ((tm p✝) q✝))) ((tens S p' Ψ') u✝) = (IP ((tm p✝) q✝)) u✝ • if 2 * ↑l = k ∧ p = p' then (2 * ↑l + 1)⁻¹ • cumR r else 0
    --> b : (pair ((tens S p Ψ) ((tm p✝) q✝))) ((tens S p' Ψ') v✝) = (IP ((tm p✝) q✝)) v✝ • if 2 * ↑l = k ∧ p = p' then (2 * ↑l + 1)⁻¹ • cumR r else 0
    --> ⊢ (pair ((tens S p Ψ) ((tm p✝) q✝))) ((tens S p' Ψ') (u✝ + v✝)) = (IP ((tm p✝) q✝)) (u✝ + v✝) • …
    | add _ _ a b => simp only [map_add, a, b, add_smul]
    | tm d d' =>
      --> c : p✝¹ ∈ Hom n;  c' : q✝¹ ∈ Hom (2 * ↑l);  d : p✝ ∈ Hom n';  d' : q✝ ∈ Hom k
      --> ⊢ (pair ((tens S p Ψ) ((tm p✝¹) q✝¹))) ((tens S p' Ψ') ((tm p✝) q✝)) = (IP ((tm p✝¹) q✝¹)) ((tm p✝) q✝) • …
      rw [tens_tm, tens_tm, pair_sg (a _) (b _) c' d', h _ c _ d]
      --> ⊢ (if p = p' then (ip q✝¹) q✝ / (2 * ↑l + 1) else 0) • cumR ((ip p✝¹) p✝ • r) = …
      rcases ip_hom c' d' with e | e <;> simp [e]
      --> e : 2 * ↑l = k
      --> ⊢ (if p = p' then ((ip q✝¹) q✝ / (2 * ↑l + 1)) • (ip p✝¹) p✝ • cumR r else 0) = if p = p' then ((ip q✝¹) q✝ * (ip p✝¹) p✝) • (2 * ↑l + 1)⁻¹ • cumR r else 0
      congr 1; /-> ⊢ ((ip q✝¹) q✝ / (2 * ↑l + 1)) • (ip p✝¹) p✝ • cumR r = ((ip q✝¹) q✝ * (ip p✝¹) p✝) • (2 * ↑l + 1)⁻¹ • cumR r -/ module

theorem Gram.step (H : N.OK) (hn : n % 3 = 1) {c} (g : Gram pair (wgt j c) Φ G) (h : In Φ (S.PS j)) :
    Gram pair (wgt (j + 1) c) (step N S ζ n Φ) (N.push ζ n G) := fun K K' x b x' b' p hp p' hp' => by
  --> ⊢ (pair ((P.step N S ζ n Φ K x b) p)) ((P.step N S ζ n Φ K' x' b') p') = N.push ζ n G K x b x' b' • (if K = K' then (ip p) p' else 0) • wgt (j + 1) c x x'
  rw [step_apply, step_apply, bil_lc pair (kern ζ G) ((if K = K' then ip p p' else 0) • wgt (j + 1) c x x')]
  --> ⊢ ((bil (kern ζ G)) (N.col n K x b)) (N.col n K' x' b') • … = N.push ζ n G K x b x' b' • (if K = K' then (ip p) p' else 0) • wgt (j + 1) c x x'
  · split_ifs with e <;> simp [e, push]
  --> ⊢ ∀ e ∈ (N.col n K x b).support, ∀ e' ∈ (N.col n K' x' b').support, (pair (ζ e.l • (tens S e.p (Φ e.J e.x e.a)) ((cgm (e.J / 2) e.l (K / 2)) p))) (ζ e'.l • (tens S e'.p (Φ e'.J e'.x e'.a)) ((cgm (e'.J / 2) e'.l (K' / 2)) p')) = kern ζ G e e' • …
  intro e he e' he'
  --> e : Idx;  he : e ∈ (N.col n K x b).support;  e' : Idx;  he' : e' ∈ (N.col n K' x' b').support
  obtain ⟨T, par, -, -, s⟩ := H.edge he
  --> T : Tri (e.J / 2) e.l (K / 2);  par : (e.J + e.l + K) % 2 = 0;  s : n % 3 = 1 → (e.x = 5 ↔ x = 5)
  obtain ⟨-, par', -, -, s'⟩ := H.edge he'
  --> par' : (e'.J + e'.l + K') % 2 = 0;  s' : n % 3 = 1 → (e'.x = 5 ↔ x' = 5)
  simp only [map_smul, LinearMap.smul_apply]
  --> ⊢ ζ e'.l • ζ e.l • (pair ((tens S e.p (Φ e.J e.x e.a)) ((cgm (e.J / 2) e.l (K / 2)) p))) ((tens S e'.p (Φ e'.J e'.x e'.a)) ((cgm (e'.J / 2) e'.l (K' / 2)) p')) = …
  rw [pair_tens (r := if e.J = e'.J then G e.J e.x e.a e'.x e'.a • wgt j c e.x e'.x else 0) (h _ _ _) (h _ _ _) (cgm_hom hp _ _) (cgm_hom hp' _ _)
    fun p a p' b => by rw [g _ _ _ _ _ _ p a p' b]; /-> hp : p✝ ∈ Sec K;  hp' : p'✝ ∈ Sec K';  he : e ∈ (N.col n K x b✝).support;  a : p ∈ Hom (2 * ↑(e.J / 2));  b : p' ∈ Hom (2 * ↑(e'.J / 2))  ⊢ G e.J e.x e.a e'.x e'.a • (if e.J = e'.J then (ip p) p' else 0) • wgt j c e.x e'.x = (ip p) p' • if e.J = e'.J then G e.J e.x e.a e'.x e'.a • wgt j c e.x e'.x else 0 -/ split_ifs <;> module]
  --> ⊢ (ζ e'.l • ζ e.l • (IP ((cgm (e.J / 2) e.l (K / 2)) p)) ((cgm (e'.J / 2) e'.l (K' / 2)) p') • if 2 * ↑e.l = 2 * ↑e'.l ∧ e.p = e'.p then (2 * ↑e.l + 1)⁻¹ • cumR (if e.J = e'.J then G e.J e.x e.a e'.x e'.a • wgt j c e.x e'.x else 0) else 0) = …
  have w : cumR (wgt j c e.x e'.x) = wgt (j + 1) c x x' := by simp [wgt, s hn, s' hn, apply_ite cumR]
  by_cases k : e.J = e'.J ∧ e.l = e'.l ∧ e.p = e'.p
  --> k : e.J = e'.J ∧ e.l = e'.l ∧ e.p = e'.p
  · simp [kern, ← k.1, ← k.2.1, ← k.2.2, IP_cgm T hp', w, show K / 2 = K' / 2 ↔ K = K' by omega]
    --> ⊢ (if K = K' then ζ e.l • ζ e.l • ((2 * ↑e.l + 1) * (ip p) p') • (2 * ↑e.l + 1)⁻¹ • G e.J e.x e.a e'.x e'.a • wgt (j + 1) c x x' else 0) = if K = K' then (ζ e.l ^ 2 * G e.J e.x e.a e'.x e'.a) • (ip p) p' • wgt (j + 1) c x x' else 0
    congr 1; match_scalars; /-> ⊢ ζ e.l * (ζ e.l * ((2 * ↑e.l + 1) * (ip p) p' * ((2 * ↑e.l + 1)⁻¹ * (G e.J e.x e.a e'.x e'.a * 1)))) = ζ e.l ^ 2 * G e.J e.x e.a e'.x e'.a * ((ip p) p' * 1) -/ field
  --> k : ¬(e.J = e'.J ∧ e.l = e'.l ∧ e.p = e'.p)
  · rw [kern, if_neg k]; /-> ⊢ (ζ e'.l • ζ e.l • (IP ((cgm (e.J / 2) e.l (K / 2)) p)) ((cgm (e'.J / 2) e'.l (K' / 2)) p') • if 2 * ↑e.l = 2 * ↑e'.l ∧ e.p = e'.p then (2 * ↑e.l + 1)⁻¹ • cumR (if e.J = e'.J then G e.J e.x e.a e'.x e'.a • wgt j c e.x e'.x else 0) else 0) = 0 • (if K = K' then (ip p) p' else 0) • wgt (j + 1) c x x' -/ split_ifs <;> first | omega | simp

theorem Gram.side (H : N.OK) (z : ζ 0 = 1) (hn : n % 3 ≠ 1) {w w' B} {T : ℕ → PP Λ →ₗ[ℝ] PP Λ} (g : Gram pair w Φ G)
    (Q : ℕ → PP Λ → Prop) (hQ : ∀ J x a p, Q x (Φ J x a p))
    (h : ∀ y < 8, ∀ y' < 8, Port n y → Port n y' → ∀ X X' (c : ℝ), Q (y % 7) X → Q (y' % 7) X' → pair X X' = c • w (y % 7) (y' % 7) →
      (B : _ →ₗ[ℝ] _ →ₗ[ℝ] RR) (T y X) (T y' X') = (c * (N.r0 n y * N.r0 n y' + N.r1 n y * N.r1 n y')) • (w' : ℕ → ℕ → RR) (tslot n y) (tslot n y')) :
    Gram B w' (side N n T Φ) (N.push ζ n G) := fun K K' x b x' b' p hp p' hp' => by
  --> ⊢ (B ((P.side N n T Φ K x b) p)) ((P.side N n T Φ K' x' b') p') = N.push ζ n G K x b x' b' • (if K = K' then (ip p) p' else 0) • w' x x'
  trans bil (kern ζ G) (N.col n K x b) (N.col n K' x' b') • (if K = K' then ip p p' else 0) • w' x x'
  swap; /-> ⊢ ((bil (kern ζ G)) (N.col n K x b)) (N.col n K' x' b') • … = N.push ζ n G K x b x' b' • (if K = K' then (ip p) p' else 0) • w' x x' -/ · split_ifs with e <;> simp [e, push]
  --> ⊢ … = ((bil (kern ζ G)) (N.col n K x b)) (N.col n K' x' b') • …
  simp only [side_apply, col, map_sum, LinearMap.sum_apply, sum_smul]
  --> ⊢ ∑ x_1 ∈ ports n x', ∑ d ∈ ports n x, (B ((lc fun a => (T d) ((Φ K (d % 7) a) p)) (N.flat (ten n d) (sec d K) b))) ((lc fun a => (T x_1) ((Φ K' (x_1 % 7) a) p')) (N.flat (ten n x_1) (sec x_1 K') b')) = ∑ x_1 ∈ ports n x', ∑ i ∈ ports n x, ((bil (kern ζ G)) (N.mix n K i b)) (N.mix n K' x_1 b') • …
  refine sum_congr rfl fun y' hy' => sum_congr rfl fun y hy => ?_
  --> y' : ℕ;  hy' : y' ∈ ports n x';  y : ℕ;  hy : y ∈ ports n x
  --> ⊢ (B ((lc fun a => (T y) ((Φ K (y % 7) a) p)) (N.flat (ten n y) (sec y K) b))) ((lc fun a => (T y') ((Φ K' (y' % 7) a) p')) (N.flat (ten n y') (sec y' K') b')) = ((bil (kern ζ G)) (N.mix n K y b)) (N.mix n K' y' b') • …
  simp only [ports, mem_filter, mem_range] at hy hy'
  --> hy : y < 8 ∧ tslot n y = x ∧ Port n y;  hy' : y' < 8 ∧ tslot n y' = x' ∧ Port n y'
  let F (a a') := if K = K' then G K (y % 7) a (y' % 7) a' * (N.r0 n y * N.r0 n y' + N.r1 n y * N.r1 n y') else 0
  rw [H.mix_flat hy.1 (.inl hn), H.mix_flat hy'.1 (.inl hn), bil_lc (bil _) F 1, smul_eq_mul, mul_one]
  --> ⊢ … = ((bil F) (N.flat (ten n y) (sec y K) b)) (N.flat (ten n y') (sec y' K') b') • …
  · refine bil_lc _ _ _ fun a _ a' _ => ?_
    --> a : ℕ;  x✝¹ : a ∈ (N.flat (ten n y) (sec y K) b).support;  a' : ℕ
    --> x✝ : a' ∈ (N.flat (ten n y') (sec y' K') b').support
    --> ⊢ (B ((T y) ((Φ K (y % 7) a) p))) ((T y') ((Φ K' (y' % 7) a') p')) = F a a' • …
    rw [h y hy.1 y' hy'.1 hy.2.2 hy'.2.2 _ _ _ (hQ ..) (hQ ..) ((g _ _ _ _ _ _ p hp p' hp').trans (smul_smul ..)), hy.2.1, hy'.2.1]
    --> ⊢ ((G K (y % 7) a (y' % 7) a' * if K = K' then (ip p) p' else 0) * (N.r0 n y * N.r0 n y' + N.r1 n y * N.r1 n y')) • w' x x' = …
    unfold F; /-> ⊢ … = (if K = K' then G K (y % 7) a (y' % 7) a' * (N.r0 n y * N.r0 n y' + N.r1 n y * N.r1 n y') else 0) • … -/ split_ifs <;> module
  --> ⊢ ∀ e ∈ (N.flat (ten n y) (sec y K) b).support, ∀ e' ∈ (N.flat (ten n y') (sec y' K') b').support, ((bil (kern ζ G)) (N.r0 n y • un { J := K, l := 0, p := 0, x := y % 7, a := e } + N.r1 n y • un { J := K, l := 0, p := 1, x := y % 7, a := e })) (N.r0 n y' • un { J := K', l := 0, p := 0, x := y' % 7, a := e' } + N.r1 n y' • un { J := K', l := 0, p := 1, x := y' % 7, a := e' }) = F e e' • 1
  · intros; by_cases e : K = K' <;> simp [F, bil, kern, e, z]; /-> a✝¹ : e✝ ∈ (N.flat (ten n y) (sec y K) b).support;  a✝ : e'✝ ∈ (N.flat (ten n y') (sec y' K') b').support;  e : K = K'  ⊢ N.r0 n y * (N.r0 n y' * G K' (y % 7) e✝ (y' % 7) e'✝) + N.r1 n y * (N.r1 n y' * G K' (y % 7) e✝ (y' % 7) e'✝) = G K' (y % 7) e✝ (y' % 7) e'✝ * (N.r0 n y * N.r0 n y' + N.r1 n y * N.r1 n y') -/ ring

theorem Gram.eps (H : N.OK) (z : ζ 0 = 1) (hj : j < 15) (hv : N.vv i = S.v) (g : Gram pair (wgt j ((j + 1) / max j 1)) Φ G)
    (h : In Φ (S.PS j ⊓ S.Mart)) (h0 : j = 0 → ∀ J a p, Φ J 5 a p = 0) :
    Gram pair (wgt j ((j + 1 + 1) / (j + 1))) (P.side N (48 * i + 3 * j) (Teps S) Φ) (N.push ζ (48 * i + 3 * j) G) := by
  refine g.side H z (by omega) (fun x X => X ∈ S.PS j ⊓ S.Mart ∧ (j = 0 → x = 5 → X = 0))
    (fun _ _ _ _ => ⟨h _ _ _ _, fun a b => b ▸ h0 a _ _ _⟩) fun y hy y' hy' _ _ X X' c ⟨⟨a, b⟩, u⟩ ⟨⟨a', b'⟩, u'⟩ e => ?_
  --> y : ℕ;  hy : y < 8;  y' : ℕ;  hy' : y' < 8;  x✝³ : Port (48 * i + 3 * j) y
  --> x✝² : Port (48 * i + 3 * j) y';  X X' : PP Λ;  c : ℝ
  --> x✝¹ : X ∈ S.PS j ⊓ S.Mart ∧ (j = 0 → y % 7 = 5 → X = 0)
  --> x✝ : X' ∈ S.PS j ⊓ S.Mart ∧ (j = 0 → y' % 7 = 5 → X' = 0)
  --> e : (pair X) X' = c • wgt j ((↑j + 1) / ↑(max j 1)) (y % 7) (y' % 7);  a : X ∈ ↑(S.PS j)
  --> b : X ∈ ↑S.Mart;  u : j = 0 → y % 7 = 5 → X = 0;  a' : X' ∈ ↑(S.PS j);  b' : X' ∈ ↑S.Mart
  --> u' : j = 0 → y' % 7 = 5 → X' = 0
  --> ⊢ (pair ((Teps S y) X)) ((Teps S y') X') = (c * (N.r0 (48 * i + 3 * j) y * N.r0 (48 * i + 3 * j) y' + N.r1 (48 * i + 3 * j) y * N.r1 (48 * i + 3 * j) y')) • wgt j ((↑j + 1 + 1) / (↑j + 1)) (tslot (48 * i + 3 * j) y) (tslot (48 * i + 3 * j) y')
  have f : pair X (cumP X') = cumR (pair X X') := by rw [pair_comm, pair_cum a' b, pair_comm]
  have t (y) (h : y < 8) : (tslot (48 * i + 3 * j) y = 5 ↔ y = 5 ∨ y = 7) ∧ (y % 7 = 5 ↔ y = 5) := by unfold tslot; /-> ⊢ ((if y < 5 then y else if (48 * i + 3 * j) % 3 = 2 then 4 else if y < 7 then y else 5 + (48 * i + 3 * j) % 3) = 5 ↔ y = 5 ∨ y = 7) ∧ (y % 7 = 5 ↔ y = 5) -/ split_ifs <;> omega
  simp only [wgt, t y hy, t y' hy', r0, r1, step_no hj i, hv, Teps] at e u u' ⊢
  --> e : (pair X) X' = c • if y = 5 ∧ y' = 5 then ((↑j + 1) / ↑(max j 1)) • tp (j + 2) else if y = 5 ∨ y' = 5 then tp (j + 1) else tp j
  --> u : j = 0 → y = 5 → X = 0;  u' : j = 0 → y' = 5 → X' = 0  ⊢ (long)
  have cs (y : ℕ) : y = 5 ∨ y = 7 ∨ y ≠ 5 ∧ y ≠ 7 := by omega
  rcases j.eq_zero_or_pos with rfl | hj
  --> hj : 0 < 15;  g : Gram pair (wgt 0 ((↑0 + 1) / ↑(max 0 1))) Φ G;  h : In Φ (S.PS 0 ⊓ S.Mart)
  --> h0 : 0 = 0 → ∀ (J a : ℕ) (p : V), (Φ J 5 a) p = 0;  x✝³ : Port (48 * i + 3 * 0) y
  --> x✝² : Port (48 * i + 3 * 0) y';  x✝¹ : X ∈ S.PS 0 ⊓ S.Mart ∧ (0 = 0 → y % 7 = 5 → X = 0)
  --> x✝ : X' ∈ S.PS 0 ⊓ S.Mart ∧ (0 = 0 → y' % 7 = 5 → X' = 0);  a : X ∈ ↑(S.PS 0);  a' : X' ∈ ↑(S.PS 0)
  --> t : ∀ y < 8, (tslot (48 * i + 3 * 0) y = 5 ↔ y = 5 ∨ y = 7) ∧ (y % 7 = 5 ↔ y = 5)
  --> e : (pair X) X' = c • if y = 5 ∧ y' = 5 then ((↑0 + 1) / ↑(max 0 1)) • tp (0 + 2) else if y = 5 ∨ y' = 5 then tp (0 + 1) else tp 0
  --> u : 0 = 0 → y = 5 → X = 0;  u' : 0 = 0 → y' = 5 → X' = 0  ⊢ (long)
  · obtain rfl | k : c = 0 ∨ y ≠ 5 ∧ y' ≠ 5 := by by_cases k : y = 5 <;> by_cases k' : y' = 5 <;> simp [k, k', u, u', eq_comm (a := (0 : RR)), tp_ne] at e ⊢ <;> exact e
    · by_cases l : y = 7 <;> by_cases l' : y' = 7 <;> simp [l, l', pair_cum_cum a a', pair_cum a b', f, e]
    · by_cases l : y = 7 <;> by_cases l' : y' = 7 <;> simp [l, l', k, pair_cum_cum a a', pair_cum a b', f, e] <;> module
  --> hj : j > 0  ⊢ (long)
  have s : √(j * (j + 2) : ℕ) ^ 2 = j * (j + 2) := by rw [Real.sq_sqrt (by positivity)]; /-> ⊢ ↑(j * (j + 2)) = ↑j * (↑j + 2) -/ simp
  have : 0 < √(j * (j + 2) : ℕ) := by positivity
  generalize √(j * (j + 2) : ℕ) = r at *
  --> r : ℝ;  s : r ^ 2 = ↑j * (↑j + 2);  this : 0 < r  ⊢ (long)
  rw [max_eq_left hj] at e
  --> e : (pair X) X' = c • if y = 5 ∧ y' = 5 then ((↑j + 1) / ↑j) • tp (j + 2) else …  ⊢ (long)
  rcases cs y with l | l | l <;> rcases cs y' with l' | l' | l' <;> simp [l, l', pair_cum_cum a a', pair_cum a b', f, e] <;>
    match_scalars <;> field_simp <;> rw [s] <;> ring

theorem cexit_five (j) : cexit j 5 = cexit (j + 1) 0 := rfl
theorem cexit_six (j) : cexit (j + 1) 6 = cexit j 0 := rfl
theorem cexit_low (j) (h : x < 4) : cexit j (x + 1) = cexit j 0 := by interval_cases x <;> rfl

theorem Gram.next (H : N.OK) (z : ζ 0 = 1) (hv : N.vv i = S.v) (g : Gram pair (fun _ _ => tp 0) Φ G)
    (h : In Φ (S.PS 0 ⊓ S.Mart)) (h0 : ∀ J a p, Φ J 5 a p = 0) : Gram pair (fun _ _ => tp 0) (next N S ζ i Φ)
      (∑ j ∈ range 15, N.push ζ (48 * i + 3 * j + 2) (N.push ζ (48 * i + 3 * j) (N.Gpre ζ i G j))) := by
  have a (j) (hj : j < 15) : Gram pair (wgt j ((j + 1 + 1) / (j + 1))) (post N S ζ i Φ j) (N.push ζ (48 * i + 3 * j) (N.Gpre ζ i G j)) := by
    induction j with
    | zero =>
      --> hj : 0 < 15
      --> ⊢ Gram pair (wgt 0 ((↑0 + 1 + 1) / (↑0 + 1))) (post N S ζ i Φ 0) (N.push ζ (48 * i + 3 * 0) (N.Gpre ζ i G 0))
      refine .eps H z hj hv (fun K K' x b x' b' p hp p' hp' => ?_) h fun _ => h0
      --> K K' x b x' b' : ℕ;  p : V;  hp : p ∈ Sec K;  p' : V;  hp' : p' ∈ Sec K'
      --> ⊢ (pair ((pre N S ζ i Φ 0 K x b) p)) ((pre N S ζ i Φ 0 K' x' b') p') = N.Gpre ζ i G 0 K x b x' b' • (if K = K' then (ip p) p' else 0) • wgt 0 ((↑0 + 1) / ↑(max 0 1)) x x'
      have := g K K' x b x' b' p hp p' hp'
      --> this : (pair ((Φ K x b) p)) ((Φ K' x' b') p') = G K x b x' b' • (if K = K' then (ip p) p' else 0) • (fun x x_1 => tp 0) x x'
      simp only [smul_smul, pre, Gpre] at this ⊢
      --> this : (pair ((Φ K x b) p)) ((Φ K' x' b') p') = (G K x b x' b' * if K = K' then (ip p) p' else 0) • tp 0
      --> ⊢ (pair ((Φ K x b) p)) ((Φ K' x' b') p') = (G K x b x' b' * if K = K' then (ip p) p' else 0) • wgt 0 ((↑0 + 1) / ↑(max 0 1)) x x'
      generalize G _ _ _ _ _ * _ = c at *
      --> c : ℝ;  this : (pair ((Φ K x b) p)) ((Φ K' x' b') p') = c • tp 0
      --> ⊢ (pair ((Φ K x b) p)) ((Φ K' x' b') p') = c • wgt 0 ((↑0 + 1) / ↑(max 0 1)) x x'
      by_cases k : x = 5 <;> by_cases k' : x' = 5 <;> simp [k, k', h0, eq_comm (a := (0 : RR)), tp_ne, wgt] at this ⊢ <;> exact this
    --> ih : j < 15 → Gram pair (wgt j ((↑j + 1 + 1) / (↑j + 1))) (post N S ζ i Φ j) (N.push ζ (48 * i + 3 * j) (N.Gpre ζ i G j))
    --> hj : j + 1 < 15
    --> ⊢ Gram pair (wgt (j + 1) ((↑(j + 1) + 1 + 1) / (↑(j + 1) + 1))) (post N S ζ i Φ (j + 1)) (N.push ζ (48 * i + 3 * (j + 1)) (N.Gpre ζ i G (j + 1)))
    | succ j ih => exact .eps H z hj hv (by simpa [pre, Gpre, post] using (ih (by omega)).step H (step_no (j := j) (by omega) i).2.2.2.1 (h.pre j).eps) (h.pre _) (by omega)
  have b (j) (hj : j < 15) := (a j hj).side (n := 48 * i + 3 * j + 2) (B := pair.compr₂ finR) (w' := fun _ _ => tp 0)
    (T := (cexit j · • .id)) H z (by omega) (fun _ _ => True) (by simp) fun y hy y' hy' u u' X X' c _ _ e => by
      --> j : ℕ;  hj : j < 15;  y : ℕ;  hy : y < 8;  y' : ℕ;  hy' : y' < 8;  u : Port (48 * i + 3 * j + 2) y
      --> u' : Port (48 * i + 3 * j + 2) y';  X X' : PP Λ;  c : ℝ;  x✝¹ x✝ : True
      --> e : (pair X) X' = c • wgt j ((↑j + 1 + 1) / (↑j + 1)) (y % 7) (y' % 7)
      --> ⊢ ((pair.compr₂ finR) ((cexit j y • LinearMap.id) X)) ((cexit j y' • LinearMap.id) X') = (c * (N.r0 (48 * i + 3 * j + 2) y * N.r0 (48 * i + 3 * j + 2) y' + N.r1 (48 * i + 3 * j + 2) y * N.r1 (48 * i + 3 * j + 2) y')) • tp 0
      have f (y) (hy : y < 8) (u : Port (48 * i + 3 * j + 2) y) :
          y % 7 = y ∧ cexit j y = √j.factorial * (if y = 5 then j + 1 else 1 : ℝ) * N.r0 (48 * i + 3 * j + 2) y := by
        simp only [r0, step_no hj i]
        --> ⊢ y % 7 = y ∧ cexit j y = … * if y = 7 then -N.vv ((48 * i + 3 * j + 2) / 48) else if True ∧ 4 < y then (√↑(j + (6 - y)))⁻¹ else 1
        interval_cases y <;> simp [cexit, Nat.factorial_succ]
        --> hy : 5 < 8;  u : Port (48 * i + 3 * j + 2) 5
        --> ⊢ √(↑j + 1) * √↑j.factorial = √↑j.factorial * (↑j + 1) * (√(↑j + 1))⁻¹
        · field_simp; /-> ⊢ √(↑j + 1) ^ 2 = ↑j + 1 -/ exact Real.sq_sqrt (by positivity)
        --> hy : 6 < 8;  u : Port (48 * i + 3 * j + 2) 6  ⊢ √↑(j - 1).factorial = √↑j.factorial * (√↑j)⁻¹
        · obtain ⟨j, rfl⟩ : ∃ k, j = k + 1 := ⟨j - 1, by have := u.1; /-> this : 6 ≠ 6 ∨ (48 * i + 3 * j + 2) % 48 > 2  ⊢ j = j - 1 + 1 -/ omega⟩
          --> ⊢ √↑(j + 1 - 1).factorial = √↑(j + 1).factorial * (√↑(j + 1))⁻¹
          simp [Nat.factorial_succ]; /-> ⊢ √↑j.factorial = √(↑j + 1) * √↑j.factorial * (√(↑j + 1))⁻¹ -/ field
        --> hy : 7 < 8;  u : Port (48 * i + 3 * j + 2) 7  ⊢ False
        · have := u.2; /-> this : 7 ≠ 7 ∨ (48 * i + 3 * j + 2) % 3 < 2 -/ omega
      simp only [LinearMap.compr₂_apply, LinearMap.smul_apply, LinearMap.id_apply, map_smul, e, f y hy u, f y' hy' u', r1, step_no hj i]
      by_cases k : y = 5 <;> by_cases k' : y' = 5 <;> simp [wgt, k, k', Nat.factorial_succ] <;> match_scalars <;> field_simp <;>
        rw [Real.sq_sqrt (by positivity)] <;> ring
  --> b : ∀ j < 15, Gram (pair.compr₂ finR) (fun x x_1 => tp 0) (P.side N (48 * i + 3 * j + 2) (fun x => cexit j x • LinearMap.id) (post N S ζ i Φ j)) (N.push ζ (48 * i + 3 * j + 2) (N.push ζ (48 * i + 3 * j) (N.Gpre ζ i G j)))
  intro K K' x c x' c' p hp p' hp'
  --> K K' x c x' c' : ℕ;  p : V;  hp : p ∈ Sec K;  p' : V;  hp' : p' ∈ Sec K'
  --> ⊢ (pair ((P.next N S ζ i Φ K x c) p)) ((P.next N S ζ i Φ K' x' c') p') = … K x c x' c' • (if K = K' then (ip p) p' else 0) • (fun x x_1 => tp 0) x x'
  simp only [P.next, LinearMap.comp_apply, pair_fin, LinearMap.sum_apply, map_sum, Finset.sum_apply, sum_smul]
  --> ⊢ ∑ x_1 ∈ range 15, ∑ d ∈ range 15, finR ((pair ((exit N S ζ i Φ d K x c) p)) ((exit N S ζ i Φ x_1 K' x' c') p')) = ∑ i_1 ∈ range 15, N.push ζ (48 * i + 3 * i_1 + 2) (N.push ζ (48 * i + 3 * i_1) (N.Gpre ζ i G i_1)) K x c x' c' • (if K = K' then (ip p) p' else 0) • tp 0
  refine sum_congr rfl fun j hj => (sum_eq_single_of_mem j hj fun k _ e => ?_).trans (b j (mem_range.1 hj) K K' x c x' c' p hp p' hp')
  --> j : ℕ;  hj : j ∈ range 15;  k : ℕ;  x✝ : k ∈ range 15;  e : k ≠ j
  --> ⊢ finR ((pair ((exit N S ζ i Φ k K x c) p)) ((exit N S ζ i Φ j K' x' c') p')) = 0
  rw [pair_lv (h.exit _ _ _ _ _) (h.exit _ _ _ _ _) e.symm, map_zero]

theorem Tw.side {Z η} {T : ℕ → PP Λ →ₗ[ℝ] PP Λ} (h : Tw Z η Φ Φ') (k : ∀ y X, onP Z (T y X) = T y (onP Z X)) :
    Tw Z η (side N n T Φ) (side N n T Φ') := fun J x a p hp => by
  --> ⊢ (onP Z) ((P.side N n T Φ J x a) p) = η J • (P.side N n T Φ' J x a) p
  simp only [side_apply, map_sum, map_lc, k, h _ _ _ p hp, map_smul, lc_smul, smul_sum]

theorem Tw.next (H : N.OK) {Z η s} (h : Tw Z η Φ Φ') (w : S.Weight Z s) (e : ∀ J l K, (J + l + K) % 2 = 0 → s l * η J = η K * ζ l) :
    Tw Z η (next N S 1 i Φ) (next N S ζ i Φ') := by
  have t (y X) : onP Z (Teps S y X) = Teps S y (onP Z X) := by unfold Teps; ext : 1; /-> ⊢ (at' M✝ m✝) ((onP Z) ((if y = 7 then -S.v • cumP else LinearMap.id) X)) = (at' M✝ m✝) ((if y = 7 then -S.v • cumP else LinearMap.id) ((onP Z) X)) -/ split_ifs <;> simp
  have (j : ℕ) : Tw Z η (post N S 1 i Φ j) (post N S ζ i Φ' j) := by
    induction j with
    --> ⊢ Tw Z η (post N S 1 i Φ 0) (post N S ζ i Φ' 0)
    | zero => exact h.side t
    | succ j ih =>
      --> ih : Tw Z η (post N S 1 i Φ j) (post N S ζ i Φ' j)
      --> ⊢ Tw Z η (post N S 1 i Φ (j + 1)) (post N S ζ i Φ' (j + 1))
      refine .side (fun K x b p hp => ?_) t
      --> K x b : ℕ;  p : V;  hp : p ∈ Sec K
      --> ⊢ (onP Z) ((pre N S 1 i Φ (j + 1) K x b) p) = η K • (pre N S ζ i Φ' (j + 1) K x b) p
      rw [pre, pre, ← post, ← post, step_apply, step_apply, map_lc, ← lc_smul]
      --> ⊢ (lc fun e => (onP Z) (1 e.l • (tens S e.p (post N S 1 i Φ j e.J e.x e.a)) ((cgm (e.J / 2) e.l (K / 2)) p))) (N.col (48 * i + 3 * j + 1) K x b) = (lc fun e => η K • ζ e.l • (tens S e.p (post N S ζ i Φ' j e.J e.x e.a)) ((cgm (e.J / 2) e.l (K / 2)) p)) (N.col (48 * i + 3 * j + 1) K x b)
      refine lc_congr fun c hc => ?_
      --> c : Idx;  hc : c ∈ (N.col (48 * i + 3 * j + 1) K x b).support
      --> ⊢ (onP Z) (1 c.l • (tens S c.p (post N S 1 i Φ j c.J c.x c.a)) ((cgm (c.J / 2) c.l (K / 2)) p)) = η K • ζ c.l • (tens S c.p (post N S ζ i Φ' j c.J c.x c.a)) ((cgm (c.J / 2) c.l (K / 2)) p)
      obtain ⟨-, par, hl, hr, -⟩ := H.edge hc
      --> par : (c.J + c.l + K) % 2 = 0;  hl : c.l < 256;  hr : c.p < 16
      refine (cgm_hom hp (c.J / 2) c.l).rec (fun a b => ?_) fun _ _ a b => by simp only [map_add, smul_add, a, b]
      --> hc : c ∈ (N.col (48 * i + 3 * j + 1) K x b✝).support;  a : p✝ ∈ Hom (2 * ↑(c.J / 2))
      --> b : q✝ ∈ Hom (2 * ↑c.l)  ⊢ (onP Z) (1 c.l • … ((tm p✝) q✝)) = η K • ζ c.l • … ((tm p✝) q✝)
      simp [w.sg hr hl b, ih _ _ _ _ a, smul_smul, e _ _ _ par]
  intro K x b p hp
  --> K x b : ℕ;  p : V;  hp : p ∈ Sec K
  --> ⊢ (onP Z) ((P.next N S 1 i Φ K x b) p) = η K • (P.next N S ζ i Φ' K x b) p
  have f (X) : onP Z (finP X) = finP (onP Z X) := by ext : 1; /-> ⊢ (at' M✝ m✝) ((onP Z) (finP X)) = (at' M✝ m✝) (finP ((onP Z) X)) -/ simp
  simp only [P.next, LinearMap.comp_apply, f, LinearMap.sum_apply, ← map_smul finP]
  --> ⊢ finP ((onP Z) (∑ d ∈ range 15, (exit N S 1 i Φ d K x b) p)) = finP (η K • ∑ d ∈ range 15, (exit N S ζ i Φ' d K x b) p)
  rw [map_sum (onP Z), smul_sum]
  --> ⊢ finP (∑ x_1 ∈ range 15, (onP Z) ((exit N S 1 i Φ x_1 K x b) p)) = finP (∑ x_1 ∈ range 15, η K • (exit N S ζ i Φ' x_1 K x b) p)
  exact congrArg _ (sum_congr rfl fun j _ => (this j).side (by simp) K x b p hp)

section
variable (H : N.OK)
include H

theorem Cov.flat (h : Cov N n Φ) (hn : n % 3 = 0) (hx : x < 7) : lc (Φ K x · p) (N.flat (ten n x) (sec x K) b) = Φ K x b p := by
  rcases h K x hx b p with e | e
  --> e : (Φ K x b) p = 0
  · rcases H.ident (ten n x) (sec x K) b (by grind [ten, stp]) with f | f <;> simp [e, f]
  --> e : Port n x ∧ N.flat (ten n x) (sec x K) b = un b
  · simp [e]

theorem Cov.eps (h : Cov N n Φ) (hn : n % 3 = 0) (hx : x < 7) : side N n (Teps S) Φ K x b p =
    Φ K x b p + if x = 5 then -S.v • cumP (lc (Φ K 0 · p) (N.flat (n + 1) K b)) else 0 := by
  rw [side_apply, ports_sum hx, Nat.mod_eq_of_lt hx, show Teps S x = .id from if_neg hx.ne]
  simp only [LinearMap.id_apply, h.flat H hn hx]
  have := h K x hx b p
  --> this : (Φ K x b) p = 0 ∨ Port n x ∧ N.flat (ten n x) (sec x K) b = un b  ⊢ (long)
  interval_cases x <;> simp [hn, Teps, lc_neg, lc_smul, map_lc, ten, stp, sec, cls]
  --> hx : 6 < 7;  this : (Φ K 6 b) p = 0 ∨ Port n 6 ∧ N.flat (ten n 6) (sec 6 K) b = un b
  --> ⊢ n % 48 ≤ 2 → 0 = (Φ K 6 b) p
  exact fun h => (this.resolve_right fun k => by have := k.1.1; omega).symm

theorem step_plain (hn : n % 3 = 1) (hx : x = 0 ∨ x = 5 ∨ x = 6) : step N S 1 n Φ K x b p =
    (if x ≠ 6 ∨ 2 < n % 48 then N.app (ten n x) K b fun β a => tens S (N.bp β) (Φ (N.bs β) x a) (cgm (N.bs β / 2) (N.bl β) (K / 2) p) else 0) +
    if x = 6 then -N.vv (n / 48) • S.sg 0 1 (lc (Φ K 0 · p) (N.flat (n - 1) K b)) else 0 := by
  rw [step_apply, col, ports_sum (by omega), H.mix_plain hx hn, H.mix_flat (y := 7) (by omega) (.inr rfl)]
  rcases hx with rfl | rfl | rfl <;> simp [hn, apply_ite (lc _), map_app (lc _), map_lc (lc _), r0, r1, cgm_id, lc_neg, lc_smul, map_lc (S.sg _ _), ten, stp, sec, cls]

theorem app_cov (hn : n < 48 * N.ns) (h : t % 48 < 42 → t % 3 = 1 ∧ n = t + 2 ∨ t % 3 = 2 ∧ n = 48 * (t / 48 + 1))
    (k : N.flat n s b ≠ un b) {M : Type} [AddCommGroup M] [Module ℝ M] (f : ℕ → ℕ → M) : N.app t s b f = 0 :=
  sum_eq_zero fun β m => sum_eq_zero fun a _ => by
    --> ⊢ N.val β a b • f β a = 0
    obtain ⟨l, rfl, rfl⟩ := mem_blocks.1 m
    --> l : β < N.nb
    --> h : N.bT β % 48 < 42 → N.bT β % 3 = 1 ∧ n = N.bT β + 2 ∨ N.bT β % 3 = 2 ∧ n = 48 * (N.bT β / 48 + 1)
    --> k : N.flat n (N.bt β) b ≠ un b;  m : β ∈ N.blocks (N.bT β) (N.bt β)
    rw [(H.cover β l n hn (h (H.block β l).size.2.1) a b).resolve_right k, zero_smul]

theorem Cov.pre (h : Cov N (48 * i) Φ) (hi : i < N.ns) : ∀ j < 15, Cov N (48 * i + 3 * j) (pre N S 1 i Φ j)
  | 0, _ => h
  | j + 1, hj => fun K x hx b p => by
    --> ⊢ (P.pre N S 1 i Φ (j + 1) K x b) p = 0 ∨ Port (48 * i + 3 * (j + 1)) x ∧ N.flat (ten (48 * i + 3 * (j + 1)) x) (sec x K) b = un b
    have ih := Cov.pre h hi j (by omega)
    --> ih : Cov N (48 * i + 3 * j) (P.pre N S 1 i Φ j)
    refine or_iff_not_imp_right.2 fun k => ?_
    --> k : ¬(Port (48 * i + 3 * (j + 1)) x ∧ N.flat (ten (48 * i + 3 * (j + 1)) x) (sec x K) b = un b)
    --> ⊢ (P.pre N S 1 i Φ (j + 1) K x b) p = 0
    replace k := not_and.1 k (by constructor <;> omega)
    --> k : ¬N.flat (ten (48 * i + 3 * (j + 1)) x) (sec x K) b = un b
    have z (_ : Port (48 * i + 3 * j + 1) x) : N.mix (48 * i + 3 * j + 1) K x b = 0 := app_cov H (by grind [ten, stp]) (by grind [ten, stp]) k _
    rw [P.pre, step_apply, col, sum_eq_zero fun y hy => ?_, map_zero]
    --> y : ℕ;  hy : y ∈ ports (48 * i + 3 * j + 1) x  ⊢ N.mix (48 * i + 3 * j + 1) K y b = 0
    simp only [ports, mem_filter, mem_range] at hy
    --> hy : y < 8 ∧ tslot (48 * i + 3 * j + 1) y = x ∧ Port (48 * i + 3 * j + 1) y
    obtain rfl | ⟨rfl, rfl⟩ : y = x ∨ y = 7 ∧ x = 6 := by clear * - hy; grind [tslot]
    · exact z hy.2.2
    --> ⊢ N.mix (48 * i + 3 * j + 1) K 7 b = 0
    rw [H.mix_flat (by omega) (.inr rfl), (H.ident _ _ _ (by grind [ten, stp])).resolve_left (by convert k using 3 <;> grind [ten, stp, sec, cls]), map_zero]

variable (ha : N.KB i = S.a) (hb : N.KB (i + 1) = S.b)
include ha hb

omit H ha hb in
theorem Tn_zero (h : p ∈ Sec s) (hx : x < 4) (k : ¬(s / 2 > 0 ∨ cls x % 3 = 0)) (u v) : Tn u v x (s / 2) p = 0 := by
  rw [cls, if_pos hx] at k; /-> k : ¬(s / 2 > 0 ∨ x % 3 = 0) -/ simp [Tn, TT_zero u v h hx k]

theorem RelP.step (h : RelP Φ) (hn : n % 3 = 1) (hi : n / 48 = i) : RelP (step N S 1 n Φ) := fun s b μ p hp => by
  --> ⊢ (opP μ) ((P.step N S 1 n Φ s 0 b) p) = ∑ x ∈ range 3, (P.step N S 1 n Φ (fat (x + 1) s) (x + 1) b) ((Tn (zs μ) (zt μ) (x + 1) (s / 2)) p)
  have e (y) (hy : y < 3) : P.step N S 1 n Φ (fat (y + 1) s) (y + 1) b (Tn (zs μ) (zt μ) (y + 1) (s / 2) p) = N.app n s b fun β a =>
      lc (fun e : Idx => tens S e.p (Φ e.J e.x e.a) (cgm (e.J / 2) e.l (spin (y + 1) (s / 2)) (Tn (zs μ) (zt μ) (y + 1) (s / 2) p))) (N.links n (y + 1) β a) := by
    by_cases k : s / 2 > 0 ∨ cls (y + 1) % 3 = 0
    --> k : s / 2 > 0 ∨ cls (y + 1) % 3 = 0
    · rw [step_apply, col, ports_sum (by omega), if_pos (by omega), mix, H.app_sec k, map_app, fat_half]
      --> ⊢ (N.app (ten n (y + 1)) s b fun β a => (lc fun e => 1 e.l • (tens S e.p (Φ e.J e.x e.a)) ((cgm (e.J / 2) e.l (spin (cls (y + 1)) (s / 2))) …)) (N.links n (y + 1) β a)) = …
      interval_cases y <;> simp [ten, stp, cls]
    --> k : ¬(s / 2 > 0 ∨ cls (y + 1) % 3 = 0)
    · simp [Tn_zero hp (by omega) k, app]
  rw [step_plain H hn (.inl rfl)]
  --> ⊢ (opP μ) ((if 0 ≠ 6 ∨ 2 < n % 48 then N.app (ten n 0) s b fun β a => (tens S (N.bp β) (Φ (N.bs β) 0 a)) ((cgm (N.bs β / 2) (N.bl β) (s / 2)) p) else 0) + if 0 = 6 then -N.vv (n / 48) • ((S.sg 0) 1) ((lc fun x => (Φ s 0 x) p) (N.flat (n - 1) s b)) else 0) = …
  simp (disch := omega) only [sum_range_succ, sum_range_zero, e, zero_add (M := PP Λ), add_app, if_pos, if_neg, add_zero, map_app]
  refine app_congr fun β _ _ hs a => ?_
  --> β : ℕ;  x✝¹ : β < N.nb;  x✝ : N.bT β = ten n 0;  hs : N.bt β = s;  a : ℕ  ⊢ (long)
  have (u : W) (hu : Hom2 (2 * (N.bs β / 2 : ℕ)) (2 * N.bl β) u) : opP μ (tens S (N.bp β) (Φ (N.bs β) 0 a) u) =
      ∑ x ∈ range 3, (tens S (N.bp β) (Φ (fat (x + 1) (N.bs β)) (x + 1) a) (onL (Tn (zs μ) (zt μ) (x + 1) (N.bs β / 2)) u) +
        ∑ dp ∈ range 5, rad1 S.a S.b (N.bp β) dp • tens S (N.bp β + dp - 2) (Φ (N.bs β) 0 a) (onR (On (zs μ) (zt μ) x (N.bl β)) u)) := by
    induction hu with
    --> e : ∀ y < 3, (P.step N S 1 n Φ (fat (y + 1) s) (y + 1) b✝) … = N.app n s b✝ …
    --> a✝¹ : Hom2 (2 * ↑(N.bs β / 2)) (2 * ↑(N.bl β)) u✝;  a✝ : Hom2 (2 * ↑(N.bs β / 2)) (2 * ↑(N.bl β)) v✝
    --> a : (opP μ) ((tens S (N.bp β) (Φ (N.bs β) 0 a✝²)) u✝) = ∑ x ∈ range 3, ((tens S (N.bp β) (Φ (fat (x + 1) (N.bs β)) (x + 1) a✝²)) ((onL (Tn (zs μ) (zt μ) (x + 1) (N.bs β / 2))) u✝) + ∑ dp ∈ range 5, rad1 S.a S.b (N.bp β) dp • (tens S (N.bp β + dp - 2) (Φ (N.bs β) 0 a✝²)) ((onR (On (zs μ) (zt μ) x (N.bl β))) u✝))
    --> b : (opP μ) ((tens S (N.bp β) (Φ (N.bs β) 0 a✝²)) v✝) = ∑ x ∈ range 3, ((tens S (N.bp β) (Φ (fat (x + 1) (N.bs β)) (x + 1) a✝²)) ((onL (Tn (zs μ) (zt μ) (x + 1) (N.bs β / 2))) v✝) + ∑ dp ∈ range 5, rad1 S.a S.b (N.bp β) dp • (tens S (N.bp β + dp - 2) (Φ (N.bs β) 0 a✝²)) ((onR (On (zs μ) (zt μ) x (N.bl β))) v✝))
    --> ⊢ (opP μ) ((tens S (N.bp β) (Φ (N.bs β) 0 a✝²)) (u✝ + v✝)) = ∑ x ∈ range 3, ((tens S (N.bp β) (Φ (fat (x + 1) (N.bs β)) (x + 1) a✝²)) (… (u✝ + v✝)) + ∑ dp ∈ range 5, rad1 S.a S.b (N.bp β) dp • (tens S (N.bp β + dp - 2) (Φ (N.bs β) 0 a✝²)) ((onR (On (zs μ) (zt μ) x (N.bl β))) (u✝ + v✝)))
    | add _ _ a b => simp only [map_add, a, b, smul_add, sum_add_distrib]; module
    --> e : ∀ y < 3, (P.step N S 1 n Φ (fat (y + 1) s) (y + 1) b✝) … = N.app n s b✝ …
    --> a : p✝ ∈ Hom (2 * ↑(N.bs β / 2));  b : q✝ ∈ Hom (2 * ↑(N.bl β))
    --> ⊢ (opP μ) ((tens S (N.bp β) (Φ (N.bs β) 0 a✝)) ((tm p✝) q✝)) = ∑ x ∈ range 3, ((tens S (N.bp β) (Φ (fat (x + 1) (N.bs β)) (x + 1) a✝)) (… ((tm p✝) q✝)) + ∑ dp ∈ range 5, rad1 S.a S.b (N.bp β) dp • (tens S (N.bp β + dp - 2) (Φ (N.bs β) 0 a✝)) ((onR (On (zs μ) (zt μ) x (N.bl β))) ((tm p✝) q✝)))
    | tm a b => simp only [onL_tm, onR_tm, tens_tm, S.P_sg _ b, h _ _ _ _ a, map_sum, sum_add_distrib]
  rw [this _ (cgm_hom hp ..)]
  simp (disch := omega) only [sum_range_succ, recouple _ _ hp]
  simp [links, sum_range_succ, wt, rad, hn, hi, ha, hb, hs, cls, r0, r1, fat_half, show ∀ s, fat 0 s = s from fun _ => rfl, show ∀ s, spin 0 s = s from fun _ => rfl, ang_par]
  module

theorem RelH.step (h : RelH S.opH S.Ng κ Φ) (hP : RelP Φ) (hn : n % 3 = 1) (hi : n / 48 = i) : RelH S.opH S.Ng κ (step N S 1 n Φ) := fun s b p hp => by
  --> ⊢ S.opH ((P.step N S 1 n Φ s 0 b) p) + κ • (P.step N S 1 n Φ s 0 b) p - (P.step N S 1 n Φ s 4 b) p ∈ S.Ng
  rw [step_plain H hn (.inl rfl), step_apply, col, ports_sum (by omega)]
  simp (disch := omega) only [if_pos, if_neg, add_zero, mix, ten, stp, show sec 4 s = s from rfl, map_app, smul_app, add_app, sub_app]
  --> ⊢ (N.app n s b fun β a => S.opH ((tens S (N.bp β) (Φ (N.bs β) 0 a)) ((cgm (N.bs β / 2) (N.bl β) (s / 2)) p)) + κ • (tens S (N.bp β) (Φ (N.bs β) 0 a)) ((cgm (N.bs β / 2) (N.bl β) (s / 2)) p) - (lc fun e => 1 e.l • (tens S e.p (Φ e.J e.x e.a)) ((cgm (e.J / 2) e.l (s / 2)) p)) (N.links n 4 β a)) ∈ S.Ng
  refine app_mem fun β l _ hs a => ?_
  --> β : ℕ;  l : β < N.nb;  x✝ : N.bT β = n;  hs : N.bt β = s;  a : ℕ
  --> ⊢ S.opH ((tens S (N.bp β) (Φ (N.bs β) 0 a)) ((cgm (N.bs β / 2) (N.bl β) (s / 2)) p)) + κ • (tens S (N.bp β) (Φ (N.bs β) 0 a)) ((cgm (N.bs β / 2) (N.bl β) (s / 2)) p) - (lc fun e => 1 e.l • (tens S e.p (Φ e.J e.x e.a)) ((cgm (e.J / 2) e.l (s / 2)) p)) (N.links n 4 β a) ∈ S.Ng
  have (u : W) (hu : Hom2 (2 * (N.bs β / 2 : ℕ)) (2 * N.bl β) u) : ((S.opH + κ • 1) ∘ₗ tens S (N.bp β) (Φ (N.bs β) 0 a) - tens S (N.bp β) (Φ (N.bs β) 4 a) -
      ∑ dp ∈ range 5, (rad2 S.a S.b (N.bp β) dp • tens S (N.bp β + dp - 2) (Φ (N.bs β) 0 a) + rad1 S.a S.b (N.bp β) dp • ∑ x ∈ range 3, ∑ dl ∈ range 3,
        tens S (N.bp β + dp - 2) (Φ (fat (x + 1) (N.bs β)) (x + 1) a) ∘ₗ
          ∑ μ, ∑ ν, (2 * gm μ ν) • onL (Tn (zs μ) (zt μ) (x + 1) (N.bs β / 2)) ∘ₗ onR (On (zs ν) (zt ν) dl (N.bl β))) : W →ₗ[ℝ] PP Λ) u ∈ S.Ng := by
    induction hu with
    --> a✝¹ : Hom2 (2 * ↑(N.bs β / 2)) (2 * ↑(N.bl β)) u✝;  a✝ : Hom2 (2 * ↑(N.bs β / 2)) (2 * ↑(N.bl β)) v✝
    --> ⊢ ((S.opH + κ • 1) ∘ₗ tens S (N.bp β) (Φ (N.bs β) 0 a✝²) - tens S (N.bp β) (Φ (N.bs β) 4 a✝²) - ∑ dp ∈ range 5, (rad2 S.a S.b (N.bp β) dp • tens S (N.bp β + dp - 2) (Φ (N.bs β) 0 a✝²) + rad1 S.a S.b (N.bp β) dp • ∑ x ∈ range 3, ∑ dl ∈ range 3, tens S (N.bp β + dp - 2) (Φ (fat (x + 1) (N.bs β)) (x + 1) a✝²) ∘ₗ …)) (u✝ + v✝) ∈ S.Ng
    | add _ _ a b => rw [map_add]; exact add_mem a b
    | @tm p q hp hq =>
      --> hp✝ : p✝ ∈ Sec s;  q : V;  hp : p ∈ Hom (2 * ↑(N.bs β / 2));  hq : q ∈ Hom (2 * ↑(N.bl β))
      --> ⊢ … ((tm p) q) ∈ S.Ng
      convert ng_sg (p := N.bp β) (q := q) (h _ a p hp) using 1
      --> ⊢ … = ((S.sg (N.bp β)) q) (S.opH ((Φ (N.bs β) 0 a) p) + κ • (Φ (N.bs β) 0 a) p - (Φ (N.bs β) 4 a) p)
      simp [S.H_sg _ hq, hP _ _ _ _ hp, smul_sum, sum_add_distrib, sum_comm (s := univ) (t := range _), sum_comm (s := range 3) (t := range 5), smul_comm (2 * gm _ _) (rad1 ..)]
      rw [sum_congr rfl fun _ _ => sum_comm (s := range 3) (t := range 3)]; module
  convert this _ (cgm_hom hp ..) using 1
  simp +contextual only [LinearMap.sum_apply, LinearMap.add_apply, LinearMap.sub_apply, LinearMap.smul_apply, LinearMap.comp_apply, contract hp, ← mem_range]
  simp [links, sum_range_succ, wt, rad, hn, hi, ha, hb, ← hs, cls, r0, r1, fat_half, show ∀ s, fat 0 s = s ∧ fat 4 s = s from fun _ => ⟨rfl, rfl⟩,
    ang_same (x := 0) (H.block β l).tri, ang_par]
  module

variable (hi : i < N.ns) (C : Cov N (48 * i) Φ)
include hi C

omit ha hb in
theorem post_eq (hj : j < 15) (hx : x < 7) (h : x ≠ 5) : post N S 1 i Φ j K x b = pre N S 1 i Φ j K x b :=
  LinearMap.ext fun p => by rw [post, (C.pre H hi j hj).eps H (by omega) hx, if_neg h, add_zero]

theorem rel_post (hP : RelP Φ) (h : RelH S.opH S.Ng κ Φ) (hj : j < 15) : RelP (post N S 1 i Φ j) ∧ RelH S.opH S.Ng κ (post N S 1 i Φ j) := by
  induction j using Nat.strong_induction_on with | _ j ih
  --> ih : ∀ m < j, m < 15 → RelP (post N S 1 i Φ m) ∧ RelH S.opH S.Ng κ (post N S 1 i Φ m)
  have : RelP (pre N S 1 i Φ j) ∧ RelH S.opH S.Ng κ (pre N S 1 i Φ j) := by
    rcases j with _ | j
    --> ih : ∀ m < 0, m < 15 → RelP (post N S 1 i Φ m) ∧ RelH S.opH S.Ng κ (post N S 1 i Φ m);  hj : 0 < 15
    --> ⊢ RelP (pre N S 1 i Φ 0) ∧ RelH S.opH S.Ng κ (pre N S 1 i Φ 0)
    · exact ⟨hP, h⟩
    --> ih : ∀ m < j + 1, m < 15 → RelP (post N S 1 i Φ m) ∧ RelH S.opH S.Ng κ (post N S 1 i Φ m)
    --> hj : j + 1 < 15  ⊢ RelP (pre N S 1 i Φ (j + 1)) ∧ RelH S.opH S.Ng κ (pre N S 1 i Φ (j + 1))
    obtain ⟨a, b⟩ := ih j (by omega) (by omega)
    --> a : RelP (post N S 1 i Φ j);  b : RelH S.opH S.Ng κ (post N S 1 i Φ j)
    exact ⟨a.step H ha hb (by omega) (by omega), b.step H ha hb a (by omega) (by omega)⟩
  simpa [RelP, RelH, sum_range_succ, post_eq H hi C hj] using this

theorem rel_A (B : In Φ (Base S.a)) (h0 : ∀ J a p, Φ J 5 a p = 0) (hj : j < 14) (hp : p ∈ Sec s) :
    S.opA (post N S 1 i Φ (j + 1) s 0 b p) = -post N S 1 i Φ j s 5 b p := by
  induction j using Nat.strong_induction_on generalizing s b p with | _ j ih
  --> ih : ∀ m < j, ∀ {s b : ℕ} {p : V}, m < 14 → p ∈ Sec s → S.opA ((post N S 1 i Φ (m + 1) s 0 b) p) = -(post N S 1 i Φ m s 5 b) p
  obtain ⟨α, u, v⟩ : ∃ α : ℕ → ℕ → V →ₗ[ℝ] PP Λ, (∀ s a, ∀ p ∈ Sec s, S.opA (post N S 1 i Φ j s 0 a p) = -α s a p) ∧ pre N S 1 i Φ j s 5 b p =
      N.app (48 * i + 3 * j + 1) s b fun β a => tens S (N.bp β) (α (N.bs β) a) (cgm (N.bs β / 2) (N.bl β) (s / 2) p) := by
    rcases j with _ | j
    --> ih : ∀ m < 0, ∀ {s b : ℕ} {p : V}, m < 14 → p ∈ Sec s → S.opA ((post N S 1 i Φ (m + 1) s 0 b) p) = -(post N S 1 i Φ m s 5 b) p
    --> hj : 0 < 14
    --> ⊢ ∃ α, (∀ (s a : ℕ), ∀ p ∈ Sec s, S.opA ((post N S 1 i Φ 0 s 0 a) p) = -(α s a) p) ∧ (pre N S 1 i Φ 0 s 5 b) p = N.app (48 * i + 3 * 0 + 1) s b …
    · exact ⟨0, by simp [post_eq H hi C, pre, base_A (B _ _ _ _)], by simp [pre, h0, app, show ∀ p, tens S p 0 = 0 from fun _ => W.ext (by simp)]⟩
    --> ih : ∀ m < j + 1, …;  hj : j + 1 < 14
    --> ⊢ ∃ α, (∀ (s a : ℕ), ∀ p ∈ Sec s, S.opA ((post N S 1 i Φ (j + 1) s 0 a) p) = -(α s a) p) ∧ (pre N S 1 i Φ (j + 1) s 5 b) p = N.app (48 * i + 3 * (j + 1) + 1) s b …
    · refine ⟨(post N S 1 i Φ j · 5), fun _ _ _ => ih j (by omega) (by omega), ?_⟩
      --> ⊢ (pre N S 1 i Φ (j + 1) s 5 b) p = N.app (48 * i + 3 * (j + 1) + 1) s b fun β a => (tens S (N.bp β) ((fun x => post N S 1 i Φ j x 5) (N.bs β) a)) …
      rw [pre, step_plain H (by omega) (by omega)]; simp; /-> ⊢ (N.app (ten (48 * i + 3 * j + 1) 5) s b fun β a => (tens S (N.bp β) (side N (48 * i + 3 * j) (Teps S) (pre N S 1 i Φ j) (N.bs β) 5 a)) …) = N.app (48 * i + 3 * (j + 1) + 1) s b fun β a => (tens S (N.bp β) (post N S 1 i Φ j (N.bs β) 5 a)) ((cgm (N.bs β / 2) (N.bl β) (s / 2)) p) -/ rfl
  rw [post_eq H hi C (by omega) (by omega) (by omega), pre, ← post, step_plain H (by omega) (by omega)]
  --> ⊢ S.opA ((if 0 ≠ 6 ∨ 2 < (48 * i + 3 * j + 1) % 48 then N.app (ten (48 * i + 3 * j + 1) 0) s b fun β a => (tens S (N.bp β) (post N S 1 i Φ j (N.bs β) 0 a)) ((cgm (N.bs β / 2) (N.bl β) (s / 2)) p) else 0) + if 0 = 6 then -N.vv ((48 * i + 3 * j + 1) / 48) • ((S.sg 0) 1) ((lc fun x => (post N S 1 i Φ j s 0 x) p) (N.flat (48 * i + 3 * j + 1 - 1) s b)) else 0) = -(post N S 1 i Φ j s 5 b) p
  nth_rw 3 [post]
  --> ⊢ … = -(side N (48 * i + 3 * j) (Teps S) (pre N S 1 i Φ j) s 5 b) p
  rw [(C.pre H hi j (by omega)).eps H (by omega) (by omega), v, eq_neg_iff_add_eq_zero]
  --> ⊢ … + ((N.app (48 * i + 3 * j + 1) s b fun β a => (tens S (N.bp β) (α (N.bs β) a)) ((cgm (N.bs β / 2) (N.bl β) (s / 2)) p)) + if 5 = 5 then -S.v • cumP ((lc fun x => (pre N S 1 i Φ j s 0 x) p) (N.flat (48 * i + 3 * j + 1) s b)) else 0) = 0
  simp (disch := omega) only [if_pos, if_neg, if_true, add_zero, flat, ten, stp, map_app, smul_app, add_app, ← post_eq H hi C]
  --> ⊢ (N.app (48 * i + 3 * j + 1) s b fun β a => S.opA (… …) + (… + -S.v • cumP ((lc fun x => (post N S 1 i Φ j s 0 x) p) (if N.Flat β then un a else 0)))) = 0
  refine app_mem (U := ⊥) fun β l _ hs a => ?_
  --> β : ℕ;  l : β < N.nb;  x✝ : N.bT β = 48 * i + 3 * j + 1;  hs : N.bt β = s;  a : ℕ
  --> ⊢ S.opA ((tens S (N.bp β) (post N S 1 i Φ j (N.bs β) 0 a)) ((cgm (N.bs β / 2) (N.bl β) (s / 2)) p)) + ((tens S (N.bp β) (α (N.bs β) a)) ((cgm (N.bs β / 2) (N.bl β) (s / 2)) p) + -S.v • cumP ((lc fun x => (post N S 1 i Φ j s 0 x) p) (if N.Flat β then un a else 0))) ∈ ⊥
  have (w : W) (h : Hom2 (2 * (N.bs β / 2 : ℕ)) (2 * N.bl β) w) (f : ¬N.Flat β) :
      S.opA (tens S (N.bp β) (post N S 1 i Φ j (N.bs β) 0 a) w) = -tens S (N.bp β) (α (N.bs β) a) w := by
    induction h with
    --> v : (pre N S 1 i Φ j s 5 b✝) p = N.app (48 * i + 3 * j + 1) s b✝ …
    --> a✝¹ : Hom2 (2 * ↑(N.bs β / 2)) (2 * ↑(N.bl β)) u✝;  a✝ : Hom2 (2 * ↑(N.bs β / 2)) (2 * ↑(N.bl β)) v✝
    --> a : S.opA ((tens S (N.bp β) (post N S 1 i Φ j (N.bs β) 0 a✝²)) u✝) = -(tens S (N.bp β) (α (N.bs β) a✝²)) u✝
    --> b : S.opA ((tens S (N.bp β) (post N S 1 i Φ j (N.bs β) 0 a✝²)) v✝) = -(tens S (N.bp β) (α (N.bs β) a✝²)) v✝
    --> ⊢ S.opA ((tens S (N.bp β) (post N S 1 i Φ j (N.bs β) 0 a✝²)) (u✝ + v✝)) = -(tens S (N.bp β) (α (N.bs β) a✝²)) (u✝ + v✝)
    | add _ _ a b => simp only [map_add, a, b, neg_add]
    --> v : (pre N S 1 i Φ j s 5 b✝) p = N.app (48 * i + 3 * j + 1) s b✝ …;  a : p✝ ∈ Hom (2 * ↑(N.bs β / 2))
    --> b : q✝ ∈ Hom (2 * ↑(N.bl β))
    --> ⊢ S.opA ((tens S (N.bp β) (post N S 1 i Φ j (N.bs β) 0 a✝)) ((tm p✝) q✝)) = -(tens S (N.bp β) (α (N.bs β) a✝)) ((tm p✝) q✝)
    | tm a b => rcases ip_hom hom_one b with e | e <;> simp [S.A_sg _ b, u _ _ _ a, e]; /-> e : 0 = 2 * ↑(N.bl β)  ⊢ N.bp β = 0 → (S.v = 0 ∨ (ip 1) q✝ = 0) ∨ cumP ((post N S 1 i Φ j (N.bs β) 0 a✝) p✝) = 0 -/ exact fun h => (f ⟨by omega, h⟩).elim
  split_ifs with f
  --> f : N.Flat β  ⊢ … + (… + -S.v • cumP (… (un a))) ∈ ⊥
  · simp [f, (H.block β l).same, hs, cgm_id, S.A_sg _ hom_one, u _ _ _ hp]
  --> f : ¬N.Flat β  ⊢ … + (… + -S.v • cumP (… 0)) ∈ ⊥
  · simp [this _ (cgm_hom hp ..) f]

theorem rel_C (B : In Φ (Base S.a)) (I : In Φ (S.PS 0 ⊓ S.Mart)) (hj : j < 14) (hp : p ∈ Sec s) :
    S.opC (post N S 1 i Φ j s 0 b p) + post N S 1 i Φ (j + 1) s 6 b p ∈ S.Ng := by
  induction j using Nat.strong_induction_on generalizing s b p with | _ j ih
  --> ih : ∀ m < j, ∀ {s b : ℕ} {p : V}, m < 14 → p ∈ Sec s → S.opC ((post N S 1 i Φ m s 0 b) p) + (post N S 1 i Φ (m + 1) s 6 b) p ∈ S.Ng
  have f : lc (post N S 1 i Φ j s 0 · p) (N.flat (48 * i + 3 * j + 1 - 1) s b) = post N S 1 i Φ j s 0 b p := by
    simp (disch := omega) only [post_eq H hi C]
    --> ⊢ (lc fun x => (pre N S 1 i Φ j s 0 x) p) (N.flat (48 * i + 3 * j + 1 - 1) s b) = (pre N S 1 i Φ j s 0 b) p
    exact (C.pre H hi j (by omega)).flat (x := 0) H (by omega) (by omega)
  rw [post_eq (x := 6) H hi C (by omega) (by omega) (by omega), pre, ← post, step_plain H (by omega) (by omega), f,
    (step_no (by omega) i).2.1, vv, ha, hb, ← v]
  --> ⊢ S.opC ((post N S 1 i Φ j s 0 b) p) + ((if 6 ≠ 6 ∨ 2 < (48 * i + 3 * j + 1) % 48 then N.app (ten (48 * i + 3 * j + 1) 6) s b fun β a => (tens S (N.bp β) (post N S 1 i Φ j (N.bs β) 6 a)) ((cgm (N.bs β / 2) (N.bl β) (s / 2)) p) else 0) + if 6 = 6 then -S.v • ((S.sg 0) 1) ((post N S 1 i Φ j s 0 b) p) else 0) ∈ S.Ng
  rcases j with _ | j
  --> ih : ∀ m < 0, ∀ {s b : ℕ} {p : V}, m < 14 → p ∈ Sec s → S.opC ((post N S 1 i Φ m s 0 b) p) + (post N S 1 i Φ (m + 1) s 6 b) p ∈ S.Ng
  --> hj : 0 < 14
  --> f : (lc fun x => (post N S 1 i Φ 0 s 0 x) p) (N.flat (48 * i + 3 * 0 + 1 - 1) s b) = (post N S 1 i Φ 0 s 0 b) p
  --> ⊢ S.opC ((post N S 1 i Φ 0 s 0 b) p) + ((if 6 ≠ 6 ∨ 2 < (48 * i + 3 * 0 + 1) % 48 then N.app (ten (48 * i + 3 * 0 + 1) 6) s b fun β a => (tens S (N.bp β) (post N S 1 i Φ 0 (N.bs β) 6 a)) … else 0) + if 6 = 6 then -S.v • ((S.sg 0) 1) ((post N S 1 i Φ 0 s 0 b) p) else 0) ∈ S.Ng
  · simp [post_eq H hi C, pre, base_C (B _ _ _ _)]
  --> ih : ∀ m < j + 1, …;  hj : j + 1 < 14
  --> f : (lc fun x => (post N S 1 i Φ (j + 1) s 0 x) p) (N.flat (48 * i + 3 * (j + 1) + 1 - 1) s b) = (post N S 1 i Φ (j + 1) s 0 b) p
  --> ⊢ S.opC ((post N S 1 i Φ (j + 1) s 0 b) p) + ((if 6 ≠ 6 ∨ 2 < (48 * i + 3 * (j + 1) + 1) % 48 then N.app (ten (48 * i + 3 * (j + 1) + 1) 6) s b fun β a => (tens S (N.bp β) (post N S 1 i Φ (j + 1) (N.bs β) 6 a)) … else 0) + if 6 = 6 then -S.v • ((S.sg 0) 1) ((post N S 1 i Φ (j + 1) s 0 b) p) else 0) ∈ S.Ng
  rw [post_eq H hi C (by omega) (by omega) (by omega), pre, ← post, step_plain H (by omega) (by omega),
    show ten (48 * i + 3 * (j + 1) + 1) 6 = ten (48 * i + 3 * j + 1) 0 from rfl]
  simp (disch := omega) only [if_pos, if_neg, if_true, add_zero, map_app, smul_app, add_app]
  --> ⊢ (N.app (ten (48 * i + 3 * j + 1) 0) s b fun β a => S.opC ((tens S (N.bp β) (post N S 1 i Φ j (N.bs β) 0 a)) …) + ((tens S (N.bp β) (post N S 1 i Φ (j + 1) (N.bs β) 6 a)) ((cgm (N.bs β / 2) (N.bl β) (s / 2)) p) + -S.v • ((S.sg 0) 1) ((tens S (N.bp β) (post N S 1 i Φ j (N.bs β) 0 a)) ((cgm (N.bs β / 2) (N.bl β) (s / 2)) p)))) ∈ S.Ng
  refine app_mem fun β _ _ _ a => (cgm_hom hp (N.bs β / 2) (N.bl β)).rec (fun {p q} hp _ => ?_) fun _ _ a b => ?_
  --> hp✝ : p✝ ∈ Sec s
  --> f : (lc fun x => (post N S 1 i Φ (j + 1) s 0 x) p✝) … = (post N S 1 i Φ (j + 1) s 0 b) p✝;  β : ℕ
  --> x✝³ : β < N.nb;  x✝² : N.bT β = ten (48 * i + 3 * j + 1) 0;  x✝¹ : N.bt β = s;  a : ℕ;  q : V
  --> hp : p ∈ Hom (2 * ↑(N.bs β / 2));  x✝ : q ∈ Hom (2 * ↑(N.bl β))
  --> ⊢ S.opC (… ((tm p) q)) + (… ((tm p) q) + -S.v • ((S.sg 0) 1) (… ((tm p) q))) ∈ S.Ng
  · convert add_mem (ng_sg (p := N.bp β) (q := q) (ih j (by omega) (b := a) (by omega) hp))
      (C_sg (p := N.bp β) (q := q) (X := post N S 1 i Φ j (N.bs β) 0 a p) ((I.pre j).eps _ _ _ _)) using 1
    --> ⊢ … = ((S.sg (N.bp β)) q) (S.opC ((post N S 1 i Φ j (N.bs β) 0 a) p) + (post N S 1 i Φ (j + 1) (N.bs β) 6 a) p) + (S.opC (((S.sg (N.bp β)) q) ((post N S 1 i Φ j (N.bs β) 0 a) p)) - ((S.sg (N.bp β)) q) (S.opC ((post N S 1 i Φ j (N.bs β) 0 a) p)) - S.v • ((S.sg 0) 1) (((S.sg (N.bp β)) q) ((post N S 1 i Φ j (N.bs β) 0 a) p)))
    simp only [tens_tm, map_add]; module
  --> f : … (N.flat (48 * i + 3 * (j + 1) + 1 - 1) s b✝) = (post N S 1 i Φ (j + 1) s 0 b✝) p;  β : ℕ
  --> x✝⁴ : β < N.nb;  x✝³ : N.bT β = ten (48 * i + 3 * j + 1) 0;  x✝² : N.bt β = s;  u✝ v✝ : W
  --> x✝¹ : Hom2 (2 * ↑(N.bs β / 2)) (2 * ↑(N.bl β)) u✝;  x✝ : Hom2 (2 * ↑(N.bs β / 2)) (2 * ↑(N.bl β)) v✝
  --> a : S.opC ((tens S (N.bp β) (post N S 1 i Φ j (N.bs β) 0 a✝)) u✝) + ((tens S (N.bp β) (post N S 1 i Φ (j + 1) (N.bs β) 6 a✝)) u✝ + -S.v • ((S.sg 0) 1) ((tens S (N.bp β) (post N S 1 i Φ j (N.bs β) 0 a✝)) u✝)) ∈ S.Ng
  --> b : S.opC ((tens S (N.bp β) (post N S 1 i Φ j (N.bs β) 0 a✝)) v✝) + ((tens S (N.bp β) (post N S 1 i Φ (j + 1) (N.bs β) 6 a✝)) v✝ + -S.v • ((S.sg 0) 1) ((tens S (N.bp β) (post N S 1 i Φ j (N.bs β) 0 a✝)) v✝)) ∈ S.Ng
  --> ⊢ S.opC ((tens S (N.bp β) (post N S 1 i Φ j (N.bs β) 0 a✝)) (u✝ + v✝)) + ((tens S (N.bp β) (post N S 1 i Φ (j + 1) (N.bs β) 6 a✝)) (u✝ + v✝) + -S.v • ((S.sg 0) 1) ((tens S (N.bp β) (post N S 1 i Φ j (N.bs β) 0 a✝)) (u✝ + v✝))) ∈ S.Ng
  · convert add_mem a b using 1; simp only [map_add]; module

omit ha hb hi C H in
theorem exit_low (hx : x < 4) : exit N S ζ i Φ j K x b p = cexit j 0 • lc (post N S ζ i Φ j K x · p) (N.flat (48 * i + 3 * j + 2) (sec x K) b) := by
  rw [exit, side_apply, ports_sum (by omega), if_pos hx, ← lc_smul]; /-> ⊢ (lc fun a => (cexit j x • LinearMap.id) ((post N S ζ i Φ j K (x % 7) a) p)) (N.flat (ten (48 * i + 3 * j + 2) x) (sec x K) b) = (lc fun e => cexit j 0 • (post N S ζ i Φ j K x e) p) … -/ interval_cases x <;> rfl

theorem rel_next (hP : RelP Φ) (h : RelH (opHam S.a) (Base S.a ⊓ Small 0) κ Φ) (B : In Φ (Base S.a)) (I : In Φ (S.PS 0 ⊓ S.Mart))
    (h0 : ∀ J a p, Φ J 5 a p = 0) : RelP (next N S 1 i Φ) ∧ RelH (opHam S.b) (Base S.b ⊓ Small 0) κ (next N S 1 i Φ) := by
  have R (j) := rel_post (j := j) (κ := κ) H ha hb hi C hP fun s a p hp => by
    --> j s a : ℕ;  p : V;  hp : p ∈ Sec s  ⊢ S.opH ((Φ s 0 a) p) + κ • (Φ s 0 a) p - (Φ s 4 a) p ∈ S.Ng
    rw [opH, LinearMap.add_apply, base_A (B _ _ _ _), add_zero]; /-> ⊢ (opHam S.a) ((Φ s 0 a) p) + κ • (Φ s 0 a) p - (Φ s 4 a) p ∈ S.Ng -/ exact ⟨base_ad (h s a p hp).1, (h s a p hp).2⟩
  --> R : ∀ j < 15, RelP (post N S 1 i Φ j) ∧ RelH S.opH S.Ng κ (post N S 1 i Φ j)
  refine ⟨fun s b μ p hp => ?_, fun s b p hp => ?_⟩
  --> s b : ℕ;  μ : Fin 3;  p : V;  hp : p ∈ Sec s
  --> ⊢ (opP μ) ((next N S 1 i Φ s 0 b) p) = ∑ x ∈ range 3, (next N S 1 i Φ (fat (x + 1) s) (x + 1) b) ((Tn (zs μ) (zt μ) (x + 1) (s / 2)) p)
  · have f (X : PP Λ) : opP μ (finP X) = finP (opP μ X) := by ext : 1; /-> ⊢ (at' M✝ m✝) ((opP μ) (finP X)) = (at' M✝ m✝) (finP ((opP μ) X)) -/ simp [opP]
    simp only [next, LinearMap.comp_apply, f, LinearMap.sum_apply, ← map_sum finP]
    --> ⊢ finP ((opP μ) (∑ d ∈ range 15, (exit N S 1 i Φ d s 0 b) p)) = finP (∑ x ∈ range 3, ∑ d ∈ range 15, (exit N S 1 i Φ d (fat (x + 1) s) (x + 1) b) …)
    rw [map_sum (opP μ), sum_comm]
    --> ⊢ finP (∑ x ∈ range 15, (opP μ) ((exit N S 1 i Φ x s 0 b) p)) = finP (∑ y ∈ range 15, ∑ x ∈ range 3, (exit N S 1 i Φ y (fat (x + 1) s) (x + 1) b) …)
    refine congrArg _ (sum_congr rfl fun j hj => ?_)
    --> j : ℕ;  hj : j ∈ range 15
    --> ⊢ (opP μ) ((exit N S 1 i Φ j s 0 b) p) = ∑ x ∈ range 3, (exit N S 1 i Φ j (fat (x + 1) s) (x + 1) b) …
    rw [exit_low (by omega), map_smul, map_lc]
    --> ⊢ cexit j 0 • (lc fun e => (opP μ) ((post N S 1 i Φ j s 0 e) p)) (N.flat (48 * i + 3 * j + 2) (sec 0 s) b) = …
    simp only [(R j (mem_range.1 hj)).1 _ _ _ p hp, sum_range_succ, sum_range_zero, lc_add, smul_add, zero_add]
    have (x : ℕ) (hx : x < 4) : exit N S 1 i Φ j (fat x s) x b (Tn (zs μ) (zt μ) x (s / 2) p) =
        cexit j 0 • lc (post N S 1 i Φ j (fat x s) x · (Tn (zs μ) (zt μ) x (s / 2) p)) (N.flat (48 * i + 3 * j + 2) s b) := by
      by_cases k : s / 2 > 0 ∨ cls x % 3 = 0
      --> k : s / 2 > 0 ∨ cls x % 3 = 0
      · rw [exit_low hx, flat, H.app_sec k, flat]
      --> k : ¬(s / 2 > 0 ∨ cls x % 3 = 0)
      · simp [Tn_zero hp hx k]
    simp [this, show sec 0 s = s from rfl]
  --> s b : ℕ;  p : V;  hp : p ∈ Sec s
  --> ⊢ (opHam S.b) ((next N S 1 i Φ s 0 b) p) + κ • (next N S 1 i Φ s 0 b) p - (next N S 1 i Φ s 4 b) p ∈ Base S.b ⊓ Small 0
  have (m : ℕ) (hm : m < 15) : ∑ j ∈ range (m + 1), ((S.opH - S.opA - S.opC + κ • 1) (exit N S 1 i Φ j s 0 b p) - exit N S 1 i Φ j s 4 b p) +
      cexit (m + 1) 0 • lc (post N S 1 i Φ m s 5 · p) (N.flat (48 * i + 3 * (m + 1) + 2) s b) + S.opC (exit N S 1 i Φ m s 0 b p) ∈ S.Ng := by
    have e (j) (hj : j < 15) : exit N S 1 i Φ j s 4 b p = cexit j 0 • lc (post N S 1 i Φ j s 4 · p) (N.flat (48 * i + 3 * j + 2) s b) +
        cexit (j + 1) 0 • lc (post N S 1 i Φ j s 5 · p) (N.flat (48 * i + 3 * (j + 1) + 2) s b) +
        if 0 < j then cexit j 6 • lc (post N S 1 i Φ j s 6 · p) (N.flat (48 * i + 3 * j + 2 - 3) s b) else 0 := by
      rw [exit, side_apply, ports_sum (by omega)]
      simp only [step_no hj i, show 2 < (48 * i + 3 * j + 2) % 48 ↔ 0 < j by omega, ← lc_smul]; rfl
    have s0 : sec 0 s = s := rfl
    induction m with
    | zero =>
      --> hm : 0 < 15
      --> ⊢ ∑ j ∈ range (0 + 1), … + cexit (0 + 1) 0 • (lc fun x => (post N S 1 i Φ 0 s 5 x) p) (N.flat (48 * i + 3 * (0 + 1) + 2) s b) + S.opC ((exit N S 1 i Φ 0 s 0 b) p) ∈ S.Ng
      convert S.Ng.smul_mem (cexit 0 0) (lc_mem (w := N.flat (48 * i + 3 * 0 + 2) s b) fun a => (R 0 hm).2 s a p hp) using 1
      --> ⊢ … = cexit 0 0 • (lc fun a => S.opH ((post N S 1 i Φ 0 s 0 a) p) + κ • (post N S 1 i Φ 0 s 0 a) p - (post N S 1 i Φ 0 s 4 a) p) (N.flat (48 * i + 3 * 0 + 2) s b)
      simp [e, exit_low, map_lc, lc_add, lc_sub, lc_smul, post_eq H hi C, pre, base_A (B _ _ _ _), s0]; module
    | succ m ih =>
      --> ih : m < 15 → ∑ j ∈ range (m + 1), ((S.opH - S.opA - S.opC + κ • 1) ((exit N S 1 i Φ j s 0 b) p) - (exit N S 1 i Φ j s 4 b) p) + cexit (m + 1) 0 • (lc fun x => (post N S 1 i Φ m s 5 x) p) (N.flat (48 * i + 3 * (m + 1) + 2) s b) + S.opC ((exit N S 1 i Φ m s 0 b) p) ∈ S.Ng
      --> hm : m + 1 < 15
      --> ⊢ ∑ j ∈ range (m + 1 + 1), … + cexit (m + 1 + 1) 0 • (lc fun x => (post N S 1 i Φ (m + 1) s 5 x) p) (N.flat (48 * i + 3 * (m + 1 + 1) + 2) s b) + S.opC ((exit N S 1 i Φ (m + 1) s 0 b) p) ∈ S.Ng
      convert sub_mem (add_mem (ih (by omega)) (S.Ng.smul_mem (cexit (m + 1) 0) (lc_mem (w := N.flat (48 * i + 3 * (m + 1) + 2) s b) fun a => (R _ hm).2 s a p hp)))
        (S.Ng.smul_mem (cexit m 0) (lc_mem (w := N.flat (48 * i + 3 * m + 2) s b) fun a => rel_C (j := m) (b := a) H ha hb hi C B I (by omega) hp)) using 1
      rw [sum_range_succ, e _ hm, show 48 * i + 3 * (m + 1) + 2 - 3 = 48 * i + 3 * m + 2 from rfl]
      simp [exit_low, map_lc, lc_add, lc_sub, lc_smul, rel_A (j := m) H ha hb hi C B h0 (by omega) hp, lc_neg, s0, cexit_six]; module
  have z (j) (hj : j = 14 ∨ j = 14 + 1) : N.flat (48 * i + 3 * j + 2) s b = 0 := app_mem (U := ⊥) fun β l _ => by have := (H.block β l).size; /-> j : ℕ;  hj : j = 14 ∨ j = 14 + 1;  β : ℕ;  l : β < N.nb;  x✝ : N.bT β = 48 * i + 3 * j + 2;  this : N.bT β < 48 * N.ns ∧ N.bT β % 48 < 42 ∧ N.bs β < 254 ∧ N.bt β < 254 ∧ N.bp β < 14  ⊢ N.bt β = s → ∀ (a : ℕ), (if N.Flat β then un a else 0) ∈ ⊥ -/ omega
  convert fin_ng (this 14 (by omega)) using 1
  --> ⊢ … = finP (∑ j ∈ range (14 + 1), ((S.opH - S.opA - S.opC + κ • 1) ((exit N S 1 i Φ j s 0 b) p) - (exit N S 1 i Φ j s 4 b) p) + cexit (14 + 1) 0 • (lc fun x => (post N S 1 i Φ 14 s 5 x) p) (N.flat (48 * i + 3 * (14 + 1) + 2) s b) + S.opC ((exit N S 1 i Φ 14 s 0 b) p))
  rw [exit_low (j := 14) (by omega), show sec 0 s = s from rfl, z _ (.inl rfl), z _ (.inr rfl)]
  --> ⊢ … = finP (… + cexit (14 + 1) 0 • … 0 + S.opC (cexit 14 0 • (lc fun x => (post N S 1 i Φ 14 s 0 x) p) 0))
  simp [next, Ham_fin, sum_add_distrib, smul_sum]
end

theorem next_high (hx : 4 < x) : next N S ζ i Φ K x b = 0 := by
  have (j : ℕ) : ports (48 * i + 3 * j + 2) x = ∅ := filter_false_of_mem (by grind [tslot])
  simp [next, exit, side, this]

theorem cov_next (H : N.OK) (hi : i + 1 < N.ns) : Cov N (48 * (i + 1)) (next N S ζ i Φ) := fun K x hx b p => by
  --> ⊢ (next N S ζ i Φ K x b) p = 0 ∨ Port (48 * (i + 1)) x ∧ N.flat (ten (48 * (i + 1)) x) (sec x K) b = un b
  by_cases h : 4 < x
  --> h : 4 < x
  · simp [next_high h]
  --> h : ¬4 < x
  refine or_iff_not_imp_right.2 fun k => ?_
  --> k : ¬(Port (48 * (i + 1)) x ∧ N.flat (ten (48 * (i + 1)) x) (sec x K) b = un b)
  --> ⊢ (next N S ζ i Φ K x b) p = 0
  replace k := not_and.1 k (by constructor <;> omega)
  --> k : ¬N.flat (ten (48 * (i + 1)) x) (sec x K) b = un b
  rw [next, sum_eq_zero (s := range 15) (f := (exit N S ζ i Φ · K x b)) fun j hj => ?_]; /-> ⊢ (finP ∘ₗ 0) p = 0 -/ · simp
  --> j : ℕ;  hj : j ∈ range 15  ⊢ exit N S ζ i Φ j K x b = 0
  rw [exit, side]
  --> ⊢ ∑ y ∈ ports (48 * i + 3 * j + 2) x, (lc fun a => (cexit j y • LinearMap.id) ∘ₗ post N S ζ i Φ j K (y % 7) a) (N.flat (ten (48 * i + 3 * j + 2) y) (sec y K) b) = 0
  refine sum_eq_zero fun y hy => ?_
  --> y : ℕ;  hy : y ∈ ports (48 * i + 3 * j + 2) x
  simp only [ports, mem_filter, mem_range, Port] at hy hj
  --> hy : y < 8 ∧ tslot (48 * i + 3 * j + 2) y = x ∧ (y ≠ 6 ∨ (48 * i + 3 * j + 2) % 48 > 2) ∧ (y ≠ 7 ∨ (48 * i + 3 * j + 2) % 3 < 2)
  --> hj : j < 15
  rw [show ten _ x = 48 * (i + 1) by grind [ten, stp]] at k
  --> k : ¬N.flat (48 * (i + 1)) (sec x K) b = un b
  rw [flat, show sec y K = sec x K by grind [tslot, sec, cls], app_cov H (by omega) (by grind [ten, stp]) k, map_zero]

def Om : PP Λ := mkP (fun _ _ => .id) (vac : FS Λ)
def fams (N : Net) (S : ℕ → Panel Λ) (ζ : ℕ → ℝ) (κ : ℝ) : ℕ → Fam Λ
  | 0 => fun J x a => start κ J x a • (ip 1).smulRight Om
  | i + 1 => next N (S i) ζ i (fams N S ζ κ i)

variable (H : N.OK) {S : ℕ → Panel Λ} (ha : ∀ i < N.ns, N.KB i = (S i).a) (hb : ∀ i < N.ns, N.KB (i + 1) = (S i).b)
theorem fams_five (J a p) : fams N S ζ κ i J 5 a p = 0 := by cases i <;> simp [fams, start, next_high]

include H
theorem fams_zero (i J a) : fams N S 1 κ i J 0 a = fams N S 1 0 i J 0 a := by
  induction i generalizing J a with
  --> ⊢ fams N S 1 κ 0 J 0 a = fams N S 1 0 0 J 0 a
  | zero => rfl
  | succ i ih =>
    --> ih : ∀ (J a : ℕ), fams N S 1 κ i J 0 a = fams N S 1 0 i J 0 a
    --> ⊢ fams N S 1 κ (i + 1) J 0 a = fams N S 1 0 (i + 1) J 0 a
    have (j J a : ℕ) : post N (S i) 1 i (fams N S 1 κ i) j J 0 a = post N (S i) 1 i (fams N S 1 0 i) j J 0 a := by
      induction j generalizing J a with
      --> ⊢ post N (S i) 1 i (fams N S 1 κ i) 0 J 0 a = post N (S i) 1 i (fams N S 1 0 i) 0 J 0 a
      | zero => simp [post, side, ports_sum, pre, ih]
      | succ j ih =>
        --> ih : ∀ (J a : ℕ), post N (S i) 1 i (fams N S 1 κ i) j J 0 a = post N (S i) 1 i (fams N S 1 0 i) j J 0 a
        --> ⊢ post N (S i) 1 i (fams N S 1 κ i) (j + 1) J 0 a = post N (S i) 1 i (fams N S 1 0 i) (j + 1) J 0 a
        refine LinearMap.ext fun p => ?_
        --> p : V
        --> ⊢ (post N (S i) 1 i (fams N S 1 κ i) (j + 1) J 0 a) p = (post N (S i) 1 i (fams N S 1 0 i) (j + 1) J 0 a) p
        rw [post, pre, post, pre, ← post, ← post]
        --> ⊢ (side N (48 * i + 3 * (j + 1)) (Teps (S i)) (step N (S i) 1 (48 * i + 3 * j + 1) (post N (S i) 1 i (fams N S 1 κ i) j)) J 0 a) p = (side N (48 * i + 3 * (j + 1)) (Teps (S i)) (step N (S i) 1 (48 * i + 3 * j + 1) (post N (S i) 1 i (fams N S 1 0 i) j)) J 0 a) p
        simp [side_apply, ports_sum, step_plain H (n := 48 * i + 3 * j + 1) (by omega), ih]
    exact LinearMap.ext fun p => by simp [fams, next, exit_low, this]

theorem fams_tw {Z : ℕ → FS Λ →ₗ[ℝ] FS Λ} {η s : ℕ → ℝ} (w : ∀ i < N.ns, (S i).Weight Z s) (v : ∀ M, Z M vac = vac) (z : η 0 = 1)
    (e : ∀ J l K, (J + l + K) % 2 = 0 → s l * η J = η K * ζ l) : ∀ i ≤ N.ns, Tw Z η (fams N S 1 κ i) (fams N S ζ κ i)
  | 0, _ => fun J x a p _ => by
    --> ⊢ (onP Z) ((fams N S 1 κ 0 J x a) p) = η J • (fams N S ζ κ 0 J x a) p
    have : onP Z Om = Om := by ext : 1; /-> ⊢ (at' M✝ m✝) ((onP Z) Om) = (at' M✝ m✝) Om -/ simp [Om, v]
    simp [fams, this]; /-> ⊢ start κ J x a • (ip 1) p • Om = η J • start κ J x a • (ip 1) p • Om -/ cases J <;> simp [z, start]
  | i + 1, h => (fams_tw w v z e i (by omega)).next H (w i h) e

include ha hb
theorem fams_in : ∀ i ≤ N.ns, In (fams N S ζ κ i) (Base (N.KB i) ⊓ Small 1)
  | 0, _ => fun J x a p => Submodule.smul_mem _ _ (Submodule.smul_mem _ _ ⟨mem_base.2 (by simp [Om, Supp.vac]), _,
      tendsto_one_div_add_atTop_nhds_zero_nat, fun M m => by simp [Om, norm_vac, abs_of_pos (Nat.cast_add_one_pos (α := ℝ) M)]⟩)
  | i + 1, h => fun J x a p => by
    --> ⊢ (fams N S ζ κ (i + 1) J x a) p ∈ Base (N.KB (i + 1)) ⊓ Small 1
    have : In (fams N S ζ κ i) _ := fun J x a p => base_ps (ha i h ▸ fams_in i (by omega) J x a p)
    --> this : In (fams N S ζ κ i) ((S i).PS 0 ⊓ (S i).Mart)
    rw [fams, next, LinearMap.comp_apply, LinearMap.sum_apply, map_sum, hb i h]
    --> ⊢ ∑ x_1 ∈ range 15, finP ((exit N (S i) ζ i (fams N S ζ κ i) x_1 J x a) p) ∈ Base (S i).b ⊓ Small 1
    exact sum_mem fun j _ => have := this.exit j J x a p; fin_ng ⟨this.1, this.2.1⟩

theorem fams_ps (h : i < N.ns) : In (fams N S ζ κ i) ((S i).PS 0 ⊓ (S i).Mart) :=
  fun J x a p => base_ps (ha i h ▸ fams_in H ha hb i h.le J x a p)

theorem fams_gram (z : ζ 0 = 1) : ∀ i ≤ N.ns, Gram pair (fun _ _ => tp 0) (fams N S ζ κ i) (N.Gall ζ (G0 κ) i)
  | 0, _ => fun J J' x a x' a' p hp p' hp' => by
    --> ⊢ (pair ((fams N S ζ κ 0 J x a) p)) ((fams N S ζ κ 0 J' x' a') p') = N.Gall ζ (G0 κ) 0 J x a x' a' • (if J = J' then (ip p) p' else 0) • (fun x x_1 => tp 0) x x'
    rcases J with _ | J <;> rcases J' with _ | J' <;> try (simp [fams, Gall, G0, start]; done)
    --> hp : p ∈ Sec 0;  hp' : p' ∈ Sec 0
    --> ⊢ (pair ((fams N S ζ κ 0 0 x a) p)) ((fams N S ζ κ 0 0 x' a') p') = N.Gall ζ (G0 κ) 0 0 x a x' a' • (if 0 = 0 then (ip p) p' else 0) • (fun x x_1 => tp 0) x x'
    have : pair (Om : PP Λ) Om = tp 0 := by simp [pair_eq, Om, norm_vac]; /-> ⊢ (mkR fun M m => 1) = tp 0 -/ rfl
    have e : ip p p' = ip 1 p * ip 1 p' := hom_ind (Q := fun p => ip p p' = ip 1 p * ip 1 p') hp (by simp)
      (by simp +contextual [add_mul, mul_assoc]) fun a b e => by simp [mono_eq, show a = 0 ∧ b = 0 by omega]
    simp [fams, Gall, G0, this, e]; /-> ⊢ start κ 0 x' a' • (ip 1) p' • start κ 0 x a • (ip 1) p • tp 0 = (start κ 0 x a * start κ 0 x' a') • ((ip 1) p * (ip 1) p') • tp 0 -/ module
  | i + 1, h => (fams_gram z i (by omega)).next H z (by rw [vv, ha i h, hb i h, v]) (fams_ps H ha hb h) fams_five

theorem fams_rel : ∀ i ≤ N.ns, RelP (fams N S 1 κ i) ∧ RelH (opHam (N.KB i)) (Base (N.KB i) ⊓ Small 0) κ (fams N S 1 κ i)
  | 0, _ => by
    --> ⊢ RelP (fams N S 1 κ 0) ∧ RelH (opHam (N.KB 0)) (Base (N.KB 0) ⊓ Small 0) κ (fams N S 1 κ 0)
    have a (μ) : opP μ (Om : PP Λ) = 0 := by ext : 1; /-> M✝ m✝ : ℕ  ⊢ (at' M✝ m✝) ((opP μ) Om) = (at' M✝ m✝) 0 -/ simp [opP, Om]
    have b : opHam 0 (Om : PP Λ) = 0 := by ext : 1; /-> M✝ m✝ : ℕ  ⊢ (at' M✝ m✝) ((opHam 0) Om) = (at' M✝ m✝) 0 -/ simp [opHam, Om, Ham, Psq, show shell 0 0 = 0 by ext; /-> x✝ : Pt  ⊢ (shell 0 0) x✝ = 0 x✝ -/ simp]
    refine ⟨fun s c μ p _ => by simp [fams, a]; simp [sum_range_succ, start], fun s c p _ => ?_⟩
    --> s c : ℕ;  p : V;  x✝ : p ∈ Sec s
    --> ⊢ (opHam (N.KB 0)) ((fams N S 1 κ 0 s 0 c) p) + κ • (fams N S 1 κ 0 s 0 c) p - (fams N S 1 κ 0 s 4 c) p ∈ Base (N.KB 0) ⊓ Small 0
    by_cases h : s = 0 ∧ c = 0 <;> simp [fams, H.zero, b, start, h]
  | i + 1, h => by
    --> ⊢ RelP (fams N S 1 κ (i + 1)) ∧ RelH (opHam (N.KB (i + 1))) (Base (N.KB (i + 1)) ⊓ Small 0) κ (fams N S 1 κ (i + 1))
    obtain ⟨a, b⟩ := fams_rel i (by omega)
    --> a : RelP (fams N S 1 κ i);  b : RelH (opHam (N.KB i)) (Base (N.KB i) ⊓ Small 0) κ (fams N S 1 κ i)
    rw [hb i h]
    --> ⊢ RelP (fams N S 1 κ (i + 1)) ∧ RelH (opHam (S i).b) (Base (S i).b ⊓ Small 0) κ (fams N S 1 κ (i + 1))
    refine rel_next H (ha i h) (hb i h) h ?_ a (ha i h ▸ b) (fun J x a p => ha i h ▸ (fams_in H ha hb i (by omega) J x a p).1) (fams_ps H ha hb h) fams_five
    --> ⊢ Cov N (48 * i) (fams N S 1 κ i)
    rcases i with _ | i
    --> h : 0 + 1 ≤ N.ns;  a : RelP (fams N S 1 κ 0)
    --> b : RelH (opHam (N.KB 0)) (Base (N.KB 0) ⊓ Small 0) κ (fams N S 1 κ 0)
    --> ⊢ Cov N (48 * 0) (fams N S 1 κ 0)
    · intro K x hx b p
      --> K x : ℕ;  hx : x < 7;  b : ℕ;  p : V
      --> ⊢ (fams N S 1 κ 0 K x b) p = 0 ∨ Port (48 * 0) x ∧ N.flat (ten (48 * 0) x) (sec x K) b = un b
      by_cases h : K = 0 ∧ b = 0 <;> interval_cases x <;> simp [fams, start, h, Port, ten, stp, sec, cls, H.first]
    --> h : i + 1 + 1 ≤ N.ns;  a : RelP (fams N S 1 κ (i + 1))
    --> b : RelH (opHam (N.KB (i + 1))) (Base (N.KB (i + 1)) ⊓ Small 0) κ (fams N S 1 κ (i + 1))
    --> ⊢ Cov N (48 * (i + 1)) (fams N S 1 κ (i + 1))
    · exact cov_next H h

/-- The limit of `‖Z (u ψ + w (H + κ) ψ)‖²`, if `G` is the last Gram matrix. -/
def quad (G : Form) (u w : ℝ) : ℝ := u ^ 2 * G 0 0 0 0 0 + u * w * (G 0 0 0 4 0 + G 0 4 0 0 0) + w ^ 2 * G 0 4 0 4 0


end P
end
end

section -- P.Chain


/-! The chain of phases and checkpoints. -/
open Finset Numerics
set_option autoImplicit false
namespace P.En

noncomputable section
variable (F : Facts) {z n i k J x a w b : ℕ} {A G G' : ℕ → ℕ} {P Q : Form}

theorem dom_le (S : Shape n) {E s : ℕ → ℕ → ℝ} {r : ℕ → ℕ} {m o : ℕ} (hm : m = Numerics.side (slotG n J 0)) (ho : o = spos (slotG n J 0))
    (h : ∀ u < m, ∑ v ∈ range m, |E u v| * r v ≤ 2 * E u u * r u) (hr : ∀ u, 0 < r u) (e : ∀ u v, E u v =
      (G' (o + (u * m + v)) - G (o + (u * m + v)) + G' (o + (v * m + u)) - G (o + (v * m + u))) * 549755813888 - ∑ t ∈ range (min u v + 1), s t u * s t v) :
    Pos fun p q : ℕ × ℕ => (gf n G' - gf n G) J p.1 p.2 q.1 q.2 := by
  let χ (u m : ℕ) : ℝ := if u < m then 1 else 0
  refine (((Pos.sum (range m) fun t => pos_mul fun u => χ t (u + 1) * s t u).add (pos_dom (E := fun u v => χ u m * χ v m * E u v) (range m)
    (fun u => χ u m * 2 * E u u) (r ·) (fun u v => χ u m * χ v m * |E u v|) (by simp [hr]) (fun u v => ?_) (by simp +contextual [χ]) (fun u v => ?_) fun u => ?_)).scale
    (fun p : ℕ × ℕ => χ p.2 (dimension 1 n J p.1)) fun p => colG (slotG n J p.1) p.2).sym (2⁻¹ ^ 40) (by positivity) fun p q => ?_
  --> u v : ℕ  ⊢ χ u m * χ v m * |E u v| = χ v m * χ u m * |E v u|
  · simp only [e, min_comm u, mul_comm (s _ u)]; /-> ⊢ χ u m * χ v m * |(↑(G' (o + (u * m + v))) - ↑(G (o + (u * m + v))) + ↑(G' (o + (v * m + u))) - ↑(G (o + (v * m + u)))) * 549755813888 - ∑ x ∈ range (min v u + 1), s x v * s x u| = χ v m * χ u m * |(↑(G' (o + (v * m + u))) - ↑(G (o + (v * m + u))) + ↑(G' (o + (u * m + v))) - ↑(G (o + (u * m + v)))) * 549755813888 - ∑ t ∈ range (min v u + 1), s t v * s t u| -/ ring_nf
  --> u v : ℕ  ⊢ |χ u m * χ v m * E u v - if u = v then χ u m * 2 * E u u else 0| ≤ χ u m * χ v m * |E u v|
  · simp only [χ]; /-> ⊢ |((if u < m then 1 else 0) * if v < m then 1 else 0) * E u v - if u = v then (if u < m then 1 else 0) * 2 * E u u else 0| ≤ ((if u < m then 1 else 0) * if v < m then 1 else 0) * |E u v| -/ split_ifs <;> first | omega | (simp; done) | subst u; simp [two_mul]
  --> u : ℕ  ⊢ ∑ j ∈ range m, χ u m * χ j m * |E u j| * ↑(r j) ≤ χ u m * 2 * E u u * ↑(r u)
  · by_cases a : u < m
    --> a : u < m
    · simpa [χ, a, sum_ite_of_true] using h u a
    --> a : ¬u < m
    · simp [χ, a]
  --> p q : ℕ × ℕ  ⊢ (long)
  by_cases a : p.2 < dimension 1 n J p.1
  swap; /-> a : ¬p.2 < dimension 1 n J p.1  ⊢ (long) -/ · simp [χ, a, gf]
  --> a : p.2 < dimension 1 n J p.1  ⊢ (long)
  by_cases b : q.2 < dimension 1 n J q.1
  swap; /-> b : ¬q.2 < dimension 1 n J q.1  ⊢ (long) -/ · simp [χ, b, gf]
  --> b : q.2 < dimension 1 n J q.1  ⊢ (long)
  have this (u v) (l : u < m) : ∑ t ∈ range m, χ t (u + 1) * s t u * (χ t (v + 1) * s t v) = ∑ t ∈ range (min u v + 1), s t u * s t v := by
    simp [χ, ← sum_filter]; congr 1; ext; simp; /-> ⊢ (a✝ < m ∧ a✝ ≤ v) ∧ a✝ ≤ u ↔ a✝ ≤ u ∧ a✝ ≤ v -/ omega
  subst hm ho
  --> h : ∀ u < Numerics.side (slotG n J 0), ∑ v ∈ range (Numerics.side (slotG n J 0)), |E u v| * ↑(r v) ≤ 2 * E u u * ↑(r u)
  --> this : ∀ (u v : ℕ), u < Numerics.side (slotG n J 0) → ∑ t ∈ range (Numerics.side (slotG n J 0)), … = …
  --> e : ∀ (u v : ℕ), E u v = (↑(G' (spos (slotG n J 0) + (u * Numerics.side (slotG n J 0) + v))) - ↑(G (spos (slotG n J 0) + (u * Numerics.side (slotG n J 0) + v))) + ↑(G' (spos (slotG n J 0) + (v * Numerics.side (slotG n J 0) + u))) - ↑(G (spos (slotG n J 0) + (v * Numerics.side (slotG n J 0) + u)))) * 549755813888 - …
  --> ⊢ (long)
  simp only [Pi.add_apply, Finset.sum_apply, this, S.at a, S.at b, Pi.sub_apply, gf, atG, add_assoc, e]
  simp [χ, a, b, S.at a, S.at b]; ring

def Upto (z i k : ℕ) (A G : ℕ → ℕ) (P : (ℕ → ℕ → ℕ) → Prop) : Prop := ∀ H, P H → H (k - 1) = A ∧ H k = G ∧
  ∀ j < k, ∃ M, Phase z (1024 * i + 8 * j) (H (j - 1)) (H j) M ∧ M 4 = H (j + 1)
theorem Upto.step {P} (h : Upto z i k A G P) {a b c d e : ℕ → ℕ} (t) (_ : t = 1024 * i + 8 * k) (Y) (hY : Y = a) (Z) (hZ : Z = b)
    (X) (hX : X = c) (O) (hO : O = d) (G') (hG : G' = e) (ha : a = fun u => cellY G (headY t u)) (hb : b = fun u => cellZ z Y (headZ t u))
    (hc : c = fun u => cellX z Y Z (headX t u)) (hd : d = fun u => cellO X (spot (t + 3) u)) (he : e = fun u => cellG A O (headG t u)) : Upto z i (k + 1) G G' fun H => P H ∧ H (k + 1) = G' := by
  subst t ha hb hc hd he
  --> hY : Y = fun u => cellY G (headY (1024 * i + 8 * k) u)
  --> hZ : Z = fun u => cellZ z Y (headZ (1024 * i + 8 * k) u)
  --> hX : X = fun u => cellX z Y Z (headX (1024 * i + 8 * k) u)
  --> hO : O = fun u => cellO X (spot (1024 * i + 8 * k + 3) u)
  --> hG : G' = fun u => cellG A O (headG (1024 * i + 8 * k) u)
  intro H p
  --> H : ℕ → ℕ → ℕ;  p : P H ∧ H (k + 1) = G'
  --> ⊢ H (k + 1 - 1) = G ∧ H (k + 1) = G' ∧ ∀ j < k + 1, ∃ M, Phase z (1024 * i + 8 * j) (H (j - 1)) (H j) M ∧ M 4 = H (j + 1)
  replace h := h H p.1
  --> h : H (k - 1) = A ∧ H k = G ∧ ∀ j < k, ∃ M, Phase z (1024 * i + 8 * j) (H (j - 1)) (H j) M ∧ M 4 = H (j + 1)
  obtain ⟨rfl, rfl, h⟩ := h
  --> hG : G' = fun u => cellG (H (k - 1)) O (headG (1024 * i + 8 * k) u)
  --> h : ∀ j < k, ∃ M, Phase z (1024 * i + 8 * j) (H (j - 1)) (H j) M ∧ M 4 = H (j + 1)
  --> hY : Y = fun u => cellY (H k) (headY (1024 * i + 8 * k) u)  ⊢ H (k + 1 - 1) = H k ∧ …
  exact ⟨rfl, p.2, Nat.forall_lt_succ_right.2 ⟨h, ([Y, Z, X, O].getD · G'), ⟨congrFun hY, congrFun hZ, congrFun hX, congrFun hO, congrFun hG⟩, p.2.symm⟩⟩

section
open Lean Meta
def peelType (Q : Expr) : ℕ → Array Expr → Expr → MetaM (Expr × ℕ)
  | k + 1, xs, .letE n t v b _ => withLocalDeclD n t fun x => do
    withLocalDeclD (n.appendBefore "h") (← mkEq x v) fun h => peelType Q k (xs ++ #[x, h]) (b.instantiate1 x)
  | _, xs, e => return (← mkForallFVars xs (← mkArrow (← mkEq e (mkNatLit 1)) Q), xs.size)
/-- Turns the goal `(let x := v; …; b) = 1 → Q` into `b = 1 → Q`, with `x` and `hx : x = v`. -/
elab "peel_lets" : tactic => Elab.Tactic.liftMetaTactic fun g => do
  let t := (← instantiateMVars (← g.getType)).consumeMData
  let e := t.bindingDomain!.consumeMData.appFn!.appArg!.headBeta
  let (T, n) ← peelType t.bindingBody! 9999 #[] e
  let m ← mkFreshExprSyntheticOpaqueMVar T
  let rec lets (k : ℕ) (p : Expr) : Expr → Expr
    | .letE x t v b _ => .letE x t v (lets (k - 1) (mkApp2 p (.bvar k) (mkApp2 (.const ``Eq.refl [1]) t (.bvar k))) b) false
    | _ => p
  g.assign ((mkExpectedPropHint (.lam `h T (lets (n / 2 - 1) (.bvar (n / 2)) e) .default) (← mkArrow T t)).app m)
  return [(← m.mvarId!.introNP n).2]
/-- Substitutes all but the last `let`, and applies `generalise` to that. This copies the large term only once. -/
elab "last_let" : tactic => Elab.Tactic.liftMetaTactic fun g => do
  let t := (← instantiateMVars (← g.getType)).consumeMData
  let mut e := t.bindingDomain!.consumeMData.appFn!.appArg!.headBeta
  while e.letBody!.isLet do e := e.letBody!.instantiate1 e.letValue!
  let R := mkForall `h .default (mkNatEq e.letBody! (mkNatLit 1)) t.bindingBody!
  let p := mkApp3 (mkConst `P.En.generalise) (← getFVarFromUserName `z) e.letValue! (.lam `f e.letType! R .default)
  let (m, _) ← forallMetaBoundedTelescope (← inferType p) 2
  g.assign (mkAppN p m)
  return m.toList.map (·.mvarId!)
/-- Applies `Upto.step` to each phase in the context, and leaves one of each kind of its equations. -/
elab "link_phases" : tactic => Elab.Tactic.liftMetaTactic fun g => do
  let xs := (← getLCtx).getFVars
  let s := xs.idxOf (← getFVarFromUserName `t1)
  let mut p := xs.back!
  let mut seen : List (Expr × Expr) := []
  for k in List.range ((xs.size - s) / 12) do
    p ← mkAppM ``Upto.step (#[p] ++ xs.extract (s + 12 * k) (s + 12 * k + 12))
    let mut t ← instantiateMVars (← inferType p)
    for _ in List.range 5 do
      let ys := (collectFVars {} t.bindingDomain!).fvarIds.map mkFVar
      let j := mkConst (.str `Numerics s!"junk{k + 1}")
      let T ← withLocalDeclD `j Nat.mkType fun x => mkForallFVars (ys.push x) (t.bindingDomain!.replace fun e => if e == j then some x else none)
      if (seen.lookup T).isNone then seen := (T, ← mkFreshExprMVarAt {} {} T) :: seen
      p := p.app (mkAppN (mkExpectedPropHint (seen.lookup T).get! T) (ys.push j))
      t := t.bindingBody!
  return (← g.note `I p).2 :: seen.map (·.2.mvarId!)
end

def Stretch (z i : ℕ) : Prop := ∃ (H : ℕ → ℕ → ℕ) (d : ℕ), H 0 = CK z i ∧ Words (border (CUT i)) (CK z i) ∧
  d < 128 ∧ PH i d = 32 * CUT (i + 1) ∧ (∀ k < d, PH i k < 32 * CUT (i + 1) ∧ ∀ q < extent i k 4, inRange (H (k + 1) q) = 1) ∧
  (∀ j < d, ∃ M, Phase z (1024 * i + 8 * j) (H (j - 1)) (H j) M ∧ M 4 = H (j + 1)) ∧
  let n := border (CUT (i + 1)); Shape n → PF (gf n (CK z (i + 1)) - gf n (H d))
theorem generalise (f : ℕ → ℕ) (R : (ℕ → ℕ) → Prop) (a : ∀ g : ℕ → ℕ, (∀ i, g i = 1 → Stretch z i) → R g) (b : ∀ i, f i = 1 → Stretch z i) : R f := a f b
theorem call {f g : ℕ → ℕ} (e : f = g) {Q : Prop} (h : f i = 1) (k : g i = 1 → Q) : Q := k (e ▸ h)

set_option allowUnsafeReducibility true in
attribute [local irreducible] Nat.mul Nat.sub Nat.mod Nat.div in
theorem of_chain : chain z = 1 → (∀ o < nterm + 1, 0 < lw z o) ∧ ∀ i < ncut, i < 28 → Stretch z i := by
  delta chain
  last_let
  --> ⊢ ∀ (g : ℕ → ℕ), (∀ (i : ℕ), g i = 1 → Stretch z i) → (if (∀ o < nterm + 1, 0 < (fun o => have n := back o; 9223372036854775808 - ∑ u ∈ range n, (fun u => weightOf z u) (o - n + u) % 9223372036854775808) o) ∧ ∀ h < 7, ∀ i < 4, ncut ≤ 4 * h + i ∨ g (4 * h + i) = 1 then 1 else 0) = 1 → …
  · exact fun f s h => ⟨(yes h).1, fun i l k => s i ((i.div_add_mod 4 ▸ (yes h).2 (i / 4) (by omega) (i % 4) (by omega)).resolve_left l.not_ge)⟩
  intro i
  --> i : ℕ  ⊢ (long)
  peel_lets
  --> n0 : ℕ;  hn0 : n0 = border (CUT i);  G0 : ℕ → ℕ;  hG0 : G0 = fun q => CK z i q;  t1 : ℕ
  --> ht1 : t1 = 1024 * i + 8 * 0;  Y1 Z1 X1 O1 G1 : ℕ → ℕ
  --> hG1 : G1 = fun p => have g := headG t1 p; have n := nparts g; have q := earlier g; have term := fun u => have e := Numerics.pick g u; amplify e (O1 (whereO e)); finish g n (if q = 0 then 9223372036854775808 else G0 (q - 1)) (∑ u ∈ range n, term u)
  --> t2 : ℕ;  ht2 : t2 = 1024 * i + 8 * 1;  Y2 Z2 X2 O2 G2 : ℕ → ℕ
  --> hG2 : G2 = fun p => have g := headG t2 p; have n := nparts g; have q := earlier g; have term := fun u => have e := Numerics.pick g u; amplify e (O2 (whereO e)); finish g n (if q = 0 then 9223372036854775808 else G0 (q - 1)) (∑ u ∈ range n, term u)
  --> t3 : ℕ;  ht3 : t3 = 1024 * i + 8 * 2;  Y3 Z3 X3 O3 G3 : ℕ → ℕ
  --> hG3 : G3 = fun p => have g := headG t3 p; have n := nparts g; have q := earlier g; have term := fun u => have e := Numerics.pick g u; amplify e (O3 (whereO e)); finish g n (if q = 0 then 9223372036854775808 else G1 (q - 1)) (∑ u ∈ range n, term u)
  --> t4 : ℕ;  ht4 : t4 = 1024 * i + 8 * 3;  Y4 Z4 X4 O4 G4 : ℕ → ℕ
  --> hG4 : G4 = fun p => have g := headG t4 p; have n := nparts g; have q := earlier g; have term := fun u => have e := Numerics.pick g u; amplify e (O4 (whereO e)); finish g n (if q = 0 then 9223372036854775808 else G2 (q - 1)) (∑ u ∈ range n, term u)
  --> t5 : ℕ;  ht5 : t5 = 1024 * i + 8 * 4;  Y5 Z5 X5 O5 G5 : ℕ → ℕ
  --> hG5 : G5 = fun p => have g := headG t5 p; have n := nparts g; have q := earlier g; have term := fun u => have e := Numerics.pick g u; amplify e (O5 (whereO e)); finish g n (if q = 0 then 9223372036854775808 else G3 (q - 1)) (∑ u ∈ range n, term u)
  --> t6 : ℕ;  ht6 : t6 = 1024 * i + 8 * 5;  Y6 Z6 X6 O6 G6 : ℕ → ℕ
  --> hG6 : G6 = fun p => have g := headG t6 p; have n := nparts g; have q := earlier g; have term := fun u => have e := Numerics.pick g u; amplify e (O6 (whereO e)); finish g n (if q = 0 then 9223372036854775808 else G4 (q - 1)) (∑ u ∈ range n, term u)
  --> t7 : ℕ;  ht7 : t7 = 1024 * i + 8 * 6;  Y7 Z7 X7 O7 G7 : ℕ → ℕ
  --> hG7 : G7 = fun p => have g := headG t7 p; have n := nparts g; have q := earlier g; have term := fun u => have e := Numerics.pick g u; amplify e (O7 (whereO e)); finish g n (if q = 0 then 9223372036854775808 else G5 (q - 1)) (∑ u ∈ range n, term u)
  --> t8 : ℕ;  ht8 : t8 = 1024 * i + 8 * 7;  Y8 Z8 X8 O8 G8 : ℕ → ℕ
  --> hG8 : G8 = fun p => have g := headG t8 p; have n := nparts g; have q := earlier g; have term := fun u => have e := Numerics.pick g u; amplify e (O8 (whereO e)); finish g n (if q = 0 then 9223372036854775808 else G6 (q - 1)) (∑ u ∈ range n, term u)
  --> t9 : ℕ;  ht9 : t9 = 1024 * i + 8 * 8;  Y9 Z9 X9 O9 G9 : ℕ → ℕ
  --> hG9 : G9 = fun p => have g := headG t9 p; have n := nparts g; have q := earlier g; have term := fun u => have e := Numerics.pick g u; amplify e (O9 (whereO e)); finish g n (if q = 0 then 9223372036854775808 else G7 (q - 1)) (∑ u ∈ range n, term u)
  --> t10 : ℕ;  ht10 : t10 = 1024 * i + 8 * 9;  Y10 Z10 X10 O10 G10 : ℕ → ℕ
  --> hG10 : G10 = fun p => have g := headG t10 p; have n := nparts g; have q := earlier g; have term := fun u => have e := Numerics.pick g u; amplify e (O10 (whereO e)); finish g n (if q = 0 then 9223372036854775808 else G8 (q - 1)) (∑ u ∈ range n, term u)
  --> t11 : ℕ;  ht11 : t11 = 1024 * i + 8 * 10;  Y11 Z11 X11 O11 G11 : ℕ → ℕ
  --> hG11 : G11 = fun p => have g := headG t11 p; have n := nparts g; have q := earlier g; have term := fun u => have e := Numerics.pick g u; amplify e (O11 (whereO e)); finish g n (if q = 0 then 9223372036854775808 else G9 (q - 1)) (∑ u ∈ range n, term u)
  --> t12 : ℕ;  ht12 : t12 = 1024 * i + 8 * 11;  Y12 Z12 X12 O12 G12 : ℕ → ℕ
  --> hG12 : G12 = fun p => have g := headG t12 p; have n := nparts g; have q := earlier g; have term := fun u => have e := Numerics.pick g u; amplify e (O12 (whereO e)); finish g n (if q = 0 then 9223372036854775808 else G10 (q - 1)) (∑ u ∈ range n, term u)
  --> t13 : ℕ;  ht13 : t13 = 1024 * i + 8 * 12;  Y13 Z13 X13 O13 G13 : ℕ → ℕ
  --> hG13 : G13 = fun p => have g := headG t13 p; have n := nparts g; have q := earlier g; have term := fun u => have e := Numerics.pick g u; amplify e (O13 (whereO e)); finish g n (if q = 0 then 9223372036854775808 else G11 (q - 1)) (∑ u ∈ range n, term u)
  --> t14 : ℕ;  ht14 : t14 = 1024 * i + 8 * 13;  Y14 Z14 X14 O14 G14 : ℕ → ℕ
  --> hG14 : G14 = fun p => have g := headG t14 p; have n := nparts g; have q := earlier g; have term := fun u => have e := Numerics.pick g u; amplify e (O14 (whereO e)); finish g n (if q = 0 then 9223372036854775808 else G12 (q - 1)) (∑ u ∈ range n, term u)
  --> t15 : ℕ;  ht15 : t15 = 1024 * i + 8 * 14;  Y15 Z15 X15 O15 G15 : ℕ → ℕ
  --> hG15 : G15 = fun p => have g := headG t15 p; have n := nparts g; have q := earlier g; have term := fun u => have e := Numerics.pick g u; amplify e (O15 (whereO e)); finish g n (if q = 0 then 9223372036854775808 else G13 (q - 1)) (∑ u ∈ range n, term u)
  --> t16 : ℕ;  ht16 : t16 = 1024 * i + 8 * 15;  Y16 Z16 X16 O16 G16 : ℕ → ℕ
  --> hG16 : G16 = fun p => have g := headG t16 p; have n := nparts g; have q := earlier g; have term := fun u => have e := Numerics.pick g u; amplify e (O16 (whereO e)); finish g n (if q = 0 then 9223372036854775808 else G14 (q - 1)) (∑ u ∈ range n, term u)
  --> t17 : ℕ;  ht17 : t17 = 1024 * i + 8 * 16;  Y17 Z17 X17 O17 G17 : ℕ → ℕ
  --> hG17 : G17 = fun p => have g := headG t17 p; have n := nparts g; have q := earlier g; have term := fun u => have e := Numerics.pick g u; amplify e (O17 (whereO e)); finish g n (if q = 0 then 9223372036854775808 else G15 (q - 1)) (∑ u ∈ range n, term u)
  --> t18 : ℕ;  ht18 : t18 = 1024 * i + 8 * 17;  Y18 Z18 X18 O18 G18 : ℕ → ℕ
  --> hG18 : G18 = fun p => have g := headG t18 p; have n := nparts g; have q := earlier g; have term := fun u => have e := Numerics.pick g u; amplify e (O18 (whereO e)); finish g n (if q = 0 then 9223372036854775808 else G16 (q - 1)) (∑ u ∈ range n, term u)
  --> t19 : ℕ;  ht19 : t19 = 1024 * i + 8 * 18;  Y19 Z19 X19 O19 G19 : ℕ → ℕ
  --> hG19 : G19 = fun p => have g := headG t19 p; have n := nparts g; have q := earlier g; have term := fun u => have e := Numerics.pick g u; amplify e (O19 (whereO e)); finish g n (if q = 0 then 9223372036854775808 else G17 (q - 1)) (∑ u ∈ range n, term u)
  --> t20 : ℕ;  ht20 : t20 = 1024 * i + 8 * 19;  Y20 Z20 X20 O20 G20 : ℕ → ℕ
  --> hG20 : G20 = fun p => have g := headG t20 p; have n := nparts g; have q := earlier g; have term := fun u => have e := Numerics.pick g u; amplify e (O20 (whereO e)); finish g n (if q = 0 then 9223372036854775808 else G18 (q - 1)) (∑ u ∈ range n, term u)
  --> t21 : ℕ;  ht21 : t21 = 1024 * i + 8 * 20;  Y21 Z21 X21 O21 G21 : ℕ → ℕ
  --> hG21 : G21 = fun p => have g := headG t21 p; have n := nparts g; have q := earlier g; have term := fun u => have e := Numerics.pick g u; amplify e (O21 (whereO e)); finish g n (if q = 0 then 9223372036854775808 else G19 (q - 1)) (∑ u ∈ range n, term u)
  --> t22 : ℕ;  ht22 : t22 = 1024 * i + 8 * 21;  Y22 Z22 X22 O22 G22 : ℕ → ℕ
  --> hG22 : G22 = fun p => have g := headG t22 p; have n := nparts g; have q := earlier g; have term := fun u => have e := Numerics.pick g u; amplify e (O22 (whereO e)); finish g n (if q = 0 then 9223372036854775808 else G20 (q - 1)) (∑ u ∈ range n, term u)
  --> t23 : ℕ;  ht23 : t23 = 1024 * i + 8 * 22;  Y23 Z23 X23 O23 G23 : ℕ → ℕ
  --> hG23 : G23 = fun p => have g := headG t23 p; have n := nparts g; have q := earlier g; have term := fun u => have e := Numerics.pick g u; amplify e (O23 (whereO e)); finish g n (if q = 0 then 9223372036854775808 else G21 (q - 1)) (∑ u ∈ range n, term u)
  --> t24 : ℕ;  ht24 : t24 = 1024 * i + 8 * 23;  Y24 Z24 X24 O24 G24 : ℕ → ℕ
  --> hG24 : G24 = fun p => have g := headG t24 p; have n := nparts g; have q := earlier g; have term := fun u => have e := Numerics.pick g u; amplify e (O24 (whereO e)); finish g n (if q = 0 then 9223372036854775808 else G22 (q - 1)) (∑ u ∈ range n, term u)
  --> t25 : ℕ;  ht25 : t25 = 1024 * i + 8 * 24;  Y25 Z25 X25 O25 G25 : ℕ → ℕ
  --> hG25 : G25 = fun p => have g := headG t25 p; have n := nparts g; have q := earlier g; have term := fun u => have e := Numerics.pick g u; amplify e (O25 (whereO e)); finish g n (if q = 0 then 9223372036854775808 else G23 (q - 1)) (∑ u ∈ range n, term u)
  --> t26 : ℕ;  ht26 : t26 = 1024 * i + 8 * 25;  Y26 Z26 X26 O26 G26 : ℕ → ℕ
  --> hG26 : G26 = fun p => have g := headG t26 p; have n := nparts g; have q := earlier g; have term := fun u => have e := Numerics.pick g u; amplify e (O26 (whereO e)); finish g n (if q = 0 then 9223372036854775808 else G24 (q - 1)) (∑ u ∈ range n, term u)
  --> t27 : ℕ;  ht27 : t27 = 1024 * i + 8 * 26;  Y27 Z27 X27 O27 G27 : ℕ → ℕ
  --> hG27 : G27 = fun p => have g := headG t27 p; have n := nparts g; have q := earlier g; have term := fun u => have e := Numerics.pick g u; amplify e (O27 (whereO e)); finish g n (if q = 0 then 9223372036854775808 else G25 (q - 1)) (∑ u ∈ range n, term u)
  --> t28 : ℕ;  ht28 : t28 = 1024 * i + 8 * 27;  Y28 Z28 X28 O28 G28 : ℕ → ℕ
  --> hG28 : G28 = fun p => have g := headG t28 p; have n := nparts g; have q := earlier g; have term := fun u => have e := Numerics.pick g u; amplify e (O28 (whereO e)); finish g n (if q = 0 then 9223372036854775808 else G26 (q - 1)) (∑ u ∈ range n, term u)
  --> t29 : ℕ;  ht29 : t29 = 1024 * i + 8 * 28;  Y29 Z29 X29 O29 G29 : ℕ → ℕ
  --> hG29 : G29 = fun p => have g := headG t29 p; have n := nparts g; have q := earlier g; have term := fun u => have e := Numerics.pick g u; amplify e (O29 (whereO e)); finish g n (if q = 0 then 9223372036854775808 else G27 (q - 1)) (∑ u ∈ range n, term u)
  --> t30 : ℕ;  ht30 : t30 = 1024 * i + 8 * 29;  Y30 Z30 X30 O30 G30 : ℕ → ℕ
  --> hG30 : G30 = fun p => have g := headG t30 p; have n := nparts g; have q := earlier g; have term := fun u => have e := Numerics.pick g u; amplify e (O30 (whereO e)); finish g n (if q = 0 then 9223372036854775808 else G28 (q - 1)) (∑ u ∈ range n, term u)
  --> t31 : ℕ;  ht31 : t31 = 1024 * i + 8 * 30;  Y31 Z31 X31 O31 G31 : ℕ → ℕ
  --> hG31 : G31 = fun p => have g := headG t31 p; have n := nparts g; have q := earlier g; have term := fun u => have e := Numerics.pick g u; amplify e (O31 (whereO e)); finish g n (if q = 0 then 9223372036854775808 else G29 (q - 1)) (∑ u ∈ range n, term u)
  --> t32 : ℕ;  ht32 : t32 = 1024 * i + 8 * 31;  Y32 Z32 X32 O32 G32 : ℕ → ℕ
  --> hG32 : G32 = fun p => have g := headG t32 p; have n := nparts g; have q := earlier g; have term := fun u => have e := Numerics.pick g u; amplify e (O32 (whereO e)); finish g n (if q = 0 then 9223372036854775808 else G30 (q - 1)) (∑ u ∈ range n, term u)
  --> t33 : ℕ;  ht33 : t33 = 1024 * i + 8 * 32;  Y33 Z33 X33 O33 G33 : ℕ → ℕ
  --> hG33 : G33 = fun p => have g := headG t33 p; have n := nparts g; have q := earlier g; have term := fun u => have e := Numerics.pick g u; amplify e (O33 (whereO e)); finish g n (if q = 0 then 9223372036854775808 else G31 (q - 1)) (∑ u ∈ range n, term u)
  --> t34 : ℕ;  ht34 : t34 = 1024 * i + 8 * 33;  Y34 Z34 X34 O34 G34 : ℕ → ℕ
  --> hG34 : G34 = fun p => have g := headG t34 p; have n := nparts g; have q := earlier g; have term := fun u => have e := Numerics.pick g u; amplify e (O34 (whereO e)); finish g n (if q = 0 then 9223372036854775808 else G32 (q - 1)) (∑ u ∈ range n, term u)
  --> t35 : ℕ;  ht35 : t35 = 1024 * i + 8 * 34;  Y35 Z35 X35 O35 G35 : ℕ → ℕ
  --> hG35 : G35 = fun p => have g := headG t35 p; have n := nparts g; have q := earlier g; have term := fun u => have e := Numerics.pick g u; amplify e (O35 (whereO e)); finish g n (if q = 0 then 9223372036854775808 else G33 (q - 1)) (∑ u ∈ range n, term u)
  --> t36 : ℕ;  ht36 : t36 = 1024 * i + 8 * 35;  Y36 Z36 X36 O36 G36 : ℕ → ℕ
  --> hG36 : G36 = fun p => have g := headG t36 p; have n := nparts g; have q := earlier g; have term := fun u => have e := Numerics.pick g u; amplify e (O36 (whereO e)); finish g n (if q = 0 then 9223372036854775808 else G34 (q - 1)) (∑ u ∈ range n, term u)
  --> t37 : ℕ;  ht37 : t37 = 1024 * i + 8 * 36;  Y37 Z37 X37 O37 G37 : ℕ → ℕ
  --> hG37 : G37 = fun p => have g := headG t37 p; have n := nparts g; have q := earlier g; have term := fun u => have e := Numerics.pick g u; amplify e (O37 (whereO e)); finish g n (if q = 0 then 9223372036854775808 else G35 (q - 1)) (∑ u ∈ range n, term u)
  --> t38 : ℕ;  ht38 : t38 = 1024 * i + 8 * 37;  Y38 Z38 X38 O38 G38 : ℕ → ℕ
  --> hG38 : G38 = fun p => have g := headG t38 p; have n := nparts g; have q := earlier g; have term := fun u => have e := Numerics.pick g u; amplify e (O38 (whereO e)); finish g n (if q = 0 then 9223372036854775808 else G36 (q - 1)) (∑ u ∈ range n, term u)
  --> t39 : ℕ;  ht39 : t39 = 1024 * i + 8 * 38;  Y39 Z39 X39 O39 G39 : ℕ → ℕ
  --> hG39 : G39 = fun p => have g := headG t39 p; have n := nparts g; have q := earlier g; have term := fun u => have e := Numerics.pick g u; amplify e (O39 (whereO e)); finish g n (if q = 0 then 9223372036854775808 else G37 (q - 1)) (∑ u ∈ range n, term u)
  --> t40 : ℕ;  ht40 : t40 = 1024 * i + 8 * 39;  Y40 Z40 X40 O40 G40 : ℕ → ℕ
  --> hG40 : G40 = fun p => have g := headG t40 p; have n := nparts g; have q := earlier g; have term := fun u => have e := Numerics.pick g u; amplify e (O40 (whereO e)); finish g n (if q = 0 then 9223372036854775808 else G38 (q - 1)) (∑ u ∈ range n, term u)
  --> t41 : ℕ;  ht41 : t41 = 1024 * i + 8 * 40;  Y41 Z41 X41 O41 G41 : ℕ → ℕ
  --> hG41 : G41 = fun p => have g := headG t41 p; have n := nparts g; have q := earlier g; have term := fun u => have e := Numerics.pick g u; amplify e (O41 (whereO e)); finish g n (if q = 0 then 9223372036854775808 else G39 (q - 1)) (∑ u ∈ range n, term u)
  --> t42 : ℕ;  ht42 : t42 = 1024 * i + 8 * 41;  Y42 Z42 X42 O42 G42 : ℕ → ℕ
  --> hG42 : G42 = fun p => have g := headG t42 p; have n := nparts g; have q := earlier g; have term := fun u => have e := Numerics.pick g u; amplify e (O42 (whereO e)); finish g n (if q = 0 then 9223372036854775808 else G40 (q - 1)) (∑ u ∈ range n, term u)
  --> t43 : ℕ;  ht43 : t43 = 1024 * i + 8 * 42;  Y43 Z43 X43 O43 G43 : ℕ → ℕ
  --> hG43 : G43 = fun p => have g := headG t43 p; have n := nparts g; have q := earlier g; have term := fun u => have e := Numerics.pick g u; amplify e (O43 (whereO e)); finish g n (if q = 0 then 9223372036854775808 else G41 (q - 1)) (∑ u ∈ range n, term u)
  --> t44 : ℕ;  ht44 : t44 = 1024 * i + 8 * 43;  Y44 Z44 X44 O44 G44 : ℕ → ℕ
  --> hG44 : G44 = fun p => have g := headG t44 p; have n := nparts g; have q := earlier g; have term := fun u => have e := Numerics.pick g u; amplify e (O44 (whereO e)); finish g n (if q = 0 then 9223372036854775808 else G42 (q - 1)) (∑ u ∈ range n, term u)
  --> t45 : ℕ;  ht45 : t45 = 1024 * i + 8 * 44;  Y45 Z45 X45 O45 G45 : ℕ → ℕ
  --> hG45 : G45 = fun p => have g := headG t45 p; have n := nparts g; have q := earlier g; have term := fun u => have e := Numerics.pick g u; amplify e (O45 (whereO e)); finish g n (if q = 0 then 9223372036854775808 else G43 (q - 1)) (∑ u ∈ range n, term u)
  --> t46 : ℕ;  ht46 : t46 = 1024 * i + 8 * 45;  Y46 Z46 X46 O46 G46 : ℕ → ℕ
  --> hG46 : G46 = fun p => have g := headG t46 p; have n := nparts g; have q := earlier g; have term := fun u => have e := Numerics.pick g u; amplify e (O46 (whereO e)); finish g n (if q = 0 then 9223372036854775808 else G44 (q - 1)) (∑ u ∈ range n, term u)
  --> t47 : ℕ;  ht47 : t47 = 1024 * i + 8 * 46;  Y47 Z47 X47 O47 G47 : ℕ → ℕ
  --> hG47 : G47 = fun p => have g := headG t47 p; have n := nparts g; have q := earlier g; have term := fun u => have e := Numerics.pick g u; amplify e (O47 (whereO e)); finish g n (if q = 0 then 9223372036854775808 else G45 (q - 1)) (∑ u ∈ range n, term u)
  --> t48 : ℕ;  ht48 : t48 = 1024 * i + 8 * 47;  Y48 Z48 X48 O48 G48 : ℕ → ℕ
  --> hG48 : G48 = fun p => have g := headG t48 p; have n := nparts g; have q := earlier g; have term := fun u => have e := Numerics.pick g u; amplify e (O48 (whereO e)); finish g n (if q = 0 then 9223372036854775808 else G46 (q - 1)) (∑ u ∈ range n, term u)
  --> t49 : ℕ;  ht49 : t49 = 1024 * i + 8 * 48;  Y49 Z49 X49 O49 G49 : ℕ → ℕ
  --> hG49 : G49 = fun p => have g := headG t49 p; have n := nparts g; have q := earlier g; have term := fun u => have e := Numerics.pick g u; amplify e (O49 (whereO e)); finish g n (if q = 0 then 9223372036854775808 else G47 (q - 1)) (∑ u ∈ range n, term u)
  --> t50 : ℕ;  ht50 : t50 = 1024 * i + 8 * 49;  Y50 Z50 X50 O50 G50 : ℕ → ℕ
  --> hG50 : G50 = fun p => have g := headG t50 p; have n := nparts g; have q := earlier g; have term := fun u => have e := Numerics.pick g u; amplify e (O50 (whereO e)); finish g n (if q = 0 then 9223372036854775808 else G48 (q - 1)) (∑ u ∈ range n, term u)
  --> t51 : ℕ;  ht51 : t51 = 1024 * i + 8 * 50;  Y51 Z51 X51 O51 G51 : ℕ → ℕ
  --> hG51 : G51 = fun p => have g := headG t51 p; have n := nparts g; have q := earlier g; have term := fun u => have e := Numerics.pick g u; amplify e (O51 (whereO e)); finish g n (if q = 0 then 9223372036854775808 else G49 (q - 1)) (∑ u ∈ range n, term u)
  --> t52 : ℕ;  ht52 : t52 = 1024 * i + 8 * 51;  Y52 Z52 X52 O52 G52 : ℕ → ℕ
  --> hG52 : G52 = fun p => have g := headG t52 p; have n := nparts g; have q := earlier g; have term := fun u => have e := Numerics.pick g u; amplify e (O52 (whereO e)); finish g n (if q = 0 then 9223372036854775808 else G50 (q - 1)) (∑ u ∈ range n, term u)
  --> t53 : ℕ;  ht53 : t53 = 1024 * i + 8 * 52;  Y53 Z53 X53 O53 G53 : ℕ → ℕ
  --> hG53 : G53 = fun p => have g := headG t53 p; have n := nparts g; have q := earlier g; have term := fun u => have e := Numerics.pick g u; amplify e (O53 (whereO e)); finish g n (if q = 0 then 9223372036854775808 else G51 (q - 1)) (∑ u ∈ range n, term u)
  --> t54 : ℕ;  ht54 : t54 = 1024 * i + 8 * 53;  Y54 Z54 X54 O54 G54 : ℕ → ℕ
  --> hG54 : G54 = fun p => have g := headG t54 p; have n := nparts g; have q := earlier g; have term := fun u => have e := Numerics.pick g u; amplify e (O54 (whereO e)); finish g n (if q = 0 then 9223372036854775808 else G52 (q - 1)) (∑ u ∈ range n, term u)
  --> t55 : ℕ;  ht55 : t55 = 1024 * i + 8 * 54;  Y55 Z55 X55 O55 G55 : ℕ → ℕ
  --> hG55 : G55 = fun p => have g := headG t55 p; have n := nparts g; have q := earlier g; have term := fun u => have e := Numerics.pick g u; amplify e (O55 (whereO e)); finish g n (if q = 0 then 9223372036854775808 else G53 (q - 1)) (∑ u ∈ range n, term u)
  --> t56 : ℕ;  ht56 : t56 = 1024 * i + 8 * 55;  Y56 Z56 X56 O56 G56 : ℕ → ℕ
  --> hG56 : G56 = fun p => have g := headG t56 p; have n := nparts g; have q := earlier g; have term := fun u => have e := Numerics.pick g u; amplify e (O56 (whereO e)); finish g n (if q = 0 then 9223372036854775808 else G54 (q - 1)) (∑ u ∈ range n, term u)
  --> t57 : ℕ;  ht57 : t57 = 1024 * i + 8 * 56;  Y57 Z57 X57 O57 G57 : ℕ → ℕ
  --> hG57 : G57 = fun p => have g := headG t57 p; have n := nparts g; have q := earlier g; have term := fun u => have e := Numerics.pick g u; amplify e (O57 (whereO e)); finish g n (if q = 0 then 9223372036854775808 else G55 (q - 1)) (∑ u ∈ range n, term u)
  --> t58 : ℕ;  ht58 : t58 = 1024 * i + 8 * 57;  Y58 Z58 X58 O58 G58 : ℕ → ℕ
  --> hG58 : G58 = fun p => have g := headG t58 p; have n := nparts g; have q := earlier g; have term := fun u => have e := Numerics.pick g u; amplify e (O58 (whereO e)); finish g n (if q = 0 then 9223372036854775808 else G56 (q - 1)) (∑ u ∈ range n, term u)
  --> G : ℕ → ℕ → ℕ;  last : ℕ;  hlast : last = depth i;  dominated : ℕ → ℕ
  --> ⊢ (if last ≤ 58 ∧ (∀ J < ng n0, ∀ x < 8, ∀ w < 8, mirrored z i n0 J x w = 1) ∧ PH i last = 32 * CUT (i + 1) ∧ (∀ k < last, PH i k < 32 * CUT (i + 1) ∧ ∀ q < extent i k 4, inRange (G (k + 1) q) = 1) ∧ ∀ J < ng (border (CUT (i + 1))), dominated (slotG (border (CUT (i + 1))) J 0) = 1 then 1 else 0) = 1 → Stretch z i
  have I : Upto z i 0 G0 G0 (· 0 = G0) := fun H p => ⟨p, p, fun j k => (j.not_lt_zero k).elim⟩
  link_phases
  any_goals
    fail_if_success have := I
    intros
    set_option simprocs false in simp only [cellY, cellZ, cellX, cellO, cellG, dotN, mixN, adr, word, never, lw, mulP, mulC, mulF]
  replace I := (I G (by
    repeat refine ⟨?_, congrFun hG _⟩
    --> ⊢ G 0 = G0
    exact congrFun hG 0)).2.2
  --> I : ∀ j < ⋯ + 1 + 1 + 1 + 1 + 1 + 1 + 1 + 1 + 1 + 1 + 1 + 1 + 1 + 1 + 1 + 1 + 1 + 1 + 1 + 1 + 1 + 1 + 1 + 1 + 1 + 1 + 1 + 1 + 1 + 1 + 1 + 1 + 1 + 1 + 1 + 1 + 1 + 1 + 1 + 1 + 1 + 1 + 1 + 1 + 1 + 1 + 1 + 1, ∃ M, Phase z (1024 * i + 8 * j) (G (j - 1)) (G j) M ∧ M 4 = G (j + 1)
  replace hG : G 0 = G0 := congrFun hG 0
  clear * - I hG hG0 hn0 hdominated
  subst hn0
  --> ⊢ (if last ≤ 58 ∧ (∀ J < ng (border (CUT i)), ∀ x < 8, ∀ w < 8, mirrored z i (border (CUT i)) J x w = 1) ∧ … then 1 else 0) = 1 → Stretch z i
  intro h
  --> h : (if last ≤ 58 ∧ (∀ J < ng (border (CUT i)), ∀ x < 8, ∀ w < 8, mirrored z i (border (CUT i)) J x w = 1) ∧ PH i last = 32 * CUT (i + 1) ∧ (∀ k < last, PH i k < 32 * CUT (i + 1) ∧ ∀ q < extent i k 4, inRange (G (k + 1) q) = 1) ∧ ∀ J < ng (border (CUT (i + 1))), dominated (slotG (border (CUT (i + 1))) J 0) = 1 then 1 else 0) = 1
  obtain ⟨l, a, b, c, d⟩ := yes h
  --> l : last ≤ 58
  --> a : ∀ J < ng (border (CUT i)), ∀ x < 8, ∀ w < 8, mirrored z i (border (CUT i)) J x w = 1
  --> b : PH i last = 32 * CUT (i + 1)
  --> c : ∀ k < last, PH i k < 32 * CUT (i + 1) ∧ ∀ q < extent i k 4, inRange (G (k + 1) q) = 1
  --> d : ∀ J < ng (border (CUT (i + 1))), dominated (slotG (border (CUT (i + 1))) J 0) = 1
  refine ⟨G, _, hG.trans hG0, fun _ _ _ _ _ p q => yes (a _ (of_dim p).1 _ (of_dim p).2.1 _ (of_dim q).2.1) _ p _ q, by omega, b, c, fun j k => I j (k.trans_le l), fun W J => ?_⟩
  --> W : Shape (border (CUT (i + 1)));  J : ℕ
  --> ⊢ Pos fun p q => (gf (border (CUT (i + 1))) (CK z (i + 1)) - gf (border (CUT (i + 1))) (G last)) J p.1 p.2 q.1 q.2
  by_cases hJ : J < ng (border (CUT (i + 1)))
  swap; /-> hJ : ¬J < ng (border (CUT (i + 1))) -/ · simpa [gf, dimension, hJ] using pos_mul 0
  --> hJ : J < ng (border (CUT (i + 1)))
  refine call hdominated (d J hJ) ?_
  clear * - W
  peel_lets
  --> m : ℕ;  hm : m = Numerics.side (slotG (border (CUT (i + 1))) J 0);  given : ℕ → ℕ
  --> hgiven : given = fun p => CK z (i + 1) (spos (slotG (border (CUT (i + 1))) J 0) + p);  found : ℕ → ℕ
  --> hfound : found = fun p => G last (spos (slotG (border (CUT (i + 1))) J 0) + p);  wt : ℕ → ℕ
  --> hwt : wt = fun u => isqrt (given (u * m + u) - found (u * m + u)) 0 2147483648 + 1
  --> product : ℕ → ℕ → ℕ;  hproduct : product = fun x y => x * y + 2199023255552 - 1048576 * (x + y)
  --> lower : ℕ → ℕ → ℕ
  --> hlower : lower = fun u v => if v ≤ u then ∑ t ∈ range (v + 1), product (min (chain.CH m given found wt product (u * m + t)) 2097152) (min (chain.CH m given found wt product (v * m + t)) 2097152) else 0
  --> square : ℕ → ℕ → ℝ
  --> hsquare : square = fun u v => (↑(lower (max u v) (min u v)) - ↑((min u v + 1) * 1099511627776)) * ↑(wt u * wt v)
  --> rest : ℕ → ℕ → ℝ
  --> hrest : rest = fun u v => (↑(given (u * m + v)) - ↑(found (u * m + v)) + ↑(given (v * m + u)) - ↑(found (v * m + u))) * 549755813888 - square u v
  --> inv : ℕ → ℕ;  hinv : inv = fun u => 1099511627776 / wt u + 1
  --> ⊢ (if ∀ u < m, ∑ v ∈ range m, |rest u v| * ↑(inv v) ≤ 2 * rest u u * ↑(inv u) then 1 else 0) = 1 → …
  intro h
  --> h : (if ∀ u < m, ∑ v ∈ range m, |rest u v| * ↑(inv v) ≤ 2 * rest u u * ↑(inv u) then 1 else 0) = 1
  obtain ⟨CH, hlower⟩ : ∃ CH : ℕ → ℕ, lower = fun u v => if v ≤ u then ∑ t ∈ range (v + 1), product (min (CH (u * m + t)) 2097152) (min (CH (v * m + t)) 2097152) else 0 := ⟨_, hlower⟩
  refine dom_le W hm rfl (s := fun t u => ((min (CH (u * m + t)) 2097152 : ℕ) - 2 ^ 20) * wt u) (yes h) (by simp [hinv]) fun u v => ?_
  --> u v : ℕ  ⊢ (long)
  have (x y : ℕ) (a : x ≤ 2097152) (b : y ≤ 2097152) : (product x y : ℝ) = (x - 2 ^ 20) * (y - 2 ^ 20) + 2 ^ 40 := by
    rw [hproduct, Nat.cast_sub (by nlinarith only [a, b, (x * y).zero_le])]; push_cast; /-> ⊢ ↑x * ↑y + 2199023255552 - 1048576 * (↑x + ↑y) = (↑x - 2 ^ 20) * (↑y - 2 ^ 20) + 2 ^ 40 -/ ring
  simp only [hrest, congrFun hgiven, congrFun hfound, hsquare, hlower, min_le_max, if_true, Nat.cast_sum, this _ _ (min_le_right ..) (min_le_right ..),
    sum_add_distrib, sum_const, card_range, nsmul_eq_mul]
  norm_num only [Nat.cast_mul, add_sub_cancel_right, sum_mul]
  refine congrArg _ (sum_congr rfl fun t _ => ?_)
  --> t : ℕ;  x✝ : t ∈ range (min u v + 1)
  --> ⊢ (↑(min (CH (max u v * m + t)) 2097152) - 1048576) * (↑(min (CH (min u v * m + t)) 2097152) - 1048576) * (↑(wt u) * ↑(wt v)) = (↑(min (CH (u * m + t)) 2097152) - 1048576) * ↑(wt u) * ((↑(min (CH (v * m + t)) 2097152) - 1048576) * ↑(wt v))
  rcases le_total u v with l | l <;> simp only [l, max_eq_left, max_eq_right, min_eq_left, min_eq_right] <;> ring

def Good (n : ℕ) (P : Form) (G : ℕ → ℕ) : Prop := (Shape n ∧ Words n G) ∧ PF (Fm n (gf n G) - P)
def ends := F.2.2.2.2.2.2.2.2.1

include F
theorem good_step {M t} (R : Words (source n) G → Run z t n A G M) (hn : active n = 1) (h : Good (source n) P G)
    (k : adds n = 1 ∧ Good (n - 3) Q A ∨ adds n ≠ 1 ∧ Q = 0) : Good n (Q + net.push (zeta z) n P) (M 4) := by
  refine ⟨⟨shape F hn, (R h.1.2).words F hn fun e => (k.resolve_right (·.1 e)).2.1.2⟩, fun J => ?_⟩
  --> J : ℕ  ⊢ Pos fun p q => (Fm n (gf n (M 4)) - (Q + net.push (zeta z) n P)) J p.1 p.2 q.1 q.2
  have := (step_le F hn (R h.1.2) J).add (h.2.push (N := net) (ζ := zeta z) (n := n) J)
  --> this : Pos ((fun p q => (Fm n (gf n (M 4)) - (net.push (zeta z) n (Fm (source n) (gf (source n) G)) + if adds n = 1 then Fm (n - 3) (gf (n - 3) A) else 0)) J p.1 p.2 q.1 q.2) + fun p q => net.push (zeta z) n (Fm (source n) (gf (source n) G) - P) J p.1 p.2 q.1 q.2)
  rw [sub_eq_neg_add _ P, ← neg_one_smul ℝ, push_lin] at this
  --> this : Pos (… + fun p q => (-1 • net.push (zeta z) n P + net.push (zeta z) n (Fm (source n) (gf (source n) G))) J p.1 p.2 q.1 q.2)
  rcases k with ⟨k, g⟩ | ⟨k, rfl⟩
  --> k : adds n = 1;  g : Good (n - 3) Q A
  · convert this.add (g.2 J); simp [k]; /-> x✝¹ x✝ : ℕ × ℕ  ⊢ (long) -/ ring
  --> k : adds n ≠ 1  ⊢ Pos fun p q => (Fm n (gf n (M 4)) - (0 + net.push (zeta z) n P)) J p.1 p.2 q.1 q.2
  · convert this; simp [k]; /-> x✝¹ x✝ : ℕ × ℕ  ⊢ Fm n (gf n (M 4)) J x✝¹.1 x✝¹.2 x✝.1 x✝.2 - net.push (zeta z) n P J x✝¹.1 x✝¹.2 x✝.1 x✝.2 = Fm n (gf n (M 4)) J x✝¹.1 x✝¹.2 x✝.1 x✝.2 + -net.push (zeta z) n P J x✝¹.1 x✝¹.2 x✝.1 x✝.2 -/ ring

theorem good_cut (c : chain z = 1) (hi : i < ncut) (S : Stretch z i)
    (h : Good (border (CUT i)) (net.Gall (zeta z) P (CUT i)) (CK z i)) : let n := border (CUT (i + 1))
    Shape n ∧ PF (Fm n (gf n (CK z (i + 1))) - net.Gall (zeta z) P (CUT (i + 1))) := by
  obtain ⟨H, d, e, -, ld, l, o, R, S⟩ := S
  --> H : ℕ → ℕ → ℕ;  d : ℕ;  e : H 0 = CK z i;  ld : d < 128;  l : PH i d = 32 * CUT (i + 1)
  --> o : ∀ k < d, PH i k < 32 * CUT (i + 1) ∧ ∀ q < extent i k 4, inRange (H (k + 1) q) = 1
  --> R : ∀ j < d, ∃ M, Phase z (1024 * i + 8 * j) (H (j - 1)) (H j) M ∧ M 4 = H (j + 1)
  --> S : have n := border (CUT (i + 1)); Shape n → PF (gf n (CK z (i + 1)) - gf n (H d))
  suffices g : Good (border (CUT (i + 1))) (net.Gall (zeta z) P (CUT (i + 1))) (H d) from
    ⟨g.1.1, fun J => by convert (g.2 J).add ((S g.1.1 J).scale (SC (border (CUT (i + 1))) ·.1) id); simp [Fm]; /-> g : Good (border (CUT (i + 1))) (net.Gall (zeta z) P (CUT (i + 1))) (H d);  J : ℕ;  x✝¹ x✝ : ℕ × ℕ  ⊢ (long) -/ ring⟩
  let p (s) := net.Gpre (zeta z) s (net.Gall (zeta z) P s)
  let q (s j) := net.push (zeta z) (48 * s + 3 * j) (p s j)
  suffices ∀ k ≤ d, ∃ s j t, PH i k = 32 * s + 2 * j + t ∧ t < 2 ∧ j < 15 ∧ j ≤ NLEV s - 1 ∧
      Good (source (48 * s + 3 * j + t)) (if t = 0 then p s j else q s j) (H k) ∧
      (0 < j → Good (48 * s + 3 * j - 1) (∑ u ∈ range j, net.push (zeta z) (48 * s + 3 * u + 2) (q s u)) (H (k - t))) by
    --> this : ∀ k ≤ d, ∃ s j t, PH i k = 32 * s + 2 * j + t ∧ t < 2 ∧ j < 15 ∧ j ≤ NLEV s - 1 ∧ Good (source (48 * s + 3 * j + t)) (if t = 0 then p s j else q s j) (H k) ∧ (0 < j → Good (48 * s + 3 * j - 1) (∑ u ∈ range j, net.push (zeta z) (48 * s + 3 * u + 2) (q s u)) (H (k - t)))
    obtain ⟨s, j, t, e, a, b, -, g, -⟩ := this d le_rfl
    --> s j t : ℕ;  e : PH i d = 32 * s + 2 * j + t;  a : t < 2;  b : j < 15
    --> g : Good (source (48 * s + 3 * j + t)) (if t = 0 then p s j else q s j) (H d)
    obtain ⟨rfl, rfl, rfl⟩ : s = CUT (i + 1) ∧ j = 0 ∧ t = 0 := by omega
    simpa [source, p, Net.Gpre] using g
  intro k hk
  --> k : ℕ;  hk : k ≤ d
  induction k with
  --> hk : 0 ≤ d
  --> ⊢ ∃ s j t, PH i 0 = 32 * s + 2 * j + t ∧ t < 2 ∧ j < 15 ∧ j ≤ NLEV s - 1 ∧ Good (source (48 * s + 3 * j + t)) (if t = 0 then p s j else q s j) (H 0) ∧ (0 < j → Good (48 * s + 3 * j - 1) … (H (0 - t)))
  | zero => exact ⟨CUT i, 0, 0, by rw [PH]; simp, by simpa [source, e]⟩
  | succ k ih =>
  --> ih : k ≤ d → ∃ s j t, PH i k = 32 * s + 2 * j + t ∧ t < 2 ∧ j < 15 ∧ j ≤ NLEV s - 1 ∧ Good (source (48 * s + 3 * j + t)) (if t = 0 then p s j else q s j) (H k) ∧ (0 < j → Good (48 * s + 3 * j - 1) (∑ u ∈ range j, net.push (zeta z) (48 * s + 3 * u + 2) (q s u)) (H (k - t)))
  --> hk : k + 1 ≤ d
  --> ⊢ ∃ s j t, PH i (k + 1) = 32 * s + 2 * j + t ∧ t < 2 ∧ j < 15 ∧ j ≤ NLEV s - 1 ∧ Good (source (48 * s + 3 * j + t)) (if t = 0 then p s j else q s j) (H (k + 1)) ∧ (0 < j → Good (48 * s + 3 * j - 1) … (H (k + 1 - t)))
  obtain ⟨s, j, t, e, ht, hj, lj, g, a⟩ := ih (by omega)
  --> s j t : ℕ;  e : PH i k = 32 * s + 2 * j + t;  ht : t < 2;  hj : j < 15;  lj : j ≤ NLEV s - 1
  --> g : Good (source (48 * s + 3 * j + t)) (if t = 0 then p s j else q s j) (H k)
  --> a : 0 < j → Good (48 * s + 3 * j - 1) (∑ u ∈ range j, net.push (zeta z) (48 * s + 3 * u + 2) (q s u)) (H (k - t))
  obtain ⟨M, R, m⟩ := R k hk
  --> M : ℕ → ℕ → ℕ;  R : Phase z (1024 * i + 8 * k) (H (k - 1)) (H k) M;  m : M 4 = H (k + 1)
  obtain ⟨lt, o⟩ := o k hk
  --> lt : PH i k < 32 * CUT (i + 1);  o : ∀ q < extent i k 4, inRange (H (k + 1) q) = 1
  have hs : s < nsite := by have := (ends F).1.2.2.2 i hi; /-> this : CUT (i + 1) ≤ nsite -/ omega
  have L := ((glob F).2.2.2 s hs).2
  --> L : 0 < NLEV s ∧ NLEV s ≤ 15
  have st (u) (hu : u < 3 ∧ min u 1 = t) {P Q} := good_step F (n := 48 * s + 3 * j + u) (P := P) (Q := Q) (A := H (k - 1)) (G := H k) (M := M) (z := z) (fun W => by
    --> h : Good (border (CUT i)) (net.Gall (zeta z) P✝ (CUT i)) (CK z i);  u : ℕ;  hu : u < 3 ∧ min u 1 = t
    --> Q : Form;  W : Words (source (48 * s + 3 * j + u)) (H k)
    --> ⊢ Run z (?m.717 u hu) (48 * s + 3 * j + u) (H (k - 1)) (H k) M
    have : phase (48 * s + 3 * j + u) = PH i k := by rw [phase]; /-> ⊢ (48 * s + 3 * j + u) / 3 * 2 + min ((48 * s + 3 * j + u) % 3) 1 = PH i k -/ omega
    exact ⟨R, fun v l => by rw [OR, this]; congr <;> omega, (of_chain c).1, W, by simpa only [extent, this, m, extentG, if_pos lt] using o⟩)
    (if_pos (by rw [show (48 * s + 3 * j + u) / 48 = s by omega]; /-> h : Good (border (CUT i)) (net.Gall (zeta z) P✝ (CUT i)) (CK z i);  u : ℕ;  hu : u < 3 ∧ min u 1 = t;  Q : Form  ⊢ 48 * s + 3 * j + u < 48 * nsite ∧ (48 * s + 3 * j + u) % 48 < 3 * NLEV s -/ omega))
  --> st : ∀ (u : ℕ), u < 3 ∧ min u 1 = t → ∀ {P Q : Form}, Good (source (48 * s + 3 * j + u)) P (H k) → adds (48 * s + 3 * j + u) = 1 ∧ Good (48 * s + 3 * j + u - 3) Q (H (k - 1)) ∨ adds (48 * s + 3 * j + u) ≠ 1 ∧ Q = 0 → Good (48 * s + 3 * j + u) (Q + net.push (zeta z) (48 * s + 3 * j + u) P) (M 4)
  have src (s j u) (h : j < 16 ∧ u < 3) : source (48 * s + 3 * j + u) = if 0 < u then 48 * s + 3 * j else if j = 0 then border s else 48 * s + 3 * j - 2 := by
    clear * - h; unfold source; /-> ⊢ (if (48 * s + 3 * j + u) % 48 = 0 then border ((48 * s + 3 * j + u) / 48) else if (48 * s + 3 * j + u) % 3 = 0 then 48 * s + 3 * j + u - 2 else 48 * s + 3 * j + u - (48 * s + 3 * j + u) % 3) = … -/ split_ifs <;> first | omega | congr 1; omega
  have ad (u) (h : u < 3) : adds (48 * s + 3 * j + u) = 1 ↔ u = 2 ∧ 0 < j := by clear * - h hj; simp [adds]; /-> ⊢ (48 * s + 3 * j + u) % 3 = 2 ∧ 2 < (48 * s + 3 * j + u) % 48 ↔ u = 2 ∧ 0 < j -/ omega
  rw [PH]
  --> ⊢ ∃ s j t, (if k + 1 = 0 then 32 * CUT i else if PH i (k + 1 - 1) < 32 * CUT (i + 1) then after (PH i (k + 1 - 1)) else PH i (k + 1 - 1)) = 32 * s + 2 * j + t ∧ …
  simp only [k.add_one_ne_zero, if_false, Nat.add_sub_cancel, if_pos lt, after, show PH i k / 32 = s by omega, m] at st ⊢
  --> st : ∀ (u : ℕ), u < 3 ∧ min u 1 = t → ∀ {P Q : Form}, … → … → Good (48 * s + 3 * j + u) … (H (k + 1))
  --> ⊢ ∃ s_1 j t, (if PH i k % 32 + 1 < 2 * NLEV s then PH i k + 1 else s * 32 + 32) = 32 * s_1 + 2 * j + t ∧ t < 2 ∧ j < 15 ∧ j ≤ NLEV s_1 - 1 ∧ Good (source (48 * s_1 + 3 * j + t)) (if t = 0 then p s_1 j else q s_1 j) (H (k + 1)) ∧ (0 < j → Good (48 * s_1 + 3 * j - 1) (∑ u ∈ range j, net.push (zeta z) (48 * s_1 + 3 * u + 2) (q s_1 u)) (H (k + 1 - t)))
  clear * - F e ht hj lj g a st src ad L
  interval_cases t
  --> e : PH i k = 32 * s + 2 * j + 0;  ht : 0 < 2
  --> g : Good (source (48 * s + 3 * j + 0)) (if 0 = 0 then p s j else q s j) (H k)
  --> a : 0 < j → Good (48 * s + 3 * j - 1) (∑ u ∈ range j, net.push (zeta z) (48 * s + 3 * u + 2) (q s u)) (H (k - 0))
  --> st : ∀ (u : ℕ), u < 3 ∧ min u 1 = 0 → …
  · exact ⟨s, j, 1, by rw [if_pos] <;> omega, by simp, hj, lj, by
      --> ⊢ Good (source (48 * s + 3 * j + 1)) (if 1 = 0 then p s j else q s j) (H (k + 1))
      rw [src _ _ _ (by omega)]; simpa using st 0 (by simp) g (.inr ⟨(ad 0 (by simp)).not.2 (by simp), rfl⟩), a⟩
  --> e : PH i k = 32 * s + 2 * j + 1;  ht : 1 < 2
  --> g : Good (source (48 * s + 3 * j + 1)) (if 1 = 0 then p s j else q s j) (H k)
  --> a : 0 < j → Good (48 * s + 3 * j - 1) (∑ u ∈ range j, net.push (zeta z) (48 * s + 3 * u + 2) (q s u)) (H (k - 1))
  --> st : ∀ (u : ℕ), u < 3 ∧ min u 1 = 1 → …
  have g2 := st 2 (by simp) (P := q s j) (Q := ∑ u ∈ range j, net.push (zeta z) (48 * s + 3 * u + 2) (q s u)) (by rwa [src _ _ _ (by omega)] at g ⊢) (by
    --> ⊢ adds (48 * s + 3 * j + 2) = 1 ∧ Good (48 * s + 3 * j + 2 - 3) (∑ u ∈ range j, net.push (zeta z) (48 * s + 3 * u + 2) (q s u)) (H (k - 1)) ∨ adds (48 * s + 3 * j + 2) ≠ 1 ∧ ∑ u ∈ range j, net.push (zeta z) (48 * s + 3 * u + 2) (q s u) = 0
    rw [ne_eq, ad 2 (by simp)]; /-> ⊢ (2 = 2 ∧ 0 < j) ∧ … ∨ ¬(2 = 2 ∧ 0 < j) ∧ … -/ exact j.eq_zero_or_pos.symm.imp (fun l => ⟨⟨rfl, l⟩, a l⟩) (by simp +contextual))
  --> g2 : Good (48 * s + 3 * j + 2) (∑ u ∈ range j, net.push (zeta z) (48 * s + 3 * u + 2) (q s u) + net.push (zeta z) (48 * s + 3 * j + 2) (q s j)) (H (k + 1))
  rw [← sum_range_succ] at g2
  --> g2 : Good (48 * s + 3 * j + 2) (∑ x ∈ range (j + 1), net.push (zeta z) (48 * s + 3 * x + 2) (q s x)) (H (k + 1))
  split_ifs
  --> h✝ : PH i k % 32 + 1 < 2 * NLEV s
  --> ⊢ ∃ s j t, PH i k + 1 = 32 * s + 2 * j + t ∧ t < 2 ∧ j < 15 ∧ j ≤ NLEV s - 1 ∧ Good (source (48 * s + 3 * j + t)) (if t = 0 then p s j else q s j) (H (k + 1)) ∧ (0 < j → Good (48 * s + 3 * j - 1) (∑ u ∈ range j, net.push (zeta z) (48 * s + 3 * u + 2) (q s u)) (H (k + 1 - t)))
  · exact ⟨s, j + 1, 0, by omega, by simp, by omega, by omega, by
      --> ⊢ Good (source (48 * s + 3 * (j + 1) + 0)) (if 0 = 0 then p s (j + 1) else q s (j + 1)) (H (k + 1))
      rw [src _ _ _ (by omega)]; simpa [p, q, Net.Gpre, show 48 * s + 3 * (j + 1) - 2 = 48 * s + 3 * j + 1 by omega] using st 1 (by simp) g (.inr ⟨by simp [ad], rfl⟩), fun _ => g2⟩
  --> h✝ : ¬PH i k % 32 + 1 < 2 * NLEV s  ⊢ ∃ s_1 j t, s * 32 + 32 = 32 * s_1 + 2 * j + t ∧ …
  refine ⟨s + 1, 0, 0, by omega, ?_⟩
  --> ⊢ 0 < 2 ∧ 0 < 15 ∧ 0 ≤ NLEV (s + 1) - 1 ∧ Good (source (48 * (s + 1) + 3 * 0 + 0)) (if 0 = 0 then p (s + 1) 0 else q (s + 1) 0) (H (k + 1)) ∧ (0 < 0 → Good (48 * (s + 1) + 3 * 0 - 1) (∑ u ∈ range 0, net.push (zeta z) (48 * (s + 1) + 3 * u + 2) (q (s + 1) u)) (H (k + 1 - 0)))
  rw [src _ _ _ (by simp)]
  --> ⊢ 0 < 2 ∧ 0 < 15 ∧ 0 ≤ NLEV (s + 1) - 1 ∧ Good (if 0 < 0 then 48 * (s + 1) + 3 * 0 else if 0 = 0 then border (s + 1) else 48 * (s + 1) + 3 * 0 - 2) … (H (k + 1)) ∧ …
  simpa [border, show NLEV s = j + 1 ∧ 48 * s + 3 * (j + 1) - 1 = 48 * s + 3 * j + 2 by omega, p, Net.Gpre, Net.Gall, ← sum_subset (range_mono (show j + 1 ≤ 15 from hj))
    (f := fun u => net.push (zeta z) (48 * s + 3 * u + 2) (q s u)) fun u a b => by
      --> u : ℕ;  a : u ∈ range 15;  b : u ∉ range (j + 1)
      --> ⊢ net.push (zeta z) (48 * s + 3 * u + 2) (q s u) = 0
      rw [mem_range] at a b
      --> a : u < 15;  b : ¬u < j + 1
      exact push_idle F (fun h => by have := (yes h).2; rw [show _ / 48 = s by omega] at this; omega) (by omega), q] using g2

def init (z : ℕ) : Form := let s (k) := 2 ^ 61 * seed z k
  (s 0 - s 2) • Net.G0 0 + ((s 2 / 2 + s 1 / 4) • Net.G0 1 + ((s 2 / 2 - s 1 / 4 - 1) • Net.G0 (-1) + Net.G0 (-1)))
omit F in
theorem form_eq (ha : a < dimension 1 (border (CUT i)) J x) (hb : b < dimension 1 (border (CUT i)) J w) :
    form z i J x a w b = Fm (border (CUT i)) (gf (border (CUT i)) (CK z i)) J x a w b := by norm_num [Fm, gf, ha, hb, Numerics.form]

theorem final_le (hz : z < 2) (l : z < below + 1) (u) : quad (net.Gall (zeta z) (init z) nsite) u 1 ≤ final z u := by
  have c := F.2.2.2.2.2.2.2.2.2.1 z l
  --> c : chain z = 1
  obtain ⟨⟨c0, c1, n, -⟩, ⟨a, b⟩, d, s⟩ := ends F
  --> c0 : CUT 0 = 0;  c1 : CUT ncut = nsite;  n : ncut ≤ 28;  a : 0 < dimension 1 (border (CUT ncut)) 0 0
  --> b : 0 < dimension 1 (border (CUT ncut)) 0 4;  d : 0 < dimension 1 47 0 0 ∧ 0 < dimension 1 47 0 4
  --> s : ∀ J < ng 47, ∀ x < 8, shapeOK 47 J x = 1 ∧ ∀ z < below + 1, ∀ a < dimension 1 47 J x, ∀ w < 8, ∀ b < dimension 1 47 J w, form z 0 J x a w b = initial z J x a w b
  suffices ∀ i ≤ ncut, let n := border (CUT i); Shape n ∧ PF (Fm n (gf n (CK z i)) - net.Gall (zeta z) (init z) (CUT i)) by
    --> this : ∀ i ≤ ncut, let n := border (CUT i); Shape n ∧ PF (Fm n (gf n (CK z i)) - net.Gall (zeta z) (init z) (CUT i))
    obtain ⟨W, p⟩ := this _ le_rfl
    --> W : Shape (border (CUT ncut))
    --> p : PF (Fm (border (CUT ncut)) (gf (border (CUT ncut)) (CK z ncut)) - net.Gall (zeta z) (init z) (CUT ncut))
    replace p := p 0 (u • un (0, 0) + un (4, 0))
    --> p : 0 ≤ ((bil fun p q => … 0 p.1 p.2 q.1 q.2) (u • un (0, 0) + un (4, 0))) (u • un (0, 0) + un (4, 0))
    simp only [final, form_eq, a, b, quad]
    simp [c1] at p ⊢; linarith only [p]
  intro i hi
  --> i : ℕ;  hi : i ≤ ncut
  induction i with
  | succ i ih =>
    --> ih : i ≤ ncut → let n := border (CUT i); Shape n ∧ PF (Fm n (gf n (CK z i)) - net.Gall (zeta z) (init z) (CUT i))
    --> hi : i + 1 ≤ ncut
    --> ⊢ let n := border (CUT (i + 1)); Shape n ∧ PF (Fm n (gf n (CK z (i + 1))) - net.Gall (zeta z) (init z) (CUT (i + 1)))
    have S := (of_chain c).2 i hi (by omega)
    --> S : Stretch z i
    have ⟨_, _, _, w, _⟩ := S
    --> w✝¹ : ℕ → ℕ → ℕ;  left✝ : w✝¹ 0 = CK z i;  w : Words (border (CUT i)) (CK z i)
    --> right✝ : w✝ < 128 ∧ PH i w✝ = 32 * CUT (i + 1) ∧ (∀ k < w✝, PH i k < 32 * CUT (i + 1) ∧ ∀ q < extent i k 4, inRange (w✝¹ (k + 1) q) = 1) ∧ (∀ j < w✝, ∃ M, Phase z (1024 * i + 8 * j) (w✝¹ (j - 1)) (w✝¹ j) M ∧ M 4 = w✝¹ (j + 1)) ∧ have n := border (CUT (i + 1)); Shape n → PF (gf n (CK z (i + 1)) - gf n (w✝¹ w✝))
    exact good_cut F c hi S ((ih (by omega)).imp_left (⟨·, w⟩))
  | zero =>
  --> hi : 0 ≤ ncut
  --> ⊢ let n := border (CUT 0); Shape n ∧ PF (Fm n (gf n (CK z 0)) - net.Gall (zeta z) (init z) (CUT 0))
  have e : border (CUT 0) = 47 := if_pos c0
  rw [← e] at s d
  --> d : 0 < dimension 1 (border (CUT 0)) 0 0 ∧ 0 < dimension 1 (border (CUT 0)) 0 4
  --> s : ∀ J < ng (border (CUT 0)), ∀ x < 8, shapeOK (border (CUT 0)) J x = 1 ∧ ∀ z < below + 1, ∀ a < dimension 1 (border (CUT 0)) J x, ∀ w < 8, ∀ b < dimension 1 (border (CUT 0)) J w, …
  have this (J x a w b) : Fm (border (CUT 0)) (gf (border (CUT 0)) (CK z 0)) J x a w b = if x < 8 ∧ w < 8 then initial z J x a w b else 0 := by
    by_cases h : a < dimension 1 (border (CUT 0)) J x ∧ b < dimension 1 (border (CUT 0)) J w
    --> h : a < dimension 1 (border (CUT 0)) J x ∧ b < dimension 1 (border (CUT 0)) J w
    · have p := of_dim h.1
      --> p : J < ng (border (CUT 0)) ∧ x < 8 ∧ a < 255
      rw [← form_eq h.1 h.2, if_pos ⟨p.2.1, (of_dim h.2).2.1⟩, (s J p.1 x p.2.1).2 z l a h.1 w (of_dim h.2).2.1 b h.2]
    --> h : ¬(a < dimension 1 (border (CUT 0)) J x ∧ b < dimension 1 (border (CUT 0)) J w)
    rw [Fm, gf, if_neg (by omega), mul_zero, initial, ← ite_and, if_neg]
    --> ⊢ ¬((x < 8 ∧ w < 8) ∧ J = 0 ∧ a = 0 ∧ b = 0 ∧ x % 4 = 0 ∧ w % 4 = 0)
    rintro ⟨_, rfl, rfl, rfl, _⟩
    --> a : 0 < dimension 1 (border (CUT ncut)) 0 0;  b : 0 < dimension 1 (border (CUT ncut)) 0 4
    --> left✝ : x < 8 ∧ w < 8;  right✝ : x % 4 = 0 ∧ w % 4 = 0
    --> h : ¬(0 < dimension 1 (border (CUT 0)) 0 x ∧ 0 < dimension 1 (border (CUT 0)) 0 w)  ⊢ False
    obtain ⟨rfl | rfl, rfl | rfl⟩ : (x = 0 ∨ x = 4) ∧ (w = 0 ∨ w = 4) := by omega
    all_goals omega
  refine ⟨fun J k x l => (s J k x l).1, fun J => pos_zero.sym 0 le_rfl fun ⟨x, a⟩ ⟨w, b⟩ => ?_⟩
  --> J : ℕ;  x✝¹ x✝ : ℕ × ℕ;  x a w b : ℕ
  --> ⊢ (Fm (border (CUT 0)) (gf (border (CUT 0)) (CK z 0)) - net.Gall (zeta z) (init z) (CUT 0)) J (x, a).1 (x, a).2 (w, b).1 (w, b).2 + (Fm (border (CUT 0)) (gf (border (CUT 0)) (CK z 0)) - net.Gall (zeta z) (init z) (CUT 0)) J (w, b).1 (w, b).2 (x, a).1 (x, a).2 = 0 * (0 (x, a) (w, b) + 0 (w, b) (x, a))
  simp only [Pi.sub_apply, this]
  --> ⊢ (if x < 8 ∧ w < 8 then initial z J x a w b else 0) - net.Gall (zeta z) (init z) (CUT 0) J x a w b + ((if w < 8 ∧ x < 8 then initial z J w b x a else 0) - net.Gall (zeta z) (init z) (CUT 0) J w b x a) = …
  simp only [c0, Net.Gall, init, Pi.add_apply, Pi.smul_apply, Net.G0, Net.start, initial, ← ite_and]
  clear * -
  by_cases h : J = 0 ∧ a = 0 ∧ b = 0 ∧ (x = 0 ∨ x = 4) ∧ (w = 0 ∨ w = 4)
  --> h : J = 0 ∧ a = 0 ∧ b = 0 ∧ (x = 0 ∨ x = 4) ∧ (w = 0 ∨ w = 4)  ⊢ (long)
  · obtain ⟨rfl, rfl, rfl, rfl | rfl, rfl | rfl⟩ := h <;> simp <;> ring
  --> h : ¬(J = 0 ∧ a = 0 ∧ b = 0 ∧ (x = 0 ∨ x = 4) ∧ (w = 0 ∨ w = 4))  ⊢ (long)
  rw [if_neg (by omega), if_neg (c := (w < 8 ∧ _) ∧ _) (by omega)]
  split_ifs <;> first | omega | simp

end
end En
end P
end

section -- P.Rot


/-! The trial states are invariant under rotations. -/
open Finset Filter Topology
open scoped RealInnerProductSpace
noncomputable section
set_option maxHeartbeats 400000
set_option autoImplicit false
namespace P
open Panel Net
variable {Λ κ : ℝ} {N : Net} {S : ℕ → Panel Λ} {ζ : ℕ → ℝ} (d : Fin 2)

def Covar (J : ℕ) : Submodule ℝ (V →ₗ[ℝ] PP Λ) where
  carrier := {Ψ | ∀ p ∈ Sec J, ∀ M m, Der d (at' M m (Ψ p)) (at' M m (Ψ (der d p)))}
  add_mem' a b p h M m := by simpa using (a p h M m).add (b p h M m)
  zero_mem' := by simp [Der.zero]
  smul_mem' c _ a p h M m := by simpa using (a p h M m).smul c

theorem cgm_der (a l b p) : cgm a l b (der d p) = (onL (der d) + onR (der d)) (cgm a l b p) := by
  have a := dpow_comm (onL (der d) + onR (der d)) opC 0 (by unfold der; fin_cases d <;> weyl) (by simp)
  --> a : ∀ (k : ℤ) (u : W), (onL (der d) + onR (der d)) ((dpow opC k) u) = (dpow opC k) ((onL (der d) + onR (der d)) u) + 0 ((dpow opC (k - 1)) u)
  --> ⊢ (cgm a✝ l b) ((der d) p) = (onL (der d) + onR (der d)) ((cgm a✝ l b) p)
  have b := dpow_comm (onL (der d) + onR (der d)) opE 0 (by unfold der; fin_cases d <;> weyl) (by simp)
  --> b : ∀ (k : ℤ) (u : W), (onL (der d) + onR (der d)) ((dpow opE k) u) = (dpow opE k) ((onL (der d) + onR (der d)) u) + 0 ((dpow opE (k - 1)) u)
  --> ⊢ (cgm a✝ l b✝) ((der d) p) = (onL (der d) + onR (der d)) ((cgm a✝ l b✝) p)
  simp only [cgm, LinearMap.smul_apply, uu_apply, map_smul, a, b]; /-> ⊢ (nu a✝ l b✝)⁻¹ • (dpow opC (↑a✝ + ↑l - ↑b✝)) ((dpow opE (↑l + ↑b✝ - ↑a✝)) ((tm ((der d) p)) 1)) = (nu a✝ l b✝)⁻¹ • ((dpow opC (↑a✝ + ↑l - ↑b✝)) ((dpow opE (↑l + ↑b✝ - ↑a✝)) ((onL (der d) + onR (der d)) ((tm p) 1)) + 0 ((dpow opE (↑l + ↑b✝ - ↑a✝ - 1)) ((tm p) 1))) + 0 ((dpow opC (↑a✝ + ↑l - ↑b✝ - 1)) ((dpow opE (↑l + ↑b✝ - ↑a✝)) ((tm p) 1)))) -/ simp [der]

theorem fams_covar (i J x a) : fams N S ζ κ i J x a ∈ Covar d J := by
  have sum {f g : ℕ → FS Λ} (h : ∀ k, Der d (f k) (g k)) (m) : Der d (∑ k ∈ range m, f k) (∑ k ∈ range m, g k) :=
    sum_hom_rel Der.zero fun _ _ _ => (h _).add
  induction i generalizing J x a with
  --> ⊢ fams N S ζ κ 0 J x a ∈ Covar d J
  | zero => intro p _ M m; /-> p : V;  a✝ : p ∈ Sec J;  M m : ℕ  ⊢ Der d ((at' M m) ((fams N S ζ κ 0 J x a) p)) ((at' M m) ((fams N S ζ κ 0 J x a) ((der d) p))) -/ simpa [fams, Om, der, ← ip_vd] using (Der.base (Λ := Λ) (i := d) (ip 1 p)).smul (start κ J x a)
  | succ i ih =>
    --> ih : ∀ (J x a : ℕ), fams N S ζ κ i J x a ∈ Covar d J  ⊢ fams N S ζ κ (i + 1) J x a ∈ Covar d J
    have s {Φ : Fam Λ} (h : ∀ J x a, Φ J x a ∈ Covar d J) (n J x a) : side N n (Teps (S i)) Φ J x a ∈ Covar d J :=
      sum_mem fun y _ => lc_mem fun a => by
        --> Φ : Fam Λ;  h : ∀ (J x a : ℕ), Φ J x a ∈ Covar d J;  n y : ℕ;  x✝ : y ∈ ports n x
        --> ⊢ Teps (S i) y ∘ₗ Φ J (y % 7) a ∈ Covar d J
        unfold Teps; split_ifs
        --> h✝ : y = 7  ⊢ (-(S i).v • cumP) ∘ₗ Φ J (y % 7) a ∈ Covar d J
        · rw [LinearMap.smul_comp]
          --> ⊢ -(S i).v • cumP ∘ₗ Φ J (y % 7) a ∈ Covar d J
          exact Submodule.smul_mem _ _ fun p hp M m => by simpa using sum (fun k => (h _ _ a p hp M k).smul (hw M k)) m
        --> h✝ : ¬y = 7  ⊢ LinearMap.id ∘ₗ Φ J (y % 7) a ∈ Covar d J
        · exact h _ _ _
    have (j : ℕ) : ∀ J x a, post N (S i) ζ i (fams N S ζ κ i) j J x a ∈ Covar d J := by
      induction j with
      --> ⊢ ∀ (J x a : ℕ), post N (S i) ζ i (fams N S ζ κ i) 0 J x a ∈ Covar d J
      | zero => exact s ih _
      | succ j ih =>
        --> ih : ∀ (J x a : ℕ), post N (S i) ζ i (fams N S ζ κ i) j J x a ∈ Covar d J
        --> ⊢ ∀ (J x a : ℕ), post N (S i) ζ i (fams N S ζ κ i) (j + 1) J x a ∈ Covar d J
        refine s (fun K x b => lc_mem fun e => Submodule.smul_mem _ _ fun p hp M m => ?_) _
        --> K b : ℕ;  e : Idx;  p : V;  hp : p ∈ Sec K;  M m : ℕ
        --> ⊢ Der d ((at' M m) ((tens (S i) e.p (side N (48 * i + 3 * j) (Teps (S i)) (pre N (S i) ζ i (fams N S ζ κ i) j) e.J e.x e.a) ∘ₗ cgm (e.J / 2) e.l (K / 2)) p)) ((at' M m) ((tens (S i) e.p (side N (48 * i + 3 * j) (Teps (S i)) (pre N (S i) ζ i (fams N S ζ κ i) j) e.J e.x e.a) ∘ₗ cgm (e.J / 2) e.l (K / 2)) ((der d) p)))
        rw [LinearMap.comp_apply, LinearMap.comp_apply, cgm_der, ← post]
        --> ⊢ Der d ((at' M m) ((tens (S i) e.p (post N (S i) ζ i (fams N S ζ κ i) j e.J e.x e.a)) ((cgm (e.J / 2) e.l (K / 2)) p))) ((at' M m) ((tens (S i) e.p (post N (S i) ζ i (fams N S ζ κ i) j e.J e.x e.a)) ((onL (der d) + onR (der d)) ((cgm (e.J / 2) e.l (K / 2)) p))))
        refine (cgm_hom hp (e.J / 2) e.l).rec (fun a b => ?_) fun _ _ a b => by simpa only [map_add] using Der.add a b
        --> a : p✝ ∈ Hom (2 * ↑(e.J / 2));  b : q✝ ∈ Hom (2 * ↑e.l)
        --> ⊢ Der d ((at' M m) (… ((tm p✝) q✝))) ((at' M m) (… ((onL (der d) + onR (der d)) ((tm p✝) q✝))))
        have w (q k) : (S i).mode e.p q * (S i).sub M k = wave ((S i).e e.p * cut (S i).a (S i).b fun _ => 1) (ind M k) q := by
          simp only [wave, mode_eq, sub, shell, map_mul, mul_assoc]
        --> w : ∀ (q : V) (k : ℕ), ((S i).mode e.p) q * sub M k (S i) = wave ((S i).e e.p * cut (S i).a (S i).b (fun x => 1) ⋯) (ind M k) q
        simpa [sg_eq, w, sum_add_distrib] using sum (fun k => (ih _ e.x e.a _ a M k).up _ (ind M k) b) m
    have : ∑ j ∈ range 15, P.exit N (S i) ζ i (fams N S ζ κ i) j J x a ∈ Covar d J :=
      sum_mem fun j _ => by rw [P.exit, side]; refine (Covar (Λ := Λ) d J).sum_mem fun y _ => lc_mem fun a => ?_; rw [LinearMap.smul_comp]; /-> j : ℕ;  x✝¹ : j ∈ range 15;  y : ℕ;  x✝ : y ∈ ports (48 * i + 3 * j + 2) x  ⊢ cexit j y • LinearMap.id ∘ₗ post N (S i) ζ i (fams N S ζ κ i) j J (y % 7) a ∈ Covar d J -/ exact Submodule.smul_mem _ _ (this j _ _ _)
    exact fun p hp M m => by simpa only [fams, next, LinearMap.comp_apply, at_finP] using this p hp M _

theorem fams_inv (i x M) : at' M 0 (fams N S ζ κ i 0 x 0 1) ∈ Invariant Λ :=
  mem_inv.2 fun d => by simpa [der] using fams_covar d i 0 x 0 1 hom_one M 0

variable (H : N.OK) (ha : ∀ i < N.ns, N.KB i = (S i).a) (hb : ∀ i < N.ns, N.KB (i + 1) = (S i).b)
include H ha hb
theorem trial : ∃ ψ : ℕ → FS Λ, (∀ M, ψ M ∈ Supp (soft (N.KB N.ns)) ∧ Par Λ (ψ M) = ψ M) ∧ Round (N.KB N.ns) ψ ∧
    ∀ Z ζ, ζ 0 = 1 → (∀ i < N.ns, (S i).Weight Z ζ) → (∀ M, Z M vac = vac) → (∀ M φ, ‖Z M φ‖ ≤ ‖φ‖) → ∀ κ u w : ℝ,
      Tendsto (fun M => ‖Z M ((u + w * κ) • ψ M + w • Ham Λ (shell 0 (N.KB N.ns)) (ψ M))‖ ^ 2) atTop (𝓝 (quad (N.Gall ζ (G0 κ) N.ns) u w)) := by
  refine ⟨fun M => at' M 0 (fams N S 1 0 N.ns 0 0 0 1), fun M => ⟨(mem_base.1 (fams_in H ha hb _ le_rfl _ _ _ _).1 M 0).2, ?_⟩,
    ⟨_, fun M x => sub_mem (fams_inv (N := N) (S := S) (ζ := 1) (κ := 0) N.ns 4 M) (Submodule.smul_mem _ _ (fams_inv _ _ _)), ?_⟩, fun Z ζ z hw v c κ u w => ?_⟩
  --> M : ℕ
  --> ⊢ (Par Λ) ((fun M => (at' M 0) ((fams N S 1 0 N.ns 0 0 0) 1)) M) = (fun M => (at' M 0) ((fams N S 1 0 N.ns 0 0 0) 1)) M
  · simpa using congrArg (at' M 0) (fams_tw (ζ := 1) (κ := 0) (η := ((-1) ^ ·)) H (fun i _ => (S i).weight_par) (fun _ => pull_vac (flip_mp Λ))
      (pow_zero _) (fun J l K e => by simpa [← pow_add] using neg_one_pow_congr (by grind)) _ le_rfl 0 0 0 1 hom_one)
  --> ⊢ Tendsto (fun M => ‖(Ham Λ (shell 0 (N.KB N.ns))) ((fun M => (at' M 0) ((fams N S 1 0 N.ns 0 0 0) 1)) M) - (at' M 0) ((fams N S 1 0 N.ns 0 4 0) 1)‖ ^ 2) atTop (𝓝 0)
  · obtain ⟨ε, a, b⟩ := ((fams_rel (κ := 0) H ha hb _ le_rfl).2 0 0 1 hom_one).2
    --> ε : ℕ → ℝ;  a : Tendsto ε atTop (𝓝 0)
    --> b : ∀ (M m : ℕ), |(fun M m => (1 / (↑M + 1)) ^ 0 * ‖(at' M m) ((opHam (N.KB N.ns)) ((fams N S 1 0 N.ns 0 0 0) 1) + 0 • (fams N S 1 0 N.ns 0 0 0) 1 - (fams N S 1 0 N.ns 0 4 0) 1)‖ ^ 2) M m| ≤ ε M
    exact squeeze_zero (fun _ => sq_nonneg _) (fun M => by simpa [opHam, norm_sub_rev] using b M 0) a
  --> Z : ℕ → FS Λ →ₗ[ℝ] FS Λ;  ζ : ℕ → ℝ;  z : ζ 0 = 1;  hw : ∀ i < N.ns, (S i).Weight Z ζ
  --> v : ∀ (M : ℕ), (Z M) vac = vac;  c : ∀ (M : ℕ) (φ : FS Λ), ‖(Z M) φ‖ ≤ ‖φ‖;  κ u w : ℝ
  --> ⊢ Tendsto (fun M => ‖(Z M) ((u + w * κ) • (fun M => (at' M 0) ((fams N S 1 0 N.ns 0 0 0) 1)) M + w • (Ham Λ (shell 0 (N.KB N.ns))) ((fun M => (at' M 0) ((fams N S 1 0 N.ns 0 0 0) 1)) M))‖ ^ 2) atTop …
  have t (x M) := congrArg (at' M 0) (fams_tw (ζ := ζ) (κ := κ) (η := 1) H hw v rfl (by simp) _ le_rfl 0 x 0 1 hom_one)
  --> t : ∀ (x M : ℕ), (at' M 0) ((onP Z) ((fams N S 1 κ N.ns 0 x 0) 1)) = (at' M 0) (1 0 • (fams N S ζ κ N.ns 0 x 0) 1)
  simp only [at_onP, Pi.one_apply, one_smul] at t
  --> t : ∀ (x M : ℕ), (Z M) ((at' M 0) ((fams N S 1 κ N.ns 0 x 0) 1)) = (at' M 0) ((fams N S ζ κ N.ns 0 x 0) 1)
  obtain ⟨ε, a, b⟩ := ((fams_rel (κ := κ) H ha hb _ le_rfl).2 0 0 1 hom_one).2
  --> ε : ℕ → ℝ;  a : Tendsto ε atTop (𝓝 0)
  --> b : ∀ (M m : ℕ), |(fun M m => (1 / (↑M + 1)) ^ 0 * ‖(at' M m) ((opHam (N.KB N.ns)) ((fams N S 1 κ N.ns 0 0 0) 1) + κ • (fams N S 1 κ N.ns 0 0 0) 1 - (fams N S 1 κ N.ns 0 4 0) 1)‖ ^ 2) M m| ≤ ε M
  let X := u • fams N S ζ κ N.ns 0 0 0 1 + w • fams N S ζ κ N.ns 0 4 0 1
  have l := pair_lim (X := X) (Y := X) (c := quad (N.Gall ζ (G0 κ) N.ns) u w) (by
    --> ⊢ (pair X) X = quad (N.Gall ζ (G0 κ) N.ns) u w • tp 0
    simp [X, fams_gram H ha hb z _ le_rfl 0 0 _ _ _ _ 1 hom_one 1 hom_one, quad]; /-> ⊢ u • u • N.Gall ζ (G0 κ) N.ns 0 0 0 0 0 • tp 0 + u • w • N.Gall ζ (G0 κ) N.ns 0 0 0 4 0 • tp 0 + (w • u • N.Gall ζ (G0 κ) N.ns 0 4 0 0 0 • tp 0 + w • w • N.Gall ζ (G0 κ) N.ns 0 4 0 4 0 • tp 0) = (u ^ 2 * N.Gall ζ (G0 κ) N.ns 0 0 0 0 0 + u * w * (N.Gall ζ (G0 κ) N.ns 0 0 0 4 0 + N.Gall ζ (G0 κ) N.ns 0 4 0 0 0) + w ^ 2 * N.Gall ζ (G0 κ) N.ns 0 4 0 4 0) • tp 0 -/ module)
  --> l : Tendsto (fun M => ⟪(at' M 0) X, (at' M 0) X⟫) atTop (𝓝 (quad (N.Gall ζ (G0 κ) N.ns) u w))
  simp only [real_inner_self_eq_norm_sq] at l
  --> l : Tendsto (fun M => ‖(at' M 0) X‖ ^ 2) atTop (𝓝 (quad (N.Gall ζ (G0 κ) N.ns) u w))
  rw [← Real.sq_sqrt (ge_of_tendsto' l fun _ => sq_nonneg _)]
  --> ⊢ Tendsto … atTop (𝓝 (√(quad (N.Gall ζ (G0 κ) N.ns) u w) ^ 2))
  refine (l.sqrt.congr_dist (squeeze_zero (fun _ => dist_nonneg) (fun M => ?_) (by simpa using a.sqrt.const_mul |w|))).pow 2
  --> M : ℕ  ⊢ dist √(‖(at' M 0) X‖ ^ 2) … ≤ |w| * √(ε M)
  grw [← b M 0, Real.sqrt_sq (norm_nonneg _), dist_comm, dist_norm_norm_le]
  --> ⊢ ‖… - (at' M 0) X‖ ≤ |w| * √|(fun M m => (1 / (↑M + 1)) ^ 0 * ‖(at' M m) ((opHam (N.KB N.ns)) ((fams N S 1 κ N.ns 0 0 0) 1) + κ • (fams N S 1 κ N.ns 0 0 0) 1 - (fams N S 1 κ N.ns 0 4 0) 1)‖ ^ 2) M 0|
  simp only [pow_zero, one_mul, abs_sq, Real.sqrt_sq (norm_nonneg _)]
  --> ⊢ ‖(Z M) ((u + w * κ) • … + w • (Ham Λ (shell 0 (N.KB N.ns))) ((at' M 0) ((fams N S 1 0 N.ns 0 0 0) 1))) - (at' M 0) X‖ ≤ |w| * ‖(at' M 0) …‖
  grw [← c M (at' M 0 (_ - _)), ← Real.norm_eq_abs, ← norm_smul]
  --> ⊢ … ≤ ‖w • (Z M) ((at' M 0) …)‖
  refine (congrArg _ ?_).le
  --> ⊢ (Z M) ((u + w * κ) • (at' M 0) ((fams N S 1 0 N.ns 0 0 0) 1) + w • (Ham Λ (shell 0 (N.KB N.ns))) ((at' M 0) ((fams N S 1 0 N.ns 0 0 0) 1))) - (at' M 0) X = w • (Z M) ((at' M 0) ((opHam (N.KB N.ns)) ((fams N S 1 κ N.ns 0 0 0) 1) + κ • (fams N S 1 κ N.ns 0 0 0) 1 - (fams N S 1 κ N.ns 0 4 0) 1))
  simp [X, opHam, ← t, fams_zero (κ := κ) H]; /-> ⊢ (u + w * κ) • (Z M) … + w • (Z M) ((Ham Λ (shell 0 (N.KB N.ns))) ((at' M 0) ((fams N S 1 0 N.ns 0 0 0) 1))) - (u • (Z M) ((at' M 0) ((fams N S 1 0 N.ns 0 0 0) 1)) + w • (Z M) ((at' M 0) ((fams N S 1 κ N.ns 0 4 0) 1))) = w • ((Z M) ((Ham Λ (shell 0 (N.KB N.ns))) ((at' M 0) ((fams N S 1 0 N.ns 0 0 0) 1))) + κ • (Z M) ((at' M 0) ((fams N S 1 0 N.ns 0 0 0) 1)) - (Z M) ((at' M 0) ((fams N S 1 κ N.ns 0 4 0) 1))) -/ module

end P
end
end

section -- P.Link

/-! The model with labels has the same ground state energy as the problem. -/
open MeasureTheory Finset Filter Topology Problem
open scoped RealInnerProductSpace
noncomputable section
set_option maxHeartbeats 400000
set_option autoImplicit false
namespace P
variable {X Y F : Type} [MeasurableSpace X] [MeasurableSpace Y] [NormedAddCommGroup F] [InnerProductSpace ℝ F] [ProperSpace F]
  {μ : Measure X} {ν : Measure Y} [IsFiniteMeasure μ] [IsFiniteMeasure ν] {κ : X → R3} {E Λ : ℝ} {N : ℕ}

def QQ (μ : Measure X) (κ : X → R3) (E : ℝ) (N : ℕ) (f : ∀ n, (Fin n → X) → F) : ℝ := ∑ n ∈ range N,
  ((∫ k, (‖∑ i, κ (k i)‖ ^ 2 + n - E) * ‖f n k‖ ^ 2 ∂mpow μ n) - 2 * ∫ k, ⟪f n (Fin.tail k), f (n + 1) k⟫ ∂mpow μ (n + 1)) / n.factorial

theorem BM.eval (h : BM κ) (n) (i : Fin n) : BM fun k : Fin n → X => κ (k i) := h.comp (by fun_prop)
theorem BM.tail {n} {f : (Fin n → X) → F} (h : BM f) : BM fun k : Fin (n + 1) → X => f (Fin.tail k) := h.comp (by unfold Fin.tail; /-> ⊢ Measurable fun q i => q i.succ -/ fun_prop)
macro_rules | `(tactic| bm_step) => `(tactic| with_reducible_and_instances first | apply BM.eval | apply BM.tail | apply_assumption -exfalso)

theorem QQ_pull {u : Y → X} (hu : MeasurePreserving u ν μ) (hκ : BM κ) {f : ∀ n, (Fin n → X) → F} (hf : ∀ n, BM (f n)) :
    QQ ν (fun y => κ (u y)) E N (fun n k => f n fun i => u (k i)) = QQ μ κ E N f := by
  refine sum_congr rfl fun n _ => ?_
  --> n : ℕ;  x✝ : n ∈ range N  ⊢ (long)
  rw [← integral_pull (measurePreserving_pi _ _ fun _ => hu) (by bm), ← integral_pull (measurePreserving_pi _ _ fun _ => hu) (by bm)]; rfl

theorem QQ_fock {φ : FS Λ} (h : Few N φ) : ⟪φ, Ham Λ 1 φ⟫ - E * ‖φ‖ ^ 2 = QQ (mu Λ) (mom Λ ·.1) E N fun n k => φ (cfg k) := by
  rw [form_eq h, cre_inner, real_inner_comm, Fock.inner_eq _ h, pint, pint, mul_sum, ← sum_sub_distrib]
  --> ⊢ ∑ x ∈ range N, (lev (mu Λ) (fun σ => (‖ptot Λ σ‖ ^ 2 + ↑σ.card - E) * ‖φ σ‖ ^ 2) x - 2 * lev (mu Λ) (fun σ => ⟪((ann (cj 1)) φ) σ, φ σ⟫) x) = …
  refine sum_congr rfl fun n _ => ?_
  --> n : ℕ;  x✝ : n ∈ range N
  --> ⊢ lev (mu Λ) … n - 2 * lev (mu Λ) … n = (∫ (k : Fin n → Pt), (‖∑ i, (fun x => mom Λ x.1) (k i)‖ ^ 2 + ↑n - E) * ‖(fun n k => φ (cfg k)) n k‖ ^ 2 ∂mpow (mu Λ) n - 2 * ∫ (k : Fin (n + 1) → Pt), ⟪(fun n k => φ (cfg k)) n (Fin.tail k), (fun n k => φ (cfg k)) (n + 1) k⟫ ∂mpow (mu Λ) (n + 1)) / ↑n.factorial
  have := mpow_split (mu Λ) (n := n) (fun p => ⟪φ (cfg p.2), φ (p.1 ::ₘ cfg p.2)⟫) 0
  --> this : ∫ (k : Fin (n + 1) → Pt), ⟪φ (cfg (k 0, Fin.removeNth 0 k).2), φ ((k 0, Fin.removeNth 0 k).1 ::ₘ cfg (k 0, Fin.removeNth 0 k).2)⟫ ∂mpow (mu Λ) (n + 1) = ∫ (p : Pt × (Fin n → Pt)), ⟪φ (cfg p.2), φ (p.1 ::ₘ cfg p.2)⟫ ∂(mu Λ).prod (mpow (mu Λ) n)
  rw [integral_prod_symm _ (BM.int (by bm))] at this
  --> this : … = ∫ (y : Fin n → Pt), ∫ (x : Pt), ⟪φ (cfg (x, y).2), φ ((x, y).1 ::ₘ cfg (x, y).2)⟫ ∂mu Λ ∂mpow (mu Λ) n
  simp only [← cfg_remove, integral_inner (φ.slice _).int] at this
  --> this : ∫ (k : Fin (n + 1) → Pt), ⟪φ (cfg (Fin.removeNth 0 k)), φ (cfg k)⟫ ∂mpow (mu Λ) (n + 1) = ∫ (y : Fin n → Pt), ⟪φ (cfg y), ∫ (x : Pt), φ (x ::ₘ cfg y) ∂mu Λ⟫ ∂mpow (mu Λ) n
  erw [this]
  --> ⊢ … = (… - 2 * ∫ (y : Fin n → Pt), ⟪φ (cfg y), ∫ (x : Pt), φ (x ::ₘ cfg y) ∂mu Λ⟫ ∂mpow (mu Λ) n) / ↑n.factorial
  simp only [lev, ptot, cfg_sum, cfg_card, ann_apply, map_one, Fn.one_apply, one_mul, sub_div, mul_div_assoc]
  --> ⊢ (∫ (k : Fin n → Pt), (‖∑ i, mom Λ (k i).1‖ ^ 2 + ↑n - E) * ‖φ (cfg k)‖ ^ 2 ∂mpow (mu Λ) n) / ↑n.factorial - 2 * ((∫ (k : Fin n → Pt), ⟪∫ (x : Pt), φ (x ::ₘ cfg k) ∂mu Λ, φ (cfg k)⟫ ∂mpow (mu Λ) n) / ↑n.factorial) = (∫ (k : Fin n → Pt), (‖∑ x, mom Λ (k x).1‖ ^ 2 + ↑n - E) * ‖φ (cfg k)‖ ^ 2 ∂mpow (mu Λ) n) / ↑n.factorial - 2 * ((∫ (y : Fin n → Pt), … ∂mpow (mu Λ) n) / ↑n.factorial)
  congr! 5; /-> x✝ : Fin n → Pt  ⊢ ⟪∫ (x : Pt), φ (x ::ₘ cfg x✝) ∂mu Λ, φ (cfg x✝)⟫ = ⟪φ (cfg x✝), ∫ (x : Pt), φ (x ::ₘ cfg x✝) ∂mu Λ⟫ -/ apply real_inner_comm

theorem integral_cs {f g : X → F} (hf : BM f) (hg : BM g) : ∫ x, ⟪f x, g x⟫ ∂μ ≤ √(∫ x, ‖g x‖ ^ 2 ∂μ) * √(∫ x, ‖f x‖ ^ 2 ∂μ) := by
  rw [← Real.sqrt_mul (by positivity)]
  --> ⊢ ∫ (x : X), ⟪f x, g x⟫ ∂μ ≤ √((∫ (x : X), ‖g x‖ ^ 2 ∂μ) * ∫ (x : X), ‖f x‖ ^ 2 ∂μ)
  refine Real.le_sqrt_of_sq_le ?_
  --> ⊢ (∫ (x : X), ⟪f x, g x⟫ ∂μ) ^ 2 ≤ (∫ (x : X), ‖g x‖ ^ 2 ∂μ) * ∫ (x : X), ‖f x‖ ^ 2 ∂μ
  have := discrim_le_zero (a := ∫ x, ‖f x‖ ^ 2 ∂μ) (b := 2 * ∫ x, ⟪f x, g x⟫ ∂μ) (c := ∫ x, ‖g x‖ ^ 2 ∂μ) fun t => by
    --> t : ℝ
    --> ⊢ 0 ≤ (∫ (x : X), ‖f x‖ ^ 2 ∂μ) * (t * t) + (2 * ∫ (x : X), ⟪f x, g x⟫ ∂μ) * t + ∫ (x : X), ‖g x‖ ^ 2 ∂μ
    have : 0 ≤ ∫ x, ‖t • f x + g x‖ ^ 2 ∂μ := by positivity
    simp (disch := exact BM.int (by bm)) [norm_add_sq_real, norm_smul, mul_pow, inner_smul_left, integral_add, integral_const_mul] at this
    --> this : 0 ≤ t ^ 2 * ∫ (a : X), ‖f a‖ ^ 2 ∂μ + 2 * (t * ∫ (a : X), ⟪f a, g a⟫ ∂μ) + ∫ (a : X), ‖g a‖ ^ 2 ∂μ
    linarith
  --> this : discrim (∫ (x : X), ‖f x‖ ^ 2 ∂μ) (2 * ∫ (x : X), ⟪f x, g x⟫ ∂μ) (∫ (x : X), ‖g x‖ ^ 2 ∂μ) ≤ 0
  rw [discrim] at this; /-> this : (2 * ∫ (x : X), ⟪f x, g x⟫ ∂μ) ^ 2 - (4 * ∫ (x : X), ‖f x‖ ^ 2 ∂μ) * ∫ (x : X), ‖g x‖ ^ 2 ∂μ ≤ 0 -/ linarith

theorem QQ_avg [IsProbabilityMeasure ν] (hκ : BM κ) {φ : Multiset (X × Y) → F} (hφ : Reg φ) (few : ∀ σ, N ≤ σ.card → φ σ = 0) :
    ∃ g : ∀ n, (Fin n → X) → ℝ, (∀ n, BM (g n) ∧ (N ≤ n → g n = 0) ∧ ∀ (σ : Equiv.Perm (Fin n)) k, g n (k ∘ σ) = g n k) ∧
      QQ μ κ E N g ≤ QQ (μ.prod ν) (κ ·.1) E N fun n k => φ (cfg k) := by
  have mp (n : ℕ) : MeasurePreserving (fun p i => (p.1 i, p.2 i)) ((mpow μ n).prod (mpow ν n)) (mpow (μ.prod ν) n) :=
    (measurePreserving_arrowProdEquivProdArrow X Y (Fin n) (fun _ => μ) fun _ => ν).symm
  have e {n} {G : (Fin n → X × Y) → ℝ} (h : BM G) : ∫ k, G k ∂mpow (μ.prod ν) n = ∫ k, ∫ t, G (fun i => (k i, t i)) ∂mpow ν n ∂mpow μ n := by
    rw [← integral_pull (mp n) h, integral_prod _ (h.comp (mp n).1).int]
  have b {n} {G : (Fin n → X × Y) → ℝ} (h : BM G) : BM fun k : Fin n → X => ∫ t, G (fun i => (k i, t i)) ∂mpow ν n :=
    .integral (h.comp (by fun_prop)) _
  let g (n) (k : Fin n → X) := √(∫ t, ‖φ (cfg fun i => (k i, t i))‖ ^ 2 ∂mpow ν n)
  have hg (n) : BM (g n) := (b ((hφ n).norm.pow 2)).sqrt
  refine ⟨g, fun n => ⟨hg n, fun h => by ext; simp [g, few, h], fun σ k => ?_⟩, sum_le_sum fun n _ => ?_⟩
  --> n : ℕ;  σ : Equiv.Perm (Fin n);  k : Fin n → X  ⊢ g n (k ∘ ⇑σ) = g n k
  · refine congrArg Real.sqrt (((measurePreserving_piCongrLeft (fun _ => ν) σ).symm.integral_comp' _).symm.trans ?_)
    --> ⊢ (∫ (x : Fin n → Y), ‖φ (cfg fun i => ((k ∘ ⇑σ) i, (MeasurableEquiv.piCongrLeft (fun x => Y) σ).symm x i))‖ ^ 2 ∂Measure.pi fun x => ν) = ∫ (t : Fin n → Y), ‖φ (cfg fun i => (k i, t i))‖ ^ 2 ∂mpow ν n
    congr! 5 with t; /-> t : Fin n → Y  ⊢ (cfg fun i => ((k ∘ ⇑σ) i, (MeasurableEquiv.piCongrLeft (fun x => Y) σ).symm t i)) = cfg fun i => (k i, t i) -/ exact cfg_perm (fun i => (k i, t i)) σ
  --> n : ℕ;  x✝ : n ∈ range N  ⊢ (long)
  have i := (hφ n).tail.inner (hφ (n + 1))
  --> i : BM fun x => ⟪φ (cfg (Fin.tail x)), φ (cfg x)⟫  ⊢ (long)
  rw [e i, e (.mul (BM.comp (f := fun k : Fin n → X => ‖∑ i, κ (k i)‖ ^ 2 + n - E) (by bm) (by fun_prop)) (by bm))]
  gcongr (?_ - 2 * ?_) / _
  --> ⊢ ∫ (k : Fin n → X), (‖∑ i, κ (k i)‖ ^ 2 + ↑n - E) * ‖g n k‖ ^ 2 ∂mpow μ n ≤ ∫ (k : Fin n → X), ∫ (t : Fin n → Y), (‖∑ i, κ ((fun i => (k i, t i)) i).1‖ ^ 2 + ↑n - E) * ‖(fun n k => φ (cfg k)) n fun i => (k i, t i)‖ ^ 2 ∂mpow ν n ∂mpow μ n
  · simp (disch := positivity) [g, integral_const_mul]
  --> ⊢ ∫ (k : Fin (n + 1) → X), ∫ (t : Fin (n + 1) → Y), ⟪φ (cfg (Fin.tail fun i => (k i, t i))), φ (cfg fun i => (k i, t i))⟫ ∂mpow ν (n + 1) ∂mpow μ (n + 1) ≤ ∫ (k : Fin (n + 1) → X), ⟪g n (Fin.tail k), g (n + 1) k⟫ ∂mpow μ (n + 1)
  refine integral_mono (b i).int (BM.int (by bm)) fun k => ?_
  --> k : Fin (n + 1) → X  ⊢ … ≤ ⟪g n (Fin.tail k), g (n + 1) k⟫
  refine (integral_cs ((hφ n).tail.comp (by fun_prop)) ((hφ _).comp (by fun_prop))).trans_eq (congrArg (g _ k * √·) ?_)
  --> ⊢ ∫ (x : Fin (n + 1) → Y), ‖φ (cfg (Fin.tail fun i => (k i, x i)))‖ ^ 2 ∂mpow ν (n + 1) = ∫ (t : Fin n → Y), ‖φ (cfg fun i => (Fin.tail k i, t i))‖ ^ 2 ∂mpow ν n
  refine (mpow_split ν (fun p => ‖φ (cfg fun i => (Fin.tail k i, p.2 i))‖ ^ 2) 0).trans ?_
  --> ⊢ ∫ (p : Y × (Fin n → Y)), ‖φ (cfg fun i => (Fin.tail k i, p.2 i))‖ ^ 2 ∂ν.prod (mpow ν n) = …
  simp [integral_fun_snd fun t : Fin n → Y => ‖φ (cfg fun i => (Fin.tail k i, t i))‖ ^ 2]

variable (Λ) in
def trunc (k : R3) : R3 := if ‖k‖ < Λ then k else 0
theorem bm_trunc : BM (trunc Λ) := ⟨stronglyMeasurable_id.ite (measurableSet_lt (by fun_prop) (by fun_prop)) stronglyMeasurable_const,
  max Λ 0, fun k => by unfold trunc; /-> ⊢ ‖if ‖k‖ < Λ then k else 0‖ ≤ max Λ 0 -/ split_ifs with h <;> simp [le_of_lt, *]⟩

theorem integral_mu0 {n} (G H : (Fin n → R3) → ℝ) (h : ∀ k, (∀ i, k i ≠ 0) → (∏ i, vk Λ (k i)) ^ 2 * G k = H k) :
    ∫ k, G k ∂mpow (mu0 Λ) n = ∫ k, H k := by
  have i : Integrable fun k => vk Λ k ^ 2 := by
    simpa [sq_nonneg] using (integrable_withDensity_iff (by fun_prop) (by simp)).1 (integrable_const (μ := mu0 Λ) (1 : ℝ))
  have : mpow (mu0 Λ) n = volume.withDensity fun k => .ofReal ((∏ i, vk Λ (k i)) ^ 2) := Measure.pi_eq fun s hs => by
    --> s : Fin n → Set R3;  hs : ∀ (i : Fin n), MeasurableSet (s i)
    --> ⊢ (volume.withDensity fun k => ENNReal.ofReal ((∏ i, vk Λ (k i)) ^ 2)) (Set.univ.pi s) = ∏ i, (mu0 Λ) (s i)
    simp only [mu0, withDensity_apply', volume_pi, Measure.restrict_pi_pi, ← prod_pow]
    --> ⊢ (∫⁻ (k : Fin n → R3), ENNReal.ofReal (∏ x, vk Λ (k x) ^ 2) ∂Measure.pi fun i => volume.restrict (s i)) = ∏ i, ∫⁻ (k : R3) in s i, ENNReal.ofReal (vk Λ k ^ 2)
    rw [← ofReal_integral_eq_lintegral_ofReal (.fintype_prod fun _ => i.restrict) (.of_forall fun _ => by positivity),
      integral_fintype_prod_eq_prod fun _ k => vk Λ k ^ 2, ENNReal.ofReal_prod_of_nonneg fun _ _ => by positivity]
    --> ⊢ ∏ i, ENNReal.ofReal (∫ (x : R3) in s i, vk Λ x ^ 2) = ∏ i, ∫⁻ (k : R3) in s i, ENNReal.ofReal (vk Λ k ^ 2)
    simp only [ofReal_integral_eq_lintegral_ofReal i.restrict (.of_forall fun _ => sq_nonneg _)]
  rw [this, integral_density (by fun_prop)]
  --> ⊢ ∫ (x : Fin n → R3), (∏ i, vk Λ (x i)) ^ 2 * G x = ∫ (k : Fin n → R3), H k
  exact integral_congr_ae ((eventually_all.2 fun i => Measure.ae_eval_ne _ i 0).mono h)

def nrm (N : ℕ) (ψ : State) : ℝ := ∑ n ∈ range N, ∫ k, ψ n k ^ 2

theorem QQ_state {ψ f : State} (c : ∀ n, Continuous (ψ n)) (s : ∀ n, HasCompactSupport (ψ n))
    (h : ∀ n k, (∀ i, k i ≠ 0) → ψ n k = (∏ i, vk Λ (k i)) * f n k / √n.factorial) :
    QQ (mu0 Λ) (trunc Λ) E N f = energy N ψ - E * nrm N ψ := by
  rw [energy, nrm, mul_sum, ← sum_sub_distrib]
  --> ⊢ QQ (mu0 Λ) (trunc Λ) E N f = ∑ x ∈ range N, (free ψ x - 2 / 3 * emission ψ x - E * ∫ (k : Fin x → Momentum), ψ x k ^ 2)
  refine sum_congr rfl fun n _ => ?_
  --> n : ℕ;  x✝ : n ∈ range N
  --> ⊢ (∫ (k : Fin n → R3), (‖∑ i, trunc Λ (k i)‖ ^ 2 + ↑n - E) * ‖f n k‖ ^ 2 ∂mpow (mu0 Λ) n - 2 * ∫ (k : Fin (n + 1) → R3), ⟪f n (Fin.tail k), f (n + 1) k⟫ ∂mpow (mu0 Λ) (n + 1)) / ↑n.factorial = free ψ n - 2 / 3 * emission ψ n - E * ∫ (k : Fin n → Momentum), ψ n k ^ 2
  have i (w : (Fin n → R3) → ℝ) (hw : Continuous w) : Integrable fun k => w k * ψ n k ^ 2 :=
    (hw.mul ((c n).pow 2)).integrable_of_hasCompactSupport ((s n).mono fun k => by simp)
  rw [integral_mu0 _ (fun k => n.factorial * ((‖∑ i, k i‖ ^ 2 + n) * ψ n k ^ 2 - E * ψ n k ^ 2)) fun k hk => ?_,
    integral_mu0 _ (fun k => n.factorial * √(n + 1) / 3 * (ψ (n + 1) k * ψ n (Fin.tail k) / ‖k 0‖)) fun k hk => ?_]
  --> ⊢ ((∫ (k : Fin n → R3), ↑n.factorial * ((‖∑ i, k i‖ ^ 2 + ↑n) * ψ n k ^ 2 - E * ψ n k ^ 2)) - 2 * ∫ (k : Fin (n + 1) → R3), ↑n.factorial * √(↑n + 1) / 3 * (ψ (n + 1) k * ψ n (Fin.tail k) / ‖k 0‖)) / ↑n.factorial = …
  · rw [integral_const_mul, integral_sub (i _ (by fun_prop)) (i _ (by fun_prop)), integral_const_mul, integral_const_mul, free, emission]
    --> ⊢ (↑n.factorial * ((∫ (a : Fin n → R3), (‖∑ i, a i‖ ^ 2 + ↑n) * ψ n a ^ 2) - E * ∫ (a : Fin n → R3), ψ n a ^ 2) - 2 * (↑n.factorial * √(↑n + 1) / 3 * ∫ (a : Fin (n + 1) → R3), ψ (n + 1) a * ψ n (Fin.tail a) / ‖a 0‖)) / ↑n.factorial = (∫ (k : Fin n → Momentum), (‖∑ i, k i‖ ^ 2 + ↑n) * ψ n k ^ 2) - 2 / 3 * (√(↑n + 1) * ∫ (k : Fin (n + 1) → Momentum), ψ (n + 1) k * ψ n (Fin.tail k) / ‖k 0‖) - …
    field
  --> k : Fin (n + 1) → R3;  hk : ∀ (i : Fin (n + 1)), k i ≠ 0
  --> ⊢ (∏ i, vk Λ (k i)) ^ 2 * ⟪f n (Fin.tail k), f (n + 1) k⟫ = ↑n.factorial * √(↑n + 1) / 3 * (ψ (n + 1) k * ψ n (Fin.tail k) / ‖k 0‖)
  · have : vk Λ (k 0) ^ 2 = vk Λ (k 0) / (3 * ‖k 0‖) := by unfold vk; /-> ⊢ (if ‖k 0‖ < Λ then (3 * ‖k 0‖)⁻¹ else 0) ^ 2 = (if ‖k 0‖ < Λ then (3 * ‖k 0‖)⁻¹ else 0) / (3 * ‖k 0‖) -/ split_ifs <;> ring
    rw [h _ k hk, h _ (Fin.tail k) fun _ => hk _, Fin.prod_univ_succ, mul_pow, this]
    --> ⊢ vk Λ (k 0) / (3 * ‖k 0‖) * (∏ i, vk Λ (k i.succ)) ^ 2 * ⟪f n (Fin.tail k), f (n + 1) k⟫ = ↑n.factorial * √(↑n + 1) / 3 * ((vk Λ (k 0) * ∏ i, vk Λ (k i.succ)) * f (n + 1) k / √↑(n + 1).factorial * ((∏ i, vk Λ (Fin.tail k i)) * f n (Fin.tail k) / √↑n.factorial) / ‖k 0‖)
    simp [Nat.factorial_succ, Fin.tail]; field_simp; /-> ⊢ vk Λ (k 0) * (∏ i, vk Λ (k i.succ)) ^ 2 * f (n + 1) k * f n (Fin.tail k) * √↑n.factorial ^ 2 / ‖k 0‖ = vk Λ (k 0) * (∏ i, vk Λ (k i.succ)) ^ 2 * f (n + 1) k * f n (Fin.tail k) * ↑n.factorial / ‖k 0‖ -/ simp
  --> k : Fin n → R3;  hk : ∀ (i : Fin n), k i ≠ 0
  --> ⊢ (∏ i, vk Λ (k i)) ^ 2 * ((‖∑ i, trunc Λ (k i)‖ ^ 2 + ↑n - E) * ‖f n k‖ ^ 2) = ↑n.factorial * ((‖∑ i, k i‖ ^ 2 + ↑n) * ψ n k ^ 2 - E * ψ n k ^ 2)
  · rw [h n k hk]
    --> ⊢ … = ↑n.factorial * ((‖∑ i, k i‖ ^ 2 + ↑n) * ((∏ i, vk Λ (k i)) * f n k / √↑n.factorial) ^ 2 - E * ((∏ i, vk Λ (k i)) * f n k / √↑n.factorial) ^ 2)
    by_cases l : ∀ i, ‖k i‖ < Λ
    --> l : ∀ (i : Fin n), ‖k i‖ < Λ
    · simp [trunc, l, div_pow]; /-> ⊢ (∏ i, vk Λ (k i)) ^ 2 * ((‖∑ i, k i‖ ^ 2 + ↑n - E) * f n k ^ 2) = ↑n.factorial * ((‖∑ i, k i‖ ^ 2 + ↑n) * (((∏ i, vk Λ (k i)) * f n k) ^ 2 / ↑n.factorial) - E * (((∏ i, vk Λ (k i)) * f n k) ^ 2 / ↑n.factorial)) -/ field
    --> l : ¬∀ (i : Fin n), ‖k i‖ < Λ
    · obtain ⟨i, l⟩ := not_forall.1 l
      --> i : Fin n;  l : ¬‖k i‖ < Λ
      simp [prod_eq_zero (mem_univ i) (f := fun i => vk Λ (k i)) (if_neg l)]

theorem cfg_lift {X : Type} (f : ∀ n, (Fin n → X) → ℝ) (h : ∀ n (σ : Equiv.Perm (Fin n)) k, f n (k ∘ σ) = f n k) :
    ∃ φ : Multiset X → ℝ, (∀ n k, φ (cfg k) = f n k) ∧ ∀ σ : Multiset X, f σ.toList.length = 0 → φ σ = 0 := by
  classical
  have {n m} (k : Fin n → X) (l : Fin m → X) (e : cfg k = cfg l) : f n k = f m l := by
    obtain rfl : n = m := by simpa using congrArg Multiset.card e
    --> ⊢ f n k = f n l
    have (x : X) : {i // k i = x} ≃ {i // l i = x} := Fintype.equivOfCardEq <| by
      --> x : X  ⊢ Fintype.card { i // k i = x } = Fintype.card { i // l i = x }
      have := congrArg (Multiset.countP (· = x)) e
      --> this : Multiset.countP (fun x_1 => x_1 = x) (cfg k) = Multiset.countP (fun x_1 => x_1 = x) (cfg l)
      simp only [cfg, Multiset.countP_map] at this
      --> this : (Multiset.filter (fun a => k a = x) univ.val).card = (Multiset.filter (fun a => l a = x) univ.val).card
      simp only [Fintype.card_subtype]; /-> ⊢ #{x_1 | k x_1 = x} = #{x_1 | l x_1 = x} -/ exact this
    rw [← h n (.ofFiberEquiv this) l]
    --> ⊢ f n k = f n (l ∘ ⇑(Equiv.ofFiberEquiv this))
    exact congrArg _ (funext fun i => (Equiv.ofFiberEquiv_map ..).symm)
  exact ⟨fun σ => f _ σ.toList.get, fun n k => this _ _ (by rw [cfg]; simp [-Multiset.length_toList]), fun σ e => congrFun e _⟩

theorem of_admissible {ψ} (h : Admissible N ψ) : ∀ᶠ Λ in atTop, ∃ φ : FS Λ, ∀ E, ⟪φ, Ham Λ 1 φ⟫ - E * ‖φ‖ ^ 2 = energy N ψ - E := by
  have (n : ℕ) : ∀ᶠ Λ in atTop, ∀ k, ψ n k ≠ 0 → ∀ i, ‖k i‖ < Λ := by
    obtain ⟨C, hC⟩ := (h.compact n).isBounded.exists_norm_le
    --> C : ℝ;  hC : ∀ x ∈ tsupport (ψ n), ‖x‖ ≤ C
    filter_upwards [eventually_gt_atTop C] with Λ l k hk i using ((norm_le_pi_norm k i).trans (hC k (subset_tsupport _ hk))).trans_lt l
  filter_upwards [(range N).eventually_all.2 fun n _ => this n] with Λ l
  --> Λ : ℝ;  l : ∀ i ∈ range N, ∀ (k : Fin i → Momentum), ψ i k ≠ 0 → ∀ (i : Fin i), ‖k i‖ < Λ
  let f : State := fun n k => ψ n k * (√n.factorial * ∏ i, 3 * ‖k i‖)
  have b (n) : BM (f n) :=
    have c : Continuous (f n) := (h.continuous n).mul (by fun_prop)
    ⟨c.stronglyMeasurable, c.bounded_above_of_compact_support (h.compact n).mul_right⟩
  obtain ⟨φ, e, z⟩ := cfg_lift (fun n (k : Fin n → Pt) => f n fun i => mom Λ (k i).1) fun n σ k =>
    congr($(h.symmetric n σ fun i => mom Λ (k i).1) * (_ * $(Equiv.prod_comp σ fun i => 3 * ‖mom Λ (k i).1‖)))
  --> φ : Multiset Pt → ℝ;  e : ∀ (n : ℕ) (k : Fin n → Pt), φ (cfg k) = f n fun i => mom Λ (k i).1
  --> z : ∀ (σ : Multiset Pt), (fun k => f σ.toList.length fun i => mom Λ (k i).1) = 0 → φ σ = 0
  have few : Few N fun σ => φ σ := fun σ k => by simp [z σ (by ext; /-> σ : Multiset Pt;  k : N ≤ σ.card;  x✝ : Fin σ.toList.length → Pt  ⊢ (f σ.toList.length fun i => mom Λ (x✝ i).1) = 0 x✝ -/ simp [f, h.few, k])]
  refine ⟨.mk _ (fun n => by simp only [e]; exact ((b n).comp (measurePreserving_pi _ _ fun _ => mom_mp' Λ).1).ofReal) ⟨N, few⟩, fun E => ?_⟩
  --> E : ℝ
  --> ⊢ ⟪Fock.mk (fun σ => ↑(φ σ)) ⋯ ⋯, (Ham Λ 1) (Fock.mk (fun σ => ↑(φ σ)) ⋯ ⋯)⟫ - E * ‖Fock.mk (fun σ => ↑(φ σ)) ⋯ ⋯‖ ^ 2 = energy N ψ - E
  have := QQ_state (Λ := Λ) (E := E) (N := N) (f := f) h.continuous h.compact fun n k hk => by
    --> n : ℕ;  k : Fin n → Momentum;  hk : ∀ (i : Fin n), k i ≠ 0
    --> ⊢ ψ n k = (∏ i, vk Λ (k i)) * f n k / √↑n.factorial
    by_cases z : ψ n k = 0
    --> z : ψ n k = 0
    · simp [f, z]
    --> z : ¬ψ n k = 0
    have : ∏ i, 3 * ‖k i‖ ≠ 0 := by simp [prod_eq_zero_iff, hk]
    simp only [f, vk, l n (by contrapose z; simp at z; simp [h.few n z]) k z, if_true, prod_inv_distrib]; /-> ⊢ ψ n k = (∏ x, 3 * ‖k x‖)⁻¹ * (ψ n k * (√↑n.factorial * ∏ i, 3 * ‖k i‖)) / √↑n.factorial -/ field
  --> this : QQ (mu0 Λ) (trunc Λ) E N f = energy N ψ - E * nrm N ψ
  rw [nrm, h.normalised, mul_one, ← QQ_pull (mom_mp' Λ) bm_trunc b] at this
  --> this : (QQ (mu Λ) (fun y => trunc Λ (mom Λ y.1)) E N fun n k => f n fun i => mom Λ (k i).1) = energy N ψ - E
  have t (p) : trunc Λ (mom Λ p) = mom Λ p := by unfold mom; /-> ⊢ trunc Λ ((if 0 ≤ p.2 ∧ p.2 < Λ then p.2 else 0) • ↑p.1) = (if 0 ≤ p.2 ∧ p.2 < Λ then p.2 else 0) • ↑p.1 -/ split_ifs with k <;> simp [trunc, norm_smul, abs_of_nonneg, k]
  rw [← this, QQ_fock (by exact few)]
  --> ⊢ (QQ (mu Λ) (fun x => mom Λ x.1) E N fun n k => (Fock.mk (fun σ => ↑(φ σ)) ⋯ ⋯) (cfg k)) = QQ (mu Λ) (fun y => trunc Λ (mom Λ y.1)) E N fun n k => f n fun i => mom Λ (k i).1
  simp [QQ, e, t]

theorem lower_of {L : ℝ} (hL : L ≤ 0) (h : ∀ᶠ Λ in atTop, ∃ E ≥ L, ∀ φ : FS Λ, Par Λ φ = φ → 0 ≤ ⟪φ, Ham Λ 1 φ⟫ - E * ‖φ‖ ^ 2) :
    Lower L ∧ BddBelow {e : ℝ | ∃ N ψ, Admissible N ψ ∧ e = energy N ψ} := by
  suffices h : _ from ⟨Real.le_sInf h hL, L, h⟩
  --> ⊢ ∀ x ∈ {e | ∃ N ψ, Admissible N ψ ∧ e = energy N ψ}, L ≤ x
  rintro _ ⟨N, ψ, a, rfl⟩
  --> N : ℕ;  ψ : State;  a : Admissible N ψ  ⊢ L ≤ energy N ψ
  obtain ⟨Λ, ⟨E, l, h⟩, φ, e⟩ := (h.and (of_admissible a)).exists
  --> Λ E : ℝ;  l : E ≥ L;  h : ∀ (φ : FS Λ), (Par Λ) φ = φ → 0 ≤ ⟪φ, (Ham Λ 1) φ⟫ - E * ‖φ‖ ^ 2;  φ : FS Λ
  --> e : ∀ (E : ℝ), ⟪φ, (Ham Λ 1) φ⟫ - E * ‖φ‖ ^ 2 = energy N ψ - E
  by_contra! k
  --> k : energy N ψ < L  ⊢ False
  obtain ⟨χ, p, q⟩ := exists_even (φ := φ) (E := E) (by linarith [e E])
  --> χ : FS Λ;  p : (Par Λ) χ = χ;  q : ⟪χ, (Ham Λ 1) χ⟫ - E * ‖χ‖ ^ 2 < 0
  exact q.not_ge (h χ p)

theorem approx {n} {g : (Fin n → R3) → ℝ} (b : BM g) (s : ∀ (σ : Equiv.Perm (Fin n)) k, g (k ∘ σ) = g k) :
    ∃ C, (g = 0 → C = 0) ∧ ∃ f : ℕ → (Fin n → R3) → ℝ, (∀ j, Continuous (f j) ∧ (∀ k, |f j k| ≤ C) ∧
      ∀ (σ : Equiv.Perm (Fin n)) k, f j (k ∘ σ) = f j k) ∧ ∀ᵐ k ∂mpow (mu0 Λ) n, Tendsto (f · k) atTop (𝓝 (g k)) := by
  obtain ⟨C, z, hC⟩ : ∃ C, (g = 0 → C = 0) ∧ ∀ k, |g k| ≤ C := by
    by_cases z : g = 0
    --> z : g = 0
    · simp [z]
    --> z : ¬g = 0
    · simpa [z] using b.2
  have m : MemLp g 1 (mpow (mu0 Λ) n) := memLp_one_iff_integrable.2 b.int
  obtain ⟨u, hu, t⟩ := mem_closure_iff_seq_limit.1 (Lp.boundedContinuousFunction_dense ℝ _ ENNReal.one_ne_top m.toLp)
  --> u : ℕ → ↥(Lp ℝ 1 (mpow (mu0 Λ) n))
  --> hu : ∀ (n_1 : ℕ), u n_1 ∈ ↑(Lp.boundedContinuousFunction ℝ 1 (mpow (mu0 Λ) n))
  --> t : Tendsto u atTop (𝓝 (MemLp.toLp g m))
  obtain ⟨j, -, t⟩ := (tendstoInMeasure_of_tendsto_Lp t).exists_seq_tendsto_ae
  --> j : ℕ → ℕ
  --> t : ∀ᵐ (x : Fin n → R3) ∂mpow (mu0 Λ) n, Tendsto (fun i => ↑↑(u (j i)) x) atTop (𝓝 (↑↑(MemLp.toLp g m) x))
  choose f hf using fun i => Lp.mem_boundedContinuousFunction_iff.1 (hu (j i))
  --> f : ℕ → BoundedContinuousFunction (Fin n → R3) ℝ
  --> hf : ∀ (i : ℕ), ContinuousMap.toAEEqFun (mpow (mu0 Λ) n) (f i).toContinuousMap = ↑(u (j i))
  replace t : ∀ᵐ k ∂mpow (mu0 Λ) n, Tendsto (f · k) atTop (𝓝 (g k)) := by
    filter_upwards [t, m.coeFn_toLp, ae_all_iff.2 fun i => (f i).1.coeFn_toAEEqFun _] with k a b c
    --> k : Fin n → R3;  a : Tendsto (fun i => ↑↑(u (j i)) k) atTop (𝓝 (↑↑(MemLp.toLp g m) k))
    --> b : ↑↑(MemLp.toLp g m) k = g k
    --> c : ∀ (i : ℕ), ↑(ContinuousMap.toAEEqFun (mpow (mu0 Λ) n) (f i).toContinuousMap) k = (f i).toContinuousMap k
    simp only [hf] at c; simp only [b, c] at a; /-> c : ∀ (i : ℕ), ↑↑(u (j i)) k = (f i).toContinuousMap k;  a : Tendsto (fun i => (f i).toContinuousMap k) atTop (𝓝 (g k)) -/ exact a
  refine ⟨C, z, fun j k => max (-C) (min C ((∑ σ : Equiv.Perm (Fin n), f j (k ∘ σ)) / n.factorial)), fun j => ⟨?_, fun k => ?_, fun σ k => ?_⟩, ?_⟩
  --> hf : ∀ (i : ℕ), ContinuousMap.toAEEqFun (mpow (mu0 Λ) n) (f i).toContinuousMap = ↑(u (j✝ i));  j : ℕ
  --> ⊢ Continuous ((fun j k => max (-C) (min C ((∑ σ, (f j) (k ∘ ⇑σ)) / ↑n.factorial))) j)
  · unfold Function.comp; /-> ⊢ Continuous ((fun j k => max (-C) (min C ((∑ σ, (f j) fun x => k (σ x)) / ↑n.factorial))) j) -/ fun_prop
  --> hf : ∀ (i : ℕ), ContinuousMap.toAEEqFun (mpow (mu0 Λ) n) (f i).toContinuousMap = ↑(u (j✝ i));  j : ℕ
  --> k : Fin n → R3  ⊢ |(fun j k => max (-C) (min C ((∑ σ, (f j) (k ∘ ⇑σ)) / ↑n.factorial))) j k| ≤ C
  · have := hC k; /-> this : |g k| ≤ C -/ grind
  --> hf : ∀ (i : ℕ), ContinuousMap.toAEEqFun (mpow (mu0 Λ) n) (f i).toContinuousMap = ↑(u (j✝ i));  j : ℕ
  --> σ : Equiv.Perm (Fin n);  k : Fin n → R3
  --> ⊢ (fun j k => max (-C) (min C ((∑ σ, (f j) (k ∘ ⇑σ)) / ↑n.factorial))) j (k ∘ ⇑σ) = (fun j k => max (-C) (min C ((∑ σ, (f j) (k ∘ ⇑σ)) / ↑n.factorial))) j k
  · beta_reduce; rw [← Equiv.sum_comp (.mulLeft σ) fun σ => f j (k ∘ σ)]; /-> ⊢ max (-C) (min C ((∑ σ_1, (f j) ((k ∘ ⇑σ) ∘ ⇑σ_1)) / ↑n.factorial)) = max (-C) (min C ((∑ i, (f j) (k ∘ ⇑((Equiv.mulLeft σ) i))) / ↑n.factorial)) -/ rfl
  --> ⊢ ∀ᵐ (k : Fin n → R3) ∂mpow (mu0 Λ) n, Tendsto (fun x => (fun j k => max (-C) (min C ((∑ σ, (f j) (k ∘ ⇑σ)) / ↑n.factorial))) x k) atTop (𝓝 (g k))
  filter_upwards [ae_all_iff.2 fun σ : Equiv.Perm (Fin n) => (measurePreserving_piCongrLeft (fun _ => mu0 Λ) σ).symm.quasiMeasurePreserving.ae t] with k hk
  --> k : Fin n → R3
  --> hk : ∀ (i : Equiv.Perm (Fin n)), Tendsto (fun x => (f x) ((MeasurableEquiv.piCongrLeft (fun x => R3) i).symm k)) atTop (𝓝 (g ((MeasurableEquiv.piCongrLeft (fun x => R3) i).symm k)))
  --> ⊢ Tendsto (fun x => max (-C) (min C ((∑ σ, (f x) (k ∘ ⇑σ)) / ↑n.factorial))) atTop (𝓝 (g k))
  convert tendsto_const_nhds.max (tendsto_const_nhds.min ((tendsto_finsetSum univ fun (σ : Equiv.Perm (Fin n)) _ =>
    show Tendsto (f · (k ∘ σ)) atTop (𝓝 (g k)) from s σ k ▸ hk σ).div_const _))
  --> ⊢ g k = max (-C) (min C ((∑ c, g k) / ↑n.factorial))
  simp [Fintype.card_perm, n.factorial_ne_zero, abs_le.1 (hC k)]

theorem QQ_tendsto (hκ : BM κ) {f : ℕ → ∀ n, (Fin n → X) → ℝ} {g : ∀ n, (Fin n → X) → ℝ} (C : ℕ → ℝ) (m : ∀ j n, Measurable (f j n))
    (b : ∀ j n k, ‖f j n k‖ ≤ C n) (t : ∀ n, ∀ᵐ k ∂mpow μ n, Tendsto (f · n k) atTop (𝓝 (g n k))) :
    Tendsto (fun j => QQ μ κ E N (f j)) atTop (𝓝 (QQ μ κ E N g)) := by
  have (j n : ℕ) : BM (f j n) := ⟨(m j n).stronglyMeasurable, _, b j n⟩
  refine tendsto_finsetSum _ fun n _ => .div_const (.sub ?_ (.const_mul _ ?_)) _
  --> n : ℕ;  x✝ : n ∈ range N
  --> ⊢ Tendsto (fun j => ∫ (k : Fin n → X), (‖∑ i, κ (k i)‖ ^ 2 + ↑n - E) * ‖f j n k‖ ^ 2 ∂mpow μ n) atTop (𝓝 (∫ (k : Fin n → X), (‖∑ i, κ (k i)‖ ^ 2 + ↑n - E) * ‖g n k‖ ^ 2 ∂mpow μ n))
  · refine tendsto_integral_of_dominated_convergence (fun k => ‖‖∑ i, κ (k i)‖ ^ 2 + n - E‖ * C n ^ 2) (fun j => (BM.int (by bm)).1)
      (BM.int (by bm)) (fun j => .of_forall fun k => by grw [norm_mul, norm_pow, norm_norm, b]) ?_
    --> ⊢ ∀ᵐ (a : Fin n → X) ∂mpow μ n, Tendsto (fun n_1 => (‖∑ i, κ (a i)‖ ^ 2 + ↑n - E) * ‖f n_1 n a‖ ^ 2) atTop (𝓝 ((‖∑ i, κ (a i)‖ ^ 2 + ↑n - E) * ‖g n a‖ ^ 2))
    filter_upwards [t n] with k h using (h.norm.pow 2).const_mul _
  --> n : ℕ;  x✝ : n ∈ range N
  --> ⊢ Tendsto (fun j => ∫ (k : Fin (n + 1) → X), ⟪f j n (Fin.tail k), f j (n + 1) k⟫ ∂mpow μ (n + 1)) atTop (𝓝 (∫ (k : Fin (n + 1) → X), ⟪g n (Fin.tail k), g (n + 1) k⟫ ∂mpow μ (n + 1)))
  · refine tendsto_integral_of_dominated_convergence (fun k => C (n + 1) * C n) (fun j => (BM.int (by bm)).1)
      (BM.int (by bm)) (fun j => .of_forall fun k => norm_mul_le_of_le (b ..) (b ..)) ?_
    --> ⊢ ∀ᵐ (a : Fin (n + 1) → X) ∂mpow μ (n + 1), Tendsto (fun n_1 => ⟪f n_1 n (Fin.tail a), f n_1 (n + 1) a⟫) atTop (𝓝 ⟪g n (Fin.tail a), g (n + 1) a⟫)
    filter_upwards [t (n + 1), (measurePreserving_piFinSuccAbove (fun _ => μ) 0).quasiMeasurePreserving.ae
      (Measure.quasiMeasurePreserving_snd.ae (t n))] with k h l using h.mul l

theorem upper_of_state (bdd : BddBelow {e : ℝ | ∃ N ψ, Admissible N ψ ∧ e = energy N ψ}) {ψ : State} (c : ∀ n, Continuous (ψ n))
    (s : ∀ n, HasCompactSupport (ψ n)) (sym : ∀ n (σ : Equiv.Perm (Fin n)) k, ψ n (k ∘ σ) = ψ n k) (few : ∀ n, N ≤ n → ψ n = 0)
    (h : energy N ψ < E * nrm N ψ) : Upper E := by
  obtain ⟨n, k, z⟩ : ∃ n k, ψ n k ≠ 0 := by by_contra! z; /-> z : ∀ (n : ℕ) (k : Fin n → Momentum), ψ n k = 0  ⊢ False -/ simp [energy, free, emission, nrm, z] at h
  have pos : 0 < nrm N ψ := sum_pos' (fun _ _ => by positivity) ⟨n, by contrapose z; simp at z; /-> z : N ≤ n  ⊢ ψ n k = 0 -/ simp [few n z],
    ((c n).pow 2).integral_pos_of_hasCompactSupport_nonneg_nonzero (x := k) ((s n).mono fun k => by simp) (fun _ => sq_nonneg _) (by simpa)⟩
  refine csInf_le_of_le bdd ⟨N, fun n k => (√(nrm N ψ))⁻¹ * ψ n k, ⟨by fun_prop, fun n => (s n).mul_left, by simp [sym],
    fun n l => by ext; simp [few n l], ?_⟩, rfl⟩ (le_of_eq_of_le ?_ ((inv_mul_le_iff₀' pos).2 h.le))
  --> ⊢ ∑ n ∈ range N, ∫ (k : Fin n → Momentum), ((√(nrm N ψ))⁻¹ * ψ n k) ^ 2 = 1
  · simp [mul_pow, integral_const_mul, ← mul_sum, pos.le]; /-> ⊢ (nrm N ψ)⁻¹ * ∑ i ∈ range N, ∫ (a : Fin i → Momentum), ψ i a ^ 2 = 1 -/ exact inv_mul_cancel₀ pos.ne'
  --> ⊢ (energy N fun n k => (√(nrm N ψ))⁻¹ * ψ n k) = (nrm N ψ)⁻¹ * energy N ψ
  simp only [energy, free, emission, mul_pow, inv_pow, Real.sq_sqrt pos.le, mul_mul_mul_comm (√(nrm N ψ))⁻¹ _ (√(nrm N ψ))⁻¹, ← sq,
    mul_left_comm _ (nrm N ψ)⁻¹, mul_div_assoc, integral_const_mul, mul_sum, mul_sub]

theorem upper_of (bdd : BddBelow {e : ℝ | ∃ N ψ, Admissible N ψ ∧ e = energy N ψ}) (φ : FS Λ)
    (h : ⟪φ, Ham Λ 1 φ⟫ - E * ‖φ‖ ^ 2 < 0) : Upper E := by
  classical
  obtain ⟨N, few⟩ := φ.few
  --> N : ℕ;  few : Few N ⇑φ
  obtain ⟨g, hg, l⟩ := QQ_avg (μ := sig.prod (radm Λ)) (ν := labm) (E := E) (bm_mom Λ) φ.reg few
  --> g : (n : ℕ) → (Fin n → Sph × ℝ) → ℝ
  --> hg : ∀ (n : ℕ), BM (g n) ∧ (N ≤ n → g n = 0) ∧ ∀ (σ : Equiv.Perm (Fin n)) (k : Fin n → Sph × ℝ), g n (k ∘ ⇑σ) = g n k
  --> l : QQ (sig.prod (radm Λ)) (mom Λ) E N g ≤ QQ ((sig.prod (radm Λ)).prod labm) (fun x => mom Λ x.1) E N fun n k => φ (cfg k)
  replace h := l.trans_lt (QQ_fock few ▸ h)
  --> h : QQ (sig.prod (radm Λ)) (mom Λ) E N g < 0
  let pol (k : R3) : Sph × ℝ := (⟨if k = 0 then .single 0 1 else ‖k‖⁻¹ • k, by split_ifs <;> simp [norm_smul, *]⟩, ‖k‖)
  have m : Measurable pol := .prodMk (.subtype_mk (.ite measurableSet_eq (by fun_prop) (by fun_prop))) (by fun_prop)
  have mp : MeasurePreserving pol (mu0 Λ) (sig.prod (radm Λ)) := ⟨m, by
    --> ⊢ Measure.map pol (mu0 Λ) = sig.prod (radm Λ)
    rw [← (mom_mp Λ).map_eq, Measure.map_map m (mom_mp Λ).1, Measure.map_congr (g := id), Measure.map_id]
    --> ⊢ pol ∘ mom Λ =ᵐ[sig.prod (radm Λ)] id
    filter_upwards [radm_ae Λ] with p h
    --> p : Sph × ℝ;  h : 0 < p.2 ∧ p.2 < Λ  ⊢ (pol ∘ mom Λ) p = id p
    simp [pol, mom, h.1.le, h.2, h.1.ne', norm_smul, abs_of_pos h.1, ne_zero_of_mem_unit_sphere]⟩
  rw [← QQ_pull mp (bm_mom Λ) fun n => (hg n).1, show (fun k => mom Λ (pol k)) = trunc Λ from
    funext fun k => by by_cases z : k = 0 <;> simp [mom, pol, trunc, z]] at h
  --> h : (QQ (mu0 Λ) (trunc Λ) E N fun n k => g n fun i => pol (k i)) < 0
  choose C z f hf t using fun n => approx (Λ := Λ) ((hg n).1.comp (measurePreserving_pi _ _ fun _ => mp).1) fun σ k => (hg n).2.2 σ (pol ∘ k)
  --> C : ℕ → ℝ;  z : ∀ (n : ℕ), (fun y => g n fun i => pol (y i)) = 0 → C n = 0
  --> f : (n : ℕ) → ℕ → (Fin n → R3) → ℝ
  --> hf : ∀ (n j : ℕ), Continuous (f n j) ∧ (∀ (k : Fin n → R3), |f n j k| ≤ C n) ∧ ∀ (σ : Equiv.Perm (Fin n)) (k : Fin n → R3), f n j (k ∘ ⇑σ) = f n j k
  --> t : ∀ (n : ℕ), ∀ᵐ (k : Fin n → R3) ∂mpow (mu0 Λ) n, Tendsto (fun x => f n x k) atTop (𝓝 (g n fun i => pol (k i)))
  let v (j : ℕ) (k : R3) := min 1 (j * max (Λ - ‖k‖) 0) / (3 * ‖k‖ + 1 / (j + 1))
  have cv (j) : Continuous (v j) := by unfold v; /-> ⊢ Continuous fun k => min 1 (↑j * max (Λ - ‖k‖) 0) / (3 * ‖k‖ + 1 / (↑j + 1)) -/ fun_prop (disch := intro; /-> x✝ : R3  ⊢ 3 * ‖x✝‖ + 1 / (↑j + 1) ≠ 0 -/ positivity)
  have zv (j k) (h : ¬‖k‖ < Λ) : v j k = 0 := by simp [v, not_lt.1 h]
  have bv (j k) : ‖3 * ‖k‖ * v j k‖ ≤ 1 := by
    rw [Real.norm_of_nonneg (by positivity)]; unfold v; grw [min_le_left, mul_one_div, div_le_one (by positivity)]; simp; /-> ⊢ 0 ≤ ↑j + 1 -/ positivity
  have tv : ∀ᵐ k ∂mu0 Λ, Tendsto (3 * ‖k‖ * v · k) atTop (𝓝 1) := by
    refine (ae_withDensity_iff (by fun_prop)).2 (.of_forall fun k h => ?_)
    --> k : R3;  h : ENNReal.ofReal (vk Λ k ^ 2) ≠ 0
    obtain ⟨a, b⟩ : ‖k‖ < Λ ∧ k ≠ 0 := by simpa [vk] using show vk Λ k ≠ 0 from fun e => h (by simp [e])
    have : Tendsto (fun j : ℕ => min 1 (j * max (Λ - ‖k‖) 0)) atTop (𝓝 1) := tendsto_nhds_of_eventually_eq <|
      ((tendsto_natCast_atTop_atTop.atTop_mul_const (by simpa)).eventually_ge_atTop 1).mono fun _ => min_eq_left
    simpa [b, v, -mul_inv_rev] using (this.div (tendsto_one_div_add_atTop_nhds_zero_nat.const_add (3 * ‖k‖)) (by simpa)).const_mul (3 * ‖k‖)
  obtain ⟨j, hj⟩ := ((QQ_tendsto bm_trunc (f := fun j n k => (∏ i, 3 * ‖k i‖ * v j (k i)) * f n j k) C
    (fun j n => .mul (by fun_prop) (hf n j).1.measurable)
    (fun j n k => by grw [norm_mul, norm_prod, bv]; simpa using (hf n j).2.1 k) fun n => by
      --> n : ℕ
      --> ⊢ ∀ᵐ (k : Fin n → R3) ∂mpow (mu0 Λ) n, Tendsto (fun x => (∏ i, 3 * ‖k i‖ * v x (k i)) * f n x k) atTop (𝓝 (g n fun i => pol (k i)))
      filter_upwards [t n, Measure.ae_pi_le_pi (μ := fun _ : Fin n => mu0 Λ) (eventually_pi fun _ => tv)] with k a b
      --> k : Fin n → R3;  a : Tendsto (fun x => f n x k) atTop (𝓝 (g n fun i => pol (k i)))
      --> b : ∀ (i : Fin n), Tendsto (fun x => 3 * ‖k i‖ * v x (k i)) atTop (𝓝 1)
      simpa using (tendsto_finsetProd univ fun i _ => b i).mul a).eventually_lt_const h).exists
  --> j : ℕ;  hj : (QQ (mu0 Λ) (trunc Λ) E N fun n k => (∏ i, 3 * ‖k i‖ * v j (k i)) * f n j k) < 0
  let ψ : State := fun n k => (∏ i, v j (k i)) * f n j k / √n.factorial
  have c (n) : Continuous (ψ n) := by have := (hf n j).1; /-> this : Continuous (f n j) -/ fun_prop
  have s (n) : HasCompactSupport (ψ n) := .intro (isCompact_univ_pi fun _ => isCompact_closedBall 0 Λ) fun k hk => by
    --> n : ℕ;  k : Fin n → Momentum;  hk : k ∉ Set.univ.pi fun x => Metric.closedBall 0 Λ  ⊢ ψ n k = 0
    obtain ⟨i, hi⟩ : ∃ i, Λ < ‖k i‖ := by simpa using hk
    simp [ψ, prod_eq_zero (mem_univ i) (f := fun i => v j (k i)) (zv _ _ hi.not_gt)]
  rw [QQ_state c s fun n k hk => ?_, sub_neg] at hj
  --> hj : energy N ψ < E * nrm N ψ
  · refine upper_of_state bdd c s (fun n σ k => by simp [ψ, (hf n j).2.2, Equiv.prod_comp σ fun i => v j (k i)]) (fun n l => ?_) hj
    --> n : ℕ;  l : N ≤ n  ⊢ ψ n = 0
    have := (hf n j).2.1
    --> this : ∀ (k : Fin n → R3), |f n j k| ≤ C n
    ext k; simp [z n (by ext; simp [(hg n).2.1 l])] at this; /-> k : Fin n → Momentum;  this : ∀ (k : Fin n → R3), f n j k = 0  ⊢ ψ n k = 0 k -/ simp [ψ, this]
  --> n : ℕ;  k : Fin n → Momentum;  hk : ∀ (i : Fin n), k i ≠ 0
  --> ⊢ ψ n k = (∏ i, vk Λ (k i)) * ((∏ i, 3 * ‖k i‖ * v j (k i)) * f n j k) / √↑n.factorial
  simp only [ψ]; rw [← mul_assoc, ← prod_mul_distrib]
  --> ⊢ (∏ i, v j (k i)) * f n j k / √↑n.factorial = (∏ x, vk Λ (k x) * (3 * ‖k x‖ * v j (k x))) * f n j k / √↑n.factorial
  congr! 3 with i
  --> i : Fin n;  a✝ : i ∈ univ  ⊢ v j (k i) = vk Λ (k i) * (3 * ‖k i‖ * v j (k i))
  have := norm_pos_iff.2 (hk i)
  --> this : 0 < ‖k i‖
  unfold vk; split_ifs with l
  --> l : ‖k i‖ < Λ  ⊢ v j (k i) = (3 * ‖k i‖)⁻¹ * (3 * ‖k i‖ * v j (k i))
  · field
  --> l : ¬‖k i‖ < Λ  ⊢ v j (k i) = 0 * (3 * ‖k i‖ * v j (k i))
  · simp [zv _ _ l]

end P
end
end

section -- P.Temple


/-! Bounds from a trial state without phonons above `K`. -/
open MeasureTheory Finset Filter Topology
open scoped RealInnerProductSpace
noncomputable section
set_option maxHeartbeats 400000
set_option autoImplicit false
namespace P
variable {Λ K : ℝ} {ψ : FS Λ}

theorem dress (hK : 10 ^ 4 ≤ K) (hΛ : K ≤ Λ) (s : ψ ∈ Supp (soft K)) (p : Par Λ ψ = ψ) {x I : ℝ} {r} (hI : I = g2 * (K⁻¹ - Λ⁻¹))
    (hr : r = Ham Λ (shell 0 K) ψ - x • ψ) : ∃ (ψ' J : FS Λ) (n : ℝ), Par Λ ψ' = ψ' ∧ (0 ≤ n ∧ n ≤ 1.4 / K ^ 3 ∧ 0 ≤ I ∧ I ≤ 0.001) ∧
      (∀ χ, ⟪χ, Ham Λ 1 ψ'⟫ = (x - I) * ⟪χ, ψ'⟫ + ⟪χ, r⟫ + ⟪χ, J⟫) ∧ ‖ψ‖ ^ 2 ≤ ‖ψ'‖ ^ 2 ∧
      ⟪ψ', r⟫ + ⟪ψ', J⟫ = ⟪ψ, r⟫ + n * (⟪ψ, r⟫ + (I + 1) * ‖ψ‖ ^ 2) ∧ (10 ^ 9 ≤ Λ → x ≤ -2.279 → ∀ χ (t : ℝ),
        2 * t * ⟪χ, J⟫ ≤ 0.004 * ⟪(0.05 : ℝ) • χ + Psq Λ χ, χ⟫ + t ^ 2 * (23400 / K ^ 3 * (‖ψ‖ ^ 2 + 10 * ‖r‖ ^ 2))) := by
  have K0 : 0 < K := by linarith
  have Λ0 := K0.trans_le hΛ
  --> Λ0 : 0 < Λ
  have := g2_pos
  --> this : 0 < g2
  let g := upR (cut K Λ (fun r => (max r K ^ 2)⁻¹) (by fun_prop (disch := intro; /-> ⊢ max x✝ K ^ 2 ≠ 0 -/ positivity)))
  have hg (x : Pt) : g x = if K ≤ x.1.2 ∧ x.1.2 < Λ then (x.1.2 ^ 2 : ℂ)⁻¹ else 0 := by simp +contextual [g]
  have cg : cj g = g := by simp [g]
  have int (n : ℕ) : av (mu Λ) (g ^ (n + 1)) = (g2 * ((K⁻¹ ^ (2 * n + 1) - Λ⁻¹ ^ (2 * n + 1)) / (2 * n + 1)) : ℝ) := by
    rw [← map_pow, ← one_mul (upR _), ← map_one upS, av_prod', sav_one, one_mul, rav_eq (· ^ (-(2 * (n + 1) : ℕ) : ℤ)) K0.le hΛ le_rfl
      (by intros; rw [zpow_neg, zpow_natCast]; simp +contextual [pow_mul]), integral_zpow (.inr ⟨by omega, by simp [hΛ, K0.not_ge]⟩),
      show -(2 * (n + 1) : ℕ) + (1 : ℤ) = -(2 * n + 1 : ℕ) by omega]
    --> ⊢ ↑(g2 * ((Λ ^ (-↑(2 * n + 1)) - K ^ (-↑(2 * n + 1))) / (↑(-↑(2 * (n + 1))) + 1))) = …
    simp only [zpow_neg, zpow_natCast, inv_pow]
    --> ⊢ ↑(g2 * (((Λ ^ (2 * n + 1))⁻¹ - (K ^ (2 * n + 1))⁻¹) / (↑(-↑(2 * (n + 1))) + 1))) = ↑(g2 * (((K ^ (2 * n + 1))⁻¹ - (Λ ^ (2 * n + 1))⁻¹) / (2 * ↑n + 1)))
    rw [← neg_div_neg_eq]; /-> ⊢ ↑(g2 * (-… / -(↑(-↑(2 * (n + 1))) + 1))) = … -/ congr 3 <;> push_cast <;> ring
  have i1 : av (mu Λ) g = I := by simpa [hI] using int 0
  obtain ⟨n, i2, n0, n1⟩ : ∃ n : ℝ, av (mu Λ) (g * g) = n ∧ 0 ≤ n ∧ n ≤ 1.4 / K ^ 3 := ⟨_, sq g ▸ int 1, by grw [← hΛ]; simp, by
    --> ⊢ g2 * ((K⁻¹ ^ (2 * 1 + 1) - Λ⁻¹ ^ (2 * 1 + 1)) / (2 * ↑1 + 1)) ≤ 1.4 / K ^ 3
    grw [sub_le_self _ (by positivity), g2_le]; norm_num; field_simp; /-> ⊢ 1 ≤ 3 -/ norm_num⟩
  have I0 : 0 ≤ I := by grw [hI, ← hΛ]; /-> ⊢ 0 ≤ g2 * (K⁻¹ - K⁻¹) -/ simp
  have I1 : I ≤ 0.001 := by grw [hI, sub_le_self _ (by positivity), g2_le, ← hK]; /-> ⊢ 1.4 * (10 ^ 4)⁻¹ ≤ 1e-3 -/ norm_num
  have c1 (χ φ : FS Λ) : ⟪χ, Ham Λ 1 φ⟫ = ⟪χ, Ham Λ (shell 0 K) φ - cre (shell K Λ) φ⟫ := by
    have : ann 1 χ = ann (cj (shell 0 K + shell K Λ)) χ := Fock.ext _ _ fun σ => integral_congr_ae <| by
      --> σ : Multiset Pt
      --> ⊢ (fun x => 1 x * χ (x ::ₘ σ)) =ᵐ[mu Λ] fun x => (cj (shell 0 K + shell K Λ)) x * χ (x ::ₘ σ)
      filter_upwards [Measure.quasiMeasurePreserving_fst.ae (radm_ae Λ)] with x h
      --> hr : r = (Ham Λ (shell 0 K)) ψ - x✝ • ψ;  x : Pt;  h : 0 < x.1.2 ∧ x.1.2 < Λ
      --> ⊢ 1 x * χ (x ::ₘ σ) = (cj (shell 0 K + shell K Λ)) x * χ (x ::ₘ σ)
      rcases lt_or_ge x.1.2 K with k | k <;> simp [h.1.le, h.2, k, not_le_of_gt, not_lt_of_ge]
    simp [Ham, inner_sub_right, inner_cre, this, inner_add_left]; /-> ⊢ ⟪χ, (Psq Λ) φ + (dG 1) φ⟫ - ⟪χ, (ann 1) φ⟫ - (⟪(ann (cj (shell 0 K))) χ, φ⟫ + ⟪(ann (cj (shell K Λ))) χ, φ⟫) = ⟪χ, (Psq Λ) φ + (dG 1) φ⟫ - ⟪χ, (ann 1) φ⟫ - ⟪(ann (cj (shell 0 K))) χ, φ⟫ - ⟪(ann (cj (shell K Λ))) χ, φ⟫ -/ ring
  have z (f) : ann (f * g) ψ = 0 := Supp.ann_zero s fun x h => by simp [hg, h.2.not_ge]
  have z1 : ann g ψ = 0 := one_mul g ▸ z 1
  have z2 : ann (cj (shell K Λ)) ψ = 0 := Supp.ann_zero s fun x h => by simp [h.2.not_ge]
  have sd {φ : FS Λ} (h : φ ∈ Supp (soft K)) (f) : dG f φ ∈ Supp (soft K) := fun x k σ => by simp [dG_apply, h x k]
  have sr : r ∈ Supp (soft K) := fun x k σ => by
    --> hr : r = (Ham Λ (shell 0 K)) ψ - x✝ • ψ;  x : Pt;  k : x ∉ soft K;  σ : Multiset Pt
    --> ⊢ r (x ::ₘ σ) = 0
    simp [hr, Ham, Psq_apply, dG_apply, s x k, ann_apply, fun y => Multiset.cons_swap x y σ ▸ s x k _,
      Supp.cre (f := shell 0 K) s (fun x h => by rw [shell_apply]; exact if_neg h) x k]
  have zs {φ : FS Λ} (h : φ ∈ Supp (soft K)) : ann g φ = 0 := Supp.ann_zero h fun x h => by simp [hg, h.2.not_ge]
  have ng : ‖cre g ψ‖ ^ 2 = n * ‖ψ‖ ^ 2 := by rw [← real_inner_self_eq_norm_sq, cre_inner]; /-> ⊢ ⟪ψ, (ann (cj g)) ((cre g) ψ)⟫ = n * ‖ψ‖ ^ 2 -/ simp [cg, ann_cre, i2, z1, inner_smul_right]
  let h : Fin 5 → Fn Pt := ![K • (kk Λ 0 * g), K • (kk Λ 1 * g), K • (kk Λ 2 * g), (K ^ 2 / 10) • g, (10⁻¹ : ℝ) • shell K Λ]
  let X : Fin 5 → FS Λ := ![(2 / K) • dG (kk Λ 0) ψ, (2 / K) • dG (kk Λ 1) ψ, (2 / K) • dG (kk Λ 2) ψ, (10 / K ^ 2) • (r + (I + 1) • ψ), (-10 : ℝ) • cre g ψ]
  refine ⟨ψ + cre g ψ, ∑ j, cre (h j) (X j), n, by simp [Par_cre, p, g], ⟨n0, n1, I0, I1⟩, fun χ => ?_, ?_, ?_, fun big hx χ t => ?_⟩
  --> χ : FS Λ
  --> ⊢ ⟪χ, (Ham Λ 1) (ψ + (cre g) ψ)⟫ = (x - I) * ⟪χ, ψ + (cre g) ψ⟫ + ⟪χ, r⟫ + ⟪χ, ∑ j, (cre (h j)) (X j)⟫
  · have : rr Λ * (rr Λ * g) = shell K Λ := by
      ext x; simp only [Fn.mul_apply, hg, shell_apply]
      --> hr : r = (Ham Λ (shell 0 K)) ψ - x✝ • ψ;  x : Pt
      --> ⊢ (rr Λ) x * ((rr Λ) x * if K ≤ x.1.2 ∧ x.1.2 < Λ then (↑x.1.2 ^ 2)⁻¹ else 0) = if K ≤ x.1.2 ∧ x.1.2 < Λ then 1 else 0
      split_ifs with h
      --> h : K ≤ x.1.2 ∧ x.1.2 < Λ  ⊢ (rr Λ) x * ((rr Λ) x * (↑x.1.2 ^ 2)⁻¹) = 1
      · have := K0.trans_le h.1
        --> this : 0 < x.1.2
        simp [rr, h, this.le, sq, this.ne']
      --> h : ¬(K ≤ x.1.2 ∧ x.1.2 < Λ)  ⊢ (rr Λ) x * ((rr Λ) x * 0) = 0
      · simp
    rw [c1, ← inner_smul_right, ← inner_add_right, ← inner_add_right]; congr 1
    --> ⊢ (Ham Λ (shell 0 K)) (ψ + (cre g) ψ) - (cre (shell K Λ)) (ψ + (cre g) ψ) = (x - I) • (ψ + (cre g) ψ) + r + ∑ j, (cre (h j)) (X j)
    simp [hr, Ham, Psq_cre, this, dG_cre, ann_cre, i1, Fin.sum_univ_succ, h, X, cre_cre (shell 0 K) g]
    match_scalars <;> field
  --> ⊢ ‖ψ‖ ^ 2 ≤ ‖ψ + (cre g) ψ‖ ^ 2
  · simp [norm_add_sq_real, inner_cre, cg, z1]
  --> ⊢ ⟪ψ + (cre g) ψ, r⟫ + ⟪ψ + (cre g) ψ, ∑ j, (cre (h j)) (X j)⟫ = ⟪ψ, r⟫ + n * (⟪ψ, r⟫ + (I + 1) * ‖ψ‖ ^ 2)
  · have (i : Fin 3) : av (mu Λ) (g * (kk Λ i * g)) = 0 := by
      rw [show _ * _ = upS (low i.succ * low 0) * (rr Λ * g * g) by fin_cases i <;> simp [low, kk] <;> ring, rr, ← map_mul, ← map_mul, av_prod', low_orth]
      --> ⊢ (if i.succ = 0 then if i.succ = 0 then 1 else 1 / 3 else 0) * rav Λ (cut 0 Λ id rr._proof_1 * cut K Λ (fun r => (max r K ^ 2)⁻¹) ⋯ * cut K Λ (fun r => (max r K ^ 2)⁻¹) ⋯) = 0
      simp
    simp only [inner_add_left, cre_inner, cg]
    --> ⊢ ⟪ψ, r⟫ + ⟪ψ, (ann g) r⟫ + (⟪ψ, ∑ j, (cre (h j)) (X j)⟫ + ⟪ψ, (ann g) (∑ j, (cre (h j)) (X j))⟫) = …
    simp [Fin.sum_univ_succ, h, X, inner_add_right, inner_smul_right, inner_cre, cg, z, z1, z2, ann_cre, this, i2, zs sr, zs (sd s _),
      show g * shell K Λ = g by ext; simp only [Fn.mul_apply, hg, shell_apply]; split_ifs <;> simp, i1]
    --> ⊢ K ^ 2 / 10 * (10 / K ^ 2 * (n * ⟪ψ, r⟫)) + K ^ 2 / 10 * (10 / K ^ 2 * ((I + 1) * (n * ‖ψ‖ ^ 2))) = n * (⟪ψ, r⟫ + (I + 1) * ‖ψ‖ ^ 2)
    field
  --> big : 10 ^ 9 ≤ Λ;  hx : x ≤ -2.279;  χ : FS Λ;  t : ℝ  ⊢ 2 * t * ⟪χ, ∑ j, (cre (h j)) (X j)⟫ ≤ …
  have hard (x : Pt) : K ≤ ‖mom Λ x.1‖ ↔ K ≤ x.1.2 ∧ x.1.2 < Λ := by
    simp only [mom, norm_smul, norm_eq_of_mem_sphere, Real.norm_eq_abs]; clear * - K0; generalize x.1.2 = r; /-> r : ℝ  ⊢ K ≤ |if 0 ≤ r ∧ r < Λ then r else 0| * 1 ↔ K ≤ r ∧ r < Λ -/ grind
  have v {φ : FS Λ} (h : φ ∈ Supp (soft K)) (σ) (k : 0 < nhard Λ K σ) : φ σ = 0 := by
    contrapose! k
    --> k : φ σ ≠ 0  ⊢ nhard Λ K σ ≤ 0
    refine (Multiset.sum_eq_zero (Multiset.forall_mem_map_iff.2 fun x hx => if_neg fun l => k ?_)).le
    --> hr : r = (Ham Λ (shell 0 K)) ψ - x✝ • ψ;  hx✝ : x✝ ≤ -2.279;  x : Pt;  hx : x ∈ σ
    --> l : K ≤ ‖mom Λ x.1‖  ⊢ φ σ = 0
    obtain ⟨τ, rfl⟩ := Multiset.exists_cons_of_mem hx
    --> τ : Multiset Pt;  k : φ (x ::ₘ τ) ≠ 0;  hx : x ∈ x ::ₘ τ  ⊢ φ (x ::ₘ τ) = 0
    exact h x (fun h => h.2.not_ge ((hard x).1 l).1) τ
  have G (θ m : ℝ) (hm : 1 ≤ m) (hθ : 0 < θ) := green χ K0 (ε := 0.05) (B := 1.02) (by norm_num) (one_pos.trans_le hm) hθ (by norm_num) h
    (fun j => if (j = 4 ↔ m = 2) then t • X j else 0) (fun x => by
    --> hr : r = (Ham Λ (shell 0 K)) ψ - x✝ • ψ;  hx : x✝ ≤ -2.279;  θ m : ℝ;  hm : 1 ≤ m;  hθ : 0 < θ
    --> x : Pt  ⊢ ∑ j, ‖(h j) x‖ ^ 2 ≤ if K ≤ ‖mom Λ x.1‖ then 1.02 else 0
    simp only [hard]
    --> ⊢ ∑ j, ‖(h j) x‖ ^ 2 ≤ if K ≤ x.1.2 ∧ x.1.2 < Λ then 1.02 else 0
    split_ifs with k
    swap; /-> k : ¬(K ≤ x.1.2 ∧ x.1.2 < Λ)  ⊢ ∑ j, ‖(h j) x‖ ^ 2 ≤ 0 -/ · simp [Fin.sum_univ_succ, h, hg, k]
    --> k : K ≤ x.1.2 ∧ x.1.2 < Λ  ⊢ ∑ j, ‖(h j) x‖ ^ 2 ≤ 1.02
    have r0 := K0.trans_le k.1
    --> r0 : 0 < x.1.2
    have o := om_sq x.1.1
    --> o : ↑((↑x.1.1).ofLp 0) ^ 2 + ↑((↑x.1.1).ofLp 1) ^ 2 + ↑((↑x.1.1).ofLp 2) ^ 2 = 1
    norm_cast at o
    --> o : (↑x.1.1).ofLp 0 ^ 2 + (↑x.1.1).ofLp 1 ^ 2 + (↑x.1.1).ofLp 2 ^ 2 = 1
    trans (K / x.1.2) ^ 2 + (K / x.1.2) ^ 4 / 100 + 100⁻¹
    --> ⊢ ∑ j, ‖(h j) x‖ ^ 2 ≤ (K / x.1.2) ^ 2 + (K / x.1.2) ^ 4 / 100 + 100⁻¹
    · rw [← mul_one (_ ^ 2), ← congrArg ((K / x.1.2) ^ 2 * ·) o]; simp [Fin.sum_univ_succ, h, hg, k, kk, rr, r0.le, mul_pow]; /-> ⊢ K ^ 2 * (x.1.2 ^ 2 * (↑x.1.1).ofLp 0 ^ 2 * ((x.1.2 ^ 2) ^ 2)⁻¹) + (K ^ 2 * (x.1.2 ^ 2 * (↑x.1.1).ofLp 1 ^ 2 * ((x.1.2 ^ 2) ^ 2)⁻¹) + (K ^ 2 * (x.1.2 ^ 2 * (↑x.1.1).ofLp 2 ^ 2 * ((x.1.2 ^ 2) ^ 2)⁻¹) + ((K ^ 2 / 10) ^ 2 * ((x.1.2 ^ 2) ^ 2)⁻¹ + (10 ^ 2)⁻¹))) ≤ (K / x.1.2) ^ 2 * ((↑x.1.1).ofLp 0 ^ 2 + (↑x.1.1).ofLp 1 ^ 2 + (↑x.1.1).ofLp 2 ^ 2) + (K / x.1.2) ^ 4 / 100 + 100⁻¹ -/ exact le_of_eq (by field)
    --> ⊢ (K / x.1.2) ^ 2 + (K / x.1.2) ^ 4 / 100 + 100⁻¹ ≤ 1.02
    · grw [(div_le_one r0).2 k.1]; norm_num) fun j σ k => by
    --> θ m : ℝ;  hm : 1 ≤ m;  hθ : 0 < θ;  j : Fin 5;  σ : Multiset Pt;  k : m < 1 + nhard Λ K σ
    --> ⊢ (if j = 4 ↔ m = 2 then t • X j else 0) σ = 0
    have l : 0 < nhard Λ K σ := by linarith
    have (_ : m = 2) : cre g ψ σ = 0 := (cre_apply ..).trans <| pick_eq_zero fun x τ e => by rw [v s τ (by rw [e, nhard_cons] at k; split_ifs at k <;> linarith), mul_zero]
    split_ifs with e
    swap; /-> e : ¬(j = 4 ↔ m = 2)  ⊢ 0 σ = 0 -/ · rfl
    --> e : j = 4 ↔ m = 2  ⊢ (t • X j) σ = 0
    fin_cases j <;> simp [X, dG_apply, v s σ l, v sr σ l]
    --> e : (fun i => i) ⟨4, ⋯⟩ = 4 ↔ m = 2  ⊢ t = 0 ∨ ((cre g) ψ) σ = 0
    exact .inr (this (e.1 rfl))
  --> G : ∀ (θ m : ℝ), 1 ≤ m → 0 < θ → 2 * ⟪χ, ∑ j, (cre (h j)) (if j = 4 ↔ m = 2 then t • X j else 0)⟫ ≤ θ * ⟪5e-2 • χ + (Psq Λ) χ, χ⟫ + m * 1.02 / θ * (3.6 / K) * ∑ j, ‖if j = 4 ↔ m = 2 then t • X j else 0‖ ^ 2
  have a := add_le_add (G 0.0039 1 le_rfl (by norm_num)) (G 0.0001 2 one_le_two (by norm_num))
  --> a : 2 * ⟪χ, ∑ j, (cre (h j)) (if j = 4 ↔ 1 = 2 then t • X j else 0)⟫ + 2 * ⟪χ, ∑ j, (cre (h j)) (if j = 4 ↔ 2 = 2 then t • X j else 0)⟫ ≤ 39e-4 * ⟪5e-2 • χ + (Psq Λ) χ, χ⟫ + 1 * 1.02 / 39e-4 * (3.6 / K) * ∑ j, ‖if j = 4 ↔ 1 = 2 then t • X j else 0‖ ^ 2 + (1e-4 * ⟪5e-2 • χ + (Psq Λ) χ, χ⟫ + 2 * 1.02 / 1e-4 * (3.6 / K) * ∑ j, ‖if j = 4 ↔ 2 = 2 then t • X j else 0‖ ^ 2)
  have b : ‖X 4‖ ^ 2 ≤ 0.014 * (‖ψ‖ ^ 2 + 10 * ‖r‖ ^ 2) / K ^ 2 := by
    trans 100 * (n * K ^ 3) / K * ‖ψ‖ ^ 2 / K ^ 2
    --> ⊢ ‖X 4‖ ^ 2 ≤ 100 * (n * K ^ 3) / K * ‖ψ‖ ^ 2 / K ^ 2
    · simp [X, norm_smul, mul_pow, ng]; /-> ⊢ 10 ^ 2 * (n * ‖ψ‖ ^ 2) ≤ 100 * (n * K ^ 3) / K * ‖ψ‖ ^ 2 / K ^ 2 -/ exact le_of_eq (by field)
    --> ⊢ 100 * (n * K ^ 3) / K * ‖ψ‖ ^ 2 / K ^ 2 ≤ 14e-3 * (‖ψ‖ ^ 2 + 10 * ‖r‖ ^ 2) / K ^ 2
    gcongr ?_ / _
    --> ⊢ 100 * (n * K ^ 3) / K * ‖ψ‖ ^ 2 ≤ 14e-3 * (‖ψ‖ ^ 2 + 10 * ‖r‖ ^ 2)
    grw [(le_div_iff₀ (by positivity)).1 n1, ← hK]; /-> ⊢ 100 * 1.4 / 10 ^ 4 * ‖ψ‖ ^ 2 ≤ 14e-3 * (‖ψ‖ ^ 2 + 10 * ‖r‖ ^ 2) -/ linarith only [sq_nonneg ‖r‖]
  suffices ‖X 0‖ ^ 2 + ‖X 1‖ ^ 2 + ‖X 2‖ ^ 2 + ‖X 3‖ ^ 2 ≤ 23.7 * (‖ψ‖ ^ 2 + 10 * ‖r‖ ^ 2) / K ^ 2 by
    --> this : ‖X 0‖ ^ 2 + ‖X 1‖ ^ 2 + ‖X 2‖ ^ 2 + ‖X 3‖ ^ 2 ≤ 23.7 * (‖ψ‖ ^ 2 + 10 * ‖r‖ ^ 2) / K ^ 2
    simp only [Fin.sum_univ_five, Fin.reduceEq, OfNat.one_ne_ofNat, iff_true, iff_false, not_true, not_false_iff, if_true, if_false, map_zero, norm_zero, inner_zero_right,
      map_smul, inner_add_right, inner_smul_right, norm_smul, mul_pow, Real.norm_eq_abs, sq_abs] at a ⊢
    --> ⊢ 2 * t * (⟪χ, (cre (h 0)) (X 0)⟫ + ⟪χ, (cre (h 1)) (X 1)⟫ + ⟪χ, (cre (h 2)) (X 2)⟫ + ⟪χ, (cre (h 3)) (X 3)⟫ + ⟪χ, (cre (h 4)) (X 4)⟫) ≤ …
    have c : 0 ≤ t ^ 2 * (‖ψ‖ ^ 2 + 10 * ‖r‖ ^ 2) / K ^ 3 := by positivity
    linear_combination a + t ^ 2 / K * (3.672 / 0.0039 * this + 73440 * b) + (23400 - 3.672 / 0.0039 * 23.7 - 1028.16) * c
  trans (4 * ⟪ψ, Psq Λ ψ⟫ + 100 / K ^ 2 * ‖r + (I + 1) • ψ‖ ^ 2) / K ^ 2
  --> ⊢ … ≤ (4 * ⟪ψ, (Psq Λ) ψ⟫ + 100 / K ^ 2 * ‖r + (I + 1) • ψ‖ ^ 2) / K ^ 2
  · simp [Fin.sum_univ_succ, X, inner_Psq, norm_smul, mul_pow, div_pow, ng, -smul_add]; /-> ⊢ 2 ^ 2 / K ^ 2 * ‖(dG (kk Λ 0)) ψ‖ ^ 2 + 2 ^ 2 / K ^ 2 * ‖(dG (kk Λ 1)) ψ‖ ^ 2 + 2 ^ 2 / K ^ 2 * ‖(dG (kk Λ 2)) ψ‖ ^ 2 + 10 ^ 2 / (K ^ 2) ^ 2 * ‖r + (I + 1) • ψ‖ ^ 2 ≤ (4 * (‖(dG (kk Λ 0)) ψ‖ ^ 2 + (‖(dG (kk Λ 1)) ψ‖ ^ 2 + ‖(dG (kk Λ 2)) ψ‖ ^ 2)) + 100 / K ^ 2 * ‖r + (I + 1) • ψ‖ ^ 2) / K ^ 2 -/ exact le_of_eq (by field)
  --> ⊢ (4 * ⟪ψ, (Psq Λ) ψ⟫ + 100 / K ^ 2 * ‖r + (I + 1) • ψ‖ ^ 2) / K ^ 2 ≤ 23.7 * (‖ψ‖ ^ 2 + 10 * ‖r‖ ^ 2) / K ^ 2
  have k := kinetic big ψ
  --> k : 0.18 * ⟪ψ, (Psq Λ) ψ⟫ ≤ ⟪ψ, (Ham Λ 1) ψ⟫ + 3.31 * ‖ψ‖ ^ 2
  rw [c1, ← eq_sub_iff_add_eq.1 hr] at k
  --> k : 0.18 * ⟪ψ, (Psq Λ) ψ⟫ ≤ ⟪ψ, r + x • ψ - (cre (shell K Λ)) ψ⟫ + 3.31 * ‖ψ‖ ^ 2
  simp [inner_sub_right, inner_add_right, inner_smul_right, inner_cre, z2] at k
  --> k : 0.18 * ⟪ψ, (Psq Λ) ψ⟫ ≤ ⟪ψ, r⟫ + x * ‖ψ‖ ^ 2 + 3.31 * ‖ψ‖ ^ 2
  gcongr ?_ / _
  --> ⊢ 4 * ⟪ψ, (Psq Λ) ψ⟫ + 100 / K ^ 2 * ‖r + (I + 1) • ψ‖ ^ 2 ≤ 23.7 * (‖ψ‖ ^ 2 + 10 * ‖r‖ ^ 2)
  grw [← hK, norm_add_le, norm_smul, Real.norm_of_nonneg (by positivity), I1]
  --> ⊢ 4 * ⟪ψ, (Psq Λ) ψ⟫ + 100 / (10 ^ 4) ^ 2 * (‖r‖ + (1e-3 + 1) * ‖ψ‖) ^ 2 ≤ 23.7 * (‖ψ‖ ^ 2 + 10 * ‖r‖ ^ 2)
  grw [hx, real_inner_le_norm ψ r] at k
  --> k : 0.18 * ⟪ψ, (Psq Λ) ψ⟫ ≤ ‖ψ‖ * ‖r‖ + -2.279 * ‖ψ‖ ^ 2 + 3.31 * ‖ψ‖ ^ 2
  linarith [sq_nonneg (‖ψ‖ - 16 * ‖r‖), sq_nonneg ‖ψ‖, sq_nonneg ‖r‖]

/-- Temple's inequality. -/
theorem temple (hK : 10 ^ 4 ≤ K) (hΛ : K ≤ Λ) (big : 10 ^ 9 ≤ Λ) (s : ψ ∈ Supp (soft K)) (p : Par Λ ψ = ψ) {x : ℝ} {r y Z}
    (hx : x ≤ -2.2797) (hr : r = Ham Λ (shell 0 K) ψ - x • ψ) (T : Temple Λ Z) (hy : y ∈ Invariant Λ)
    (h : ‖r‖ ^ 2 - 581 / 128 * ⟪ψ, r⟫ + 106300 / K ^ 3 * ‖ψ‖ ^ 2 + 13.371 * ‖Z r‖ ^ 2 + 73 * ‖r - y‖ ^ 2 < 0) :
    ∃ E ≥ x - g2 / K, ∀ φ : FS Λ, Par Λ φ = φ → 0 ≤ ⟪φ, Ham Λ 1 φ⟫ - E * ‖φ‖ ^ 2 := by
  obtain ⟨ψ', J, n, p', ⟨n0, -, I0, -⟩, e, -, f, g⟩ := dress hK hΛ s p rfl hr
  --> ψ' J : FS Λ;  n : ℝ;  p' : (Par Λ) ψ' = ψ';  n0 : 0 ≤ n;  I0 : 0 ≤ g2 * (K⁻¹ - Λ⁻¹)
  --> e : ∀ (χ : FS Λ), ⟪χ, (Ham Λ 1) ψ'⟫ = (x - g2 * (K⁻¹ - Λ⁻¹)) * ⟪χ, ψ'⟫ + ⟪χ, r⟫ + ⟪χ, J⟫
  --> f : ⟪ψ', r⟫ + ⟪ψ', J⟫ = ⟪ψ, r⟫ + n * (⟪ψ, r⟫ + (g2 * (K⁻¹ - Λ⁻¹) + 1) * ‖ψ‖ ^ 2)
  --> g : 10 ^ 9 ≤ Λ → x ≤ -2.279 → ∀ (χ : FS Λ) (t : ℝ), 2 * t * ⟪χ, J⟫ ≤ 4e-3 * ⟪5e-2 • χ + (Psq Λ) χ, χ⟫ + t ^ 2 * (23400 / K ^ 3 * (‖ψ‖ ^ 2 + 10 * ‖r‖ ^ 2))
  have K0 : 0 < K := by linarith
  refine ⟨x - g2 * (K⁻¹ - Λ⁻¹), by linear_combination (div_pos g2_pos (K0.trans_le hΛ)).le, fun φ hφ => not_lt.1 fun neg => ?_⟩
  --> φ : FS Λ;  hφ : (Par Λ) φ = φ;  neg : ⟪φ, (Ham Λ 1) φ⟫ - (x - g2 * (K⁻¹ - Λ⁻¹)) * ‖φ‖ ^ 2 < 0
  --> ⊢ False
  generalize g2 * _ = I at *
  --> I : ℝ;  I0 : 0 ≤ I;  e : ∀ (χ : FS Λ), ⟪χ, (Ham Λ 1) ψ'⟫ = (x - I) * ⟪χ, ψ'⟫ + ⟪χ, r⟫ + ⟪χ, J⟫
  --> f : ⟪ψ', r⟫ + ⟪ψ', J⟫ = ⟪ψ, r⟫ + n * (⟪ψ, r⟫ + (I + 1) * ‖ψ‖ ^ 2)
  --> neg : ⟪φ, (Ham Λ 1) φ⟫ - (x - I) * ‖φ‖ ^ 2 < 0
  obtain ⟨⟨c, t⟩, z, k⟩ := T (((LinearMap.toSpanSingleton ℂ _ φ).restrictScalars ℝ).coprod (.toSpanSingleton ℝ _ ψ'))
    fun v => congr(v.1 • $hφ + v.2 • $p')
  --> c : ℂ;  t : ℝ;  z : (c, t) ≠ 0
  replace k := k (t • r) (t • (r - y)) (by simpa [smul_sub] using Submodule.smul_mem _ t hy)
  generalize r - y = y at h k
  --> hy : y✝ ∈ Invariant Λ
  --> h : ‖r‖ ^ 2 - 581 / 128 * ⟪ψ, r⟫ + 106300 / K ^ 3 * ‖ψ‖ ^ 2 + 13.371 * ‖Z r‖ ^ 2 + 73 * ‖y‖ ^ 2 < 0
  replace g := g big (by linarith) (c • φ + t • ψ') t
  --> g : 2 * t * ⟪c • φ + t • ψ', J⟫ ≤ 4e-3 * ⟪5e-2 • (c • φ + t • ψ') + (Psq Λ) (c • φ + t • ψ'), c • φ + t • ψ'⟫ + …
  have e' := e (c • φ + t • ψ')
  --> e' : ⟪c • φ + t • ψ', (Ham Λ 1) ψ'⟫ = (x - I) * ⟪c • φ + t • ψ', ψ'⟫ + ⟪c • φ + t • ψ', r⟫ + ⟪c • φ + t • ψ', J⟫
  simp only [LinearMap.coprod_apply, LinearMap.restrictScalars_apply, LinearMap.toSpanSingleton_apply] at k
  --> k : 2 * ⟪c • φ + t • ψ', t • r⟫ + 4e-3 * ⟪5e-2 • (c • φ + t • ψ') + (Psq Λ) (c • φ + t • ψ'), c • φ + t • ψ'⟫ ≤ ⟪c • φ + t • ψ', (Ham Λ 1) (c • φ + t • ψ')⟫ + 2.2797 * ‖c • φ + t • ψ'‖ ^ 2 + 0.22022 * ‖t • r‖ ^ 2 + 2.9457 * ‖Z (t • r)‖ ^ 2 + 16 * ‖t • y‖ ^ 2
  have a : ⟪c • φ, Ham Λ 1 (c • φ)⟫ - (x - I) * ‖c • φ‖ ^ 2 = ‖c‖ ^ 2 * (⟪φ, Ham Λ 1 φ⟫ - (x - I) * ‖φ‖ ^ 2) := by
    rw [show Ham Λ 1 (c • φ) = c • Ham Λ 1 φ by ext; simp [Ham, Psq_apply, dG_apply, ann_apply, cre_apply, pick_mul, integral_const_mul]; /-> σ✝ : Multiset Pt  ⊢ ↑‖ptot Λ σ✝‖ ^ 2 * (c * φ σ✝) + ↑σ✝.card * (c * φ σ✝) - c * ∫ (a : Pt), φ (a ::ₘ σ✝) ∂mu Λ - c * pick (fun x => ⇑φ) σ✝ = c * (↑‖ptot Λ σ✝‖ ^ 2 * φ σ✝ + ↑σ✝.card * φ σ✝ - ∫ (a : Pt), φ (a ::ₘ σ✝) ∂mu Λ - pick (fun x τ => φ τ) σ✝) -/ ring,
      Fock.inner_csmul, Panel.norm_csmul]; /-> ⊢ ‖c‖ ^ 2 * ⟪φ, (Ham Λ 1) φ⟫ - (x - I) * (‖c‖ * ‖φ‖) ^ 2 = ‖c‖ ^ 2 * (⟪φ, (Ham Λ 1) φ⟫ - (x - I) * ‖φ‖ ^ 2) -/ ring
  generalize hχ : c • φ + t • ψ' = χ at *
  --> χ : FS Λ;  hχ : c • φ + t • ψ' = χ
  --> g : 2 * t * ⟪χ, J⟫ ≤ 4e-3 * ⟪5e-2 • χ + (Psq Λ) χ, χ⟫ + t ^ 2 * (23400 / K ^ 3 * (‖ψ‖ ^ 2 + 10 * ‖r‖ ^ 2))
  --> e' : ⟪χ, (Ham Λ 1) ψ'⟫ = (x - I) * ⟪χ, ψ'⟫ + ⟪χ, r⟫ + ⟪χ, J⟫
  --> k : 2 * ⟪χ, t • r⟫ + 4e-3 * ⟪5e-2 • χ + (Psq Λ) χ, χ⟫ ≤ ⟪χ, (Ham Λ 1) χ⟫ + 2.2797 * ‖χ‖ ^ 2 + 0.22022 * ‖t • r‖ ^ 2 + 2.9457 * ‖Z (t • r)‖ ^ 2 + 16 * ‖t • y‖ ^ 2
  rw [eq_sub_of_add_eq hχ] at a
  --> a : ⟪χ - t • ψ', (Ham Λ 1) (χ - t • ψ')⟫ - (x - I) * ‖χ - t • ψ'‖ ^ 2 = …
  simp only [map_sub, map_smul, inner_sub_left, inner_sub_right, real_inner_smul_left, inner_smul_right, Ham_symm ψ' χ, e, norm_sub_sq_real,
    norm_smul, mul_pow, Real.norm_eq_abs, sq_abs, real_inner_self_eq_norm_sq] at a k
  --> a : ⟪χ, (Ham Λ 1) χ⟫ - t * ((x - I) * ⟪χ, ψ'⟫ + ⟪χ, r⟫ + ⟪χ, J⟫) - t * ((x - I) * (⟪χ, ψ'⟫ - t * ‖ψ'‖ ^ 2) + (⟪χ, r⟫ - t * ⟪ψ', r⟫) + (⟪χ, J⟫ - t * ⟪ψ', J⟫)) - (x - I) * (‖χ‖ ^ 2 - 2 * (t * ⟪χ, ψ'⟫) + t ^ 2 * ‖ψ'‖ ^ 2) = …
  --> k : 2 * (t * ⟪χ, r⟫) + 4e-3 * ⟪5e-2 • χ + (Psq Λ) χ, χ⟫ ≤ ⟪χ, (Ham Λ 1) χ⟫ + 2.2797 * ‖χ‖ ^ 2 + 0.22022 * (t ^ 2 * ‖r‖ ^ 2) + 2.9457 * (t ^ 2 * ‖Z r‖ ^ 2) + 16 * (t ^ 2 * ‖y‖ ^ 2)
  have l : 23400 / K ^ 3 * ‖r‖ ^ 2 ≤ 23400 / (10 ^ 4) ^ 3 * ‖r‖ ^ 2 := by gcongr
  have l' : 0 ≤ 1 / K ^ 3 * ‖ψ‖ ^ 2 := by positivity
  have b : 0 < ⟪ψ, r⟫ - (0.22022 * ‖r‖ ^ 2 + 2.9457 * ‖Z r‖ ^ 2 + 16 * ‖y‖ ^ 2 + 23400 / K ^ 3 * (‖ψ‖ ^ 2 + 10 * ‖r‖ ^ 2)) := by
    simp only [div_eq_mul_inv _ (K ^ 3)] at h l l' ⊢; /-> h : ‖r‖ ^ 2 - 581 / 128 * ⟪ψ, r⟫ + 106300 * (K ^ 3)⁻¹ * ‖ψ‖ ^ 2 + 13.371 * ‖Z r‖ ^ 2 + 73 * ‖y‖ ^ 2 < 0;  l : 23400 * (K ^ 3)⁻¹ * ‖r‖ ^ 2 ≤ 23400 / (10 ^ 4) ^ 3 * ‖r‖ ^ 2;  l' : 0 ≤ 1 * (K ^ 3)⁻¹ * ‖ψ‖ ^ 2  ⊢ 0 < ⟪ψ, r⟫ - (… + 23400 * (K ^ 3)⁻¹ * (‖ψ‖ ^ 2 + 10 * ‖r‖ ^ 2)) -/ linarith only [h, l, l', sq_nonneg ‖r‖, sq_nonneg ‖Z r‖, sq_nonneg ‖y‖]
  have : 0 < ⟪ψ, r⟫ := lt_of_le_of_lt (by positivity) (sub_pos.1 b)
  have u : 0 ≤ t ^ 2 * (n * (⟪ψ, r⟫ + (I + 1) * ‖ψ‖ ^ 2)) := by positivity
  generalize hB : ⟪ψ, r⟫ - _ = B at b
  --> B : ℝ
  --> hB : ⟪ψ, r⟫ - (0.22022 * ‖r‖ ^ 2 + 2.9457 * ‖Z r‖ ^ 2 + 16 * ‖y‖ ^ 2 + 23400 / K ^ 3 * (‖ψ‖ ^ 2 + 10 * ‖r‖ ^ 2)) = B
  --> b : 0 < B
  generalize ⟪φ, Ham Λ 1 φ⟫ - _ = Q at a neg
  --> Q : ℝ;  a : … = ‖c‖ ^ 2 * Q;  neg : Q < 0
  have : t ^ 2 * B + ‖c‖ ^ 2 * -Q ≤ 0 := by linear_combination a + k + g + u - t ^ 2 * (f + hB) + ‖χ‖ ^ 2 * (hx + I0)
  replace neg := neg_pos.2 neg
  --> neg : 0 < -Q
  rcases not_and_or.1 (Prod.mk_eq_zero.not.1 z) with z | z <;> exact this.not_gt (by positivity)

theorem rayleigh (hK : 10 ^ 4 ≤ K) (hΛ : K ≤ Λ) (big : K ^ 3 ≤ Λ) (s : ψ ∈ Supp (soft K)) (p : Par Λ ψ = ψ) {x : ℝ} {r}
    (hr : r = Ham Λ (shell 0 K) ψ - x • ψ) (h : ⟪ψ, r⟫ < 0) : Upper (x - g2 / K + 3 / K ^ 3) := by
  obtain ⟨ψ', J, n, -, ⟨n0, n1, I0, I1⟩, e, l, f, -⟩ := dress hK hΛ s p rfl hr
  --> ψ' J : FS Λ;  n : ℝ;  n0 : 0 ≤ n;  n1 : n ≤ 1.4 / K ^ 3;  I0 : 0 ≤ g2 * (K⁻¹ - Λ⁻¹)
  --> I1 : g2 * (K⁻¹ - Λ⁻¹) ≤ 1e-3
  --> e : ∀ (χ : FS Λ), ⟪χ, (Ham Λ 1) ψ'⟫ = (x - g2 * (K⁻¹ - Λ⁻¹)) * ⟪χ, ψ'⟫ + ⟪χ, r⟫ + ⟪χ, J⟫
  --> l : ‖ψ‖ ^ 2 ≤ ‖ψ'‖ ^ 2
  --> f : ⟪ψ', r⟫ + ⟪ψ', J⟫ = ⟪ψ, r⟫ + n * (⟪ψ, r⟫ + (g2 * (K⁻¹ - Λ⁻¹) + 1) * ‖ψ‖ ^ 2)
  have K0 : 0 < K := by linarith
  refine le_trans (upper_of (E := x - g2 * (K⁻¹ - Λ⁻¹) + 1.4 / K ^ 3 * (0.001 + 1)) (lower_of (L := -3.31) (by norm_num) ?_).2 ψ' ?_) ?_
  --> ⊢ ∀ᶠ (Λ : ℝ) in atTop, ∃ E ≥ -3.31, ∀ (φ : FS Λ), (Par Λ) φ = φ → 0 ≤ ⟪φ, (Ham Λ 1) φ⟫ - E * ‖φ‖ ^ 2
  · filter_upwards [eventually_ge_atTop (10 ^ 9)] with Λ h
    --> ψ : FS Λ✝;  hΛ : K ≤ Λ✝;  big : K ^ 3 ≤ Λ✝;  p : (Par Λ✝) ψ = ψ;  r : FS Λ✝
    --> hr : r = (Ham Λ✝ (shell 0 K)) ψ - x • ψ;  ψ' J : FS Λ✝;  I0 : 0 ≤ g2 * (K⁻¹ - Λ✝⁻¹)
    --> I1 : g2 * (K⁻¹ - Λ✝⁻¹) ≤ 1e-3
    --> e : ∀ (χ : FS Λ✝), ⟪χ, (Ham Λ✝ 1) ψ'⟫ = (x - g2 * (K⁻¹ - Λ✝⁻¹)) * ⟪χ, ψ'⟫ + ⟪χ, r⟫ + ⟪χ, J⟫
    --> f : ⟪ψ', r⟫ + ⟪ψ', J⟫ = ⟪ψ, r⟫ + n * (⟪ψ, r⟫ + (g2 * (K⁻¹ - Λ✝⁻¹) + 1) * ‖ψ‖ ^ 2);  h : 10 ^ 9 ≤ Λ
    refine ⟨_, le_rfl, fun φ _ => ?_⟩
    --> φ : FS Λ;  x✝ : (Par Λ) φ = φ  ⊢ 0 ≤ ⟪φ, (Ham Λ 1) φ⟫ - -3.31 * ‖φ‖ ^ 2
    grw [neg_mul, sub_neg_eq_add, ← kinetic h, inner_Psq]; simp only [real_inner_self_eq_norm_sq]; /-> ⊢ 0 ≤ 0.18 * ∑ x, ‖(dG (kk Λ x)) φ‖ ^ 2 -/ positivity
  --> ⊢ ⟪ψ', (Ham Λ 1) ψ'⟫ - (x - g2 * (K⁻¹ - Λ⁻¹) + 1.4 / K ^ 3 * (1e-3 + 1)) * ‖ψ'‖ ^ 2 < 0
  · grw [e, add_assoc, f, real_inner_self_eq_norm_sq, ← n1, ← I1, l]
    --> ⊢ (x - g2 * (K⁻¹ - Λ⁻¹)) * ‖ψ'‖ ^ 2 + (⟪ψ, r⟫ + n * (⟪ψ, r⟫ + (g2 * (K⁻¹ - Λ⁻¹) + 1) * ‖ψ'‖ ^ 2)) - (x - g2 * (K⁻¹ - Λ⁻¹) + n * (g2 * (K⁻¹ - Λ⁻¹) + 1)) * ‖ψ'‖ ^ 2 < 0
    linear_combination (1 + n) * h
  --> ⊢ x - g2 * (K⁻¹ - Λ⁻¹) + 1.4 / K ^ 3 * (1e-3 + 1) ≤ x - g2 / K + 3 / K ^ 3
  · have := g2_pos
    --> this : 0 < g2
    have : g2 / Λ ≤ 1.5986 / K ^ 3 := by gcongr; /-> ⊢ g2 ≤ 1.5986 -/ linarith [g2_le]
    linear_combination this

end P
end
end

section -- P.Main



/-! The two bounds. -/
open Finset Numerics Filter Topology
open scoped RealInnerProductSpace
set_option autoImplicit false
namespace P.En
variable (F : Facts) {Λ : ℝ}
include F

theorem states (hΛ : KB nsite ≤ Λ) (big : 10 ^ 9 ≤ Λ) : ∃ (ψ : ℕ → FS Λ) (Z : ℕ → FS Λ →ₗ[ℝ] FS Λ),
    (∀ M, ψ M ∈ Supp (soft (KB nsite)) ∧ Par Λ (ψ M) = ψ M) ∧ Round (KB nsite) ψ ∧ (∀ M, Temple Λ (Z M)) ∧ ∀ z < 2, z < below + 1 → ∀ x, ∃ c ≤ final z (-x - 2.25),
    Tendsto (fun M => let T := if z = 0 then .id else Z M; let r := T (Ham Λ (shell 0 (KB nsite)) (ψ M) - x • ψ M); 2 ^ 61 *
      (seed z 0 * ‖r‖ ^ 2 + (seed z 1 - 4.5 * seed z 0) * ⟪T (ψ M), r⟫ + (seed z 2 - 2.25 * seed z 1 + 5.0625 * seed z 0) * ‖T (ψ M)‖ ^ 2)) atTop (𝓝 c) := by
  have H := net_ok F
  --> H : net.OK
  have m (a b) (h : a ≤ b) (l : b ≤ nsite) : KB a ≤ KB b := by
    induction h with
    --> l : a ≤ nsite  ⊢ KB a ≤ KB a
    | refl => rfl
    --> a✝ : a.le m✝;  ih : m✝ ≤ nsite → KB a ≤ KB m✝;  l : m✝.succ ≤ nsite  ⊢ KB a ≤ KB m✝.succ
    | step _ ih => exact (ih (by omega)).trans (H.mono _ l).le
  let S (i) : Panel Λ := if h : i < nsite then ⟨KB i, KB (i + 1), H.zero ▸ m 0 i i.zero_le h.le, H.mono i h, (m _ _ h le_rfl).trans hΛ⟩
    else ⟨0, Λ, le_rfl, by linarith, le_rfl⟩
  obtain ⟨ψ, p, o, t⟩ := trial H (S := S) (by simp +contextual [S]) (by simp +contextual [S])
  --> ψ : ℕ → FS Λ;  p : ∀ (M : ℕ), ψ M ∈ Supp (soft (net.KB net.ns)) ∧ (Par Λ) (ψ M) = ψ M
  --> o : Round (net.KB net.ns) ψ
  --> t : ∀ (Z : ℕ → FS Λ →ₗ[ℝ] FS Λ) (ζ : ℕ → ℝ), ζ 0 = 1 → (∀ i < net.ns, (S i).Weight Z ζ) → (∀ (M : ℕ), (Z M) vac = vac) → (∀ (M : ℕ) (φ : FS Λ), ‖(Z M) φ‖ ≤ ‖φ‖) → ∀ (κ u w : ℝ), Tendsto (fun M => ‖(Z M) ((u + w * κ) • ψ M + w • (Ham Λ (shell 0 (net.KB net.ns))) (ψ M))‖ ^ 2) atTop (𝓝 (quad (net.Gall ζ (Net.G0 κ) net.ns) u w))
  obtain ⟨Z, T, v, c, w⟩ := exists_weight big S nsite fun j h i k => by simpa [S, h, k.trans h] using m _ _ k h.le
  --> Z : ℕ → FS Λ →ₗ[ℝ] FS Λ;  T : ∀ (M : ℕ), Temple Λ (Z M);  v : ∀ (M : ℕ), (Z M) vac = vac
  --> c : ∀ (M : ℕ) (φ : FS Λ), ‖(Z M) φ‖ ≤ ‖φ‖;  w : ∀ i < nsite, (S i).Weight Z (zeta 1)
  refine ⟨ψ, Z, p, o, T, fun z hz l x => ⟨_, final_le F hz l _, ?_⟩⟩
  --> z : ℕ;  hz : z < 2;  l : z < below + 1;  x : ℝ
  --> ⊢ Tendsto … atTop (𝓝 (quad (net.Gall (zeta z) (init z) nsite) (-x - 2.25) 1))
  replace t (κ) := t (fun M => if z = 0 then .id else Z M) (zeta z) (by simp [zeta]) (by interval_cases z; simp [Panel.Weight, zeta]; /-> κ : ℝ;  hz : 1 < 2;  l : 1 < below + 1  ⊢ ∀ i < net.ns, (S i).Weight (fun M => if 1 = 0 then LinearMap.id else Z M) (zeta 1) -/ exact w)
    (by split_ifs <;> simp [v]) (by split_ifs <;> simp [c]) κ (-x - 2.25) 1
  --> t : ∀ (κ : ℝ), Tendsto (fun M => ‖(if z = 0 then LinearMap.id else Z M) ((-x - 2.25 + 1 * κ) • ψ M + 1 • …)‖ ^ 2) atTop (𝓝 (quad (net.Gall (zeta z) (Net.G0 κ) net.ns) (-x - 2.25) 1))
  simp only [show ∀ (κ : ℝ) (φ χ : FS Λ), (-x - 2.25 + 1 * κ) • φ + (1 : ℝ) • χ = (κ - 2.25) • φ + (χ - x • φ) by intros; /-> φ✝ χ✝ : FS Λ  ⊢ (-x - 2.25 + 1 * κ✝) • φ✝ + 1 • χ✝ = (κ✝ - 2.25) • φ✝ + (χ✝ - x • φ✝) -/ module,
    map_add, map_smul, norm_add_sq_real, norm_smul, mul_pow, Real.norm_eq_abs, sq_abs, real_inner_smul_left] at t
  --> t : ∀ (κ : ℝ), Tendsto (fun M => (κ - 2.25) ^ 2 * ‖… (ψ M)‖ ^ 2 + 2 * ((κ - 2.25) * ⟪(if z = 0 then LinearMap.id else Z M) (ψ M), (if z = 0 then LinearMap.id else Z M) ((Ham Λ (shell 0 (KB nsite))) (ψ M) - x • ψ M)⟫) + ‖(if z = 0 then LinearMap.id else Z M) ((Ham Λ (shell 0 (KB nsite))) (ψ M) - x • ψ M)‖ ^ 2) atTop (𝓝 (quad (net.Gall (zeta z) (Net.G0 κ) nsite) (-x - 2.25) 1))
  convert ((((t 0).const_mul (seed z 0 - seed z 2)).add ((t 1).const_mul (seed z 2 / 2 + seed z 1 / 4))).add
    ((t (-1)).const_mul (seed z 2 / 2 - seed z 1 / 4))).const_mul (2 ^ 61) using 2
  · ring
  --> ⊢ quad (net.Gall (zeta z) (init z) nsite) (-x - 2.25) 1 = 2 ^ 61 * ((seed z 0 - seed z 2) * quad (net.Gall (zeta z) (Net.G0 0) nsite) (-x - 2.25) 1 + (seed z 2 / 2 + seed z 1 / 4) * quad (net.Gall (zeta z) (Net.G0 1) nsite) (-x - 2.25) 1 + (seed z 2 / 2 - seed z 1 / 4) * quad (net.Gall (zeta z) (Net.G0 (-1)) nsite) (-x - 2.25) 1)
  · simp only [init, Gall_lin, quad, Pi.add_apply, Pi.smul_apply, smul_eq_mul]; ring

theorem lower_bound (h : below = 1) : Lower bound := by
  obtain ⟨K, e⟩ := F.2.2.2.2.2.2.2.2.2.2.1
  --> K : 10000 ≤ KB nsite
  --> e : if below = 0 then final 0 (3 / KB nsite ^ 3 - energy - 2.25) < 0 else energy ≤ -2.2797 ∧ 106300 / KB nsite ^ 3 ≤ delta ∧ final 0 (-energy - 2.25) + 13.371 * final 1 (-energy - 2.25) < 0
  obtain ⟨x, d, e⟩ := (if_neg (by omega)).mp e
  --> x : energy ≤ -2.2797;  d : 106300 / KB nsite ^ 3 ≤ delta
  --> e : final 0 (-energy - 2.25) + 13.371 * final 1 (-energy - 2.25) < 0
  have b : bound = Numerics.energy - g2 / KB nsite := (add_sub_cancel_right ..).symm
  refine (lower_of (by linarith [div_pos g2_pos (b := KB nsite) (by linarith)]) ?_).1
  --> ⊢ ∀ᶠ (Λ : ℝ) in atTop, ∃ E ≥ bound, ∀ (φ : FS Λ), (Par Λ) φ = φ → 0 ≤ ⟪φ, (Ham Λ 1) φ⟫ - E * ‖φ‖ ^ 2
  filter_upwards [eventually_ge_atTop (KB nsite), eventually_ge_atTop (10 ^ 9)] with Λ l big
  --> Λ : ℝ;  l : KB nsite ≤ Λ;  big : 10 ^ 9 ≤ Λ
  obtain ⟨ψ, Z, p, ⟨y, hy, ty⟩, T, t⟩ := states F l big
  --> ψ : ℕ → FS Λ;  Z : ℕ → FS Λ →ₗ[ℝ] FS Λ
  --> p : ∀ (M : ℕ), ψ M ∈ Supp (soft (KB nsite)) ∧ (Par Λ) (ψ M) = ψ M;  y : ℕ → FS Λ
  --> hy : ∀ (M : ℕ) (x : ℝ), y M - x • ψ M ∈ Invariant Λ
  --> ty : Tendsto (fun M => ‖(Ham Λ (shell 0 (KB nsite))) (ψ M) - y M‖ ^ 2) atTop (𝓝 0)
  --> T : ∀ (M : ℕ), Temple Λ (Z M)
  --> t : ∀ z < 2, z < below + 1 → ∀ (x : ℝ), ∃ c ≤ final z (-x - 2.25), Tendsto (fun M => have T := if z = 0 then LinearMap.id else Z M; have r := T ((Ham Λ (shell 0 (KB nsite))) (ψ M) - x • ψ M); 2 ^ 61 * (seed z 0 * ‖r‖ ^ 2 + (seed z 1 - 4.5 * seed z 0) * ⟪T (ψ M), r⟫ + (seed z 2 - 2.25 * seed z 1 + 5.0625 * seed z 0) * ‖T (ψ M)‖ ^ 2)) atTop (𝓝 c)
  obtain ⟨a, la, ta⟩ := t 0 (by simp) (by simp) Numerics.energy
  --> a : ℝ;  la : a ≤ final 0 (-energy - 2.25)
  --> ta : Tendsto (fun M => have T := if 0 = 0 then LinearMap.id else Z M; have r := T ((Ham Λ (shell 0 (KB nsite))) (ψ M) - energy • ψ M); 2 ^ 61 * (seed 0 0 * ‖r‖ ^ 2 + (seed 0 1 - 4.5 * seed 0 0) * ⟪T (ψ M), r⟫ + (seed 0 2 - 2.25 * seed 0 1 + 5.0625 * seed 0 0) * ‖T (ψ M)‖ ^ 2)) atTop (𝓝 a)
  obtain ⟨c, lc, tc⟩ := t 1 (by simp) (by omega) Numerics.energy
  --> c : ℝ;  lc : c ≤ final 1 (-energy - 2.25)
  --> tc : Tendsto (fun M => have T := if 1 = 0 then LinearMap.id else Z M; have r := T ((Ham Λ (shell 0 (KB nsite))) (ψ M) - energy • ψ M); 2 ^ 61 * (seed 1 0 * ‖r‖ ^ 2 + (seed 1 1 - 4.5 * seed 1 0) * ⟪T (ψ M), r⟫ + (seed 1 2 - 2.25 * seed 1 1 + 5.0625 * seed 1 0) * ‖T (ψ M)‖ ^ 2)) atTop (𝓝 c)
  obtain ⟨M, k⟩ := ((ta.add ((tc.const_mul 13.371).add (ty.const_mul (2 ^ 61 * 73)))).eventually_lt_const (u := 0) (by linarith)).exists
  --> M : ℕ
  refine b ▸ temple (by linarith) l big (p M).1 (p M).2 x rfl (T M) (hy M Numerics.energy) ?_
  --> ⊢ ‖(Ham Λ (shell 0 (KB nsite))) (ψ M) - energy • ψ M‖ ^ 2 - 581 / 128 * ⟪ψ M, (Ham Λ (shell 0 (KB nsite))) (ψ M) - energy • ψ M⟫ + 106300 / KB nsite ^ 3 * ‖ψ M‖ ^ 2 + 13.371 * ‖(Z M) ((Ham Λ (shell 0 (KB nsite))) (ψ M) - energy • ψ M)‖ ^ 2 + 73 * ‖(Ham Λ (shell 0 (KB nsite))) (ψ M) - energy • ψ M - (y M - energy • ψ M)‖ ^ 2 < 0
  grw [d, sub_sub_sub_cancel_right]
  --> ⊢ … + delta * ‖ψ M‖ ^ 2 + … + 73 * ‖(Ham Λ (shell 0 (KB nsite))) (ψ M) - y M‖ ^ 2 < 0
  simp only [seed, h, one_ne_zero, two_ne_zero, OfNat.ofNat_ne_one, if_true, if_false, LinearMap.id_apply, zero_ne_one] at k
  linarith only [k]

theorem upper_bound (h : below = 0) : Upper bound := by
  obtain ⟨K, e⟩ := F.2.2.2.2.2.2.2.2.2.2.1
  --> K : 10000 ≤ KB nsite
  --> e : if below = 0 then final 0 (3 / KB nsite ^ 3 - energy - 2.25) < 0 else energy ≤ -2.2797 ∧ 106300 / KB nsite ^ 3 ≤ delta ∧ final 0 (-energy - 2.25) + 13.371 * final 1 (-energy - 2.25) < 0
  obtain ⟨Λ, l, big, c⟩ := ((eventually_ge_atTop (KB nsite)).and ((eventually_ge_atTop (10 ^ 9)).and (eventually_ge_atTop (KB nsite ^ 3)))).exists
  --> Λ : ℝ;  l : KB nsite ≤ Λ;  big : 10 ^ 9 ≤ Λ;  c : KB nsite ^ 3 ≤ Λ
  obtain ⟨ψ, Z, p, -, -, t⟩ := states F l big
  --> ψ : ℕ → FS Λ;  Z : ℕ → FS Λ →ₗ[ℝ] FS Λ
  --> p : ∀ (M : ℕ), ψ M ∈ Supp (soft (KB nsite)) ∧ (Par Λ) (ψ M) = ψ M
  --> t : ∀ z < 2, z < below + 1 → ∀ (x : ℝ), ∃ c ≤ final z (-x - 2.25), Tendsto (fun M => have T := if z = 0 then LinearMap.id else Z M; have r := T ((Ham Λ (shell 0 (KB nsite))) (ψ M) - x • ψ M); 2 ^ 61 * (seed z 0 * ‖r‖ ^ 2 + (seed z 1 - 4.5 * seed z 0) * ⟪T (ψ M), r⟫ + (seed z 2 - 2.25 * seed z 1 + 5.0625 * seed z 0) * ‖T (ψ M)‖ ^ 2)) atTop (𝓝 c)
  obtain ⟨a, la, t⟩ := t 0 (by simp) (by simp) (Numerics.energy - 3 / KB nsite ^ 3)
  --> a : ℝ;  la : a ≤ final 0 (-(energy - 3 / KB nsite ^ 3) - 2.25)
  --> t : Tendsto (fun M => have T := if 0 = 0 then LinearMap.id else Z M; have r := T ((Ham Λ (shell 0 (KB nsite))) (ψ M) - (energy - 3 / KB nsite ^ 3) • ψ M); 2 ^ 61 * (seed 0 0 * ‖r‖ ^ 2 + (seed 0 1 - 4.5 * seed 0 0) * ⟪T (ψ M), r⟫ + (seed 0 2 - 2.25 * seed 0 1 + 5.0625 * seed 0 0) * ‖T (ψ M)‖ ^ 2)) atTop (𝓝 a)
  rw [neg_sub] at la
  --> la : a ≤ final 0 (3 / KB nsite ^ 3 - energy - 2.25)
  obtain ⟨M, k⟩ := (t.eventually_lt_const (la.trans_lt ((if_pos h).mp e))).exists
  --> M : ℕ
  --> k : (have T := if 0 = 0 then LinearMap.id else Z M; have r := T ((Ham Λ (shell 0 (KB nsite))) (ψ M) - (energy - 3 / KB nsite ^ 3) • ψ M); 2 ^ 61 * (seed 0 0 * ‖r‖ ^ 2 + (seed 0 1 - 4.5 * seed 0 0) * ⟪T (ψ M), r⟫ + (seed 0 2 - 2.25 * seed 0 1 + 5.0625 * seed 0 0) * ‖T (ψ M)‖ ^ 2)) < 0
  simp only [seed, h, one_ne_zero, two_ne_zero, OfNat.ofNat_ne_one, if_true, if_false, LinearMap.id_apply] at k
  --> k : 2 ^ 61 * (↑0 * ‖(Ham Λ (shell 0 (KB nsite))) (ψ M) - (energy - 3 / KB nsite ^ 3) • ψ M‖ ^ 2 + (↑4 - 4.5 * ↑0) * ⟪ψ M, (Ham Λ (shell 0 (KB nsite))) (ψ M) - (energy - 3 / KB nsite ^ 3) • ψ M⟫ + (↑9 - 2.25 * ↑4 + 5.0625 * ↑0) * ‖ψ M‖ ^ 2) < 0
  convert rayleigh (x := Numerics.energy - 3 / KB nsite ^ 3) (by linarith) l c (p M).1 (p M).2 rfl (by linarith only [k])
  --> ⊢ bound = energy - 3 / KB nsite ^ 3 - g2 / KB nsite + 3 / KB nsite ^ 3
  rw [Numerics.energy, g2]; /-> ⊢ bound = bound + 4 * Real.pi / 9 / KB nsite - 3 / KB nsite ^ 3 - 4 * Real.pi / 9 / KB nsite + 3 / KB nsite ^ 3 -/ ring

end En
end P
end
theorem main : Facts → Lower (-2.2797970404057) := fun F => by
  --> ⊢ Lower (-2.2797970404057)
  have := P.En.lower_bound F (by delta Numerics.below; /-> ⊢ 1 = 1 -/ rfl)
  --> this : Lower Numerics.bound
  rw [Numerics.bound] at this
  --> this : Lower (-2.2797970404057)
  exact this
```

## Numerical facts for the upper bound

The proof assumes some finite numerical facts, as the proposition `Facts`, with their definitions in the namespace `Numerics`. They were checked in ball arithmetic by a generated program, which isn't shown.

## Proof for the upper bound

What is the same as in the lower bound's proof, or nearly so, is left out.

```lean
-- Left out here: 727 repetitive declarations (pruneSearch, BM, const, …, good).
section
open Finset Filter
open scoped RealInnerProductSpace
noncomputable section
namespace P
variable {ι F : Type} [DecidableEq ι] [SeminormedAddCommGroup F] [InnerProductSpace ℝ F]
namespace CCR
variable (C : CCR ι F) (i : ι)
variable {C i}
namespace Count
variable {N R : F →ₗ[ℝ] F} {ℓ : F →ₗ[ℝ] ℂ} (H : C.Count N R ℓ)
include H
variable {s t : Finset ι} {κ τ w ε : ι → ℝ} {ω : ℝ} (h0 : 0 ≤ ω) (h1 : 2 * ω ≤ 1) (hκ : ∀ i, 0 ≤ κ i)
  (hR : ∀ i, C.Comm i R (ε i)) (hg : ∀ i ∈ s, C.Gapped i (C.osc i (κ i) (τ i) (w i)) (ε i) ω)
include hκ
include h0 h1 hR hg

theorem bound (hd : Disjoint s t) {A} (hA : A = N - C.num s + ∑ i ∈ s, C.osc i (κ i) (τ i) (w i))
    (Φ : ℂ × ℝ →ₗ[ℝ] F) (hΦ : ∀ v, R (Φ v) = Φ v) :
    ∃ v ≠ 0, ⟪Φ v, C.fc t (fun n => n + 2 * ω * if n = 0 then 1 else 0) (Φ v)⟫ ≤ ⟪Φ v, A (Φ v)⟫ := by
  obtain ⟨v, a, b⟩ := (H.good h0 h1 hκ hR hg le_rfl).even (C.p0 t ∘ₗ Φ) fun v => by
    --> v : ℂ × ℝ  ⊢ (∀ j ∈ s \ s, (C.b j) ((C.p0 t ∘ₗ Φ) v) = 0) ∧ R ((C.p0 t ∘ₗ Φ) v) = (C.p0 t ∘ₗ Φ) v
    simp [← C.p0_comm t _ fun i _ => ⟨_, hR i⟩, hΦ]
  --> v : ℂ × ℝ;  a : v ≠ 0
  --> b : 2 * ω * ‖(C.p0 t ∘ₗ Φ) v‖ ^ 2 ≤ ⟪(C.p0 t ∘ₗ Φ) v, (N - C.num s + ∑ i ∈ s, C.osc i (κ i) (τ i) (w i)) ((C.p0 t ∘ₗ Φ) v)⟫
  refine ⟨v, a, ?_⟩
  --> ⊢ ⟪Φ v, (C.fc t fun n => ↑n + 2 * ω * if n = 0 then 1 else 0) (Φ v)⟫ ≤ ⟪Φ v, A (Φ v)⟫
  obtain ⟨B, e, pos, hB⟩ : ∃ B, A = B + C.num t ∧ (∀ x, 0 ≤ ⟪x, B x⟫) ∧ ∀ x, C.p0 t (B x) = B (C.p0 t x) :=
    ⟨_, by simp only [hA, num, sum_union hd]; abel, H.rest' (τ := τ) (w := w) hκ (s ∪ t) s, fun x => C.p0_comm _ _ fun i hi =>
      ⟨1, (H.comm (by simp [hi])).add (.sum fun j hj => comm_osc (hd.symm.forall_ne_finset hi hj) ..)⟩⟩
  rw [← hA, LinearMap.comp_apply] at b
  --> b : 2 * ω * ‖(C.p0 t) (Φ v)‖ ^ 2 ≤ ⟪(C.p0 t) (Φ v), A ((C.p0 t) (Φ v))⟫
  generalize Φ v = x at b
  --> x : F;  b : 2 * ω * ‖(C.p0 t) x‖ ^ 2 ≤ ⟪(C.p0 t) x, A ((C.p0 t) x)⟫
  --> ⊢ ⟪x, (C.fc t fun n => ↑n + 2 * ω * if n = 0 then 1 else 0) x⟫ ≤ ⟪x, A x⟫
  have := pos (x - C.p0 t x)
  --> this : 0 ≤ ⟪x - (C.p0 t) x, B (x - (C.p0 t) x)⟫
  rw [fc_add, ← fc_fc, fc_id, fc_const, ← p0]
  --> ⊢ ⟪x, (C.num t) x + (2 * ω) • (C.p0 t) x⟫ ≤ ⟪x, A x⟫
  simp only [e, LinearMap.add_apply, inner_add_right, inner_sub_left, inner_sub_right, map_sub, ← hB, num_p0, add_zero,
    inner_smul_right, p0_inner C t x, p0_inner' C t x (B x), real_inner_self_eq_norm_sq] at b this ⊢
  --> b : 2 * ω * ‖(C.p0 t) x‖ ^ 2 ≤ ⟪(C.p0 t) x, (C.p0 t) (B x)⟫
  --> this : 0 ≤ ⟪x, B x⟫ - ⟪(C.p0 t) x, (C.p0 t) (B x)⟫ - (⟪(C.p0 t) x, (C.p0 t) (B x)⟫ - ⟪(C.p0 t) x, (C.p0 t) (B x)⟫)
  --> ⊢ ⟪x, (C.num t) x⟫ + 2 * ω * ‖(C.p0 t) x‖ ^ 2 ≤ ⟪x, B x⟫ + ⟪x, (C.num t) x⟫
  linarith

end Count
end CCR
end P
end
end

section -- P.Gap


/-! The Lieb–Yamazaki bound, and the gap above it. -/
open MeasureTheory ComplexConjugate Finset Filter Topology
open scoped RealInnerProductSpace
noncomputable section
set_option maxHeartbeats 400000
set_option autoImplicit false
namespace P
variable {Λ : ℝ}

def low : Fin 4 → Fn Sph := ![1, om 0, om 1, om 2]
def lowq : Fin 4 → V := ![mono 0 0, mono 2 0 - mono 0 2, mono 2 0 + mono 0 2, mono 1 1]
def lowc : Fin 4 → ℂ := ![1, 1 / 2, -.I / 2, 1]
theorem low_eq (j) : low j = cst (lowc j) * harm (lowq j) := by
  ext; fin_cases j <;> simp [low, lowc, lowq, harm_mono, wick, ww] <;> ring_nf; simp
@[simp] theorem cj_low (j) : cj (low j) = low j := by fin_cases j <;> simp [low]
theorem lowq_hom (j : Fin 4) : lowq j ∈ Hom (2 * (min j 1 : ℕ)) := …  -- left out, as it's much like another proof
theorem sav_cst (c f) : sav (cst c * f) = c * sav f := by simp [sav, av_apply, integral_const_mul]; ring
theorem sav_low {q n} (h : q ∈ Hom n) (j) : sav (low j * harm q) = conj (lowc j) * (ip (lowq j) q / (2 * (min j 1 : ℕ) + 1) : ℝ) := by
  rw [← harm_orth (lowq_hom j) h, ← sav_cst, ← cj_low, low_eq, map_mul cj, mul_assoc]; rfl
theorem low_orth (i j) : sav (low i * low j) = if i = j then (if i = 0 then 1 else 1 / 3) else 0 := …  -- left out, as it's much like another proof

variable (Λ) in
def fu : Fn ℝ := cut 0 Λ (fun r => r / (r ^ 2 + 1.645 ^ 2)) (by fun_prop (disch := intro; positivity))
variable (Λ) in
def fw : Fn ℝ := 1 - cut 0 Λ id * fu Λ
variable (Λ) in
def lyf (j : Fin 4) : Fn Pt := upS (low j) * upR (if j = 0 then fw Λ else fu Λ)
@[simp] theorem cj_lyf (j) : cj (lyf Λ j) = lyf Λ j := by simp [lyf, fw, fu, apply_ite cj]

theorem lyf_orth (h : 10 ^ 9 ≤ Λ) : ∃ n : Fin 4 → ℝ, (∀ j, 0 < n j ∧ n j ≤ if j = 0 then 1.804 else 0.22222) ∧
    ∀ i j, av (mu Λ) (lyf Λ i * lyf Λ j) = if i = j then (n i : ℂ) else 0 := …  -- left out, as it's much like another proof

theorem lieb_yamazaki {t : ℝ} (ht : 0 < t) (χ : FS Λ) : (1 - t) * ⟪χ, Psq Λ χ⟫ + ⟪χ, dG 1 χ⟫ - 2 * ⟪χ, ann (lyf Λ 0) χ⟫ -
    ∑ i : Fin 3, ‖ann (lyf Λ i.succ) χ - cre (lyf Λ i.succ) χ‖ ^ 2 / t ≤ ⟪χ, Ham Λ 1 χ⟫ := …  -- left out, as it's much like another proof

variable (Λ) in
/-- Outside one even direction, `(H - E)⁻¹ ≤ a + b Z²`, with some kinetic energy to spare. -/
def Temple (Z : FS Λ →ₗ[ℝ] FS Λ) : Prop := ∀ Φ : ℂ × ℝ →ₗ[ℝ] FS Λ, (∀ v, Par Λ (Φ v) = Φ v) → ∃ v ≠ 0, ∀ r,
  2 * ⟪Φ v, r⟫ + 0.002 * ⟪(0.05 : ℝ) • Φ v + Psq Λ (Φ v), Φ v⟫ ≤
    ⟪Φ v, Ham Λ 1 (Φ v)⟫ + 2.2797 * ‖Φ v‖ ^ 2 + 0.2902 * ‖r‖ ^ 2 + 7.323 * ‖Z r‖ ^ 2

theorem gap (hΛ : 10 ^ 9 ≤ Λ) {ι : Type} [Fintype ι] [DecidableEq ι] (f : ι → Fn Pt) (n : ι → ℝ) (pos : ∀ i, 0 < n i)
    (orth : ∀ i j, av (mu Λ) (cj (f i) * f j) = if i = j then (n i : ℂ) else 0) (hi : ∀ i j, av (mu Λ) (lyf Λ j * f i) = 0)
    (hp : ∀ i, ∃ l : ℕ, par (f i) = (-1 : ℝ) ^ l • f i) :
    (∀ χ, 0.11 * ⟪χ, Psq Λ χ⟫ ≤ ⟪χ, Ham Λ 1 χ⟫ + 3.31 * ‖χ‖ ^ 2) ∧ ∃ Z, Temple Λ Z ∧ Z vac = vac ∧ (∀ φ, ‖Z φ‖ ≤ ‖φ‖) ∧
      (∀ i φ, Z (cre (f i) φ) = (2⁻¹ : ℝ) • cre (f i) (Z φ)) ∧ ∀ g, (∀ i, av (mu Λ) (cj (f i) * g) = 0) → ∀ φ, Z (cre g φ) = cre g (Z φ) := …  -- left out, as it's much like another proof

def zeta (z l : ℕ) : ℝ := if z = 1 ∧ l > 1 then 2⁻¹ else 1

theorem exists_weight (hΛ : 10 ^ 9 ≤ Λ) (S : ℕ → Panel Λ) (ns : ℕ) (h : ∀ j < ns, ∀ i < j, (S i).b ≤ (S j).a) :
    ∃ Z : ℕ → FS Λ →ₗ[ℝ] FS Λ, (∀ M, Temple Λ (Z M)) ∧ (∀ M, Z M vac = vac) ∧ (∀ M φ, ‖Z M φ‖ ≤ ‖φ‖) ∧ ∀ i < ns, (S i).Weight Z (zeta 1) := …  -- left out, as it's much like another proof

theorem kinetic (hΛ : 10 ^ 9 ≤ Λ) (χ) : 0.11 * ⟪χ, Psq Λ χ⟫ ≤ ⟪χ, Ham Λ 1 χ⟫ + 3.31 * ‖χ‖ ^ 2 :=
  (gap hΛ (ι := Empty) 0 0 nofun nofun nofun nofun).1 χ

end P
end
end

section -- P.Coef



/-! The network that the tables stand for, and its coefficients. -/
open Finset Numerics
noncomputable section
set_option maxHeartbeats 400000
set_option autoImplicit false
namespace P.En
variable (F : Facts) {z n β x y dl dp a b t s K w e m u : ℕ}

def bv (β b : ℕ) : ℕ →₀ ℝ := lv (ket β b)
theorem bv_out (h : ¬b < dC (BK β)) : bv β b = 0 := by ext; simp [bv, ket, h, lv_apply, item, send, dS, slen]
abbrev net : Net := ⟨nsite, nblk, KB, fun β => bT (BK β), fun β => bs (BK β), fun β => bt (BK β), fun β => bl (BK β), fun β => bp (BK β),
  fun β a b => HH (bT (BK β)) * CG (CB (256 * bT (BK β) + bt (BK β)) + b) / 63 * bv β b a⟩

def blk (h : β < nblk) := yes (F.2.2.2.2.1 β h)
def sgm (h : β < nblk) (k : b < dC (BK β)) := yes ( (blk F h).2.2.2.2.1 b k)
def glob := F.2.2.2.2.2.2.2.1
/-- Step `n` uses block `β` at port `y`. -/
structure Use (n y β : ℕ) : Prop where
  lt : β < nblk
  hy : y < 8
  ok : portOK (bT (BK β)) y = 1
  eq : stp (bT (BK β)) y = n
def Use.all (h : Use n y β) := yes (show portB β (BK β) n y = 1 from h.eq ▸ ((blk F h.lt).2.2.2.2.2.1 y h.hy).resolve_left (by simp [h.ok]))
theorem bQ_eq : bQ w = 256 * bT w + bt w := by unfold bQ bT bt; omega
theorem zeta_eq : zeta z a ^ 2 = (zd z a : ℝ)⁻¹ := by unfold zeta zd; /-> ⊢ (if z = 1 ∧ a > 1 then 2⁻¹ else 1) ^ 2 = (↑(if z = 1 ∧ a > 1 then 4 else 1))⁻¹ -/ split_ifs <;> norm_num

-- Left out here: 9 repetitive declarations (rad_eq, ang_good, cf, …, rad).
include F

theorem Use.coef (h : Use n y (eb e)) (k : termOK m y u e = 1) : Coef (ecoef z e) (cf n (BK (eb e)) y (ex e) (el e) (ep e) / zd z (bl (BK (eb e)) + el e - 1)) := …  -- left out, as it's much like another proof

-- Left out here: 42 repetitive declarations (listed, gf, Shape, …, exact).
variable (F : Facts) {z n x y a b t K w g : ℕ} {A G : ℕ → ℕ} {M : ℕ → ℕ → ℕ} (hn : active n = 1)
def amp (c v : ℕ) : ℕ := let h := max v 9223372036854775808 - min v 9223372036854775808; let a := h / 260112384 * c + (h % 260112384 * (c / 260112384) + h % 260112384 * (c % 260112384) / 260112384)
  if 1152921504606846976 < a then 18446744073709551615 else 1152921504606846976 - a + min (v / 9223372036854775808) 1 * (2 * a)
def share (O : ℕ → ℕ) (a b : ℕ) : ℕ := let u := max a b; let v := min a b; let q := v / 137438953472 * 8 + u / 4294967296 % 8
  amp (a % 16777216 * (b % 16777216)) (O (if v = 0 then 0 else OS q + (4 * (bl u - dR (KA q)) + v / 34359738368 % 4)))
theorem share_comm : share G a b = share G b a := by rw [share, share, max_comm, min_comm, mul_comm]
theorem amplify_eq : amplify g (G (whereO g)) = share G (GP (g / 8589934592)) (GP (g % 8589934592)) := by simp only [amplify, whereO, never, share, amp]

theorem sum_port {M} [AddCommMonoid M] (f : ℕ → M) (h : ¬Port n 7 → f 7 = 0) :
    ∑ t ∈ range (nport n x), f (portTo x t) = ∑ y ∈ range 8, if tslot n y = x then f y else 0 := …  -- left out, as it's much like another proof
theorem port_lt (h : t ∈ range (nport n x)) : portTo x t < 8 ∧ tslot n (portTo x t) = x := by grind [nport, portTo, tslot]
theorem amp_err {c v : ℕ} (h : amp c v < 18446744073709551615) : |(16 * (amp c v - 2 ^ 60) - c / 4032 ^ 2 * (v - 2 ^ 63) : ℝ)| ≤ 16 := by
  have this (h D) (p : 0 < D) : h / D * c + h % D * c / D = c * h / D := by rw [mul_comm, mul_comm _ c, split_mul _ _ p]
  simp (disch := simp) only [amp, split_mul, this] at h ⊢
  --> h : (if 1152921504606846976 < c * (max v 9223372036854775808 - min v 9223372036854775808) / 260112384 then 18446744073709551615 else 1152921504606846976 - c * (max v 9223372036854775808 - min v 9223372036854775808) / 260112384 + min (v / 9223372036854775808) 1 * (2 * (c * (max v 9223372036854775808 - min v 9223372036854775808) / 260112384))) < 18446744073709551615
  --> ⊢ |16 * (↑(if 1152921504606846976 < c * (max v 9223372036854775808 - min v 9223372036854775808) / 260112384 then 18446744073709551615 else 1152921504606846976 - c * (max v 9223372036854775808 - min v 9223372036854775808) / 260112384 + min (v / 9223372036854775808) 1 * (2 * (c * (max v 9223372036854775808 - min v 9223372036854775808) / 260112384))) - 2 ^ 60) - ↑c / 4032 ^ 2 * (↑v - 2 ^ 63)| ≤ 16
  generalize hd : max v _ - _ = d at h ⊢
  --> d : ℕ;  hd : max v 9223372036854775808 - min v 9223372036854775808 = d
  --> h : (if 1152921504606846976 < c * d / 260112384 then 18446744073709551615 else 1152921504606846976 - c * d / 260112384 + min (v / 9223372036854775808) 1 * (2 * (c * d / 260112384))) < 18446744073709551615
  --> ⊢ |16 * (↑(if 1152921504606846976 < c * d / 260112384 then 18446744073709551615 else 1152921504606846976 - c * d / 260112384 + min (v / 9223372036854775808) 1 * (2 * (c * d / 260112384))) - 2 ^ 60) - ↑c / 4032 ^ 2 * (↑v - 2 ^ 63)| ≤ 16
  have a := cast_div (c * d) 260112384
  --> a : ↑(c * d / 260112384) ≤ ↑(c * d) / ↑260112384 ∧ ↑(c * d) / ↑260112384 ≤ ↑(c * d / 260112384) + 1
  generalize c * d / _ = e at h a ⊢
  --> e : ℕ
  --> h : (if 1152921504606846976 < e then 18446744073709551615 else 1152921504606846976 - e + min (v / 9223372036854775808) 1 * (2 * e)) < 18446744073709551615
  --> a : ↑e ≤ ↑(c * d) / ↑260112384 ∧ ↑(c * d) / ↑260112384 ≤ ↑e + 1
  --> ⊢ |16 * (↑(if 1152921504606846976 < e then 18446744073709551615 else 1152921504606846976 - e + min (v / 9223372036854775808) 1 * (2 * e)) - 2 ^ 60) - ↑c / 4032 ^ 2 * (↑v - 2 ^ 63)| ≤ 16
  split_ifs at h ⊢; /-> h✝ : 1152921504606846976 < e;  h : 18446744073709551615 < 18446744073709551615  ⊢ |16 * (↑18446744073709551615 - 2 ^ 60) - ↑c / 4032 ^ 2 * (↑v - 2 ^ 63)| ≤ 16 -/ omega
  --> h✝ : ¬1152921504606846976 < e
  --> h : 1152921504606846976 - e + min (v / 9223372036854775808) 1 * (2 * e) < 18446744073709551615
  --> ⊢ |16 * (↑(1152921504606846976 - e + …) - 2 ^ 60) - ↑c / 4032 ^ 2 * (↑v - 2 ^ 63)| ≤ 16
  generalize hr : _ - e + _ = r
  --> r : ℕ;  hr : 1152921504606846976 - e + min (v / 9223372036854775808) 1 * (2 * e) = r
  --> ⊢ |16 * (↑r - 2 ^ 60) - ↑c / 4032 ^ 2 * (↑v - 2 ^ 63)| ≤ 16
  obtain ⟨p, q⟩ | ⟨p, q⟩ : v + d = 9223372036854775808 ∧ r + e = 1152921504606846976 ∨ v = 9223372036854775808 + d ∧ r = 1152921504606846976 + e := by
    obtain k | k : min (v / 9223372036854775808) 1 = 0 ∨ min (v / 9223372036854775808) 1 = 1 := by omega
    all_goals rw [k] at hr; omega
  all_goals rify at p q a; exact abs_le.2 ⟨by linarith only [a, q, congr(c * $p)], by linarith only [a, q, congr(c * $p)]⟩

-- Left out here: 10 repetitive declarations (symm, mx_zero, push_idle, …, of_label).
include F
include hn
variable (R : Run z t n A G M)
include R
theorem share_err (hK : K < ng n) (h : share (M 3) (label n K y a) (label n K w b) < 18446744073709551615) :
    |16 * (share (M 3) (label n K y a) (label n K w b) - 2 ^ 60 : ℝ) - bil (Net.kern (zeta z) (gf (source n) G)) (cy n K y a) (cy n K w b)| ≤
      (noise n K y a * noise n K w b / 256 : ℝ) := by
  wlog l : label n K w b ≤ label n K y a generalizing y a w b
  --> this : ∀ {y a b w : ℕ}, share (M 3) (label n K y a) (label n K w b) < 18446744073709551615 → label n K w b ≤ label n K y a → |16 * (↑(share (M 3) (label n K y a) (label n K w b)) - 2 ^ 60) - ((bil (Net.kern (zeta z) (gf (source n) G))) (cy n K y a)) (cy n K w b)| ≤ ↑(noise n K y a) * ↑(noise n K w b) / 256
  --> l : ¬label n K w b ≤ label n K y a
  · rw [share_comm] at h ⊢; rw [Words.symm R.W, mul_comm (noise .. : ℝ)]; /-> h : share (M 3) (label n K w b) (label n K y a) < 18446744073709551615  ⊢ |16 * (↑(share (M 3) (label n K w b) (label n K y a)) - 2 ^ 60) - (… (cy n K w b)) (cy n K y a)| ≤ ↑(noise n K w b) * ↑(noise n K y a) / 256 -/ exact this h (le_of_not_ge l)
  --> l : label n K w b ≤ label n K y a
  have N (y a) : gam n K y a ^ 2 * tolerance n K + 260112384 ≤ (252 * noise n K y a) ^ 2 := by
    by_cases h : a < dimension 0 n K y
    --> h : a < dimension 0 n K y
    · exact (kets F hn h).2.2.1
    --> h : ¬a < dimension 0 n K y
    grw [gam, if_neg h, noise, ← le_max_left]; /-> ⊢ 0 ^ 2 * tolerance n K + 260112384 ≤ (252 * 64) ^ 2 -/ simp
  trans (gam n K y a * gam n K w b / 4032 ^ 2 * tolerance n K + 16 : ℝ)
  swap
  --> ⊢ ↑(gam n K y a) * ↑(gam n K w b) / 4032 ^ 2 * ↑(tolerance n K) + 16 ≤ ↑(noise n K y a) * ↑(noise n K w b) / 256
  · have := Nat.mul_le_mul (N y a) (N w b)
    --> this : (gam n K y a ^ 2 * tolerance n K + 260112384) * (gam n K w b ^ 2 * tolerance n K + 260112384) ≤ (252 * noise n K y a) ^ 2 * (252 * noise n K w b) ^ 2
    rify at this
    --> this : (↑(gam n K y a) ^ 2 * ↑(tolerance n K) + 260112384) * (↑(gam n K w b) ^ 2 * ↑(tolerance n K) + 260112384) ≤ (252 * ↑(noise n K y a)) ^ 2 * (252 * ↑(noise n K w b)) ^ 2
    exact (sq_le_sq₀ (by positivity) (by positivity)).1 (by linear_combination this / 4032 ^ 4 + 16 / 4032 ^ 2 * tolerance n K * sq_nonneg (gam n K y a - gam n K w b : ℝ))
  --> ⊢ … ≤ ↑(gam n K y a) * ↑(gam n K w b) / 4032 ^ 2 * ↑(tolerance n K) + 16
  rw [share] at h ⊢
  replace h := amp_err h
  clear N
  by_cases p : gam n K y a = 0
  --> p : gam n K y a = 0  ⊢ (long)
  · simpa [cy, p, label] using h
  --> p : ¬gam n K y a = 0  ⊢ (long)
  by_cases q : gam n K w b = 0
  --> q : gam n K w b = 0  ⊢ (long)
  · simpa [cy, q, label] using h
  --> q : ¬gam n K w b = 0  ⊢ (long)
  replace p := of_label F hn p
  --> p : have l := label n K y a; a < dimension 0 n K y ∧ l / 34359738368 = rank n K y a ∧ l ≠ 0 ∧ l % 16777216 = gam n K y a ∧ l / 137438953472 = rank n K y a / 4 ∧ l / 4294967296 % 8 = y ∧ bl l = a
  --> ⊢ (long)
  replace q := of_label F hn q
  --> q : have l := label n K w b; b < dimension 0 n K w ∧ l / 34359738368 = rank n K w b ∧ l ≠ 0 ∧ l % 16777216 = gam n K w b ∧ l / 137438953472 = rank n K w b / 4 ∧ l / 4294967296 % 8 = w ∧ bl l = b
  --> ⊢ (long)
  have v := (valid_O F R hn p.1 q.1 (by grw [← p.2.1, ← q.2.1, l])).2
  --> v : |↑(M 3 (OS (rank n K w b / 4 * 8 + y) + (4 * (a - dR (KA (rank n K w b / 4 * 8 + y))) + rank n K w b % 4))) - 2 ^ 63 * 1 - ((bil (Net.kern (zeta z) (gf (source n) G))) (mx n K y a)) (mx n K w b)| ≤ ↑(tolerance n K)
  --> ⊢ (long)
  simp only [max_eq_left l, min_eq_right l, p, q, if_false, cy, map_smul, LinearMap.smul_apply, smul_eq_mul, abs_le, Nat.cast_mul] at h v ⊢
  --> v : -↑(tolerance n K) ≤ … ∧ ↑(M 3 (OS (rank n K w b / 4 * 8 + y) + (4 * (a - dR (KA (rank n K w b / 4 * 8 + y))) + rank n K w b % 4))) - 2 ^ 63 * 1 - ((bil (Net.kern (zeta z) (gf (source n) G))) (mx n K y a)) (mx n K w b) ≤ ↑(tolerance n K)
  --> ⊢ (long)
  generalize gam n K y a = c, gam n K w b = d at h ⊢
  --> c d : ℕ  ⊢ (long)
  exact ⟨by linear_combination h.1 + c * d / 4032 ^ 2 * v.1, by linear_combination h.2 + c * d / 4032 ^ 2 * v.2⟩

-- Left out here: 71 repetitive declarations (G_eq, words, entry_err, …, quad).
end P.En
end
end
section
open Finset Filter Topology
open scoped RealInnerProductSpace
noncomputable section
namespace P
open Panel Net
variable {Λ : ℝ} (N : Net) (S : Panel Λ) (ζ : ℕ → ℝ)
variable {N S ζ} {Φ Φ' : Fam Λ} {G : Form} {n i j t s b K x : ℕ} {p : V} {κ : ℝ}
variable (H : N.OK) {S : ℕ → Panel Λ} (ha : ∀ i < N.ns, N.KB i = (S i).a) (hb : ∀ i < N.ns, N.KB (i + 1) = (S i).b)
include H
include ha hb

theorem trial : ∃ ψ : ℕ → FS Λ, (∀ M, ψ M ∈ Supp (soft (N.KB N.ns)) ∧ Par Λ (ψ M) = ψ M) ∧
    ∀ Z ζ, ζ 0 = 1 → (∀ i < N.ns, (S i).Weight Z ζ) → (∀ M, Z M vac = vac) → (∀ M φ, ‖Z M φ‖ ≤ ‖φ‖) → ∀ κ u w : ℝ,
      Tendsto (fun M => ‖Z M ((u + w * κ) • ψ M + w • Ham Λ (shell 0 (N.KB N.ns)) (ψ M))‖ ^ 2) atTop (𝓝 (quad (N.Gall ζ (G0 κ) N.ns) u w)) := …  -- left out, as it's much like another proof

-- Left out here: 38 repetitive declarations (dom_le, Upto, step, …, upper_of).
end P
end
end
section
open MeasureTheory Finset Filter Topology
open scoped RealInnerProductSpace
noncomputable section
namespace P
variable {Λ K : ℝ} {ψ : FS Λ}

theorem dress (hK : 10 ^ 4 ≤ K) (hΛ : K ≤ Λ) (s : ψ ∈ Supp (soft K)) (p : Par Λ ψ = ψ) {x I : ℝ} {r} (hI : I = g2 * (K⁻¹ - Λ⁻¹))
    (hr : r = Ham Λ (shell 0 K) ψ - x • ψ) : ∃ (ψ' J : FS Λ) (n : ℝ), Par Λ ψ' = ψ' ∧ (0 ≤ n ∧ n ≤ 1.4 / K ^ 3 ∧ 0 ≤ I ∧ I ≤ 0.001) ∧
      (∀ χ, ⟪χ, Ham Λ 1 ψ'⟫ = (x - I) * ⟪χ, ψ'⟫ + ⟪χ, r⟫ + ⟪χ, J⟫) ∧ ‖ψ‖ ^ 2 ≤ ‖ψ'‖ ^ 2 ∧
      ⟪ψ', r⟫ + ⟪ψ', J⟫ = ⟪ψ, r⟫ + n * (⟪ψ, r⟫ + (I + 1) * ‖ψ‖ ^ 2) ∧ (10 ^ 9 ≤ Λ → x ≤ -2.279 → ∀ χ (t : ℝ),
        2 * t * ⟪χ, J⟫ ≤ 0.002 * ⟪(0.05 : ℝ) • χ + Psq Λ χ, χ⟫ + t ^ 2 * (76000 / K ^ 3 * (‖ψ‖ ^ 2 + 10 * ‖r‖ ^ 2))) := …  -- left out, as it's much like another proof

/-- Temple's inequality. -/
theorem temple (hK : 10 ^ 4 ≤ K) (hΛ : K ≤ Λ) (big : 10 ^ 9 ≤ Λ) (s : ψ ∈ Supp (soft K)) (p : Par Λ ψ = ψ) {x : ℝ} {r Z}
    (hx : x ≤ -2.2797) (hr : r = Ham Λ (shell 0 K) ψ - x • ψ) (T : Temple Λ Z)
    (h : ‖r‖ ^ 2 - 441 / 128 * ⟪ψ, r⟫ + 262000 / K ^ 3 * ‖ψ‖ ^ 2 + 25.231 * ‖Z r‖ ^ 2 < 0) :
    ∃ E ≥ x - g2 / K, ∀ φ : FS Λ, Par Λ φ = φ → 0 ≤ ⟪φ, Ham Λ 1 φ⟫ - E * ‖φ‖ ^ 2 := …  -- left out, as it's much like another proof

theorem rayleigh (hK : 10 ^ 4 ≤ K) (hΛ : K ≤ Λ) (big : K ^ 3 ≤ Λ) (s : ψ ∈ Supp (soft K)) (p : Par Λ ψ = ψ) {x : ℝ} {r}
    (hr : r = Ham Λ (shell 0 K) ψ - x • ψ) (h : ⟪ψ, r⟫ < 0) : Upper (x - g2 / K + 3 / K ^ 3) := …  -- left out, as it's much like another proof

end P
end
end

section -- P.Main


/-! The two bounds. -/
open Finset Numerics Filter Topology
open scoped RealInnerProductSpace
set_option autoImplicit false
namespace P.En
variable (F : Facts) {Λ : ℝ}
include F

theorem states (hΛ : KB nsite ≤ Λ) (big : 10 ^ 9 ≤ Λ) : ∃ (ψ : ℕ → FS Λ) (Z : ℕ → FS Λ →ₗ[ℝ] FS Λ),
    (∀ M, ψ M ∈ Supp (soft (KB nsite)) ∧ Par Λ (ψ M) = ψ M) ∧ (∀ M, Temple Λ (Z M)) ∧ ∀ z < 2, z < below + 1 → ∀ x, ∃ c ≤ final z (-x - 2.25),
    Tendsto (fun M => let T := if z = 0 then .id else Z M; let r := T (Ham Λ (shell 0 (KB nsite)) (ψ M) - x • ψ M); 2 ^ 61 *
      (seed z 0 * ‖r‖ ^ 2 + (seed z 1 - 4.5 * seed z 0) * ⟪T (ψ M), r⟫ + (seed z 2 - 2.25 * seed z 1 + 5.0625 * seed z 0) * ‖T (ψ M)‖ ^ 2)) atTop (𝓝 c) := …  -- left out, as it's much like another proof

theorem lower_bound (h : below = 1) : Lower bound := by
  obtain ⟨K, e⟩ := F.2.2.2.2.2.2.2.2.2.2.1
  --> K : 10000 ≤ KB nsite
  --> e : if below = 0 then final 0 (3 / KB nsite ^ 3 - energy - 2.25) < 0 else energy ≤ -2.2797 ∧ 262000 / KB nsite ^ 3 ≤ delta ∧ final 0 (-energy - 2.25) + 25.231 * final 1 (-energy - 2.25) < 0
  obtain ⟨x, d, e⟩ := (if_neg (by omega)).mp e
  --> x : energy ≤ -2.2797;  d : 262000 / KB nsite ^ 3 ≤ delta
  --> e : final 0 (-energy - 2.25) + 25.231 * final 1 (-energy - 2.25) < 0
  have b : bound = Numerics.energy - g2 / KB nsite := (add_sub_cancel_right ..).symm
  refine (lower_of (by linarith [div_pos g2_pos (b := KB nsite) (by linarith)]) ?_).1
  --> ⊢ ∀ᶠ (Λ : ℝ) in atTop, ∃ E ≥ bound, ∀ (φ : FS Λ), (Par Λ) φ = φ → 0 ≤ ⟪φ, (Ham Λ 1) φ⟫ - E * ‖φ‖ ^ 2
  filter_upwards [eventually_ge_atTop (KB nsite), eventually_ge_atTop (10 ^ 9)] with Λ l big
  --> Λ : ℝ;  l : KB nsite ≤ Λ;  big : 10 ^ 9 ≤ Λ
  obtain ⟨ψ, Z, p, T, t⟩ := states F l big
  --> ψ : ℕ → FS Λ;  Z : ℕ → FS Λ →ₗ[ℝ] FS Λ
  --> p : ∀ (M : ℕ), ψ M ∈ Supp (soft (KB nsite)) ∧ (Par Λ) (ψ M) = ψ M;  T : ∀ (M : ℕ), Temple Λ (Z M)
  --> t : ∀ z < 2, z < below + 1 → ∀ (x : ℝ), ∃ c ≤ final z (-x - 2.25), Tendsto (fun M => have T := if z = 0 then LinearMap.id else Z M; have r := T ((Ham Λ (shell 0 (KB nsite))) (ψ M) - x • ψ M); 2 ^ 61 * (seed z 0 * ‖r‖ ^ 2 + (seed z 1 - 4.5 * seed z 0) * ⟪T (ψ M), r⟫ + (seed z 2 - 2.25 * seed z 1 + 5.0625 * seed z 0) * ‖T (ψ M)‖ ^ 2)) atTop (𝓝 c)
  obtain ⟨a, la, ta⟩ := t 0 (by simp) (by simp) Numerics.energy
  --> a : ℝ;  la : a ≤ final 0 (-energy - 2.25)
  --> ta : Tendsto (fun M => have T := if 0 = 0 then LinearMap.id else Z M; have r := T ((Ham Λ (shell 0 (KB nsite))) (ψ M) - energy • ψ M); 2 ^ 61 * (seed 0 0 * ‖r‖ ^ 2 + (seed 0 1 - 4.5 * seed 0 0) * ⟪T (ψ M), r⟫ + (seed 0 2 - 2.25 * seed 0 1 + 5.0625 * seed 0 0) * ‖T (ψ M)‖ ^ 2)) atTop (𝓝 a)
  obtain ⟨c, lc, tc⟩ := t 1 (by simp) (by omega) Numerics.energy
  --> c : ℝ;  lc : c ≤ final 1 (-energy - 2.25)
  --> tc : Tendsto (fun M => have T := if 1 = 0 then LinearMap.id else Z M; have r := T ((Ham Λ (shell 0 (KB nsite))) (ψ M) - energy • ψ M); 2 ^ 61 * (seed 1 0 * ‖r‖ ^ 2 + (seed 1 1 - 4.5 * seed 1 0) * ⟪T (ψ M), r⟫ + (seed 1 2 - 2.25 * seed 1 1 + 5.0625 * seed 1 0) * ‖T (ψ M)‖ ^ 2)) atTop (𝓝 c)
  obtain ⟨M, k⟩ := ((ta.add (tc.const_mul 25.231)).eventually_lt_const (u := 0) (by linarith)).exists
  --> M : ℕ
  refine b ▸ temple (by linarith) l big (p M).1 (p M).2 x rfl (T M) ?_
  --> ⊢ ‖(Ham Λ (shell 0 (KB nsite))) (ψ M) - energy • ψ M‖ ^ 2 - 441 / 128 * ⟪ψ M, (Ham Λ (shell 0 (KB nsite))) (ψ M) - energy • ψ M⟫ + 262000 / KB nsite ^ 3 * ‖ψ M‖ ^ 2 + 25.231 * ‖(Z M) ((Ham Λ (shell 0 (KB nsite))) (ψ M) - energy • ψ M)‖ ^ 2 < 0
  grw [d]
  --> ⊢ … + delta * ‖ψ M‖ ^ 2 + … < 0
  simp only [seed, h, one_ne_zero, two_ne_zero, OfNat.ofNat_ne_one, if_true, if_false, LinearMap.id_apply, zero_ne_one] at k
  linarith only [k]

theorem upper_bound (h : below = 0) : Upper bound := …  -- left out, as it's much like another proof

end En
end P
end
theorem main : Facts → Upper (-2.2797969613916) := fun F => by
  --> ⊢ Upper (-2.2797969613916)
  have := P.En.upper_bound F (by delta Numerics.below; /-> ⊢ 0 = 0 -/ rfl)
  --> this : Upper Numerics.bound
  rw [Numerics.bound] at this
  --> this : Upper (-2.2797969613916)
  exact this
```
